# The one-dimensional hydride ion with contact forces, by Birman–Schwinger: bounds proved in Lean

## Problem

I want a rigorous lower bound on the ground-state energy of the one-dimensional hydride ion with contact interactions. In atomic units its Hamiltonian is H = −½∂²/∂x² − ½∂²/∂y² − δ(x) − δ(y) + δ(x − y), where x and y are the positions of the two electrons. After rescaling, this is what a two-electron atom becomes in an extremely strong magnetic field. It isn't solved by Bethe's ansatz, and its continuum starts at -0.5 hartree. The known value, from my own solution of an equivalent integral equation, is -0.64721015858 hartree.

Please use the Birman–Schwinger principle, which turns the claim into an inequality for an integral operator, built from the free resolvent, on the three lines where the interactions act. I want the tightest bound that this approach can give.

## Result

The exact value is -0.64721015857843681366912957577985449731817348968783661455028536289504322692124… The proved lower and upper bounds agree to 184998 decimal places. The bounds differ by 1.5e-185000 of the size of the lower one. The known value quoted above is only approximate. The proof may go beyond the method asked for, which alone could give a much weaker bound.

## The claim in Lean 4

```lean
import Mathlib

open MeasureTheory

/-- The kinetic energy of two electrons on a line. -/
noncomputable def kinetic (ψ : ℝ × ℝ → ℝ) : ℝ :=
  ∫ x, (fderiv ℝ ψ x (1, 0) ^ 2 + fderiv ℝ ψ x (0, 1) ^ 2) / 2

/-- The strength of the nucleus's attraction. -/
noncomputable def Z : ℝ := 1

/-- The strength of the electrons' repulsion. -/
noncomputable def coupling : ℝ := 1

/-- The energy of the contact interactions, of the electrons with each other and with the nucleus. -/
noncomputable def contact (ψ : ℝ × ℝ → ℝ) : ℝ :=
  ∫ t, (coupling * ψ (t, t) ^ 2 - Z * ψ (0, t) ^ 2 - Z * ψ (t, 0) ^ 2)

/-- Every state has energy at least `bound`.
The electrons have opposite spins, so `ψ` need have no symmetry. -/
def Claim (bound : ℝ) : Prop :=
  ∀ ψ : ℝ × ℝ → ℝ, ContDiff ℝ (⊤ : ℕ∞) ψ → HasCompactSupport ψ →
    bound * ∫ x, ψ x ^ 2 ≤ kinetic ψ + contact ψ
```

## Numerical facts

These assertions were checked in ball arithmetic. The proof assumes them, as the proposition `Facts` about exact real numbers, with their definitions in the namespace `Numerics`. A body of `...` stands for an array in the certificate.

```python
# Sums Taylor series whose terms obey (n + 1) z(n + 1) = (A0 + n A1) z(n), up to a constant factor.
# A long number is a list of exact limbs in base B. Only the lowest limb of a state is ever rounded.
# Written by solver/engine.py. solver/lean/N1.lean proves what the final assertion means.
bits = 16384
ns = 4
R = 19
nb = 155
n = 83
shown = 21
slack = 160
B = real(2) ** 8128
Bi = 1 / B
def word(r: Nat, j: Nat, w: Nat) -> Nat: ...
def sign(r: Nat) -> Real: ...
def shift(k: Nat, b: Nat) -> Nat: ...
def content(i: Nat) -> Real:
    return ((0x2c05b567651e1dcf199f5a135cede4e7545b018c7b093f26dc0600000000000000000000000000000000 if i < 1 else 0x2fc4b39e8deaa12fbd9f41…(297 characters)) if i < 2 else (0x158323ebce91d15cf0e583…(244 characters) if i < 3 else (0xee493b92202511d2549860…(850 characters) if i < 4 else real(1))))
def size(i: Nat) -> Nat:
    return ((19 if i < 2 else 14) if i < 3 else (11 if i < 4 else 0))
def terms(i: Nat) -> Nat:
    return ((130 if i < 1 else 166) if i < 2 else (211 if i < 3 else (194 if i < 4 else 0)))
def blocks(i: Nat) -> Nat:
    return ((119 if i < 1 else 128) if i < 2 else (155 if i < 3 else (126 if i < 4 else 0)))
def first(i: Nat) -> Nat:
    return (((((6 if i < 1 else 1) if i < 2 else (17 if i < 3 else 0)) if i < 4 else ((18 if i < 5 else 19) if i < 6 else (20 if i < 7 else 0))) if i < 18 else (((1 if i < 19 else 21) if i < 20 else (22 if i < 21 else 23)) if i < 22 else ((0 if i < 25 else 24) if i < 26 else (25 if i < 27 else (0 if i < 37 else 1))))) if i < 38 else ((((26 if i < 39 else 27) if i < 40 else (28 if i < 41 else 0)) if i < 44 else ((29 if i < 45 else 30) if i < 46 else (0 if i < 51 else 1))) if i < 52 else (((0 if i < 57 else 31) if i < 58 else (0 if i < 60 else 32)) if i < 61 else ((0 if i < 62 else 33) if i < 63 else (0 if i < 67 else (1 if i < 68 else 0))))))
def last(i: Nat) -> Nat:
    return (((((0 if i < 12 else 2) if i < 13 else (3 if i < 14 else 4)) if i < 15 else ((5 if i < 16 else 6) if i < 17 else (1 if i < 19 else 0))) if i < 27 else (((1 if i < 28 else 7) if i < 29 else (1 if i < 30 else 8)) if i < 31 else ((9 if i < 32 else 10) if i < 33 else (11 if i < 34 else 12)))) if i < 35 else ((((13 if i < 36 else 14) if i < 37 else (1 if i < 38 else 0)) if i < 46 else ((7 if i < 47 else 8) if i < 48 else (10 if i < 49 else 12))) if i < 50 else (((14 if i < 51 else 1) if i < 52 else (0 if i < 64 else 6)) if i < 65 else ((15 if i < 66 else 16) if i < 67 else (1 if i < 68 else 0)))))
def coef0(i: Nat) -> Real:
    return ((((((real(0) if i < 39 else -real(9862658029224)) if i < 40 else (-real(12328322536530) if i < 41 else (real(0) if i < 58 else -real(9862658029224)))) if i < 59 else ((real(0) if i < 77 else (real(821888169102) if i < 78 else real(0))) if i < 80 else (-real(4109440845510) if i < 81 else (real(0) if i < 95 else -real(182913820650))))) if i < 96 else (((real(0) if i < 97 else real(637582406400)) if i < 98 else (real(0) if i < 99 else (-real(1401239083680) if i < 100 else real(497909032020)))) if i < 101 else ((-real(22618405170) if i < 102 else (real(0) if i < 114 else real(876358522 … (2540 more characters)
# Left out here: 4 repetitive lines, which define coef1, coef2.

def coef3(i: Nat) -> Real:
    return ((((((real(3554501760) if i < 1084 else real(0)) if i < 1103 else (real(23301733760) if i < 1104 else real(0))) if i < 1123 else ((real(42754760640) if i < 1124 else -real(19538591040)) if i < 1125 else (real(3120920640) if i < 1126 else -real(209715603840)))) if i < 1127 else (((real(0) if i < 1142 else real(209715603840)) if i < 1143 else (real(0) if i < 1162 else real(209715603840))) if i < 1163 else ((real(0) if i < 1182 else real(140523840)) if i < 1183 else (real(0) if i < 1203 else real(41943120768))))) if i < 1204 else ((((real(0) if i < 1218 else real(18010535290)) if i < 1219 else (-real(4700136942) if i < 1220 else real(407879862))) if i < 1221 else ((-real(17621936156) if i < 1222 else real(0)) if i < 1223 else (real(41943120768) if i < 1224 else real(0)))) if i < 1235 else (((-real(209715603840) if i < 1236 else real(0)) if i < 1243 else (-real(209715603840) if i < 1244 else real(0))) if i < 1254 else ((real(209715603840) if i < 1255 else real(0)) if i < 1263 else (real(209715603840) if i < 1264 else real(0)))))) if i < 1274 else (((((-real(209715603840) if i < 1275 else real(0)) if i < 1283 else (-real(209715603840) if i < 1284 else real(0))) if i < 1293 else ((real(209715603840) if i < 1294 else real(0)) if i < 1303 else (real(209715603840) if i < 1304 else real(0)))) if i < 1313 else (((-real(209715603840) if i < 1314 else real(0)) if i < 1323 else (-real(209715603840) if i < 1324 else real(0))) if i < 1332 else ((real(209715603840) if i < 1333 else real(0)) if i < 1343 else (real(209715603840) if i < 1344 else real(0))))) if i < 1355 else ((((-real(209715603840) if i < 1356 else real(0)) if i < 1363 else (-real(209715603840) if i < 1364 else real(0))) if i < 1374 else ((real(209715603840) if i < 1375 else real(0)) if i < 1383 else (real(209715603840) if i < 1384 else real(0)))) if i < 1394 else (((-real(209715603840) if i < 1395 else real(0)) if i < 1403 else (-real(209715603840) if i < 1404 else real(0))) if i < 1413 else ((real(209715603840) if i < 1414 else real(0)) if i < 1423 else (real(209715603840) if i < 1424 else (real(0) if i < 1443 else real(209715603840))))))))
# Left out here: 8 repetitive lines, which define coef4, coef5, coef6, coef7.

def coef(i: Nat) -> Real:
    return (((coef0(i) if i < 361 else coef1(i)) if i < 722 else (coef2(i) if i < 1083 else coef3(i))) if i < 1444 else ((coef4(i) if i < 1805 else coef5(i)) if i < 2166 else (coef6(i) if i < 2527 else coef7(i))))
def lit0(i: Nat) -> Real:
    return real(0)
def lit1(i: Nat) -> Real:
    return (real(0) if i < 162 else (0x1000000000000000000000…(1615 characters) if i < 163 else real(0)))
def lit2(i: Nat) -> Real:
    return ((((((real(0) if i < 170 else -0x6e63d6756c2cb44f1475ac…(2034 characters)) if i < 171 else (-0x185d00f3bc8ec6ddaebb82…(2034 characters) if i < 172 else -0x9eebcea94c8936d6a6c0ba…(2034 characters))) if i < 173 else ((-0xedaa5b58534cf3fea7edda…(2034 characters) if i < 174 else -0xd51ea944607df9b26465a4…(2034 characters)) if i < 175 else (-0x5152ded27137ea64c6ac66…(2034 characters) if i < 176 else (-0x7b33a7e48fd1991d627339…(2034 characters) if i < 177 else -0x74e33b2733732112ee368d…(2034 characters))))) if i < 178 else (((-0x307b3a72c5d922ab59105a…(2034 characters) if i < 179 else -0x … (4157 more characters)
… (the rest is unrolled code or a table)
# Left out here: 10 repetitive lines, which define lit3, lit4, lit5, lit6, lit7.

def lit8(i: Nat) -> Real:
    return ((real(0) if i < 668 else 0xffffffffffffffffffffff…(2034 characters)) if i < 743 else (0x13ffffffffffffffffffff…(1615 characters) if i < 744 else real(0)))
# Left out here: 24 repetitive lines, which define lit9, lit10, lit11, lit12, lit13, lit14, lit15, lit16, lit17, lit18, lit19, lit20.

def lit(i: Nat) -> Real:
    return ((((lit0(i) if i < 83 else lit1(i)) if i < 166 else (lit2(i) if i < 249 else (lit3(i) if i < 332 else lit4(i)))) if i < 415 else ((lit5(i) if i < 498 else lit6(i)) if i < 581 else (lit7(i) if i < 664 else (lit8(i) if i < 747 else lit9(i))))) if i < 830 else (((lit10(i) if i < 913 else lit11(i)) if i < 996 else (lit12(i) if i < 1079 else (lit13(i) if i < 1162 else lit14(i)))) if i < 1245 else ((lit15(i) if i < 1328 else (lit16(i) if i < 1411 else lit17(i))) if i < 1494 else (lit18(i) if i < 1577 else (lit19(i) if i < 1660 else lit20(i))))))

@table(2 * n + 40)
def pw(j: Nat) -> Real:
    return B ** j
@table(34, n)
def num(r: Nat, j: Nat) -> Real:
    return lit(r * n + j) if r < shown else sign(r - shown) * sum(word(r - shown, j, w) * real(2) ** (64 * w) for w in range(127))

# low(x) is x minus the nearest multiple of B, found by comparisons. The proof needs to know nothing about it.
def digit(x: Real, i: Nat, w: Nat) -> Nat:
    return i if w == 0 else digit(x, i if x < real(i + w) else i + w, w // 2)
radix = real(2) ** 64
def strip(x: Real, c: Nat) -> Real:
    return x if c == 0 else strip((x - digit(x, 0, 9223372036854775808)) * radix, c - 1)
half = B / 2
offset = half + real(2) ** 16383
tiny = radix / real(2) ** 16384
unit = B / radix
def low(x: Real) -> Real:
    return x if abs(x) < half else strip((x + offset) * tiny, 129) * unit - half

# A leaf's product of matrices, as a polynomial in the index of its first term.
@table(ns, 256, R, R, 2)
def poly0(k: Nat, p: Nat, i: Nat, j: Nat, m: Nat) -> Real:
    return (coef((2 * k * R + i) * R + j) + p * coef(((2 * k + 1) * R + i) * R + j) if m == 0 else coef(((2 * k + 1) * R + i) * R + j)) if p < terms(k) else real(1) if i == j and m == 0 else real(0)
@table(ns, 128, R, R, 3)
def poly1(k: Nat, p: Nat, i: Nat, j: Nat, m: Nat) -> Real:
    return sum(sum(poly0(k, 2 * p + 1, i, l, a) * poly0(k, 2 * p, l, j, m - a) for l in range(size(k))) if a <= m and m - a < 2 else 0 for a in range(2)) if i < size(k) and j < size(k) else 0
# Left out here: 21 repetitive lines, which define poly2, poly3, poly4, poly5, poly6, poly7, poly8.

def horner(k: Nat, i: Nat, j: Nat, x: Real, c: Nat) -> Real:
    return 0 if c == 0 else poly8(k, 0, i, j, 257 - c) + x * horner(k, i, j, x, c - 1)

# The leaves, and products of 2, 4, 8 and 16 of them.
@table(ns, 16 * nb, R, R, 1)
def block0(k: Nat, p: Nat, i: Nat, j: Nat, m: Nat) -> Real:
    return horner(k, i, j, p * terms(k), 257) / content(k) if p < 16 * blocks(k) and i < size(k) and j < size(k) else 0
def raw1(k: Nat, p: Nat, i: Nat, j: Nat, m: Nat) -> Real:
    return sum(sum(block0(k, 2 * p + 1, i, l, a) * block0(k, 2 * p, l, j, m - a) for l in range(size(k))) if a <= m and m - a < 1 else 0 for a in range(1)) if i < size(k) and j < size(k) else 0
@table(ns, 8 * nb, R, R, 1)
def rest1(k: Nat, p: Nat, i: Nat, j: Nat, m: Nat) -> Real:
    return low(raw1(k, p, i, j, m))
@table(ns, 8 * nb, R, R, 2)
def block1(k: Nat, p: Nat, i: Nat, j: Nat, m: Nat) -> Real:
    return (rest1(k, p, i, j, m) if m < 1 else 0) + (0 if m == 0 else (raw1(k, p, i, j, m - 1) - rest1(k, p, i, j, m - 1)) * Bi)
# Left out here: 27 repetitive lines, which define raw2, rest2, block2, raw3, rest3, block3, raw4, rest4, block4.

# The state after b blocks. Entry 2 j is limb j before its carry is taken out, and entry 2 j + 1 after.
# Its loops go seven steps at a time, so that the checker doesn't start threads for each of them.
def begin(k: Nat, b: Nat, c: Nat) -> Nat:
    return 0 if c == 0 else shift(k, b) + c // 2
def span(k: Nat, b: Nat, c: Nat) -> Nat:
    return shift(k, b) + 1 if c == 0 else 16 if c + 2 == 2 * n else 1
@table(ns, nb + 1, R, 2 * n)
def state(k: Nat, b: Nat, i: Nat, c: Nat) -> Real:
    return (num(first(k * R + i), c // 2) if b == 0 else 0 if blocks(k) < b or size(k) <= i else
        (state(k, b, i, c - 1) if c == 1 or c + 1 == 2 * n else low(state(k, b, i, c - 1))) if c % 2 == 1 else
        sum(pw(7 * u1 + u2) * sum(sum(block4(k, b - 1, i, (7 * l1 + l2), (7 * a1 + a2)) * state(k, b - 1, (7 * l1 + l2), 2 * (begin(k, b - 1, c) + (7 * u1 + u2) - (7 * a1 + a2)) + 1)
                    for l1 in range((size(k) + 6) // 7) for l2 in range(min(7, size(k) - 7 * l1)))
                if (7 * a1 + a2) <= begin(k, b - 1, c) + (7 * u1 + u2) and begin(k, b - 1, c) + (7 * u1 + u2) - (7 * a1 + a2) < n else 0
                for a1 in range((16 + 6) // 7) for a2 in range(min(7, 16 - 7 * a1)))
            for u1 in range((span(k, b - 1, c) + 6) // 7) for u2 in range(min(7, span(k, b - 1, c) - 7 * u1)))
        * (Bi ** shift(k, b - 1) if c == 0 else real(1)) + (0 if c == 0 else (state(k, b, i, c - 2) - state(k, b, i, c - 1)) * Bi))

# Summed from the top, the limbs cancel exactly.
def final(k: Nat, i: Nat, j: Nat) -> Real:
    return state(k, blocks(k), i, 2 * j + 1)
def column(k: Nat, i: Nat, m: Nat) -> Real:
    return pw(m) * sum(final(k, i, a) * num(1, m - a) - final(k, size(k) - 1, a) * num(last(k * R + i), m - a) if a <= m and m - a < n else 0 for a in range(n))
@table(ns, R + 8)
def error(k: Nat, i: Nat) -> Real:
    return sum(column(k, i, 2 * n - 1 - m) for m in range(2 * n)) if i < size(k) else 0
def factor(k: Nat) -> Real:
    return sum(pw(j) * final(k, size(k) - 1, j) for j in range(n))
assert all(0 < factor(k) and all(abs(error(k, i)) <= real(2) ** slack * pw(4) * factor(k) for i in range(size(k))) for k in range(ns))
```

The certificate's arrays, by value or by size: word: 14 × 83 × 127; sign = [1.0, 1.0, 1.0, -1.0, -1.0, 1.0, 1.0, 1.0, -1.0, -1.0, 1.0, -1.0, -1.0, -1.0]; shift: 5 × 155.

## Proof

Comments that start with `-->` or `/->` are Lean's own output: what is new in the first goal and its hypotheses before the next tactic, apart from very long entries. In them, … is a subterm that hasn't changed since that goal or hypothesis was last shown.

```lean
section

/-! ## The quadratic form in momentum space, and the Birman–Schwinger principle -/
noncomputable section
namespace Hy
open MeasureTheory Real Filter Topology

/-- Coordinates in momentum space whose first one is conjugate to a contact line. -/
structure IsLine (σ : ℝ × ℝ → ℝ × ℝ) : Prop where
  mp : MeasurePreserving σ volume volume
  cont : Continuous σ
  le : ∀ x, x.2 ^ 2 ≤ (σ x).1 ^ 2 + (σ x).2 ^ 2

def σ1 (x : ℝ × ℝ) : ℝ × ℝ := x
def σ2 (x : ℝ × ℝ) : ℝ × ℝ := (x.2, x.1)
def σ3 (x : ℝ × ℝ) : ℝ × ℝ := (x.1 - x.2, x.2)

lemma line1 : IsLine σ1 := ⟨MeasurePreserving.id _, continuous_id, fun x => by
  --> ⊢ x.2 ^ 2 ≤ (σ1 x).1 ^ 2 + (σ1 x).2 ^ 2
  simp only [σ1]; /-> ⊢ x.2 ^ 2 ≤ x.1 ^ 2 + x.2 ^ 2 -/ nlinarith [sq_nonneg x.1]⟩
lemma line2 : IsLine σ2 := ⟨Measure.measurePreserving_swap, continuous_swap, fun x => by
  --> ⊢ x.2 ^ 2 ≤ (σ2 x).1 ^ 2 + (σ2 x).2 ^ 2
  simp only [σ2]; /-> ⊢ x.2 ^ 2 ≤ x.2 ^ 2 + x.1 ^ 2 -/ nlinarith [sq_nonneg x.1]⟩
lemma line3 : IsLine σ3 := ⟨measurePreserving_sub_prod volume volume, by unfold σ3; fun_prop, fun x => by
  --> ⊢ x.2 ^ 2 ≤ (σ3 x).1 ^ 2 + (σ3 x).2 ^ 2
  simp only [σ3]; /-> ⊢ x.2 ^ 2 ≤ (x.1 - x.2) ^ 2 + x.2 ^ 2 -/ nlinarith [sq_nonneg (x.1 - x.2)]⟩

variable {σ : ℝ × ℝ → ℝ × ℝ} {k a g : ℝ} {u v : ℝ × ℝ → ℝ}

lemma IsLine.int {E : Type} [NormedAddCommGroup E] (h : IsLine σ) {f : ℝ × ℝ → E} (hf : Integrable f) :
    Integrable (fun x => f (σ x)) (volume.prod volume) :=
  h.mp.integrable_comp_of_integrable hf

lemma IsLine.fub {E : Type} [NormedAddCommGroup E] [NormedSpace ℝ E] (h : IsLine σ) {f : ℝ × ℝ → E}
    (hf : Integrable f) : ∫ x, f x = ∫ p, ∫ q, f (σ (p, q)) := by
  rw [← integral_prod _ (h.int hf)]
  --> ⊢ ∫ (x : ℝ × ℝ), f x = ∫ (z : ℝ × ℝ), f (σ z) ∂volume.prod volume
  have := integral_map (μ := volume) h.mp.measurable.aemeasurable (f := f) (by rw [h.mp.map_eq]; /-> ⊢ AEStronglyMeasurable f volume -/ exact hf.1)
  --> this : ∫ (y : ℝ × ℝ), f y ∂Measure.map σ volume = ∫ (x : ℝ × ℝ), f (σ x)
  rwa [h.mp.map_eq] at this

def om (k : ℝ) (x : ℝ × ℝ) : ℝ := x.1 ^ 2 + x.2 ^ 2 + k
lemma om_pos (hk : 0 < k) (x) : 0 < om k x := by unfold om; /-> ⊢ 0 < x.1 ^ 2 + x.2 ^ 2 + k -/ positivity
@[fun_prop] lemma om_cont : Continuous (om k) := by unfold om; /-> ⊢ Continuous fun x => x.1 ^ 2 + x.2 ^ 2 + k -/ fun_prop

/-- The restriction to a line, in momentum space. -/
def Tr (σ : ℝ × ℝ → ℝ × ℝ) (u : ℝ × ℝ → ℝ) (p : ℝ) : ℝ := ∫ q, u (σ (p, q))

/-- Finite kinetic energy. -/
structure W (k : ℝ) (u : ℝ × ℝ → ℝ) : Prop where
  meas : Measurable u
  int : Integrable fun x => om k x * u x ^ 2

def qf (a g k : ℝ) (u : ℝ × ℝ → ℝ) : ℝ :=
  (∫ x, om k x * u x ^ 2) + g / π * (∫ p, Tr σ3 u p ^ 2) - a / π * (∫ p, Tr σ1 u p ^ 2)
    - a / π * (∫ p, Tr σ2 u p ^ 2)

section L2
variable {α : Type} [MeasurableSpace α] {μ : Measure α} {f h : α → ℝ}

lemma l2_of (hf : AEStronglyMeasurable f μ) (hh : Integrable h μ) (H : ∀ᵐ x ∂μ, f x ^ 2 ≤ h x) :
    MemLp f 2 μ :=
  (memLp_two_iff_integrable_sq hf).2 (hh.mono' (hf.pow 2) (H.mono fun x hx => by
    --> ⊢ ‖f x ^ 2‖ ≤ h x
    rwa [Real.norm_of_nonneg (sq_nonneg _)]))

lemma l2_mul (hf : MemLp f 2 μ) (hh : MemLp h 2 μ) : Integrable (fun x => f x * h x) μ :=
  hf.integrable_mul hh

lemma l2_expand (hf : MemLp f 2 μ) (hh : MemLp h 2 μ) (t : ℝ) :
    ∫ x, (f x + t * h x) ^ 2 ∂μ = (∫ x, f x ^ 2 ∂μ) + 2 * t * (∫ x, f x * h x ∂μ) + t ^ 2 * ∫ x, h x ^ 2 ∂μ := by
  rw [← integral_const_mul, ← integral_const_mul, ← integral_add hf.integrable_sq ((l2_mul hf hh).const_mul _),
    ← integral_add _ (hh.integrable_sq.const_mul _)]
  --> ⊢ ∫ (x : α), (f x + t * h x) ^ 2 ∂μ = ∫ (a : α), f a ^ 2 + 2 * t * (f a * h a) + t ^ 2 * h a ^ 2 ∂μ
  · congr 1; ext x; /-> x : α  ⊢ (f x + t * h x) ^ 2 = f x ^ 2 + 2 * t * (f x * h x) + t ^ 2 * h x ^ 2 -/ ring
  --> ⊢ Integrable (fun a => f a ^ 2 + 2 * t * (f a * h a)) μ
  · exact hf.integrable_sq.add ((l2_mul hf hh).const_mul _)

lemma l2_cs (hf : MemLp f 2 μ) (hh : MemLp h 2 μ) :
    (∫ x, f x * h x ∂μ) ^ 2 ≤ (∫ x, f x ^ 2 ∂μ) * ∫ x, h x ^ 2 ∂μ := by
  have := discrim_le_zero (a := ∫ x, h x ^ 2 ∂μ) (b := 2 * ∫ x, f x * h x ∂μ) (c := ∫ x, f x ^ 2 ∂μ) (fun t => by
    have h1 := l2_expand hf hh t
    have h2 : 0 ≤ ∫ x, (f x + t * h x) ^ 2 ∂μ := integral_nonneg fun x => sq_nonneg _
    linarith)
  unfold discrim at this; linarith

lemma l2_tendsto (hf : MemLp f 2 μ) {e : ℕ → α → ℝ} (he : ∀ n, MemLp (e n) 2 μ)
    (H : Tendsto (fun n => ∫ x, e n x ^ 2 ∂μ) atTop (𝓝 0)) :
    Tendsto (fun n => ∫ x, f x * e n x ∂μ) atTop (𝓝 0) := by
  have := (H.const_mul (∫ x, f x ^ 2 ∂μ)).sqrt
  --> this : Tendsto (fun x => √((∫ (x : α), f x ^ 2 ∂μ) * ∫ (x_1 : α), e x x_1 ^ 2 ∂μ)) atTop (𝓝 √((∫ (x : α), f x ^ 2 ∂μ) * 0))
  rw [mul_zero, sqrt_zero] at this
  --> this : Tendsto (fun x => √((∫ (x : α), f x ^ 2 ∂μ) * ∫ (x_1 : α), e x x_1 ^ 2 ∂μ)) atTop (𝓝 0)
  exact squeeze_zero_norm (fun n => abs_le_sqrt (l2_cs hf (he n))) this
end L2

lemma lor_eq {r : ℝ} (hr : 0 < r) (q : ℝ) : (q ^ 2 + r ^ 2)⁻¹ = (r ^ 2)⁻¹ * (1 + (q / r) ^ 2)⁻¹ := by
  field_simp; /-> ⊢ r ^ 2 + q ^ 2 = q ^ 2 + r ^ 2 -/ ring

lemma lor_int {r : ℝ} (hr : 0 < r) : Integrable fun q : ℝ => (q ^ 2 + r ^ 2)⁻¹ := by
  simp_rw [lor_eq hr]
  --> ⊢ Integrable (fun q => (r ^ 2)⁻¹ * (1 + (q / r) ^ 2)⁻¹) volume
  exact (integrable_inv_one_add_sq.comp_div hr.ne').const_mul _

lemma lor_val {r : ℝ} (hr : 0 < r) : ∫ q : ℝ, (q ^ 2 + r ^ 2)⁻¹ = π / r := by
  simp_rw [lor_eq hr]
  --> ⊢ ∫ (q : ℝ), (r ^ 2)⁻¹ * (1 + (q / r) ^ 2)⁻¹ = π / r
  rw [integral_const_mul, Measure.integral_comp_div (fun x : ℝ => (1 + x ^ 2)⁻¹), integral_univ_inv_one_add_sq,
    abs_of_pos hr, smul_eq_mul]
  --> ⊢ (r ^ 2)⁻¹ * (r * π) = π / r
  field_simp

lemma lor_int' (hk : 0 < k) : Integrable fun q : ℝ => (q ^ 2 + k)⁻¹ := by
  simpa only [sq_sqrt hk.le] using lor_int (sqrt_pos.2 hk)

lemma lor_val' (hk : 0 < k) : ∫ q : ℝ, (q ^ 2 + k)⁻¹ = π / √k := by
  simpa only [sq_sqrt hk.le] using lor_val (sqrt_pos.2 hk)

lemma trace1 (hk : 0 < k) {f h : ℝ → ℝ} (hf : Measurable f) (hh : Integrable h)
    (H : ∀ q, (q ^ 2 + k) * f q ^ 2 ≤ h q) : Integrable f ∧ (∫ q, f q) ^ 2 ≤ π / √k * ∫ q, h q := by
  have p : ∀ q : ℝ, 0 < q ^ 2 + k := fun q => by positivity
  have H' : ∀ q, (√(q ^ 2 + k) * f q) ^ 2 ≤ h q := fun q => by rw [mul_pow, sq_sqrt (p q).le]; /-> q : ℝ  ⊢ (q ^ 2 + k) * f q ^ 2 ≤ h q -/ exact H q
  have e1 : ∀ q : ℝ, (√(q ^ 2 + k))⁻¹ ^ 2 = (q ^ 2 + k)⁻¹ := fun q => by rw [inv_pow, sq_sqrt (p q).le]
  have h1 : MemLp (fun q => √(q ^ 2 + k) * f q) 2 :=
    l2_of (Measurable.aestronglyMeasurable (by fun_prop)) hh (ae_of_all _ H')
  have h2 : MemLp (fun q : ℝ => (√(q ^ 2 + k))⁻¹) 2 :=
    l2_of (Measurable.aestronglyMeasurable (by fun_prop)) (lor_int' hk) (ae_of_all _ fun q => (e1 q).le)
  have e : ∀ q, (√(q ^ 2 + k))⁻¹ * (√(q ^ 2 + k) * f q) = f q := fun q =>
    inv_mul_cancel_left₀ (sqrt_pos.2 (p q)).ne' _
  have c := l2_cs h2 h1
  --> c : (∫ (x : ℝ), (√(x ^ 2 + k))⁻¹ * (√(x ^ 2 + k) * f x)) ^ 2 ≤ (∫ (x : ℝ), (√(x ^ 2 + k))⁻¹ ^ 2) * ∫ (x : ℝ), (√(x ^ 2 + k) * f x) ^ 2
  have i := l2_mul h2 h1
  --> i : Integrable (fun x => (√(x ^ 2 + k))⁻¹ * (√(x ^ 2 + k) * f x)) volume
  simp only [e, e1, lor_val' hk] at c i
  --> c : (∫ (x : ℝ), f x) ^ 2 ≤ π / √k * ∫ (x : ℝ), (√(x ^ 2 + k) * f x) ^ 2
  --> i : Integrable (fun x => f x) volume
  exact ⟨i, c.trans (mul_le_mul_of_nonneg_left (integral_mono h1.integrable_sq hh H') (by positivity))⟩

lemma W.ae (hk : 0 < k) (hu : W k u) (h : IsLine σ) : ∀ᵐ p, Integrable (fun q => u (σ (p, q))) ∧
    Tr σ u p ^ 2 ≤ π / √k * ∫ q, om k (σ (p, q)) * u (σ (p, q)) ^ 2 := by
  filter_upwards [(h.int hu.int).prod_right_ae] with p hp
  --> p : ℝ;  hp : Integrable (fun y => om k (σ (p, y)) * u (σ (p, y)) ^ 2) volume
  refine trace1 hk (hu.meas.comp (h.cont.measurable.comp measurable_prodMk_left)) hp fun q => ?_
  --> q : ℝ  ⊢ (q ^ 2 + k) * u (σ (p, q)) ^ 2 ≤ om k (σ (p, q)) * u (σ (p, q)) ^ 2
  have := h.le (p, q)
  --> this : (p, q).2 ^ 2 ≤ (σ (p, q)).1 ^ 2 + (σ (p, q)).2 ^ 2
  exact mul_le_mul_of_nonneg_right (by unfold om; linarith) (sq_nonneg _)

lemma Tr_meas (hu : Measurable u) (h : IsLine σ) : Measurable (Tr σ u) :=
  ((hu.comp h.cont.measurable).stronglyMeasurable.integral_prod_right' (ν := volume)).measurable

lemma W.tr (hk : 0 < k) (hu : W k u) (h : IsLine σ) : MemLp (Tr σ u) 2 :=
  l2_of (Tr_meas hu.meas h).aestronglyMeasurable ((h.int hu.int).integral_prod_left.const_mul _)
    ((hu.ae hk h).mono fun _ h => h.2)

lemma W.tr_le (hk : 0 < k) (hu : W k u) (h : IsLine σ) :
    ∫ p, Tr σ u p ^ 2 ≤ π / √k * ∫ x, om k x * u x ^ 2 := by
  rw [h.fub hu.int, ← integral_const_mul]
  --> ⊢ ∫ (p : ℝ), Tr σ u p ^ 2 ≤ ∫ (a : ℝ), π / √k * ∫ (q : ℝ), om k (σ (a, q)) * u (σ (a, q)) ^ 2
  exact integral_mono_ae (hu.tr hk h).integrable_sq ((h.int hu.int).integral_prod_left.const_mul _)
    ((hu.ae hk h).mono fun _ h => h.2)

lemma sq_om (hk : 0 < k) (x) (y : ℝ) : (√(om k x) * y) ^ 2 = om k x * y ^ 2 := by
  rw [mul_pow, sq_sqrt (om_pos hk x).le]

lemma W.l2w (hk : 0 < k) (hu : W k u) : MemLp (fun x => √(om k x) * u x) 2 :=
  have := hu.meas
  l2_of (Measurable.aestronglyMeasurable (by fun_prop)) hu.int (ae_of_all _ fun x => (sq_om hk x _).le)

lemma W.l2 (hk : 0 < k) (hu : W k u) : MemLp u 2 :=
  l2_of hu.meas.aestronglyMeasurable (hu.int.div_const k) (ae_of_all _ fun x => by
    --> ⊢ u x ^ 2 ≤ om k x * u x ^ 2 / k
    rw [le_div_iff₀ hk]; unfold om
    --> ⊢ u x ^ 2 * k ≤ (x.1 ^ 2 + x.2 ^ 2 + k) * u x ^ 2
    nlinarith [sq_nonneg (x.1 * u x), sq_nonneg (x.2 * u x)])

lemma W.add (hk : 0 < k) (hu : W k u) (hv : W k v) (t : ℝ) : W k fun x => u x + t * v x := by
  refine ⟨hu.meas.add (hv.meas.const_mul t), ?_⟩
  --> ⊢ Integrable (fun x => om k x * (u x + t * v x) ^ 2) volume
  refine ((hu.l2w hk).add ((hv.l2w hk).const_mul t)).integrable_sq.congr (ae_of_all _ fun x => ?_)
  --> x : ℝ × ℝ  ⊢ (fun x => ((fun x => √(om k x) * u x) + fun x => t * (√(om k x) * v x)) x ^ 2) x = … x
  simp only [Pi.add_apply, ← sq_om hk]; /-> ⊢ (√(om k x) * u x + t * (√(om k x) * v x)) ^ 2 = (√(om k x) * (u x + t * v x)) ^ 2 -/ ring

def bf (a g k : ℝ) (u v : ℝ × ℝ → ℝ) : ℝ :=
  (∫ x, (√(om k x) * u x) * (√(om k x) * v x)) + g / π * (∫ p, Tr σ3 u p * Tr σ3 v p)
    - a / π * (∫ p, Tr σ1 u p * Tr σ1 v p) - a / π * (∫ p, Tr σ2 u p * Tr σ2 v p)

lemma qf_add (hk : 0 < k) (hu : W k u) (hv : W k v) (t : ℝ) :
    qf a g k (fun x => u x + t * v x) = qf a g k u + 2 * t * bf a g k u v + t ^ 2 * qf a g k v := by
  have h1 : ∀ σ, IsLine σ → ∫ p, Tr σ (fun x => u x + t * v x) p ^ 2 =
      (∫ p, Tr σ u p ^ 2) + 2 * t * (∫ p, Tr σ u p * Tr σ v p) + t ^ 2 * ∫ p, Tr σ v p ^ 2 := by
    intro σ h
    --> σ : ℝ × ℝ → ℝ × ℝ;  h : IsLine σ
    rw [← l2_expand (hu.tr hk h) (hv.tr hk h)]
    --> ⊢ ∫ (p : ℝ), Tr σ (fun x => u x + t * v x) p ^ 2 = ∫ (x : ℝ), (Tr σ u x + t * Tr σ v x) ^ 2
    apply integral_congr_ae
    --> ⊢ (fun a => Tr σ (fun x => u x + t * v x) a ^ 2) =ᵐ[volume] fun a => (Tr σ u a + t * Tr σ v a) ^ 2
    filter_upwards [hu.ae hk h, hv.ae hk h] with p h1 h2
    --> p : ℝ
    --> h1 : Integrable (fun q => u (σ (p, q))) volume ∧ Tr σ u p ^ 2 ≤ π / √k * ∫ (q : ℝ), om k (σ (p, q)) * u (σ (p, q)) ^ 2
    --> h2 : Integrable (fun q => v (σ (p, q))) volume ∧ Tr σ v p ^ 2 ≤ π / √k * ∫ (q : ℝ), om k (σ (p, q)) * v (σ (p, q)) ^ 2
    --> ⊢ Tr σ (fun x => u x + t * v x) p ^ 2 = (Tr σ u p + t * Tr σ v p) ^ 2
    unfold Tr
    --> ⊢ (∫ (q : ℝ), (fun x => u x + t * v x) (σ (p, q))) ^ 2 = ((∫ (q : ℝ), u (σ (p, q))) + t * ∫ (q : ℝ), v (σ (p, q))) ^ 2
    rw [integral_add h1.1 (h2.1.const_mul t), integral_const_mul]
  have h2 := l2_expand (hu.l2w hk) (hv.l2w hk) t
  --> h2 : ∫ (x : ℝ × ℝ), (√(om k x) * u x + t * (√(om k x) * v x)) ^ 2 = ((∫ (x : ℝ × ℝ), (√(om k x) * u x) ^ 2) + 2 * t * ∫ (x : ℝ × ℝ), √(om k x) * u x * (√(om k x) * v x)) + t ^ 2 * ∫ (x : ℝ × ℝ), (√(om k x) * v x) ^ 2
  have e : ∀ x, √(om k x) * u x + t * (√(om k x) * v x) = √(om k x) * (u x + t * v x) := fun x => by ring
  simp only [e, sq_om hk] at h2
  --> h2 : ∫ (x : ℝ × ℝ), om k x * (u x + t * v x) ^ 2 = ((∫ (x : ℝ × ℝ), om k x * u x ^ 2) + …) + t ^ 2 * ∫ (x : ℝ × ℝ), om k x * v x ^ 2
  unfold qf bf
  rw [h1 _ line1, h1 _ line2, h1 _ line3, h2]; ring

/-- Positivity extends from test functions to all states of finite energy. -/
theorem qf_dense (hk : 0 < k)
    (H : ∀ u : ℝ × ℝ → ℝ, ContDiff ℝ (⊤ : ℕ∞) u → HasCompactSupport u → 0 ≤ qf a g k u)
    (hu : W k u) : 0 ≤ qf a g k u := by
  have ex : ∀ n : ℕ, ∃ e, W k e ∧ 0 ≤ qf a g k (fun x => u x + 1 * e x) ∧
      ∫ x, om k x * e x ^ 2 ≤ (1 / ((n : ℝ) + 1)) ^ 2 := by
    intro n
    --> n : ℕ
    obtain ⟨f, f1, f2, f3⟩ := (hu.l2w hk).exist_eLpNorm_sub_le (by norm_num) (by norm_num)
      (ε := 1 / ((n : ℝ) + 1)) (by positivity)
    --> f : ℝ × ℝ → ℝ;  f1 : HasCompactSupport f;  f2 : ContDiff ℝ (↑⊤) f
    --> f3 : eLpNorm ((fun x => √(om k x) * u x) - f) 2 volume ≤ ENNReal.ofReal (1 / (↑n + 1))
    have ne : ∀ x, √(om k x) ≠ 0 := fun x => (sqrt_pos.2 (om_pos hk x)).ne'
    have m := (hu.l2w hk).sub (f2.continuous.memLp_of_hasCompactSupport f1)
    --> m : MemLp ((fun x => √(om k x) * u x) - f) 2 volume
    have e : ∀ x, om k x * (f x / √(om k x) - u x) ^ 2 = ((fun x => √(om k x) * u x) - f) x ^ 2 := fun x => by
      --> x : ℝ × ℝ  ⊢ om k x * (f x / √(om k x) - u x) ^ 2 = ((fun x => √(om k x) * u x) - f) x ^ 2
      rw [← sq_om hk, mul_sub, mul_div_cancel₀ _ (ne x), Pi.sub_apply]; /-> ⊢ (f x - √(om k x) * u x) ^ 2 = (√(om k x) * u x - f x) ^ 2 -/ ring
    have := hu.meas
    --> this : Measurable u
    have := f2.continuous
    --> this : Continuous f
    refine ⟨fun x => f x / √(om k x) - u x, ⟨by fun_prop, by simpa only [e] using m.integrable_sq⟩, ?_, ?_⟩
    --> ⊢ 0 ≤ qf a g k fun x => u x + 1 * (fun x => f x / √(om k x) - u x) x
    · simp only [one_mul, add_sub_cancel]
      --> ⊢ 0 ≤ qf a g k fun x => f x / √(om k x)
      refine H _ (f2.div (ContDiff.sqrt (by unfold om; fun_prop) fun x => (om_pos hk x).ne') ne) ?_
      --> ⊢ HasCompactSupport fun x => f x / √(om k x)
      simp only [div_eq_mul_inv]
      --> ⊢ HasCompactSupport fun x => f x * (√(om k x))⁻¹
      exact f1.mul_right
    --> ⊢ ∫ (x : ℝ × ℝ), om k x * (fun x => f x / √(om k x) - u x) x ^ 2 ≤ (1 / (↑n + 1)) ^ 2
    · simp only [e]
      --> ⊢ ∫ (x : ℝ × ℝ), ((fun x => √(om k x) * u x) - f) x ^ 2 ≤ (1 / (↑n + 1)) ^ 2
      rw [m.eLpNorm_eq_integral_rpow_norm (by norm_num) (by norm_num),
        ENNReal.ofReal_le_ofReal_iff (by positivity)] at f3
      --> f3 : (∫ (a : ℝ × ℝ), ‖((fun x => √(om k x) * u x) - f) a‖ ^ ENNReal.toReal 2) ^ (ENNReal.toReal 2)⁻¹ ≤ 1 / (↑n + 1)
      simp only [ENNReal.toReal_ofNat, rpow_ofNat, norm_eq_abs, sq_abs] at f3
      --> f3 : (∫ (a : ℝ × ℝ), ((fun x => √(om k x) * u x) - f) a ^ 2) ^ 2⁻¹ ≤ 1 / (↑n + 1)
      rw [← one_div, ← sqrt_eq_rpow] at f3
      --> f3 : √(∫ (a : ℝ × ℝ), ((fun x => √(om k x) * u x) - f) a ^ 2) ≤ 1 / (↑n + 1)
      exact (sqrt_le_iff.1 f3).2
  choose e e1 e2 e3 using ex
  --> e : ℕ → ℝ × ℝ → ℝ;  e1 : ∀ (n : ℕ), W k (e n);  e2 : ∀ (n : ℕ), 0 ≤ qf a g k fun x => u x + 1 * e n x
  --> e3 : ∀ (n : ℕ), ∫ (x : ℝ × ℝ), om k x * e n x ^ 2 ≤ (1 / (↑n + 1)) ^ 2
  have t0 : Tendsto (fun n => ∫ x, om k x * e n x ^ 2) atTop (𝓝 0) :=
    squeeze_zero (fun n => integral_nonneg fun x => mul_nonneg (om_pos hk x).le (sq_nonneg _)) e3
      (by simpa using (tendsto_one_div_add_atTop_nhds_zero_nat (𝕜 := ℝ)).pow 2)
  have t1 : ∀ {σ}, IsLine σ → Tendsto (fun n => ∫ p, Tr σ (e n) p ^ 2) atTop (𝓝 0) := fun h =>
    squeeze_zero (fun n => integral_nonneg fun x => sq_nonneg _) (fun n => (e1 n).tr_le hk h)
      (by simpa using t0.const_mul (π / √k))
  have t2 := fun {σ} (h : IsLine σ) => l2_tendsto (hu.tr hk h) (fun n => (e1 n).tr hk h) (t1 h)
  --> t2 : ∀ {σ : ℝ × ℝ → ℝ × ℝ}, IsLine σ → Tendsto (fun n => ∫ (x : ℝ), Tr σ u x * Tr σ (e n) x) atTop (𝓝 0)
  have t3 := l2_tendsto (hu.l2w hk) (fun n => (e1 n).l2w hk) (by simpa only [sq_om hk] using t0)
  --> t3 : Tendsto (fun n => ∫ (x : ℝ × ℝ), √(om k x) * u x * (√(om k x) * e n x)) atTop (𝓝 0)
  have T1 := ((t0.add ((t1 line3).const_mul (g / π))).sub ((t1 line1).const_mul (a / π))).sub
    ((t1 line2).const_mul (a / π))
  --> T1 : Tendsto (fun x => (((∫ (x_1 : ℝ × ℝ), om k x_1 * e x x_1 ^ 2) + g / π * ∫ (p : ℝ), Tr σ3 (e x) p ^ 2) - a / π * ∫ (p : ℝ), Tr σ1 (e x) p ^ 2) - a / π * ∫ (p : ℝ), Tr σ2 (e x) p ^ 2) atTop (𝓝 (0 + g / π * 0 - a / π * 0 - a / π * 0))
  have T2 := ((t3.add ((t2 line3).const_mul (g / π))).sub ((t2 line1).const_mul (a / π))).sub
    ((t2 line2).const_mul (a / π))
  --> T2 : Tendsto (fun x => (((∫ (x_1 : ℝ × ℝ), √(om k x_1) * u x_1 * (√(om k x_1) * e x x_1)) + g / π * ∫ (x_1 : ℝ), Tr σ3 u x_1 * Tr σ3 (e x) x_1) - a / π * ∫ (x_1 : ℝ), Tr σ1 u x_1 * Tr σ1 (e x) x_1) - a / π * ∫ (x_1 : ℝ), Tr σ2 u x_1 * Tr σ2 (e x) x_1) atTop (𝓝 (0 + g / π * 0 - a / π * 0 - a / π * 0))
  have := ge_of_tendsto' (b := 0) (((T2.const_mul 2).const_add (qf a g k u)).add T1) fun n => by
    --> n : ℕ
    --> ⊢ 0 ≤ qf a g k u + 2 * ((((∫ (x : ℝ × ℝ), √(om k x) * u x * (√(om k x) * e n x)) + g / π * ∫ (x : ℝ), Tr σ3 u x * Tr σ3 (e n) x) - a / π * ∫ (x : ℝ), Tr σ1 u x * Tr σ1 (e n) x) - a / π * ∫ (x : ℝ), Tr σ2 u x * Tr σ2 (e n) x) + ((((∫ (x : ℝ × ℝ), om k x * e n x ^ 2) + g / π * ∫ (p : ℝ), Tr σ3 (e n) p ^ 2) - a / π * ∫ (p : ℝ), Tr σ1 (e n) p ^ 2) - a / π * ∫ (p : ℝ), Tr σ2 (e n) p ^ 2)
    have := e2 n
    --> this : 0 ≤ qf a g k fun x => u x + 1 * e n x
    rwa [qf_add hk hu (e1 n), mul_one, one_pow, one_mul] at this
  --> this : 0 ≤ qf a g k u + 2 * (0 + g / π * 0 - a / π * 0 - a / π * 0) + (0 + g / π * 0 - a / π * 0 - a / π * 0)
  simpa using this

lemma lor2_int (ha : 0 < a) : Integrable fun q : ℝ => (q ^ 2 + a ^ 2)⁻¹ ^ 2 := by
  refine ((lor_int ha).const_mul (a ^ 2)⁻¹).mono' (Measurable.aestronglyMeasurable (by fun_prop))
    (ae_of_all _ fun q => ?_)
  --> q : ℝ  ⊢ ‖(q ^ 2 + a ^ 2)⁻¹ ^ 2‖ ≤ (a ^ 2)⁻¹ * (q ^ 2 + a ^ 2)⁻¹
  rw [norm_of_nonneg (sq_nonneg _), sq]
  --> ⊢ (q ^ 2 + a ^ 2)⁻¹ * (q ^ 2 + a ^ 2)⁻¹ ≤ (a ^ 2)⁻¹ * (q ^ 2 + a ^ 2)⁻¹
  gcongr; /-> ⊢ a ^ 2 ≤ q ^ 2 + a ^ 2 -/ nlinarith [sq_nonneg q]

lemma lor2_val (ha : 0 < a) : ∫ q : ℝ, (q ^ 2 + a ^ 2)⁻¹ ^ 2 = π / (2 * a ^ 3) := by
  have lim : ∀ l : Filter ℝ, Tendsto (fun q : ℝ => q⁻¹) l (𝓝 0) → Tendsto (fun q : ℝ => q / (q ^ 2 + a ^ 2)) l (𝓝 0) := by
    intro l h
    --> l : Filter ℝ;  h : Tendsto (fun q => q⁻¹) l (𝓝 0)
    have := h.div (((h.pow 2).const_mul (a ^ 2)).const_add 1) (by simp)
    --> this : Tendsto ((fun q => q⁻¹) / fun x => 1 + a ^ 2 * x⁻¹ ^ 2) l (𝓝 (0 / (1 + a ^ 2 * 0 ^ 2)))
    rw [zero_div] at this
    --> this : Tendsto ((fun q => q⁻¹) / fun x => 1 + a ^ 2 * x⁻¹ ^ 2) l (𝓝 0)
    refine this.congr fun q => ?_
    --> q : ℝ  ⊢ ((fun q => q⁻¹) / fun x => 1 + a ^ 2 * x⁻¹ ^ 2) q = q / (q ^ 2 + a ^ 2)
    by_cases hq : q = 0
    --> hq : q = 0
    · simp [hq]
    --> hq : ¬q = 0
    · simp only [Pi.div_apply]; /-> ⊢ q⁻¹ / (1 + a ^ 2 * q⁻¹ ^ 2) = q / (q ^ 2 + a ^ 2) -/ field_simp
  have := integral_of_hasDerivAt_of_tendsto (f := fun q : ℝ => q / (q ^ 2 + a ^ 2))
    (f' := fun q => 2 * a ^ 2 * (q ^ 2 + a ^ 2)⁻¹ ^ 2 - (q ^ 2 + a ^ 2)⁻¹) (fun q => by
      --> q : ℝ
      --> ⊢ HasDerivAt (fun q => q / (q ^ 2 + a ^ 2)) (2 * a ^ 2 * (q ^ 2 + a ^ 2)⁻¹ ^ 2 - (q ^ 2 + a ^ 2)⁻¹) q
      refine ((hasDerivAt_id' q).fun_div (((hasDerivAt_id' q).fun_pow 2).add_const (a ^ 2)) (by positivity)).congr_deriv ?_
      --> ⊢ (1 * (q ^ 2 + a ^ 2) - q * (↑2 * q ^ (2 - 1) * 1)) / (q ^ 2 + a ^ 2) ^ 2 = 2 * a ^ 2 * (q ^ 2 + a ^ 2)⁻¹ ^ 2 - (q ^ 2 + a ^ 2)⁻¹
      field_simp; ring) (((lor2_int ha).const_mul _).sub (lor_int ha))
    (lim _ tendsto_inv_atBot_zero) (lim _ tendsto_inv_atTop_zero)
  --> this : ∫ (x : ℝ), 2 * a ^ 2 * (x ^ 2 + a ^ 2)⁻¹ ^ 2 - (x ^ 2 + a ^ 2)⁻¹ = 0 - 0
  rw [integral_sub ((lor2_int ha).const_mul _) (lor_int ha), integral_const_mul, lor_val ha] at this
  --> this : (2 * a ^ 2 * ∫ (a_1 : ℝ), (a_1 ^ 2 + a ^ 2)⁻¹ ^ 2) - π / a = 0 - 0
  generalize (∫ q : ℝ, (q ^ 2 + a ^ 2)⁻¹ ^ 2) = I at this ⊢
  --> I : ℝ;  this : 2 * a ^ 2 * I - π / a = 0 - 0  ⊢ I = π / (2 * a ^ 3)
  field_simp at this ⊢; /-> this : 2 * a ^ 3 * I - π = a * 0 * (1 - 1)  ⊢ 2 * a ^ 3 * I = π -/ linarith

/-- The one-electron ground state in momentum space. -/
def ph (a q : ℝ) : ℝ := (q ^ 2 + a ^ 2)⁻¹
@[fun_prop] lemma ph_meas : Measurable (ph a) := by unfold ph; /-> ⊢ Measurable fun q => (q ^ 2 + a ^ 2)⁻¹ -/ fun_prop
lemma ph_l2 (ha : 0 < a) : MemLp (ph a) 2 :=
  l2_of ph_meas.aestronglyMeasurable (lor2_int ha) (ae_of_all _ fun _ => le_rfl)
lemma ph_val (ha : 0 < a) : ∫ q, ph a q ^ 2 = π / (2 * a ^ 3) := lor2_val ha

lemma one_electron (ha : 0 < a) {f : ℝ → ℝ} (h0 : MemLp f 2) (h1 : MemLp (fun q => q * f q) 2) :
    a / π * (∫ q, f q) ^ 2 ≤ (∫ q, (q * f q) ^ 2) + 2 * a ^ 5 / π * (∫ q, f q * ph a q) ^ 2 := by
  have e : ∀ q, (q * ph a q) ^ 2 = (q ^ 2 + a ^ 2)⁻¹ - a ^ 2 * (q ^ 2 + a ^ 2)⁻¹ ^ 2 := fun q => by
    --> q : ℝ  ⊢ (q * ph a q) ^ 2 = (q ^ 2 + a ^ 2)⁻¹ - a ^ 2 * (q ^ 2 + a ^ 2)⁻¹ ^ 2
    unfold ph; field_simp; /-> ⊢ q ^ 2 = q ^ 2 + a ^ 2 - a ^ 2 -/ ring
  have m : MemLp (fun q => q * ph a q) 2 := l2_of (Measurable.aestronglyMeasurable (by fun_prop))
    ((lor_int ha).sub ((lor2_int ha).const_mul (a ^ 2))) (ae_of_all _ fun q => (e q).le)
  have c := l2_cs h1 m
  --> c : (∫ (x : ℝ), x * f x * (x * ph a x)) ^ 2 ≤ (∫ (x : ℝ), (x * f x) ^ 2) * ∫ (x : ℝ), (x * ph a x) ^ 2
  simp only [e] at c
  --> c : … ≤ (∫ (x : ℝ), (x * f x) ^ 2) * ∫ (x : ℝ), (x ^ 2 + a ^ 2)⁻¹ - a ^ 2 * (x ^ 2 + a ^ 2)⁻¹ ^ 2
  rw [integral_sub (lor_int ha) ((lor2_int ha).const_mul _), integral_const_mul, lor_val ha, lor2_val ha] at c
  --> c : (∫ (x : ℝ), x * f x * (x * ph a x)) ^ 2 ≤ (∫ (x : ℝ), (x * f x) ^ 2) * (π / a - a ^ 2 * (π / (2 * a ^ 3)))
  have s : ∫ q, f q = (∫ q, q * f q * (q * ph a q)) + a ^ 2 * ∫ q, f q * ph a q := by
    rw [← integral_const_mul, ← integral_add (l2_mul h1 m) ((l2_mul h0 (ph_l2 ha)).const_mul _)]
    --> ⊢ ∫ (q : ℝ), f q = ∫ (a_1 : ℝ), a_1 * f a_1 * (a_1 * ph a a_1) + a ^ 2 * (f a_1 * ph a a_1)
    congr 1; ext q; unfold ph; /-> q : ℝ  ⊢ f q = q * f q * (q * (q ^ 2 + a ^ 2)⁻¹) + a ^ 2 * (f q * (q ^ 2 + a ^ 2)⁻¹) -/ field_simp
  rw [s]
  --> ⊢ a / π * ((∫ (q : ℝ), q * f q * (q * ph a q)) + a ^ 2 * ∫ (q : ℝ), f q * ph a q) ^ 2 ≤ …
  generalize (∫ q, q * f q * (q * ph a q)) = Y at *
  --> Y : ℝ;  c : Y ^ 2 ≤ (∫ (x : ℝ), (x * f x) ^ 2) * (π / a - a ^ 2 * (π / (2 * a ^ 3)))
  --> s : ∫ (q : ℝ), f q = Y + a ^ 2 * ∫ (q : ℝ), f q * ph a q
  --> ⊢ a / π * (Y + a ^ 2 * ∫ (q : ℝ), f q * ph a q) ^ 2 ≤ …
  generalize (∫ q, f q * ph a q) = X at *
  --> X : ℝ;  s : ∫ (q : ℝ), f q = Y + a ^ 2 * X
  --> ⊢ a / π * (Y + a ^ 2 * X) ^ 2 ≤ (∫ (q : ℝ), (q * f q) ^ 2) + 2 * a ^ 5 / π * X ^ 2
  generalize (∫ q, (q * f q) ^ 2) = K at *
  --> K : ℝ;  c : Y ^ 2 ≤ K * (π / a - a ^ 2 * (π / (2 * a ^ 3)))
  --> ⊢ a / π * (Y + a ^ 2 * X) ^ 2 ≤ K + 2 * a ^ 5 / π * X ^ 2
  have : a / π * (Y + a ^ 2 * X) ^ 2 ≤ a / π * (2 * (K * (π / a - a ^ 2 * (π / (2 * a ^ 3)))) + 2 * (a ^ 2 * X) ^ 2) := by
    gcongr; /-> ⊢ (Y + a ^ 2 * X) ^ 2 ≤ 2 * (K * (π / a - a ^ 2 * (π / (2 * a ^ 3)))) + 2 * (a ^ 2 * X) ^ 2 -/ nlinarith [sq_nonneg (Y - a ^ 2 * X)]
  refine this.trans (le_of_eq ?_)
  --> ⊢ a / π * (2 * (K * (π / a - a ^ 2 * (π / (2 * a ^ 3)))) + 2 * (a ^ 2 * X) ^ 2) = K + 2 * a ^ 5 / π * X ^ 2
  field_simp; /-> ⊢ π * K * (2 - 1) + a ^ 5 * 2 * X ^ 2 = π * K + a ^ 5 * 2 * X ^ 2 -/ ring

lemma l2_prod {f h : ℝ → ℝ} (hf : MemLp f 2) (hh : MemLp h 2) : MemLp (fun x : ℝ × ℝ => f x.1 * h x.2) 2 :=
  l2_of (μ := volume.prod volume) (hf.1.comp_fst.mul hh.1.comp_snd) (hf.integrable_sq.mul_prod hh.integrable_sq)
    (ae_of_all _ fun _ => (mul_pow _ _ _).le)

lemma int_prod (f h : ℝ → ℝ) : ∫ x : ℝ × ℝ, f x.1 * h x.2 = (∫ x, f x) * ∫ x, h x :=
  integral_prod_mul f h

def Pr (a : ℝ) (σ : ℝ × ℝ → ℝ × ℝ) (u : ℝ × ℝ → ℝ) (p : ℝ) : ℝ := ∫ q, u (σ (p, q)) * ph a q

lemma slice_l2 (hm : Measurable u) (hu : MemLp u 2) (h : IsLine σ) : ∀ᵐ p, MemLp (fun q => u (σ (p, q))) 2 := by
  filter_upwards [(h.int hu.integrable_sq).prod_right_ae] with p hp
  --> p : ℝ;  hp : Integrable (fun y => u (σ (p, y)) ^ 2) volume
  exact l2_of (hm.comp (h.cont.measurable.comp measurable_prodMk_left)).aestronglyMeasurable hp
    (ae_of_all _ fun _ => le_rfl)

lemma Pr_l2 (ha : 0 < a) (hm : Measurable u) (hu : MemLp u 2) (h : IsLine σ) : MemLp (Pr a σ u) 2 :=
  l2_of (((hm.comp h.cont.measurable).mul ((ph_meas (a := a)).comp measurable_snd)).stronglyMeasurable.integral_prod_right'
    (ν := volume)).aestronglyMeasurable
    ((h.int hu.integrable_sq).integral_prod_left.mul_const _)
    ((slice_l2 hm hu h).mono fun _ hp => l2_cs hp (ph_l2 ha))

lemma one_line (ha : 0 < a) (hk : 0 < k) (hu : W k u) (h : IsLine σ) (hm : Measurable v) (hv : MemLp v 2)
    (e : ∀ p q, v (σ (p, q)) = q * u (σ (p, q))) :
    a / π * (∫ p, Tr σ u p ^ 2) ≤ (∫ x, v x ^ 2) + 2 * a ^ 5 / π * ∫ p, Pr a σ u p ^ 2 := by
  have i1 := (h.int hv.integrable_sq).integral_prod_left
  --> i1 : Integrable (fun x => ∫ (y : ℝ), v (σ (x, y)) ^ 2) volume
  have i2 := (Pr_l2 ha hu.meas (hu.l2 hk) h).integrable_sq.const_mul (2 * a ^ 5 / π)
  --> i2 : Integrable (fun x => 2 * a ^ 5 / π * Pr a σ u x ^ 2) volume
  rw [h.fub hv.integrable_sq, ← integral_const_mul, ← integral_const_mul, ← integral_add i1 i2]
  --> ⊢ ∫ (a_1 : ℝ), a / π * Tr σ u a_1 ^ 2 ≤ ∫ (a_1 : ℝ), (∫ (y : ℝ), v (σ (a_1, y)) ^ 2) + 2 * a ^ 5 / π * Pr a σ u a_1 ^ 2
  refine integral_mono_ae ((hu.tr hk h).integrable_sq.const_mul _) (i1.add i2) ?_
  --> ⊢ (fun a_1 => a / π * Tr σ u a_1 ^ 2) ≤ᵐ[volume] fun a_1 => …
  filter_upwards [slice_l2 hu.meas (hu.l2 hk) h, slice_l2 hm hv h] with p h1 h2
  --> p : ℝ;  h1 : MemLp (fun q => u (σ (p, q))) 2 volume;  h2 : MemLp (fun q => v (σ (p, q))) 2 volume
  --> ⊢ a / π * Tr σ u p ^ 2 ≤ (∫ (y : ℝ), v (σ (p, y)) ^ 2) + 2 * a ^ 5 / π * Pr a σ u p ^ 2
  simp only [e] at h2 ⊢
  --> h2 : MemLp (fun q => q * u (σ (p, q))) 2 volume
  --> ⊢ a / π * Tr σ u p ^ 2 ≤ (∫ (y : ℝ), (y * u (σ (p, y))) ^ 2) + 2 * a ^ 5 / π * Pr a σ u p ^ 2
  exact one_electron ha h1 h2

/-- There is at most one state below the continuum. -/
theorem gap (ha : 0 < a) (hg : 0 ≤ g) (hk : 0 < k) (hu : W k u)
    (h0 : ∫ x, u x * (ph a x.1 * ph a x.2) = 0) : (k - a ^ 2) * ∫ x, u x ^ 2 ≤ qf a g k u := by
  have hm := hu.meas
  --> hm : Measurable u
  have u2 := hu.l2 hk
  --> u2 : MemLp u 2 volume
  have P := ph_l2 ha
  --> P : MemLp (ph a) 2 volume
  have v1 : MemLp (fun x => x.2 * u x) 2 := l2_of (Measurable.aestronglyMeasurable (by fun_prop)) hu.int
    (ae_of_all _ fun x => by unfold om; /-> x : ℝ × ℝ  ⊢ (x.2 * u x) ^ 2 ≤ (x.1 ^ 2 + x.2 ^ 2 + k) * u x ^ 2 -/ nlinarith [sq_nonneg (x.1 * u x), mul_nonneg hk.le (sq_nonneg (u x))])
  have v2 : MemLp (fun x => x.1 * u x) 2 := l2_of (Measurable.aestronglyMeasurable (by fun_prop)) hu.int
    (ae_of_all _ fun x => by unfold om; /-> x : ℝ × ℝ  ⊢ (x.1 * u x) ^ 2 ≤ (x.1 ^ 2 + x.2 ^ 2 + k) * u x ^ 2 -/ nlinarith [sq_nonneg (x.2 * u x), mul_nonneg hk.le (sq_nonneg (u x))])
  have l1 := one_line ha hk hu line1 (by fun_prop) v1 fun p q => rfl
  --> l1 : a / π * ∫ (p : ℝ), Tr σ1 u p ^ 2 ≤ (∫ (x : ℝ × ℝ), (x.2 * u x) ^ 2) + 2 * a ^ 5 / π * ∫ (p : ℝ), Pr a σ1 u p ^ 2
  have l2 := one_line ha hk hu line2 (by fun_prop) v2 fun p q => rfl
  --> l2 : a / π * ∫ (p : ℝ), Tr σ2 u p ^ 2 ≤ (∫ (x : ℝ × ℝ), (x.1 * u x) ^ 2) + 2 * a ^ 5 / π * ∫ (p : ℝ), Pr a σ2 u p ^ 2
  have e : ∫ x, om k x * u x ^ 2 = (∫ x, (x.2 * u x) ^ 2) + (∫ x, (x.1 * u x) ^ 2) + k * ∫ x, u x ^ 2 := by
    rw [← integral_add v1.integrable_sq v2.integrable_sq, ← integral_const_mul,
      ← integral_add _ (u2.integrable_sq.const_mul _)]
    --> ⊢ ∫ (x : ℝ × ℝ), om k x * u x ^ 2 = ∫ (a : ℝ × ℝ), (a.2 * u a) ^ 2 + (a.1 * u a) ^ 2 + k * u a ^ 2
    · congr 1; ext x; unfold om; /-> x : ℝ × ℝ  ⊢ (x.1 ^ 2 + x.2 ^ 2 + k) * u x ^ 2 = (x.2 * u x) ^ 2 + (x.1 * u x) ^ 2 + k * u x ^ 2 -/ ring
    --> ⊢ Integrable (fun a => (a.2 * u a) ^ 2 + (a.1 * u a) ^ 2) volume
    · exact v1.integrable_sq.add v2.integrable_sq
  have X1 := Pr_l2 ha hm u2 line1
  --> X1 : MemLp (Pr a σ1 u) 2 volume
  have X2 := Pr_l2 ha hm u2 line2
  --> X2 : MemLp (Pr a σ2 u) 2 volume
  have w1 := l2_prod X1 P
  --> w1 : MemLp (fun x => Pr a σ1 u x.1 * ph a x.2) 2 volume
  have w2 := l2_prod P X2
  --> w2 : MemLp (fun x => ph a x.1 * Pr a σ2 u x.2) 2 volume
  have f1 : ∀ f : ℝ → ℝ, MemLp f 2 → ∫ x, u x * (f x.1 * ph a x.2) = ∫ p, Pr a σ1 u p * f p := fun f hf => by
    --> f : ℝ → ℝ;  hf : MemLp f 2 volume
    --> ⊢ ∫ (x : ℝ × ℝ), u x * (f x.1 * ph a x.2) = ∫ (p : ℝ), Pr a σ1 u p * f p
    rw [line1.fub (l2_mul u2 (l2_prod hf P))]
    --> ⊢ ∫ (p : ℝ) (q : ℝ), u (σ1 (p, q)) * (f (σ1 (p, q)).1 * ph a (σ1 (p, q)).2) = ∫ (p : ℝ), Pr a σ1 u p * f p
    congr 1; ext p; rw [Pr, ← integral_mul_const]; congr 1; ext q; simp only [σ1]; /-> p q : ℝ  ⊢ u (p, q) * (f p * ph a q) = u (p, q) * ph a q * f p -/ ring
  have f2 : ∫ x, u x * (ph a x.1 * Pr a σ2 u x.2) = ∫ p, Pr a σ2 u p ^ 2 := by
    rw [line2.fub (l2_mul u2 w2)]
    --> ⊢ ∫ (p : ℝ) (q : ℝ), u (σ2 (p, q)) * (ph a (σ2 (p, q)).1 * Pr a σ2 u (σ2 (p, q)).2) = ∫ (p : ℝ), Pr a σ2 u p ^ 2
    congr 1; ext p; rw [sq]; conv_rhs => arg 1; rw [Pr]
    --> p : ℝ  ⊢ ∫ (q : ℝ), … = (∫ (q : ℝ), u (σ2 (p, q)) * ph a q) * Pr a σ2 u p
    rw [← integral_mul_const]; congr 1; ext q; simp only [σ2]; /-> q : ℝ  ⊢ u (q, p) * (ph a q * Pr a σ2 u p) = u (q, p) * ph a q * Pr a σ2 u p -/ ring
  have f3 : ∫ x : ℝ × ℝ, (Pr a σ1 u x.1 * ph a x.2) * (ph a x.1 * Pr a σ2 u x.2) = 0 := by
    have := int_prod (fun p => Pr a σ1 u p * ph a p) (fun p => Pr a σ2 u p * ph a p)
    --> this : ∫ (x : ℝ × ℝ), Pr a σ1 u x.1 * ph a x.1 * (Pr a σ2 u x.2 * ph a x.2) = (∫ (x : ℝ), Pr a σ1 u x * ph a x) * ∫ (x : ℝ), Pr a σ2 u x * ph a x
    rw [← f1 _ P, h0, zero_mul] at this
    --> this : ∫ (x : ℝ × ℝ), Pr a σ1 u x.1 * ph a x.1 * (Pr a σ2 u x.2 * ph a x.2) = 0
    rw [← this]; congr 1; ext x; /-> x : ℝ × ℝ  ⊢ Pr a σ1 u x.1 * ph a x.2 * (ph a x.1 * Pr a σ2 u x.2) = Pr a σ1 u x.1 * ph a x.1 * (Pr a σ2 u x.2 * ph a x.2) -/ ring
  have b1 := l2_expand w1 w2 1
  --> b1 : ∫ (x : ℝ × ℝ), (Pr a σ1 u x.1 * ph a x.2 + 1 * (ph a x.1 * Pr a σ2 u x.2)) ^ 2 = ((∫ (x : ℝ × ℝ), (Pr a σ1 u x.1 * ph a x.2) ^ 2) + 2 * 1 * ∫ (x : ℝ × ℝ), Pr a σ1 u x.1 * ph a x.2 * (ph a x.1 * Pr a σ2 u x.2)) + 1 ^ 2 * ∫ (x : ℝ × ℝ), (ph a x.1 * Pr a σ2 u x.2) ^ 2
  simp only [f3, mul_pow, one_mul] at b1
  --> b1 : ∫ (x : ℝ × ℝ), (Pr a σ1 u x.1 * ph a x.2 + ph a x.1 * Pr a σ2 u x.2) ^ 2 = (∫ (x : ℝ × ℝ), Pr a σ1 u x.1 ^ 2 * ph a x.2 ^ 2) + 2 * 1 * 0 + 1 ^ 2 * ∫ (x : ℝ × ℝ), ph a x.1 ^ 2 * Pr a σ2 u x.2 ^ 2
  rw [int_prod (fun p => Pr a σ1 u p ^ 2) (fun p => ph a p ^ 2),
    int_prod (fun p => ph a p ^ 2) (fun p => Pr a σ2 u p ^ 2), ph_val ha] at b1
  --> b1 : … = (∫ (x : ℝ), Pr a σ1 u x ^ 2) * (π / (2 * a ^ 3)) + 2 * 1 * 0 + 1 ^ 2 * (π / (2 * a ^ 3) * ∫ (x : ℝ), Pr a σ2 u x ^ 2)
  have b2 := l2_expand u2 (w1.add w2) (-(2 * a ^ 3 / π))
  --> b2 : ∫ (x : ℝ × ℝ), (u x + -(2 * a ^ 3 / π) * ((fun x => Pr a σ1 u x.1 * ph a x.2) + fun x => ph a x.1 * Pr a σ2 u x.2) x) ^ 2 = ((∫ (x : ℝ × ℝ), u x ^ 2) + 2 * -(2 * a ^ 3 / π) * ∫ (x : ℝ × ℝ), u x * ((fun x => Pr a σ1 u x.1 * ph a x.2) + fun x => ph a x.1 * Pr a σ2 u x.2) x) + (-(2 * a ^ 3 / π)) ^ 2 * ∫ (x : ℝ × ℝ), ((fun x => Pr a σ1 u x.1 * ph a x.2) + fun x => ph a x.1 * Pr a σ2 u x.2) x ^ 2
  have b3 := le_of_le_of_eq (integral_nonneg fun x => sq_nonneg _) b2
  --> b3 : 0 ≤ ((∫ (x : ℝ × ℝ), u x ^ 2) + 2 * -(2 * a ^ 3 / π) * ∫ (x : ℝ × ℝ), u x * ((fun x => Pr a σ1 u x.1 * ph a x.2) + fun x => ph a x.1 * Pr a σ2 u x.2) x) + (-(2 * a ^ 3 / π)) ^ 2 * ∫ (x : ℝ × ℝ), ((fun x => Pr a σ1 u x.1 * ph a x.2) + fun x => ph a x.1 * Pr a σ2 u x.2) x ^ 2
  simp only [Pi.add_apply, b1, mul_add (u _)] at b3
  --> b3 : 0 ≤ ((∫ (x : ℝ × ℝ), u x ^ 2) + 2 * -(2 * a ^ 3 / π) * ∫ (x : ℝ × ℝ), u x * (Pr a σ1 u x.1 * ph a x.2) + u x * (ph a x.1 * Pr a σ2 u x.2)) + (-(2 * a ^ 3 / π)) ^ 2 * ((∫ (x : ℝ), Pr a σ1 u x ^ 2) * (π / (2 * a ^ 3)) + 2 * 1 * 0 + 1 ^ 2 * (π / (2 * a ^ 3) * ∫ (x : ℝ), Pr a σ2 u x ^ 2))
  rw [integral_add (l2_mul u2 w1) (l2_mul u2 w2), f1 _ X1, f2] at b3
  --> b3 : 0 ≤ (∫ (x : ℝ × ℝ), u x ^ 2) + 2 * -(2 * a ^ 3 / π) * ((∫ (p : ℝ), Pr a σ1 u p * Pr a σ1 u p) + ∫ (p : ℝ), Pr a σ2 u p ^ 2) + …
  simp only [← sq] at b3
  --> b3 : 0 ≤ (∫ (x : ℝ × ℝ), u x ^ 2) + 2 * -(2 * a ^ 3 / π) * ((∫ (p : ℝ), Pr a σ1 u p ^ 2) + ∫ (p : ℝ), Pr a σ2 u p ^ 2) + (-(2 * a ^ 3 / π)) ^ 2 * ((∫ (p : ℝ), Pr a σ1 u p ^ 2) * (π / (2 * a ^ 3)) + 2 * 1 * 0 + 1 ^ 2 * (π / (2 * a ^ 3) * ∫ (p : ℝ), Pr a σ2 u p ^ 2))
  have b4 : 2 * a ^ 5 / π * ((∫ p, Pr a σ1 u p ^ 2) + ∫ p, Pr a σ2 u p ^ 2) ≤ a ^ 2 * ∫ x, u x ^ 2 := by
    rw [← sub_nonneg]
    --> ⊢ 0 ≤ (a ^ 2 * ∫ (x : ℝ × ℝ), u x ^ 2) - …
    refine (mul_nonneg (sq_nonneg a) b3).trans (le_of_eq ?_)
    --> ⊢ a ^ 2 * ((∫ (x : ℝ × ℝ), u x ^ 2) + 2 * -(2 * a ^ 3 / π) * … + (-(2 * a ^ 3 / π)) ^ 2 * ((∫ (p : ℝ), Pr a σ1 u p ^ 2) * (π / (2 * a ^ 3)) + 2 * 1 * 0 + 1 ^ 2 * (π / (2 * a ^ 3) * ∫ (p : ℝ), Pr a σ2 u p ^ 2))) = (a ^ 2 * ∫ (x : ℝ × ℝ), u x ^ 2) - 2 * a ^ 5 / π * ((∫ (p : ℝ), Pr a σ1 u p ^ 2) + ∫ (p : ℝ), Pr a σ2 u p ^ 2)
    field_simp; /-> ⊢ π * ((∫ (x : ℝ × ℝ), u x ^ 2) * π + -(a ^ 3 * 2 ^ 2 * …)) + a ^ 3 * 2 * ((π * ∫ (p : ℝ), Pr a σ1 u p ^ 2) + a ^ 3 * 2 ^ 2 * 0 + π * ∫ (p : ℝ), Pr a σ2 u p ^ 2) = π * ((∫ (x : ℝ × ℝ), u x ^ 2) * π - a ^ 3 * 2 * …) -/ ring
  have b5 : 0 ≤ g / π * ∫ p, Tr σ3 u p ^ 2 := mul_nonneg (by positivity) (integral_nonneg fun _ => sq_nonneg _)
  unfold qf; /-> ⊢ … ≤ (((∫ (x : ℝ × ℝ), om k x * u x ^ 2) + g / π * ∫ (p : ℝ), Tr σ3 u p ^ 2) - a / π * ∫ (p : ℝ), Tr σ1 u p ^ 2) - a / π * ∫ (p : ℝ), Tr σ2 u p ^ 2 -/ linarith

/-- The free resolvent applied to densities on the three lines. -/
def res (k : ℝ) (f G : ℝ → ℝ) (x : ℝ × ℝ) : ℝ := (f x.1 + f x.2 - G (x.1 + x.2)) / om k x

/-- The densities `f`, `f`, `G` on the three lines are a nonzero fixed point of the Birman–Schwinger operator
at energy `-k/2`. -/
structure BS (a g k : ℝ) (f G : ℝ → ℝ) : Prop where
  cf : Continuous f
  cG : Continuous G
  bdd : ∃ M, ∀ p, |f p| ≤ M ∧ |G p| ≤ M
  ne : ∃ p, f p ≠ 0
  e1 : ∀ p, a / π * Tr σ1 (res k f G) p = f p
  e3 : ∀ p, g / π * Tr σ3 (res k f G) p = G p

variable {f G : ℝ → ℝ}

lemma BS.e2 (h : BS a g k f G) (p) : a / π * Tr σ2 (res k f G) p = f p := by
  rw [← h.e1 p]; unfold Tr; congr 2; ext q
  --> q : ℝ  ⊢ res k f G (σ2 (p, q)) = res k f G (σ1 (p, q))
  simp only [res, σ1, σ2, om, add_comm q p]; /-> ⊢ (f q + f p - G (p + q)) / (q ^ 2 + p ^ 2 + k) = (f p + f q - G (p + q)) / (p ^ 2 + q ^ 2 + k) -/ ring

lemma BS.cont (hk : 0 < k) (h : BS a g k f G) : Continuous (res k f G) := by
  have := h.cf; have := h.cG
  --> this✝ : Continuous f;  this : Continuous G
  exact Continuous.div (by fun_prop) om_cont fun x => (om_pos hk x).ne'

lemma tr_decay (hk : 0 < k) (h : IsLine σ) (hs : ∀ x, om k x ≤ 3 * om k (σ x)) (hm : Measurable u) {M : ℝ}
    (hu : ∀ x, |u x| ≤ M / om k x) {P : ℝ × ℝ → ℝ} (hP : Measurable P) (e : ∀ x, P (σ x) = x.1) :
    Integrable fun x => Tr σ u (P x) ^ 2 / om k x := by
  have M0 : 0 ≤ M := by
    have := (abs_nonneg _).trans (hu 0)
    --> this : 0 ≤ M / om k 0
    rwa [le_div_iff₀ (om_pos hk _), zero_mul] at this
  have m := Tr_meas hm h
  --> m : Measurable (Tr σ u)
  have b : ∀ p, Tr σ u p ^ 2 ≤ (3 * M * π) ^ 2 * (p ^ 2 + k)⁻¹ := fun p => by
    --> p : ℝ  ⊢ Tr σ u p ^ 2 ≤ (3 * M * π) ^ 2 * (p ^ 2 + k)⁻¹
    have pk : 0 < p ^ 2 + k := by positivity
    have := norm_integral_le_of_norm_le (f := fun q => u (σ (p, q))) ((lor_int' pk).const_mul (3 * M))
      (ae_of_all _ fun q => (hu _).trans (by
        --> q : ℝ  ⊢ M / om k (σ (p, q)) ≤ 3 * M * (q ^ 2 + (p ^ 2 + k))⁻¹
        rw [← div_eq_mul_inv, div_le_div_iff₀ (om_pos hk _) (by positivity)]
        --> ⊢ M * (q ^ 2 + (p ^ 2 + k)) ≤ 3 * M * om k (σ (p, q))
        have := mul_le_mul_of_nonneg_left (hs (p, q)) M0
        --> this : M * om k (p, q) ≤ M * (3 * om k (σ (p, q)))
        rw [om] at this; /-> this : M * ((p, q).1 ^ 2 + (p, q).2 ^ 2 + k) ≤ M * (3 * om k (σ (p, q))) -/ linarith))
    --> this : ‖∫ (x : ℝ), u (σ (p, x))‖ ≤ ∫ (x : ℝ), 3 * M * (x ^ 2 + (p ^ 2 + k))⁻¹
    rw [integral_const_mul, lor_val' pk, norm_eq_abs] at this
    --> this : |∫ (x : ℝ), u (σ (p, x))| ≤ 3 * M * (π / √(p ^ 2 + k))
    rw [← sq_abs]
    --> ⊢ |Tr σ u p| ^ 2 ≤ (3 * M * π) ^ 2 * (p ^ 2 + k)⁻¹
    refine (pow_le_pow_left₀ (abs_nonneg _) this 2).trans (le_of_eq ?_)
    --> ⊢ (3 * M * (π / √(p ^ 2 + k))) ^ 2 = (3 * M * π) ^ 2 * (p ^ 2 + k)⁻¹
    rw [mul_pow, div_pow, sq_sqrt pk.le]; /-> ⊢ (3 * M) ^ 2 * (π ^ 2 / (p ^ 2 + k)) = (3 * M * π) ^ 2 * (p ^ 2 + k)⁻¹ -/ ring
  have m2 : Measurable fun x => Tr σ u (P x) ^ 2 / om k x := by fun_prop
  rw [← h.mp.integrable_comp m2.aestronglyMeasurable]
  --> ⊢ Integrable ((fun x => Tr σ u (P x) ^ 2 / om k x) ∘ σ) volume
  refine (((lor_int' hk).const_mul ((3 * M * π) ^ 2)).mul_prod (lor_int' hk)).mono'
    (m2.comp h.cont.measurable).aestronglyMeasurable (ae_of_all _ fun x => ?_)
  --> x : ℝ × ℝ
  --> ⊢ ‖((fun x => Tr σ u (P x) ^ 2 / om k x) ∘ σ) x‖ ≤ (3 * M * π) ^ 2 * (x.1 ^ 2 + k)⁻¹ * (x.2 ^ 2 + k)⁻¹
  have := om_pos hk (σ x)
  --> this : 0 < om k (σ x)
  simp only [Function.comp, e]
  --> ⊢ ‖Tr σ u x.1 ^ 2 / om k (σ x)‖ ≤ (3 * M * π) ^ 2 * (x.1 ^ 2 + k)⁻¹ * (x.2 ^ 2 + k)⁻¹
  rw [norm_of_nonneg (by positivity), div_eq_mul_inv]
  --> ⊢ Tr σ u x.1 ^ 2 * (om k (σ x))⁻¹ ≤ (3 * M * π) ^ 2 * (x.1 ^ 2 + k)⁻¹ * (x.2 ^ 2 + k)⁻¹
  refine mul_le_mul (b _) (inv_anti₀ (by positivity) ?_) (by positivity) (by positivity)
  --> ⊢ x.2 ^ 2 + k ≤ om k (σ x)
  have := h.le x; unfold om; /-> this : x.2 ^ 2 ≤ (σ x).1 ^ 2 + (σ x).2 ^ 2  ⊢ x.2 ^ 2 + k ≤ (σ x).1 ^ 2 + (σ x).2 ^ 2 + k -/ linarith

lemma BS.w (hk : 0 < k) (h : BS a g k f G) : W k (res k f G) := by
  obtain ⟨M, hM⟩ := h.bdd
  --> M : ℝ;  hM : ∀ (p : ℝ), |f p| ≤ M ∧ |G p| ≤ M
  have hm := (h.cont hk).measurable
  --> hm : Measurable (res k f G)
  have b : ∀ x, |res k f G x| ≤ 3 * M / om k x := fun x => by
    --> x : ℝ × ℝ  ⊢ |res k f G x| ≤ 3 * M / om k x
    rw [res, abs_div, abs_of_pos (om_pos hk x)]
    --> ⊢ |f x.1 + f x.2 - G (x.1 + x.2)| / om k x ≤ 3 * M / om k x
    refine div_le_div_of_nonneg_right ?_ (om_pos hk x).le
    --> ⊢ |f x.1 + f x.2 - G (x.1 + x.2)| ≤ 3 * M
    linarith [abs_sub (f x.1 + f x.2) (G (x.1 + x.2)), abs_add_le (f x.1) (f x.2), (hM x.1).1, (hM x.2).1,
      (hM (x.1 + x.2)).2]
  have i1 := tr_decay hk line1 (fun x => by simp only [σ1]; linarith [om_pos hk x]) hm b measurable_fst fun _ => rfl
  --> i1 : Integrable (fun x => Tr σ1 (res k f G) x.1 ^ 2 / om k x) volume
  have i2 := tr_decay hk line2 (fun x => by simp only [σ2, om]; nlinarith) hm b measurable_snd fun _ => rfl
  --> i2 : Integrable (fun x => Tr σ2 (res k f G) x.2 ^ 2 / om k x) volume
  have i3 := tr_decay hk line3 (fun x => by simp only [σ3, om]; nlinarith [sq_nonneg (2 * x.1 - 3 * x.2), sq_nonneg x.2]) hm b
    (P := fun x => x.1 + x.2) (by fun_prop) fun _ => by simp [σ3]
  --> i3 : Integrable (fun x => Tr σ3 (res k f G) (x.1 + x.2) ^ 2 / om k x) volume
  refine ⟨hm, ((((i1.const_mul ((a / π) ^ 2)).add (i2.const_mul ((a / π) ^ 2))).add
    (i3.const_mul ((g / π) ^ 2))).const_mul 3).mono' (Measurable.aestronglyMeasurable (by fun_prop))
    (ae_of_all _ fun x => ?_)⟩
  --> x : ℝ × ℝ
  --> ⊢ ‖om k x * res k f G x ^ 2‖ ≤ 3 * (((fun x => (a / π) ^ 2 * (Tr σ1 (res k f G) x.1 ^ 2 / om k x)) + fun x => (a / π) ^ 2 * (Tr σ2 (res k f G) x.2 ^ 2 / om k x)) + fun x => (g / π) ^ 2 * (Tr σ3 (res k f G) (x.1 + x.2) ^ 2 / om k x)) x
  have := om_pos hk x
  --> this : 0 < om k x
  simp only [Pi.add_apply, ← mul_div_assoc _ _ (om k x), ← mul_pow, h.e1, h.e2, h.e3]
  --> ⊢ ‖om k x * res k f G x ^ 2‖ ≤ 3 * (f x.1 ^ 2 / om k x + f x.2 ^ 2 / om k x + G (x.1 + x.2) ^ 2 / om k x)
  rw [norm_of_nonneg (by positivity), res]
  --> ⊢ om k x * ((f x.1 + f x.2 - G (x.1 + x.2)) / om k x) ^ 2 ≤ …
  field_simp
  --> ⊢ (f x.1 + f x.2 - G (x.1 + x.2)) ^ 2 ≤ 3 * (f x.1 ^ 2 + f x.2 ^ 2 + G (x.1 + x.2) ^ 2)
  nlinarith [sq_nonneg (f x.1 - f x.2), sq_nonneg (f x.1 + G (x.1 + x.2)), sq_nonneg (f x.2 + G (x.1 + x.2))]

lemma pair_line (hk : 0 < k) (hu : W k u) (h : IsLine σ) (hf : MemLp f 2) (mf : Measurable f) {P : ℝ × ℝ → ℝ}
    (hP : Measurable P) (e : ∀ x, P (σ x) = x.1) :
    Integrable (fun x => u x * f (P x)) ∧ ∫ x, u x * f (P x) = ∫ p, Tr σ u p * f p := by
  have hm := hu.meas
  --> hm : Measurable u
  have m2 : Measurable fun x => f (P x) / √(om k x) := by fun_prop
  have m : MemLp (fun x => f (P x) / √(om k x)) 2 := by
    rw [memLp_two_iff_integrable_sq m2.aestronglyMeasurable,
      ← h.mp.integrable_comp (m2.pow_const 2).aestronglyMeasurable]
    --> ⊢ Integrable ((fun x => (f (P x) / √(om k x)) ^ 2) ∘ σ) volume
    refine (hf.integrable_sq.mul_prod (lor_int' hk)).mono'
      ((m2.pow_const 2).comp h.cont.measurable).aestronglyMeasurable (ae_of_all _ fun x => ?_)
    --> x : ℝ × ℝ  ⊢ ‖((fun x => (f (P x) / √(om k x)) ^ 2) ∘ σ) x‖ ≤ f x.1 ^ 2 * (x.2 ^ 2 + k)⁻¹
    simp only [Function.comp, e]
    --> ⊢ ‖(f x.1 / √(om k (σ x))) ^ 2‖ ≤ f x.1 ^ 2 * (x.2 ^ 2 + k)⁻¹
    rw [norm_of_nonneg (by positivity), div_pow, sq_sqrt (om_pos hk _).le, div_eq_mul_inv]
    --> ⊢ f x.1 ^ 2 * (om k (σ x))⁻¹ ≤ f x.1 ^ 2 * (x.2 ^ 2 + k)⁻¹
    gcongr
    --> ⊢ x.2 ^ 2 + k ≤ om k (σ x)
    have := h.le x; unfold om; linarith
  have i : Integrable (fun x => u x * f (P x)) := (l2_mul (hu.l2w hk) m).congr (ae_of_all _ fun x => by
    --> x : ℝ × ℝ  ⊢ (fun x => √(om k x) * u x * (f (P x) / √(om k x))) x = (fun x => u x * f (P x)) x
    have := sqrt_pos.2 (om_pos hk x)
    --> this : 0 < √(om k x)
    simp only; /-> ⊢ √(om k x) * u x * (f (P x) / √(om k x)) = u x * f (P x) -/ field_simp)
  refine ⟨i, ?_⟩
  --> ⊢ ∫ (x : ℝ × ℝ), u x * f (P x) = ∫ (p : ℝ), Tr σ u p * f p
  rw [h.fub i]; /-> ⊢ ∫ (p : ℝ) (q : ℝ), u (σ (p, q)) * f (P (σ (p, q))) = ∫ (p : ℝ), Tr σ u p * f p -/ simp only [e, integral_mul_const, Tr]

lemma BS.bf (hk : 0 < k) (h : BS a g k f G) (hu : W k u) : bf a g k u (res k f G) = 0 := by
  have w := h.w hk
  --> w : W k (res k f G)
  have lf : MemLp f 2 := by simpa only [h.e1] using (w.tr hk line1).const_mul (a / π)
  have lG : MemLp G 2 := by simpa only [h.e3] using (w.tr hk line3).const_mul (g / π)
  have p1 := pair_line hk hu line1 lf h.cf.measurable measurable_fst fun _ => rfl
  --> p1 : Integrable (fun x => u x * f x.1) volume ∧ ∫ (x : ℝ × ℝ), u x * f x.1 = ∫ (p : ℝ), Tr σ1 u p * f p
  have p2 := pair_line hk hu line2 lf h.cf.measurable measurable_snd fun _ => rfl
  --> p2 : Integrable (fun x => u x * f x.2) volume ∧ ∫ (x : ℝ × ℝ), u x * f x.2 = ∫ (p : ℝ), Tr σ2 u p * f p
  have p3 := pair_line hk hu line3 lG h.cG.measurable (P := fun x => x.1 + x.2) (by fun_prop) fun _ => by simp [σ3]
  --> p3 : Integrable (fun x => u x * G (x.1 + x.2)) volume ∧ ∫ (x : ℝ × ℝ), u x * G (x.1 + x.2) = ∫ (p : ℝ), Tr σ3 u p * G p
  have e : ∀ x, (√(om k x) * u x) * (√(om k x) * res k f G x) = u x * f x.1 + u x * f x.2 - u x * G (x.1 + x.2) := fun x => by
    --> x : ℝ × ℝ
    --> ⊢ √(om k x) * u x * (√(om k x) * res k f G x) = u x * f x.1 + u x * f x.2 - u x * G (x.1 + x.2)
    have := om_pos hk x
    --> this : 0 < om k x
    rw [mul_mul_mul_comm, mul_self_sqrt this.le, res]; /-> ⊢ om k x * (u x * ((f x.1 + f x.2 - G (x.1 + x.2)) / om k x)) = u x * f x.1 + u x * f x.2 - u x * G (x.1 + x.2) -/ field_simp
  unfold Hy.bf
  --> ⊢ (((∫ (x : ℝ × ℝ), √(om k x) * u x * (√(om k x) * res k f G x)) + g / π * ∫ (p : ℝ), Tr σ3 u p * Tr σ3 (res k f G) p) - a / π * ∫ (p : ℝ), Tr σ1 u p * Tr σ1 (res k f G) p) - a / π * ∫ (p : ℝ), Tr σ2 u p * Tr σ2 (res k f G) p = 0
  simp only [e, ← integral_const_mul, mul_left_comm (_ / π), h.e1, h.e2, h.e3]
  --> ⊢ (((∫ (x : ℝ × ℝ), u x * f x.1 + u x * f x.2 - u x * G (x.1 + x.2)) + ∫ (a : ℝ), Tr σ3 u a * G a) - ∫ (a : ℝ), Tr σ1 u a * f a) - ∫ (a : ℝ), Tr σ2 u a * f a = 0
  rw [integral_sub _ p3.1, integral_add p1.1 p2.1, p1.2, p2.2, p3.2]
  --> ⊢ (((((∫ (p : ℝ), Tr σ1 u p * f p) + ∫ (p : ℝ), Tr σ2 u p * f p) - ∫ (p : ℝ), Tr σ3 u p * G p) + ∫ (a : ℝ), Tr σ3 u a * G a) - ∫ (a : ℝ), Tr σ1 u a * f a) - ∫ (a : ℝ), Tr σ2 u a * f a = 0
  · ring
  --> ⊢ Integrable (fun x => u x * f x.1 + u x * f x.2) volume
  · exact p1.1.add p2.1

lemma BS.qf (hk : 0 < k) (h : BS a g k f G) : qf a g k (res k f G) = 0 := by
  simpa only [Hy.bf, Hy.qf, ← sq, sq_om hk] using h.bf hk (h.w hk)

lemma BS.pos (hk : 0 < k) (h : BS a g k f G) : 0 < ∫ x, res k f G x ^ 2 := by
  obtain ⟨p, hp⟩ := h.ne
  --> p : ℝ;  hp : f p ≠ 0
  have : ∃ x, res k f G x ≠ 0 := by
    by_contra! H
    --> H : ∀ (x : ℝ × ℝ), res k f G x = 0  ⊢ False
    apply hp; rw [← h.e1]; /-> ⊢ a / π * Tr σ1 (res k f G) p = 0 -/ simp [Tr, H]
  obtain ⟨x, hx⟩ := this
  --> x : ℝ × ℝ;  hx : res k f G x ≠ 0
  exact integral_pos_of_integrable_nonneg_nonzero (x := x) ((h.cont hk).pow 2) ((h.w hk).l2 hk).integrable_sq
    (fun x => sq_nonneg _) (pow_ne_zero 2 hx)

/-- Birman–Schwinger principle: a fixed point below the continuum marks the bottom of the spectrum. -/
theorem BS.lower (ha : 0 < a) (hg : 0 ≤ g) (hak : a ^ 2 < k) (h : BS a g k f G) (hu : W k u) : 0 ≤ Hy.qf a g k u := by
  have hk : 0 < k := lt_of_le_of_lt (sq_nonneg a) hak
  have w := h.w hk
  --> w : W k (res k f G)
  have P := l2_prod (ph_l2 ha) (ph_l2 ha)
  --> P : MemLp (fun x => ph a x.1 * ph a x.2) 2 volume
  have n : ∫ x, res k f G x * (ph a x.1 * ph a x.2) ≠ 0 := fun H => by
    --> H : ∫ (x : ℝ × ℝ), res k f G x * (ph a x.1 * ph a x.2) = 0  ⊢ False
    have := gap ha hg hk w H
    --> this : (k - a ^ 2) * ∫ (x : ℝ × ℝ), res k f G x ^ 2 ≤ Hy.qf a g k (res k f G)
    rw [h.qf hk] at this
    --> this : (k - a ^ 2) * ∫ (x : ℝ × ℝ), res k f G x ^ 2 ≤ 0
    exact absurd this (not_le.2 (mul_pos (sub_pos.2 hak) (h.pos hk)))
  have := gap ha hg hk (hu.add hk w (-(∫ x, u x * (ph a x.1 * ph a x.2)) / ∫ x, res k f G x * (ph a x.1 * ph a x.2))) (by
    --> ⊢ ∫ (x : ℝ × ℝ), (u x + ((-∫ (x : ℝ × ℝ), u x * (ph a x.1 * ph a x.2)) / ∫ (x : ℝ × ℝ), res k f G x * (ph a x.1 * ph a x.2)) * res k f G x) * (ph a x.1 * ph a x.2) = 0
    simp only [add_mul, mul_assoc (_ / _)]
    --> ⊢ ∫ (x : ℝ × ℝ), u x * (ph a x.1 * ph a x.2) + … * (res k f G x * (ph a x.1 * ph a x.2)) = 0
    rw [integral_add (l2_mul (hu.l2 hk) P) ((l2_mul (w.l2 hk) P).const_mul _), integral_const_mul,
      div_mul_cancel₀ _ n, add_neg_cancel])
  --> this : (k - a ^ 2) * ∫ (x : ℝ × ℝ), (u x + ((-∫ (x : ℝ × ℝ), u x * (ph a x.1 * ph a x.2)) / ∫ (x : ℝ × ℝ), res k f G x * (ph a x.1 * ph a x.2)) * res k f G x) ^ 2 ≤ Hy.qf a g k fun x => u x + ((-∫ (x : ℝ × ℝ), u x * (ph a x.1 * ph a x.2)) / ∫ (x : ℝ × ℝ), res k f G x * (ph a x.1 * ph a x.2)) * res k f G x
  rw [qf_add hk hu w, h.bf hk hu, h.qf hk, mul_zero, mul_zero, add_zero, add_zero] at this
  --> this : … ≤ Hy.qf a g k u
  exact (mul_nonneg (sub_pos.2 hak).le (integral_nonneg fun _ => sq_nonneg _)).trans this

theorem BS.upper {k' : ℝ} (hk' : 0 < k') (hkk : k' < k) (h : BS a g k f G) : ∃ u, W k' u ∧ Hy.qf a g k' u < 0 := by
  have hk := hk'.trans hkk
  --> hk : 0 < k
  have w := h.w hk
  --> w : W k (res k f G)
  have e : ∀ x, om k' x * res k f G x ^ 2 = om k x * res k f G x ^ 2 - (k - k') * res k f G x ^ 2 := fun x => by
    --> x : ℝ × ℝ  ⊢ om k' x * res k f G x ^ 2 = om k x * res k f G x ^ 2 - (k - k') * res k f G x ^ 2
    unfold om; /-> ⊢ (x.1 ^ 2 + x.2 ^ 2 + k') * res k f G x ^ 2 = (x.1 ^ 2 + x.2 ^ 2 + k) * res k f G x ^ 2 - (k - k') * res k f G x ^ 2 -/ ring
  have i := (w.l2 hk).integrable_sq.const_mul (k - k')
  --> i : Integrable (fun x => (k - k') * res k f G x ^ 2) volume
  refine ⟨res k f G, ⟨w.meas, by simp only [e]; exact w.int.sub i⟩, ?_⟩
  --> ⊢ Hy.qf a g k' (res k f G) < 0
  have q := h.qf hk
  --> q : Hy.qf a g k (res k f G) = 0
  have := mul_pos (sub_pos.2 hkk) (h.pos hk)
  --> this : 0 < (k - k') * ∫ (x : ℝ × ℝ), res k f G x ^ 2
  unfold Hy.qf at q ⊢
  --> q : (((∫ (x : ℝ × ℝ), om k x * res k f G x ^ 2) + g / π * ∫ (p : ℝ), Tr σ3 (res k f G) p ^ 2) - a / π * ∫ (p : ℝ), Tr σ1 (res k f G) p ^ 2) - a / π * ∫ (p : ℝ), Tr σ2 (res k f G) p ^ 2 = 0
  --> ⊢ (((∫ (x : ℝ × ℝ), om k' x * res k f G x ^ 2) + g / π * ∫ (p : ℝ), Tr σ3 (res k f G) p ^ 2) - a / π * ∫ (p : ℝ), Tr σ1 (res k f G) p ^ 2) - a / π * ∫ (p : ℝ), Tr σ2 (res k f G) p ^ 2 < 0
  simp only [e]
  --> ⊢ (((∫ (x : ℝ × ℝ), om k x * res k f G x ^ 2 - (k - k') * res k f G x ^ 2) + …) - …) - … < 0
  rw [integral_sub w.int i, integral_const_mul]; /-> ⊢ ((((∫ (a : ℝ × ℝ), om k a * res k f G a ^ 2) - (k - k') * ∫ (a : ℝ × ℝ), res k f G a ^ 2) + …) - …) - … < 0 -/ linarith

end Hy
end
end

section

/-! ## From position space to momentum space, and back -/
noncomputable section
namespace Hy
open MeasureTheory Real Filter Topology
open scoped SchwartzMap FourierTransform LineDeriv

def ClaimG (a g E : ℝ) : Prop :=
  ∀ ψ : ℝ × ℝ → ℝ, ContDiff ℝ (⊤ : ℕ∞) ψ → HasCompactSupport ψ →
    E * ∫ x, ψ x ^ 2 ≤ (∫ x, (fderiv ℝ ψ x (1, 0) ^ 2 + fderiv ℝ ψ x (0, 1) ^ 2) / 2) +
      ∫ t, (g * ψ (t, t) ^ 2 - a * ψ (0, t) ^ 2 - a * ψ (t, 0) ^ 2)

variable {F : Type} [NormedAddCommGroup F] [NormedSpace ℝ F] {a g k E : ℝ} {σ : ℝ × ℝ → ℝ × ℝ}

def kin (d : ℝ × ℝ) (ψ : ℝ × ℝ → F) : ℝ := ∫ x, ‖fderiv ℝ ψ x d‖ ^ 2
def con (d : ℝ × ℝ) (ψ : ℝ × ℝ → F) : ℝ := ∫ t : ℝ, ‖ψ (t • d)‖ ^ 2
def pf (a g E : ℝ) (ψ : ℝ × ℝ → F) : ℝ :=
  (kin (1, 0) ψ + kin (0, 1) ψ) / 2 + g * con (1, 1) ψ - a * con (0, 1) ψ - a * con (1, 0) ψ - E * ∫ x, ‖ψ x‖ ^ 2

lemma restr (ψ : 𝓢(ℝ × ℝ, F)) {d : ℝ × ℝ} (hd : ‖d‖ = 1) : ∃ φ : 𝓢(ℝ, F), ∀ t, φ t = ψ (t • d) :=
  ⟨SchwartzMap.compCLM ℝ (g := fun t : ℝ => t • d) (by fun_prop) ⟨1, 1, fun x => by simp [norm_smul, hd]⟩ ψ, fun _ => rfl⟩

lemma sch_sq {V : Type} [NormedAddCommGroup V] [NormedSpace ℝ V] [FiniteDimensional ℝ V] [MeasureSpace V] [BorelSpace V]
    [(volume : Measure V).IsAddHaarMeasure] (ψ : 𝓢(V, F)) : Integrable fun x => ‖ψ x‖ ^ 2 :=
  (ψ.memLp 2 volume).norm.integrable_sq

instance : (volume : Measure (ℝ × ℝ)).IsAddHaarMeasure := Measure.prod.instIsAddHaarMeasure _ _

lemma kin_int (ψ : 𝓢(ℝ × ℝ, F)) (d : ℝ × ℝ) : Integrable fun x => ‖fderiv ℝ ψ x d‖ ^ 2 := sch_sq (∂_{d} ψ)

lemma con_int (ψ : 𝓢(ℝ × ℝ, F)) {d : ℝ × ℝ} (hd : ‖d‖ = 1) : Integrable fun t : ℝ => ‖ψ (t • d)‖ ^ 2 := by
  obtain ⟨φ, h⟩ := restr ψ hd
  --> φ : 𝓢(ℝ, F);  h : ∀ (t : ℝ), φ t = ψ (t • d)
  simpa only [h] using sch_sq φ

lemma n10 : ‖((1, 0) : ℝ × ℝ)‖ = 1 := by simp
lemma n01 : ‖((0, 1) : ℝ × ℝ)‖ = 1 := by simp
lemma n11 : ‖((1, 1) : ℝ × ℝ)‖ = 1 := by simp

lemma claim_iff : ClaimG a g E ↔ ∀ ψ : ℝ × ℝ → ℝ, ContDiff ℝ (⊤ : ℕ∞) ψ → HasCompactSupport ψ → 0 ≤ pf a g E ψ := by
  refine forall₃_congr fun ψ h1 h2 => ?_
  --> ψ : ℝ × ℝ → ℝ;  h1 : ContDiff ℝ (↑⊤) ψ;  h2 : HasCompactSupport ψ
  --> ⊢ E * ∫ (x : ℝ × ℝ), ψ x ^ 2 ≤ (∫ (x : ℝ × ℝ), ((fderiv ℝ ψ x) (1, 0) ^ 2 + (fderiv ℝ ψ x) (0, 1) ^ 2) / 2) + ∫ (t : ℝ), g * ψ (t, t) ^ 2 - a * ψ (0, t) ^ 2 - a * ψ (t, 0) ^ 2 ↔ 0 ≤ pf a g E ψ
  obtain ⟨Ψ, rfl⟩ : ∃ Ψ : 𝓢(ℝ × ℝ, ℝ), ⇑Ψ = ψ := ⟨h2.toSchwartzMap h1, rfl⟩
  --> ⊢ E * ∫ (x : ℝ × ℝ), Ψ x ^ 2 ≤ (∫ (x : ℝ × ℝ), ((fderiv ℝ (⇑Ψ) x) (1, 0) ^ 2 + (fderiv ℝ (⇑Ψ) x) (0, 1) ^ 2) / 2) + ∫ (t : ℝ), g * Ψ (t, t) ^ 2 - a * Ψ (0, t) ^ 2 - a * Ψ (t, 0) ^ 2 ↔ 0 ≤ pf a g E ⇑Ψ
  have k1 := kin_int Ψ (1, 0)
  --> k1 : Integrable (fun x => ‖(fderiv ℝ (⇑Ψ) x) (1, 0)‖ ^ 2) volume
  have k2 := kin_int Ψ (0, 1)
  --> k2 : Integrable (fun x => ‖(fderiv ℝ (⇑Ψ) x) (0, 1)‖ ^ 2) volume
  have c1 := (con_int Ψ n10).const_mul a
  --> c1 : Integrable (fun x => a * ‖Ψ (x • (1, 0))‖ ^ 2) volume
  have c2 := (con_int Ψ n01).const_mul a
  --> c2 : Integrable (fun x => a * ‖Ψ (x • (0, 1))‖ ^ 2) volume
  have c3 := (con_int Ψ n11).const_mul g
  --> c3 : Integrable (fun x => g * ‖Ψ (x • (1, 1))‖ ^ 2) volume
  simp only [pf, kin, con, norm_eq_abs, sq_abs, Prod.smul_mk, smul_eq_mul, mul_one, mul_zero] at *
  --> k1 : Integrable (fun x => (fderiv ℝ (⇑Ψ) x) (1, 0) ^ 2) volume
  --> k2 : Integrable (fun x => (fderiv ℝ (⇑Ψ) x) (0, 1) ^ 2) volume
  --> c1 : Integrable (fun x => a * Ψ (x, 0) ^ 2) volume
  --> c2 : Integrable (fun x => a * Ψ (0, x) ^ 2) volume
  --> c3 : Integrable (fun x => g * Ψ (x, x) ^ 2) volume
  --> ⊢ … ↔ 0 ≤ (((((∫ (x : ℝ × ℝ), (fderiv ℝ (⇑Ψ) x) (1, 0) ^ 2) + ∫ (x : ℝ × ℝ), (fderiv ℝ (⇑Ψ) x) (0, 1) ^ 2) / 2 + g * ∫ (t : ℝ), Ψ (t, t) ^ 2) - a * ∫ (t : ℝ), Ψ (0, t) ^ 2) - a * ∫ (t : ℝ), Ψ (t, 0) ^ 2) - E * ∫ (x : ℝ × ℝ), Ψ x ^ 2
  rw [integral_div, integral_add k1 k2, integral_sub _ c1, integral_sub c3 c2]
  --> ⊢ E * ∫ (x : ℝ × ℝ), Ψ x ^ 2 ≤ ((∫ (a : ℝ × ℝ), (fderiv ℝ (⇑Ψ) a) (1, 0) ^ 2) + ∫ (a : ℝ × ℝ), (fderiv ℝ (⇑Ψ) a) (0, 1) ^ 2) / 2 + (((∫ (a : ℝ), g * Ψ (a, a) ^ 2) - ∫ (a_1 : ℝ), a * Ψ (0, a_1) ^ 2) - ∫ (a_1 : ℝ), a * Ψ (a_1, 0) ^ 2) ↔ …
  · simp only [integral_const_mul]; /-> ⊢ E * ∫ (x : ℝ × ℝ), Ψ x ^ 2 ≤ … + (((g * ∫ (a : ℝ), Ψ (a, a) ^ 2) - a * ∫ (a : ℝ), Ψ (0, a) ^ 2) - a * ∫ (a : ℝ), Ψ (a, 0) ^ 2) ↔ 0 ≤ (((((∫ (a : ℝ × ℝ), (fderiv ℝ (⇑Ψ) a) (1, 0) ^ 2) + ∫ (a : ℝ × ℝ), (fderiv ℝ (⇑Ψ) a) (0, 1) ^ 2) / 2 + g * ∫ (a : ℝ), Ψ (a, a) ^ 2) - a * ∫ (a : ℝ), Ψ (0, a) ^ 2) - a * ∫ (a : ℝ), Ψ (a, 0) ^ 2) - E * ∫ (x : ℝ × ℝ), Ψ x ^ 2 -/ constructor <;> intro <;> linarith
  --> ⊢ Integrable (fun t => g * Ψ (t, t) ^ 2 - a * Ψ (0, t) ^ 2) volume
  · exact c3.sub c2

lemma dom_sq {α : Type} [MeasureSpace α] [TopologicalSpace α] [OpensMeasurableSpace α] {f : ℕ → α → ℝ} {h b : α → ℝ}
    (hc : ∀ n, Continuous (f n)) (hb : Integrable b) (H : ∀ n x, ‖f n x‖ ^ 2 ≤ b x)
    (L : ∀ x, Tendsto (fun n => f n x) atTop (𝓝 (h x))) :
    Tendsto (fun n => ∫ x, ‖f n x‖ ^ 2) atTop (𝓝 (∫ x, ‖h x‖ ^ 2)) :=
  tendsto_integral_of_dominated_convergence b (fun n => ((hc n).norm.pow 2).aestronglyMeasurable) hb
    (fun n => ae_of_all _ fun x => by rw [norm_of_nonneg (sq_nonneg _)]; /-> ⊢ ‖f n x‖ ^ 2 ≤ b x -/ exact H n x)
    (ae_of_all _ fun x => (L x).norm.pow 2)

lemma ClaimG.schwartz (H : ClaimG a g E) (ψ : 𝓢(ℝ × ℝ, ℝ)) : 0 ≤ pf a g E ψ := by
  let χ : ContDiffBump (0 : ℝ × ℝ) := ⟨1, 2, one_pos, one_lt_two⟩
  have sm : ContDiff ℝ (⊤ : ℕ∞) χ := χ.contDiff
  obtain ⟨e, e0, e1, e2⟩ : ∃ e : ℕ → ℝ, (∀ n, 0 < e n) ∧ (∀ n, e n ≤ 1) ∧ Tendsto e atTop (𝓝 0) :=
    ⟨fun n => 1 / ((n : ℝ) + 1), fun n => by positivity, fun n => by rw [div_le_one (by positivity)]; /-> n : ℕ  ⊢ 1 ≤ ↑n + 1 -/ simp,
      tendsto_one_div_add_atTop_nhds_zero_nat⟩
  let φ : ℕ → ℝ × ℝ → ℝ := fun n x => χ (e n • x) * ψ x
  have s : ∀ n, ContDiff ℝ (⊤ : ℕ∞) (φ n) := fun n => (sm.comp (contDiff_const_smul _)).mul (ψ.smooth _)
  have c : ∀ n, HasCompactSupport (φ n) := fun n => (χ.hasCompactSupport.comp_smul (e0 n).ne').mul_right
  have l0 : ∀ x : ℝ × ℝ, Tendsto (fun n => e n • x) atTop (𝓝 0) := fun x => by simpa using e2.smul_const x
  have l1 : ∀ x, Tendsto (fun n => χ (e n • x)) atTop (𝓝 1) := fun x => by
    --> x : ℝ × ℝ  ⊢ Tendsto (fun n => ↑χ (e n • x)) atTop (𝓝 1)
    have := (χ.continuous.tendsto 0).comp (l0 x)
    --> this : Tendsto (↑χ ∘ fun n => e n • x) atTop (𝓝 (↑χ 0))
    rwa [χ.one_of_mem_closedBall (Metric.mem_closedBall_self χ.rIn_pos.le)] at this
  have l2 : ∀ x, Tendsto (fun n => φ n x) atTop (𝓝 (ψ x)) := fun x => by simpa using (l1 x).mul_const (ψ x)
  have b0 : ∀ x (y : ℝ), ‖χ x * y‖ ≤ ‖y‖ := fun x y => by
    --> x : ℝ × ℝ;  y : ℝ  ⊢ ‖↑χ x * y‖ ≤ ‖y‖
    rw [norm_mul, norm_of_nonneg χ.nonneg]; /-> ⊢ ↑χ x * ‖y‖ ≤ ‖y‖ -/ exact mul_le_of_le_one_left (norm_nonneg _) χ.le_one
  have b : ∀ n x, ‖φ n x‖ ^ 2 ≤ ‖ψ x‖ ^ 2 := fun n x => pow_le_pow_left₀ (norm_nonneg _) (b0 _ _) 2
  have t0 := dom_sq (fun n => (s n).continuous) (sch_sq ψ) b l2
  --> t0 : Tendsto (fun n => ∫ (x : ℝ × ℝ), ‖φ n x‖ ^ 2) atTop (𝓝 (∫ (x : ℝ × ℝ), ‖ψ x‖ ^ 2))
  have t1 : ∀ {d}, ‖d‖ = 1 → Tendsto (fun n => con d (φ n)) atTop (𝓝 (con d ψ)) := fun {d} hd =>
    dom_sq (fun n => (s n).continuous.comp (by fun_prop)) (con_int ψ hd) (fun _ _ => b _ _) fun _ => l2 _
  have t2 : ∀ d, Tendsto (fun n => kin d (φ n)) atTop (𝓝 (kin d ψ)) := fun d => by
    --> d : ℝ × ℝ  ⊢ Tendsto (fun n => kin d (φ n)) atTop (𝓝 (kin d ⇑ψ))
    have D : ∀ n x, fderiv ℝ (φ n) x d = χ (e n • x) * fderiv ℝ ψ x d + ψ x * (e n * fderiv ℝ χ (e n • x) d) := fun n x => by
      --> n : ℕ;  x : ℝ × ℝ
      --> ⊢ (fderiv ℝ (φ n) x) d = ↑χ (e n • x) * (fderiv ℝ (⇑ψ) x) d + ψ x * (e n * (fderiv ℝ (↑χ) (e n • x)) d)
      have h1 := ((sm.differentiable (by simp)) (e n • x)).hasFDerivAt.comp x ((hasFDerivAt_id (𝕜 := ℝ) x).const_smul (e n))
      --> h1 : HasFDerivAt (↑χ ∘ HSMul.hSMul (e n)) (fderiv ℝ (↑χ) (e n • x) ∘SL (e n • ContinuousLinearMap.id ℝ (ℝ × ℝ))) x
      have h2 : HasFDerivAt (φ n) _ x := h1.mul (ψ.differentiableAt (x := x)).hasFDerivAt
      --> h2 : HasFDerivAt (φ n) ((↑χ ∘ HSMul.hSMul (e n)) x • fderiv ℝ (⇑ψ) x + ψ x • fderiv ℝ (↑χ) (e n • x) ∘SL (e n • ContinuousLinearMap.id ℝ (ℝ × ℝ))) x
      rw [h2.fderiv]; /-> ⊢ ((↑χ ∘ HSMul.hSMul (e n)) x • fderiv ℝ (⇑ψ) x + ψ x • fderiv ℝ (↑χ) (e n • x) ∘SL (e n • ContinuousLinearMap.id ℝ (ℝ × ℝ))) d = … -/ simp
    have cd : Continuous fun x => fderiv ℝ χ x d := (sm.continuous_fderiv (by simp)).clm_apply continuous_const
    obtain ⟨C, hC⟩ := cd.bounded_above_of_compact_support (χ.hasCompactSupport.fderiv_apply ℝ d)
    --> C : ℝ;  hC : ∀ (x : ℝ × ℝ), ‖(fderiv ℝ (↑χ) x) d‖ ≤ C
    refine dom_sq (fun n => ((s n).continuous_fderiv (by simp)).clm_apply continuous_const)
      (((kin_int ψ d).const_mul 2).add ((sch_sq ψ).const_mul (2 * C ^ 2))) (fun n x => ?_) fun x => ?_
    --> n : ℕ;  x : ℝ × ℝ
    --> ⊢ ‖(fderiv ℝ (φ n) x) d‖ ^ 2 ≤ ((fun x => 2 * ‖(fderiv ℝ (⇑ψ) x) d‖ ^ 2) + fun x => 2 * C ^ 2 * ‖ψ x‖ ^ 2) x
    · have : ‖fderiv ℝ (φ n) x d‖ ≤ ‖fderiv ℝ ψ x d‖ + ‖ψ x‖ * (1 * C) := by
        rw [D]; refine (norm_add_le _ _).trans (add_le_add (b0 _ _) ?_)
        --> ⊢ ‖ψ x * (e n * (fderiv ℝ (↑χ) (e n • x)) d)‖ ≤ ‖ψ x‖ * (1 * C)
        rw [norm_mul, norm_mul, norm_of_nonneg (e0 n).le]; gcongr
        --> ⊢ e n ≤ 1
        exacts [e1 n, hC _]
      refine (pow_le_pow_left₀ (norm_nonneg _) this 2).trans ?_
      --> ⊢ (‖(fderiv ℝ (⇑ψ) x) d‖ + ‖ψ x‖ * (1 * C)) ^ 2 ≤ …
      simp only [Pi.add_apply]; /-> ⊢ (‖(fderiv ℝ (⇑ψ) x) d‖ + ‖ψ x‖ * (1 * C)) ^ 2 ≤ 2 * ‖(fderiv ℝ (⇑ψ) x) d‖ ^ 2 + 2 * C ^ 2 * ‖ψ x‖ ^ 2 -/ nlinarith [sq_nonneg (‖fderiv ℝ ψ x d‖ - ‖ψ x‖ * C)]
    --> x : ℝ × ℝ  ⊢ Tendsto (fun n => (fderiv ℝ (φ n) x) d) atTop (𝓝 ((fderiv ℝ (⇑ψ) x) d))
    · simp only [D]
      --> ⊢ Tendsto (fun n => ↑χ (e n • x) * (fderiv ℝ (⇑ψ) x) d + ψ x * (e n * (fderiv ℝ (↑χ) (e n • x)) d)) atTop (𝓝 ((fderiv ℝ (⇑ψ) x) d))
      simpa using ((l1 x).mul_const (fderiv ℝ ψ x d)).add ((e2.mul ((cd.tendsto 0).comp (l0 x))).const_mul (ψ x))
  exact ge_of_tendsto' (((((((t2 _).add (t2 _)).div_const 2).add ((t1 n11).const_mul g)).sub ((t1 n01).const_mul a)).sub
    ((t1 n10).const_mul a)).sub (t0.const_mul E)) fun n => claim_iff.1 H _ (s n) (c n)

lemma int_re_im {α : Type} [MeasureSpace α] {f : α → ℂ} (h1 : Integrable fun x => ‖(f x).re‖ ^ 2)
    (h2 : Integrable fun x => ‖(f x).im‖ ^ 2) : ∫ x, ‖f x‖ ^ 2 = (∫ x, ‖(f x).re‖ ^ 2) + ∫ x, ‖(f x).im‖ ^ 2 := by
  rw [← integral_add h1 h2]; congr 1; ext x
  --> x : α  ⊢ ‖f x‖ ^ 2 = ‖(f x).re‖ ^ 2 + ‖(f x).im‖ ^ 2
  rw [Complex.sq_norm, Complex.normSq_apply]; /-> ⊢ (f x).re * (f x).re + (f x).im * (f x).im = ‖(f x).re‖ ^ 2 + ‖(f x).im‖ ^ 2 -/ simp [sq]

lemma pf_re_im (ψ : 𝓢(ℝ × ℝ, ℂ)) :
    pf a g E ψ = pf a g E (ψ.postcompCLM Complex.reCLM) + pf a g E (ψ.postcompCLM Complex.imCLM) := by
  have D : ∀ (L : ℂ →L[ℝ] ℝ) x d, fderiv ℝ (ψ.postcompCLM L) x d = L (fderiv ℝ ψ x d) := fun L x d => by
    --> L : ℂ →L[ℝ] ℝ;  x d : ℝ × ℝ
    --> ⊢ (fderiv ℝ (⇑((SchwartzMap.postcompCLM L) ψ)) x) d = L ((fderiv ℝ (⇑ψ) x) d)
    have : HasFDerivAt (ψ.postcompCLM L) _ x := L.hasFDerivAt.comp x ψ.differentiableAt.hasFDerivAt
    --> this : HasFDerivAt (⇑((SchwartzMap.postcompCLM L) ψ)) (L ∘SL fderiv ℝ (⇑ψ) x) x
    rw [this.fderiv]; /-> ⊢ (L ∘SL fderiv ℝ (⇑ψ) x) d = L ((fderiv ℝ (⇑ψ) x) d) -/ rfl
  have h1 : ∀ d, kin d ψ = kin d (ψ.postcompCLM Complex.reCLM) + kin d (ψ.postcompCLM Complex.imCLM) := fun d => by
    --> d : ℝ × ℝ  ⊢ kin d ⇑ψ = kin d … + kin d …
    have i1 := kin_int (ψ.postcompCLM Complex.reCLM) d
    --> i1 : Integrable (fun x => ‖(fderiv ℝ (⇑((SchwartzMap.postcompCLM Complex.reCLM) ψ)) x) d‖ ^ 2) volume
    have i2 := kin_int (ψ.postcompCLM Complex.imCLM) d
    --> i2 : Integrable (fun x => ‖(fderiv ℝ (⇑((SchwartzMap.postcompCLM Complex.imCLM) ψ)) x) d‖ ^ 2) volume
    simp only [kin, D] at i1 i2 ⊢
    --> i1 : Integrable (fun x => ‖Complex.reCLM ((fderiv ℝ (⇑ψ) x) d)‖ ^ 2) volume
    --> i2 : Integrable (fun x => ‖Complex.imCLM ((fderiv ℝ (⇑ψ) x) d)‖ ^ 2) volume
    --> ⊢ ∫ (x : ℝ × ℝ), ‖(fderiv ℝ (⇑ψ) x) d‖ ^ 2 = (∫ (x : ℝ × ℝ), ‖Complex.reCLM ((fderiv ℝ (⇑ψ) x) d)‖ ^ 2) + ∫ (x : ℝ × ℝ), ‖Complex.imCLM ((fderiv ℝ (⇑ψ) x) d)‖ ^ 2
    exact int_re_im i1 i2
  have h2 : ∀ {d}, ‖d‖ = 1 → con d ψ = con d (ψ.postcompCLM Complex.reCLM) + con d (ψ.postcompCLM Complex.imCLM) := fun hd =>
    int_re_im (con_int (ψ.postcompCLM Complex.reCLM) hd) (con_int (ψ.postcompCLM Complex.imCLM) hd)
  have h3 : ∫ x, ‖ψ x‖ ^ 2 = (∫ x, ‖ψ.postcompCLM Complex.reCLM x‖ ^ 2) + ∫ x, ‖ψ.postcompCLM Complex.imCLM x‖ ^ 2 :=
    int_re_im (sch_sq (ψ.postcompCLM Complex.reCLM)) (sch_sq (ψ.postcompCLM Complex.imCLM))
  unfold pf; rw [h1, h1, h2 n10, h2 n01, h2 n11, h3]; ring

def ec : (ℝ × ℝ) ≃L[ℝ] ℂ := Complex.equivRealProdCLM.symm

lemma int_ec (f : ℂ → F) : ∫ x, f (ec x) = ∫ z, f z :=
  (Complex.volume_preserving_equiv_real_prod.symm _).integral_comp' f

lemma inner_ec (x d : ℝ × ℝ) : inner ℝ (ec x) (ec d) = x.1 * d.1 + x.2 * d.2 := by
  simp [ec, Complex.inner, mul_comm]

def pull (Ψ : 𝓢(ℂ, ℂ)) : 𝓢(ℝ × ℝ, ℂ) := SchwartzMap.compCLMOfContinuousLinearEquiv ℝ ec Ψ
lemma pull_apply (Ψ : 𝓢(ℂ, ℂ)) (x) : pull Ψ x = Ψ (ec x) := rfl
lemma pull_surj (ψ : 𝓢(ℝ × ℝ, ℂ)) : ∃ Ψ, pull Ψ = ψ :=
  ⟨SchwartzMap.compCLMOfContinuousLinearEquiv ℝ ec.symm ψ, by ext x; /-> x : ℝ × ℝ  ⊢ (pull ((SchwartzMap.compCLMOfContinuousLinearEquiv ℝ ec.symm) ψ)) x = ψ x -/ simp [pull_apply]⟩

lemma kin_fourier (Ψ : 𝓢(ℂ, ℂ)) (d : ℝ × ℝ) :
    kin d (pull Ψ) = (2 * π) ^ 2 * ∫ x : ℝ × ℝ, ‖(x.1 * d.1 + x.2 * d.2) • pull (𝓕 Ψ) x‖ ^ 2 := by
  have D : ∀ x, fderiv ℝ (pull Ψ) x d = ∂_{ec d} Ψ (ec x) := fun x => by
    --> x : ℝ × ℝ  ⊢ (fderiv ℝ (⇑(pull Ψ)) x) d = (∂_{ec d} Ψ) (ec x)
    have : HasFDerivAt (pull Ψ) _ x := Ψ.differentiableAt.hasFDerivAt.comp x ec.hasFDerivAt
    --> this : HasFDerivAt (⇑(pull Ψ)) (fderiv ℝ (⇑Ψ) (↑ec x) ∘SL ↑ec) x
    rw [this.fderiv]; /-> ⊢ (fderiv ℝ (⇑Ψ) (↑ec x) ∘SL ↑ec) d = (∂_{ec d} Ψ) (ec x) -/ rfl
  --> D : ∀ (x : ℝ × ℝ), (fderiv ℝ (⇑(pull Ψ)) x) d = (∂_{ec d} Ψ) (ec x)
  simp only [kin, D]
  --> ⊢ ∫ (x : ℝ × ℝ), ‖(∂_{ec d} Ψ) (ec x)‖ ^ 2 = …
  rw [int_ec (fun z => ‖∂_{ec d} Ψ z‖ ^ 2), ← SchwartzMap.integral_norm_sq_fourier, ← int_ec, ← integral_const_mul,
    SchwartzMap.fourier_lineDerivOp_eq]
  --> ⊢ ∫ (x : ℝ × ℝ), ‖((2 * ↑π * Complex.I) • (SchwartzMap.smulLeftCLM ℂ fun x => inner ℝ x (ec d)) (𝓕 Ψ)) (ec x)‖ ^ 2 = ∫ (a : ℝ × ℝ), (2 * π) ^ 2 * ‖(a.1 * d.1 + a.2 * d.2) • (pull (𝓕 Ψ)) a‖ ^ 2
  congr 1; ext x
  --> x : ℝ × ℝ  ⊢ … = (2 * π) ^ 2 * ‖(x.1 * d.1 + x.2 * d.2) • (pull (𝓕 Ψ)) x‖ ^ 2
  have : (inner ℝ · (ec d)).HasTemperateGrowth := by fun_prop
  rw [SchwartzMap.smul_apply, SchwartzMap.smulLeftCLM_apply_apply this, inner_ec, norm_smul, mul_pow, pull_apply]
  --> ⊢ ‖2 * ↑π * Complex.I‖ ^ 2 * ‖(x.1 * d.1 + x.2 * d.2) • (𝓕 Ψ) (ec x)‖ ^ 2 = (2 * π) ^ 2 * ‖(x.1 * d.1 + x.2 * d.2) • (𝓕 Ψ) (ec x)‖ ^ 2
  simp [abs_of_pos pi_pos]

lemma slice_bound (U : 𝓢(ℝ × ℝ, ℂ)) (h : IsLine σ) : ∃ C, ∀ p q, ‖U (σ (p, q))‖ ≤ C * (1 + q ^ 2)⁻¹ := by
  refine ⟨SchwartzMap.seminorm ℝ 0 0 U + 2 * SchwartzMap.seminorm ℝ 2 0 U, fun p q => ?_⟩
  --> p q : ℝ
  --> ⊢ ‖U (σ (p, q))‖ ≤ ((SchwartzMap.seminorm ℝ 0 0) U + 2 * (SchwartzMap.seminorm ℝ 2 0) U) * (1 + q ^ 2)⁻¹
  have h0 := U.norm_le_seminorm ℝ (σ (p, q))
  --> h0 : ‖U (σ (p, q))‖ ≤ (SchwartzMap.seminorm ℝ 0 0) U
  have h2 := U.norm_pow_mul_le_seminorm ℝ 2 (σ (p, q))
  --> h2 : ‖σ (p, q)‖ ^ 2 * ‖U (σ (p, q))‖ ≤ (SchwartzMap.seminorm ℝ 2 0) U
  have h1 := h.le (p, q)
  --> h1 : (p, q).2 ^ 2 ≤ (σ (p, q)).1 ^ 2 + (σ (p, q)).2 ^ 2
  have h3 := pow_le_pow_left₀ (norm_nonneg _) (norm_fst_le (σ (p, q))) 2
  --> h3 : ‖(σ (p, q)).1‖ ^ 2 ≤ ‖σ (p, q)‖ ^ 2
  have h4 := pow_le_pow_left₀ (norm_nonneg _) (norm_snd_le (σ (p, q))) 2
  --> h4 : ‖(σ (p, q)).2‖ ^ 2 ≤ ‖σ (p, q)‖ ^ 2
  rw [norm_eq_abs, sq_abs] at h3 h4
  --> h3 : (σ (p, q)).1 ^ 2 ≤ ‖σ (p, q)‖ ^ 2;  h4 : (σ (p, q)).2 ^ 2 ≤ ‖σ (p, q)‖ ^ 2
  rw [le_mul_inv_iff₀ (by positivity)]
  --> ⊢ ‖U (σ (p, q))‖ * (1 + q ^ 2) ≤ (SchwartzMap.seminorm ℝ 0 0) U + 2 * (SchwartzMap.seminorm ℝ 2 0) U
  have : q ^ 2 ≤ 2 * ‖σ (p, q)‖ ^ 2 := by linarith
  nlinarith [mul_le_mul_of_nonneg_left this (norm_nonneg (U (σ (p, q))))]

lemma slice_int (U : 𝓢(ℝ × ℝ, ℂ)) (h : IsLine σ) (p) : Integrable fun q => U (σ (p, q)) := by
  obtain ⟨C, hC⟩ := slice_bound U h
  --> C : ℝ;  hC : ∀ (p q : ℝ), ‖U (σ (p, q))‖ ≤ C * (1 + q ^ 2)⁻¹
  have := h.cont
  --> this : Continuous σ
  exact (integrable_inv_one_add_sq.const_mul C).mono' (Continuous.aestronglyMeasurable (by fun_prop)) (ae_of_all _ (hC p))

lemma con_fourier (Ψ : 𝓢(ℂ, ℂ)) {d : ℝ × ℝ} (hd : ‖d‖ = 1) (h : IsLine σ)
    (e : ∀ x, (σ x).1 * d.1 + (σ x).2 * d.2 = x.1) :
    con d (pull Ψ) = ∫ p, ‖∫ q, pull (𝓕 Ψ) (σ (p, q))‖ ^ 2 := by
  obtain ⟨φ, hφ⟩ := restr (pull Ψ) hd
  --> φ : 𝓢(ℝ, ℂ);  hφ : ∀ (t : ℝ), φ t = (pull Ψ) (t • d)
  obtain ⟨C, hC⟩ := slice_bound (pull (𝓕 Ψ)) h
  --> C : ℝ;  hC : ∀ (p q : ℝ), ‖(pull (𝓕 Ψ)) (σ (p, q))‖ ≤ C * (1 + q ^ 2)⁻¹
  have := h.cont
  --> this : Continuous σ
  have c : Continuous fun p => ∫ q, pull (𝓕 Ψ) (σ (p, q)) :=
    continuous_of_dominated (fun p => (slice_int _ h p).1) (fun p => ae_of_all _ (hC p))
      (integrable_inv_one_add_sq.const_mul C) (ae_of_all _ fun q => by fun_prop)
  have i := (h.int (pull (𝓕 Ψ)).integrable).integral_prod_left
  --> i : Integrable (fun x => ∫ (y : ℝ), (pull (𝓕 Ψ)) (σ (x, y))) volume
  have inv : 𝓕⁻ (fun p => ∫ q, pull (𝓕 Ψ) (σ (p, q))) = ⇑φ := by
    ext t
    --> t : ℝ  ⊢ 𝓕⁻ (fun p => ∫ (q : ℝ), (pull (𝓕 Ψ)) (σ (p, q))) t = φ t
    have : Ψ (ec (t • d)) = 𝓕⁻ (𝓕 Ψ) (ec (t • d)) := by simp
    rw [hφ, pull_apply, this, SchwartzMap.fourierInv_coe, fourierInv_eq, fourierInv_eq, ← int_ec, h.fub]
    --> ⊢ ∫ (v : ℝ), 𝐞 (inner ℝ v t) • ∫ (q : ℝ), (pull (𝓕 Ψ)) (σ (v, q)) = ∫ (p : ℝ) (q : ℝ), 𝐞 (inner ℝ (ec (σ (p, q))) (ec (t • d))) • (𝓕 Ψ) (ec (σ (p, q)))
    · congr 1; ext p
      --> p : ℝ  ⊢ 𝐞 (inner ℝ p t) • ∫ (q : ℝ), (pull (𝓕 Ψ)) (σ (p, q)) = ∫ (q : ℝ), …
      simp only [Circle.smul_def, ← integral_smul]
      --> ⊢ ∫ (a : ℝ), ↑(𝐞 (inner ℝ p t)) • (pull (𝓕 Ψ)) (σ (p, a)) = ∫ (q : ℝ), ↑(𝐞 …) • (𝓕 Ψ) (ec (σ (p, q)))
      congr 1; ext q
      --> q : ℝ  ⊢ ↑(𝐞 (inner ℝ p t)) • (pull (𝓕 Ψ)) (σ (p, q)) = …
      rw [map_smul, inner_smul_right, inner_ec, e]; /-> ⊢ ↑(𝐞 (inner ℝ p t)) • (pull (𝓕 Ψ)) (σ (p, q)) = ↑(𝐞 (t * (p, q).1)) • (𝓕 Ψ) (ec (σ (p, q))) -/ simp [pull_apply]
    --> ⊢ Integrable (fun x => 𝐞 (inner ℝ (ec x) (ec (t • d))) • (𝓕 Ψ) (ec x)) volume
    · refine (pull (𝓕 Ψ)).integrable.mono (Continuous.aestronglyMeasurable (by fun_prop)) (ae_of_all _ fun x => ?_)
      --> x : ℝ × ℝ  ⊢ ‖𝐞 (inner ℝ (ec x) (ec (t • d))) • (𝓕 Ψ) (ec x)‖ ≤ ‖(pull (𝓕 Ψ)) x‖
      simp [pull_apply]
  have := c.fourier_fourierInv_eq i (by
    --> ⊢ Integrable (𝓕 fun p => ∫ (q : ℝ), (pull (𝓕 Ψ)) (σ (p, q))) volume
    have := (φ.integrable (μ := volume)).comp_neg
    --> this : Integrable (fun t => φ (-t)) volume
    simpa only [← inv, fourierInv_eq_fourier_neg, neg_neg] using this)
  --> this : 𝓕 (𝓕⁻ fun p => ∫ (q : ℝ), (pull (𝓕 Ψ)) (σ (p, q))) = fun p => ∫ (q : ℝ), (pull (𝓕 Ψ)) (σ (p, q))
  rw [inv, ← SchwartzMap.fourier_coe] at this
  --> this : ⇑(𝓕 φ) = fun p => ∫ (q : ℝ), (pull (𝓕 Ψ)) (σ (p, q))
  simp only [con, ← hφ]
  --> ⊢ ∫ (t : ℝ), ‖φ t‖ ^ 2 = ∫ (p : ℝ), ‖∫ (q : ℝ), (pull (𝓕 Ψ)) (σ (p, q))‖ ^ 2
  rw [← SchwartzMap.integral_norm_sq_fourier, this]

lemma mom_int (U : 𝓢(ℝ × ℝ, F)) (L : ℝ × ℝ →L[ℝ] ℝ) : Integrable fun x => ‖L x • U x‖ ^ 2 := by
  simpa only [SchwartzMap.smulLeftCLM_apply_apply L.hasTemperateGrowth] using sch_sq (SchwartzMap.smulLeftCLM F L U)

lemma sch_W (u : 𝓢(ℝ × ℝ, ℝ)) : W k u :=
  ⟨u.continuous.measurable, (((mom_int u (.fst ℝ ℝ ℝ)).add (mom_int u (.snd ℝ ℝ ℝ))).add ((sch_sq u).const_mul k)).congr
    (ae_of_all _ fun x => by simp only [Pi.add_apply, norm_eq_abs, sq_abs, om]; simp; /-> ⊢ (x.1 * u x) ^ 2 + (x.2 * u x) ^ 2 + k * u x ^ 2 = (x.1 ^ 2 + x.2 ^ 2 + k) * u x ^ 2 -/ ring)⟩

lemma pf_fourier (hk : 0 < k) (Ψ : 𝓢(ℂ, ℂ)) : pf (2 * π * a) (2 * π * g) (-((2 * π) ^ 2 * k) / 2) (pull Ψ) =
    2 * π ^ 2 * (qf a g k ((pull (𝓕 Ψ)).postcompCLM Complex.reCLM) + qf a g k ((pull (𝓕 Ψ)).postcompCLM Complex.imCLM)) := by
  have h0 : ∫ x, ‖pull Ψ x‖ ^ 2 = ∫ x, ‖pull (𝓕 Ψ) x‖ ^ 2 := by
    simp only [pull_apply]
    --> ⊢ ∫ (x : ℝ × ℝ), ‖Ψ (ec x)‖ ^ 2 = ∫ (x : ℝ × ℝ), ‖(𝓕 Ψ) (ec x)‖ ^ 2
    rw [int_ec (fun z => ‖Ψ z‖ ^ 2), int_ec (fun z => ‖𝓕 Ψ z‖ ^ 2), SchwartzMap.integral_norm_sq_fourier]
  rw [pf, h0, kin_fourier, kin_fourier, con_fourier Ψ n10 line1 (by simp [σ1]), con_fourier Ψ n01 line2 (by simp [σ2]),
    con_fourier Ψ n11 line3 (by simp [σ3])]
  generalize pull (𝓕 Ψ) = U
  --> U : 𝓢(ℝ × ℝ, ℂ)  ⊢ (long)
  have w1 := sch_W (k := k) (U.postcompCLM Complex.reCLM)
  --> w1 : W k ⇑((SchwartzMap.postcompCLM Complex.reCLM) U)  ⊢ (long)
  have w2 := sch_W (k := k) (U.postcompCLM Complex.imCLM)
  --> w2 : W k ⇑((SchwartzMap.postcompCLM Complex.imCLM) U)  ⊢ (long)
  have h1 : ∀ {σ}, IsLine σ → ∫ p, ‖∫ q, U (σ (p, q))‖ ^ 2 =
      (∫ p, Tr σ (U.postcompCLM Complex.reCLM) p ^ 2) + ∫ p, Tr σ (U.postcompCLM Complex.imCLM) p ^ 2 := fun {σ} h => by
    --> σ : ℝ × ℝ → ℝ × ℝ;  h : IsLine σ
    --> ⊢ ∫ (p : ℝ), ‖∫ (q : ℝ), U (σ (p, q))‖ ^ 2 = (∫ (p : ℝ), Tr σ (⇑(… U)) p ^ 2) + ∫ (p : ℝ), Tr σ (⇑(… U)) p ^ 2
    rw [← integral_add (w1.tr hk h).integrable_sq (w2.tr hk h).integrable_sq]
    --> ⊢ … = ∫ (a : ℝ), Tr σ … a ^ 2 + Tr σ … a ^ 2
    congr 1; ext p
    --> p : ℝ  ⊢ ‖∫ (q : ℝ), U (σ (p, q))‖ ^ 2 = Tr σ … p ^ 2 + Tr σ … p ^ 2
    simp only [Tr, SchwartzMap.postcompCLM_apply, ContinuousLinearMap.integral_comp_comm _ (slice_int U h p)]
    --> ⊢ ‖∫ (q : ℝ), U (σ (p, q))‖ ^ 2 = Complex.reCLM (∫ (q : ℝ), U (σ (p, q))) ^ 2 + Complex.imCLM (∫ (q : ℝ), U (σ (p, q))) ^ 2
    rw [Complex.sq_norm, Complex.normSq_apply]; /-> ⊢ (∫ (q : ℝ), U (σ (p, q))).re * (∫ (q : ℝ), U (σ (p, q))).re + (∫ (q : ℝ), U (σ (p, q))).im * (∫ (q : ℝ), U (σ (p, q))).im = … -/ simp [sq]
  have i1 : Integrable fun x : ℝ × ℝ => ‖x.1 • U x‖ ^ 2 := mom_int U (.fst ℝ ℝ ℝ)
  have i2 : Integrable fun x : ℝ × ℝ => ‖x.2 • U x‖ ^ 2 := mom_int U (.snd ℝ ℝ ℝ)
  have h2 : (∫ x : ℝ × ℝ, ‖x.1 • U x‖ ^ 2) + (∫ x : ℝ × ℝ, ‖x.2 • U x‖ ^ 2) + k * ∫ x, ‖U x‖ ^ 2 =
      (∫ x, om k x * U.postcompCLM Complex.reCLM x ^ 2) + ∫ x, om k x * U.postcompCLM Complex.imCLM x ^ 2 := by
    rw [← integral_add i1 i2, ← integral_const_mul, ← integral_add _ ((sch_sq U).const_mul k), ← integral_add w1.int w2.int]
    --> ⊢ ∫ (a : ℝ × ℝ), ‖a.1 • U a‖ ^ 2 + ‖a.2 • U a‖ ^ 2 + k * ‖U a‖ ^ 2 = ∫ (a : ℝ × ℝ), om k a * … a ^ 2 + om k a * … a ^ 2
    · congr 1; ext x
      --> x : ℝ × ℝ  ⊢ ‖x.1 • U x‖ ^ 2 + ‖x.2 • U x‖ ^ 2 + k * ‖U x‖ ^ 2 = om k x * … x ^ 2 + om k x * … x ^ 2
      simp only [Complex.sq_norm, Complex.normSq_apply, om]; simp; /-> ⊢ x.1 * (U x).re * (x.1 * (U x).re) + x.1 * (U x).im * (x.1 * (U x).im) + (x.2 * (U x).re * (x.2 * (U x).re) + x.2 * (U x).im * (x.2 * (U x).im)) + k * ((U x).re * (U x).re + (U x).im * (U x).im) = (x.1 ^ 2 + x.2 ^ 2 + k) * (U x).re ^ 2 + (x.1 ^ 2 + x.2 ^ 2 + k) * (U x).im ^ 2 -/ ring
    --> ⊢ Integrable (fun a => ‖a.1 • U a‖ ^ 2 + ‖a.2 • U a‖ ^ 2) volume
    · exact i1.add i2
  simp only [h1 line1, h1 line2, h1 line3, qf, mul_one, mul_zero, add_zero, zero_add]
  rw [eq_sub_of_add_eq h2.symm]
  have := pi_pos
  --> this : 0 < π  ⊢ (long)
  field_simp; ring

theorem claim_iff_qf (hk : 0 < k) :
    ClaimG (2 * π * a) (2 * π * g) (-((2 * π) ^ 2 * k) / 2) ↔ ∀ u, W k u → 0 ≤ qf a g k u := by
  have re : ∀ (u : ℝ × ℝ → ℝ) (h1 : ContDiff ℝ (⊤ : ℕ∞) u) (h2 : HasCompactSupport u), ∃ Ψ,
      ⇑((pull Ψ).postcompCLM Complex.reCLM) = u ∧ ⇑((pull Ψ).postcompCLM Complex.imCLM) = fun _ => 0 := fun u h1 h2 => by
    --> u : ℝ × ℝ → ℝ;  h1 : ContDiff ℝ (↑⊤) u;  h2 : HasCompactSupport u
    --> ⊢ ∃ Ψ, ⇑((SchwartzMap.postcompCLM Complex.reCLM) (pull Ψ)) = u ∧ ⇑((SchwartzMap.postcompCLM Complex.imCLM) (pull Ψ)) = fun x => 0
    obtain ⟨Ψ, h⟩ := pull_surj ((h2.toSchwartzMap h1).postcompCLM Complex.ofRealCLM)
    --> Ψ : 𝓢(ℂ, ℂ);  h : pull Ψ = (SchwartzMap.postcompCLM Complex.ofRealCLM) (h2.toSchwartzMap h1)
    exact ⟨Ψ, by rw [h]; rfl, by rw [h]; /-> ⊢ ⇑(… ((SchwartzMap.postcompCLM Complex.ofRealCLM) (h2.toSchwartzMap h1))) = fun x => 0 -/ rfl⟩
  --> re : ∀ (u : ℝ × ℝ → ℝ), ContDiff ℝ (↑⊤) u → HasCompactSupport u → ∃ Ψ, ⇑((SchwartzMap.postcompCLM Complex.reCLM) (pull Ψ)) = u ∧ ⇑((SchwartzMap.postcompCLM Complex.imCLM) (pull Ψ)) = fun x => 0
  constructor
  --> ⊢ ClaimG (2 * π * a) (2 * π * g) (-((2 * π) ^ 2 * k) / 2) → ∀ (u : ℝ × ℝ → ℝ), W k u → 0 ≤ qf a g k u
  · intro H u hu
    --> H : ClaimG (2 * π * a) (2 * π * g) (-((2 * π) ^ 2 * k) / 2);  u : ℝ × ℝ → ℝ;  hu : W k u
    refine qf_dense hk (fun u h1 h2 => ?_) hu
    --> hu : W k u✝;  h1 : ContDiff ℝ (↑⊤) u;  h2 : HasCompactSupport u
    obtain ⟨U, e1, e2⟩ := re u h1 h2
    --> U : 𝓢(ℂ, ℂ);  e1 : ⇑((SchwartzMap.postcompCLM Complex.reCLM) (pull U)) = u
    --> e2 : ⇑((SchwartzMap.postcompCLM Complex.imCLM) (pull U)) = fun x => 0
    have := pf_fourier (a := a) (g := g) hk (𝓕⁻ U)
    --> this : pf (2 * π * a) (2 * π * g) (-((2 * π) ^ 2 * k) / 2) ⇑(pull (𝓕⁻ U)) = 2 * π ^ 2 * (qf a g k ⇑((SchwartzMap.postcompCLM Complex.reCLM) (pull (𝓕 (𝓕⁻ U)))) + qf a g k ⇑((SchwartzMap.postcompCLM Complex.imCLM) (pull (𝓕 (𝓕⁻ U)))))
    rw [FourierTransform.fourier_fourierInv_eq, e1, e2, pf_re_im] at this
    --> this : pf (2 * π * a) (2 * π * g) (-((2 * π) ^ 2 * k) / 2) ⇑(… (pull (𝓕⁻ U))) + pf (2 * π * a) (2 * π * g) (-((2 * π) ^ 2 * k) / 2) ⇑(… (pull (𝓕⁻ U))) = 2 * π ^ 2 * (qf a g k u + qf a g k fun x => 0)
    have h := (add_nonneg (H.schwartz _) (H.schwartz _)).trans this.le
    --> h : 0 ≤ 2 * π ^ 2 * (qf a g k u + qf a g k fun x => 0)
    have z : qf a g k (fun _ => 0) = 0 := by simp [qf, Tr]
    --> z : (qf a g k fun x => 0) = 0
    rw [z, add_zero] at h
    --> h : 0 ≤ 2 * π ^ 2 * qf a g k u
    exact nonneg_of_mul_nonneg_right h (by positivity)
  --> ⊢ (∀ (u : ℝ × ℝ → ℝ), W k u → 0 ≤ qf a g k u) → ClaimG (2 * π * a) (2 * π * g) (-((2 * π) ^ 2 * k) / 2)
  · intro H
    --> H : ∀ (u : ℝ × ℝ → ℝ), W k u → 0 ≤ qf a g k u
    refine claim_iff.2 fun ψ h1 h2 => ?_
    --> ψ : ℝ × ℝ → ℝ;  h1 : ContDiff ℝ (↑⊤) ψ;  h2 : HasCompactSupport ψ
    --> ⊢ 0 ≤ pf (2 * π * a) (2 * π * g) (-((2 * π) ^ 2 * k) / 2) ψ
    obtain ⟨Ψ, e1, e2⟩ := re ψ h1 h2
    --> Ψ : 𝓢(ℂ, ℂ);  e1 : ⇑((SchwartzMap.postcompCLM Complex.reCLM) (pull Ψ)) = ψ
    --> e2 : ⇑((SchwartzMap.postcompCLM Complex.imCLM) (pull Ψ)) = fun x => 0
    have := pf_fourier (a := a) (g := g) hk Ψ
    --> this : pf (2 * π * a) (2 * π * g) (-((2 * π) ^ 2 * k) / 2) ⇑(pull Ψ) = 2 * π ^ 2 * (qf a g k ⇑((SchwartzMap.postcompCLM Complex.reCLM) (pull (𝓕 Ψ))) + qf a g k ⇑((SchwartzMap.postcompCLM Complex.imCLM) (pull (𝓕 Ψ))))
    have z : ∀ a g E, pf a g E (fun _ => (0 : ℝ)) = 0 := by simp [pf, kin, con]
    --> z : ∀ (a g E : ℝ), (pf a g E fun x => 0) = 0
    rw [pf_re_im, e1, e2, z, add_zero] at this
    --> this : pf (2 * π * a) (2 * π * g) (-((2 * π) ^ 2 * k) / 2) ψ = …
    rw [this]
    --> ⊢ 0 ≤ 2 * π ^ 2 * (qf a g k ⇑((SchwartzMap.postcompCLM Complex.reCLM) (pull (𝓕 Ψ))) + qf a g k ⇑((SchwartzMap.postcompCLM Complex.imCLM) (pull (𝓕 Ψ))))
    exact mul_nonneg (by positivity) (add_nonneg (H _ (sch_W _)) (H _ (sch_W _)))

lemma ClaimG.mono {g' E' : ℝ} (H : ClaimG a g E) (hg : g ≤ g') (hE : E' ≤ E) : ClaimG a g' E' :=
  claim_iff.2 fun ψ h1 h2 => (claim_iff.1 H ψ h1 h2).trans (by
    --> ⊢ pf a g E ψ ≤ pf a g' E' ψ
    have : 0 ≤ con (1, 1) ψ := integral_nonneg fun _ => sq_nonneg _
    have : 0 ≤ ∫ x, ‖ψ x‖ ^ 2 := integral_nonneg fun _ => sq_nonneg _
    unfold pf; /-> ⊢ (kin (1, 0) ψ + kin (0, 1) ψ) / 2 + g * con (1, 1) ψ - a * con (0, 1) ψ - a * con (1, 0) ψ - E * ∫ (x : ℝ × ℝ), ‖ψ x‖ ^ 2 ≤ (kin (1, 0) ψ + kin (0, 1) ψ) / 2 + g' * con (1, 1) ψ - a * con (0, 1) ψ - a * con (1, 0) ψ - E' * ∫ (x : ℝ × ℝ), ‖ψ x‖ ^ 2 -/ gcongr)

lemma BS.scale {f G : ℝ → ℝ} (h : BS a g k f G) {l : ℝ} (hl : 0 < l) :
    BS (a / l) (g / l) (k / l ^ 2) (fun p => f (l * p)) (fun p => G (l * p)) := by
  have key : ∀ σ : ℝ × ℝ → ℝ × ℝ, (∀ p q, σ (l * p, l * q) = (l * (σ (p, q)).1, l * (σ (p, q)).2)) → ∀ c p,
      c / l / π * Tr σ (res (k / l ^ 2) (fun p => f (l * p)) (fun p => G (l * p))) p = c / π * Tr σ (res k f G) (l * p) := by
    intro σ e c p
    --> σ : ℝ × ℝ → ℝ × ℝ;  e : ∀ (p q : ℝ), σ (l * p, l * q) = (l * (σ (p, q)).1, l * (σ (p, q)).2);  c p : ℝ
    have : ∀ q, res (k / l ^ 2) (fun p => f (l * p)) (fun p => G (l * p)) (σ (p, q)) = l ^ 2 * res k f G (σ (l * p, l * q)) := fun q => by
      --> q : ℝ
      --> ⊢ res (k / l ^ 2) (fun p => f (l * p)) (fun p => G (l * p)) (σ (p, q)) = l ^ 2 * res k f G (σ (l * p, l * q))
      simp only [e, res, om, mul_add]; /-> ⊢ (f (l * (σ (p, q)).1) + f (l * (σ (p, q)).2) - G (l * (σ (p, q)).1 + l * (σ (p, q)).2)) / ((σ (p, q)).1 ^ 2 + (σ (p, q)).2 ^ 2 + k / l ^ 2) = l ^ 2 * ((f (l * (σ (p, q)).1) + f (l * (σ (p, q)).2) - G (l * (σ (p, q)).1 + l * (σ (p, q)).2)) / ((l * (σ (p, q)).1) ^ 2 + (l * (σ (p, q)).2) ^ 2 + k)) -/ field_simp
    simp only [Tr, this, integral_const_mul]
    --> ⊢ c / l / π * (l ^ 2 * ∫ (a : ℝ), res k f G (σ (l * p, l * a))) = c / π * ∫ (q : ℝ), res k f G (σ (l * p, q))
    rw [Measure.integral_comp_mul_left (fun q => res k f G (σ (l * p, q))), abs_of_pos (inv_pos.2 hl), smul_eq_mul]
    --> ⊢ c / l / π * (l ^ 2 * (l⁻¹ * ∫ (y : ℝ), res k f G (σ (l * p, y)))) = …
    field_simp
  obtain ⟨M, hM⟩ := h.bdd
  --> M : ℝ;  hM : ∀ (p : ℝ), |f p| ≤ M ∧ |G p| ≤ M
  obtain ⟨p, hp⟩ := h.ne
  --> p : ℝ;  hp : f p ≠ 0
  refine ⟨h.cf.comp (by fun_prop), h.cG.comp (by fun_prop), ⟨M, fun p => hM _⟩, ⟨p / l, by rwa [mul_div_cancel₀ _ hl.ne']⟩,
    fun p => ?_, fun p => ?_⟩
  --> hp : f p✝ ≠ 0
  --> ⊢ a / l / π * Tr σ1 (res (k / l ^ 2) (fun p => f (l * p)) fun p => G (l * p)) p = f (l * p)
  · rw [key σ1 (fun _ _ => rfl), h.e1]
  --> hp : f p✝ ≠ 0
  --> ⊢ g / l / π * Tr σ3 (res (k / l ^ 2) (fun p => f (l * p)) fun p => G (l * p)) p = G (l * p)
  · rw [key σ3 (fun _ _ => by simp [σ3, mul_sub]), h.e3]

/-- `E` is exactly the bottom of the spectrum. -/
def Ground (a g E : ℝ) : Prop := ∀ E', ClaimG a g E' ↔ E' ≤ E

lemma claim_iff_qf' (hk : 0 < k) : ClaimG a g (-k / 2) ↔
    ∀ u, W (k / (2 * π) ^ 2) u → 0 ≤ qf (a / (2 * π)) (g / (2 * π)) (k / (2 * π) ^ 2) u := by
  rw [← claim_iff_qf (by positivity), mul_div_cancel₀ _ (by positivity), mul_div_cancel₀ _ (by positivity),
    mul_div_cancel₀ _ (by positivity)]

lemma ground_of (hk : 0 < k) (h1 : ClaimG a g (-k / 2)) (h2 : ∀ k', 0 < k' → k' < k → ¬ClaimG a g (-k' / 2)) :
    Ground a g (-k / 2) := fun E => ⟨fun H => by
  --> ⊢ E ≤ -k / 2
  by_contra! h
  --> h : -k / 2 < E  ⊢ False
  exact h2 (max (k / 2) (-2 * E)) (lt_max_of_lt_left (half_pos hk)) (max_lt (by linarith) (by linarith))
    (H.mono le_rfl (by linarith [le_max_right (k / 2) (-2 * E)])), h1.mono le_rfl⟩

theorem BS.ground {f G : ℝ → ℝ} (ha : 0 < a) (hg : 0 ≤ g) (hak : a ^ 2 < k) (h : BS a g k f G) : Ground a g (-k / 2) := by
  have hk : 0 < k := lt_of_le_of_lt (sq_nonneg a) hak
  have h' := h.scale two_pi_pos
  --> h' : BS (a / (2 * π)) (g / (2 * π)) (k / (2 * π) ^ 2) (fun p => f (2 * π * p)) fun p => G (2 * π * p)
  refine ground_of hk ((claim_iff_qf' hk).2 fun u hu => h'.lower (by positivity) (by positivity) (by rw [div_pow]; gcongr) hu) ?_
  --> ⊢ ∀ (k' : ℝ), 0 < k' → k' < k → ¬ClaimG a g (-k' / 2)
  intro k' h1 h2 H
  --> k' : ℝ;  h1 : 0 < k';  h2 : k' < k;  H : ClaimG a g (-k' / 2)  ⊢ False
  obtain ⟨u, hu, q⟩ := h'.upper (k' := k' / (2 * π) ^ 2) (by positivity) (by gcongr)
  --> u : ℝ × ℝ → ℝ;  hu : W (k' / (2 * π) ^ 2) u
  --> q : Hy.qf (a / (2 * π)) (g / (2 * π)) (k' / (2 * π) ^ 2) u < 0
  exact absurd ((claim_iff_qf' h1).1 H u hu) (not_le.2 q)

end Hy
end
end

section

/-! ## The continuum starts at `-Z²/2` -/
noncomputable section
namespace Hy
open MeasureTheory Real Filter Topology Set

lemma qf_cont {a g k : ℝ} (ha : 0 < a) (hg : 0 ≤ g) (hk : 0 < k) (hka : k < a ^ 2) : ∃ u, W k u ∧ qf a g k u < 0 := by
  obtain ⟨δ, δ1, δ0⟩ : ∃ δ, δ ^ 2 + g / π * δ + k < a ^ 2 ∧ 0 < δ :=
    ((((by fun_prop : ContinuousAt (fun δ => δ ^ 2 + g / π * δ + k) 0).eventually (gt_mem_nhds (by simpa))).filter_mono nhdsWithin_le_nhds).and
      (eventually_mem_nhdsWithin (s := Ioi 0))).exists
  obtain ⟨v, mv, v2, iv, sv, bv⟩ : ∃ v : ℝ → ℝ, Measurable v ∧ (∀ p, v p ^ 2 = v p) ∧ Integrable v ∧ ∫ p, v p = δ ∧ ∀ p, p ^ 2 * v p ≤ δ ^ 2 * v p :=
    ⟨(Icc 0 δ).indicator 1, measurable_one.indicator measurableSet_Icc, fun p => by by_cases h : p ∈ Icc 0 δ <;> simp [h],
      (integrable_indicator_iff measurableSet_Icc).2 continuous_one.integrableOn_Icc, by simp [δ0.le], fun p => by
        --> p : ℝ  ⊢ p ^ 2 * (Icc 0 δ).indicator 1 p ≤ δ ^ 2 * (Icc 0 δ).indicator 1 p
        by_cases h : p ∈ Icc 0 δ <;> simp [h]; /-> h : p ∈ Icc 0 δ  ⊢ p ^ 2 ≤ δ ^ 2 -/ exact pow_le_pow_left₀ h.1 h.2 2⟩
  have lv : MemLp v 2 := l2_of iv.1 iv (ae_of_all _ fun p => (v2 p).le)
  have u2 := l2_prod lv (ph_l2 ha)
  --> u2 : MemLp (fun x => v x.1 * ph a x.2) 2 volume
  have i1 := ((lor2_int ha).const_mul (δ ^ 2 + k - a ^ 2)).fun_add (lor_int ha)
  --> i1 : Integrable (fun i => (δ ^ 2 + k - a ^ 2) * (i ^ 2 + a ^ 2)⁻¹ ^ 2 + (i ^ 2 + a ^ 2)⁻¹) volume
  have b : ∀ x : ℝ × ℝ, om k x * (v x.1 * ph a x.2) ^ 2 ≤ v x.1 * ((δ ^ 2 + k - a ^ 2) * (x.2 ^ 2 + a ^ 2)⁻¹ ^ 2 + (x.2 ^ 2 + a ^ 2)⁻¹) := fun x => by
    --> x : ℝ × ℝ
    --> ⊢ om k x * (v x.1 * ph a x.2) ^ 2 ≤ v x.1 * ((δ ^ 2 + k - a ^ 2) * (x.2 ^ 2 + a ^ 2)⁻¹ ^ 2 + (x.2 ^ 2 + a ^ 2)⁻¹)
    rw [mul_pow, v2, om, ph]; field_simp; /-> ⊢ (x.1 ^ 2 + x.2 ^ 2 + k) * v x.1 ≤ v x.1 * (δ ^ 2 + k - a ^ 2 + (x.2 ^ 2 + a ^ 2)) -/ linarith [bv x.1]
  have w : W k fun x => v x.1 * ph a x.2 := ⟨by fun_prop, (iv.mul_prod i1).mono' (Measurable.aestronglyMeasurable (by fun_prop))
    (ae_of_all _ fun x => by rw [norm_of_nonneg (mul_nonneg (om_pos hk x).le (sq_nonneg _))]; /-> x : ℝ × ℝ  ⊢ om k x * (v x.1 * ph a x.2) ^ 2 ≤ v x.1 * ((δ ^ 2 + k - a ^ 2) * (x.2 ^ 2 + a ^ 2)⁻¹ ^ 2 + (x.2 ^ 2 + a ^ 2)⁻¹) -/ exact b x)⟩
  refine ⟨_, w, ?_⟩
  --> ⊢ (qf a g k fun x => v x.1 * ph a x.2) < 0
  have h0 := integral_mono w.int (iv.mul_prod i1) b
  --> h0 : ∫ (x : ℝ × ℝ), om k x * (v x.1 * ph a x.2) ^ 2 ≤ ∫ (x : ℝ × ℝ), v x.1 * ((δ ^ 2 + k - a ^ 2) * (x.2 ^ 2 + a ^ 2)⁻¹ ^ 2 + (x.2 ^ 2 + a ^ 2)⁻¹)
  rw [int_prod v fun q => (δ ^ 2 + k - a ^ 2) * (q ^ 2 + a ^ 2)⁻¹ ^ 2 + (q ^ 2 + a ^ 2)⁻¹, integral_add ((lor2_int ha).const_mul _) (lor_int ha),
    integral_const_mul, lor2_val ha, lor_val ha, sv] at h0
  --> h0 : ∫ (x : ℝ × ℝ), om k x * (v x.1 * ph a x.2) ^ 2 ≤ δ * ((δ ^ 2 + k - a ^ 2) * (π / (2 * a ^ 3)) + π / a)
  have h1 : ∫ p, Tr σ1 (fun x => v x.1 * ph a x.2) p ^ 2 = δ * (π / a) ^ 2 := by
    simp only [Tr, σ1, ph, integral_const_mul, lor_val ha, mul_pow, v2, integral_mul_const, sv]
  have h2 : 0 ≤ a / π * ∫ p, Tr σ2 (fun x => v x.1 * ph a x.2) p ^ 2 := mul_nonneg (by positivity) (integral_nonneg fun _ => sq_nonneg _)
  have h3 : ∫ p, Tr σ3 (fun x => v x.1 * ph a x.2) p ^ 2 ≤ δ * ∫ x : ℝ × ℝ, (v x.1 * ph a x.2) ^ 2 := by
    rw [line3.fub u2.integrable_sq, ← integral_const_mul]
    --> ⊢ … ≤ ∫ (a_1 : ℝ), δ * ∫ (q : ℝ), (v (σ3 (a_1, q)).1 * ph a (σ3 (a_1, q)).2) ^ 2
    refine integral_mono_ae (w.tr hk line3).integrable_sq ((line3.int u2.integrable_sq).integral_prod_left.const_mul _) ?_
    --> ⊢ (fun p => …) ≤ᵐ[volume] fun a_1 => …
    filter_upwards [slice_l2 w.meas u2 line3] with p hp
    --> p : ℝ;  hp : MemLp (fun q => v (σ3 (p, q)).1 * ph a (σ3 (p, q)).2) 2 volume
    --> ⊢ Tr σ3 (fun x => v x.1 * ph a x.2) p ^ 2 ≤ δ * ∫ (q : ℝ), (v (σ3 (p, q)).1 * ph a (σ3 (p, q)).2) ^ 2
    have := l2_cs (l2_of (iv.comp_sub_left p).1 (iv.comp_sub_left p) (ae_of_all _ fun p => (v2 _).le)) hp
    --> this : (∫ (x : ℝ), v (p - x) * (v (σ3 (p, x)).1 * ph a (σ3 (p, x)).2) ∂volume) ^ 2 ≤ (∫ (x : ℝ), v (p - x) ^ 2 ∂volume) * ∫ (x : ℝ), (v (σ3 (p, x)).1 * ph a (σ3 (p, x)).2) ^ 2 ∂volume
    simpa only [Tr, σ3, ← mul_assoc, ← sq, v2, integral_sub_left_eq_self v, sv] using this
  simp only [mul_pow, v2] at h3
  --> h3 : ∫ (p : ℝ), Tr σ3 (fun x => v x.1 * ph a x.2) p ^ 2 ≤ δ * ∫ (x : ℝ × ℝ), v x.1 * ph a x.2 ^ 2
  rw [int_prod v fun q => ph a q ^ 2, sv, ph_val ha] at h3
  --> h3 : ∫ (p : ℝ), Tr σ3 (fun x => v x.1 * ph a x.2) p ^ 2 ≤ δ * (δ * (π / (2 * a ^ 3)))
  have h4 := mul_le_mul_of_nonneg_left h3 (by positivity : 0 ≤ g / π)
  --> h4 : g / π * ∫ (p : ℝ), Tr σ3 (fun x => v x.1 * ph a x.2) p ^ 2 ≤ g / π * (δ * (δ * (π / (2 * a ^ 3))))
  have h5 := mul_lt_mul_of_pos_left δ1 (by positivity : 0 < δ * (π / (2 * a ^ 3)))
  --> h5 : δ * (π / (2 * a ^ 3)) * (δ ^ 2 + g / π * δ + k) < δ * (π / (2 * a ^ 3)) * a ^ 2
  have h6 : a / π * (δ * (π / a) ^ 2) = δ * (π / a) := by field_simp
  rw [qf, h1, h6]; /-> ⊢ ((∫ (x : ℝ × ℝ), om k x * (v x.1 * ph a x.2) ^ 2) + g / π * ∫ (p : ℝ), Tr σ3 (fun x => v x.1 * ph a x.2) p ^ 2) - δ * (π / a) - a / π * ∫ (p : ℝ), Tr σ2 (fun x => v x.1 * ph a x.2) p ^ 2 < 0 -/ linarith

theorem ground_threshold {a g : ℝ} (ha : 0 < a) (hg : 0 ≤ g) (h : ∀ E < -a ^ 2 / 2, ClaimG a g E) : Ground a g (-a ^ 2 / 2) := by
  refine ground_of (by positivity) (fun ψ h1 h2 => ?_) fun k k0 hk H => ?_
  --> ψ : ℝ × ℝ → ℝ;  h1 : ContDiff ℝ (↑⊤) ψ;  h2 : HasCompactSupport ψ
  --> ⊢ -a ^ 2 / 2 * ∫ (x : ℝ × ℝ), ψ x ^ 2 ≤ (∫ (x : ℝ × ℝ), ((fderiv ℝ ψ x) (1, 0) ^ 2 + (fderiv ℝ ψ x) (0, 1) ^ 2) / 2) + ∫ (t : ℝ), g * ψ (t, t) ^ 2 - a * ψ (0, t) ^ 2 - a * ψ (t, 0) ^ 2
  · exact le_of_tendsto (x := 𝓝[<] (-a ^ 2 / 2)) ((tendsto_id.mul_const _).mono_left nhdsWithin_le_nhds)
      (eventually_mem_nhdsWithin.mono fun E hE => h E hE ψ h1 h2)
  --> k : ℝ;  k0 : 0 < k;  hk : k < a ^ 2;  H : ClaimG a g (-k / 2)  ⊢ False
  · obtain ⟨u, w, q⟩ := qf_cont (a := a / (2 * π)) (g := g / (2 * π)) (k := k / (2 * π) ^ 2) (by positivity) (by positivity) (by positivity) (by rw [div_pow]; /-> ⊢ k / (2 * π) ^ 2 < a ^ 2 / (2 * π) ^ 2 -/ gcongr)
    --> u : ℝ × ℝ → ℝ;  w : W (k / (2 * π) ^ 2) u;  q : qf (a / (2 * π)) (g / (2 * π)) (k / (2 * π) ^ 2) u < 0
    exact absurd ((claim_iff_qf' k0).1 H u w) (not_le.2 q)

end Hy
end
end

section

namespace Hy

lemma sci_eq (m e : ℕ) : (OfScientific.ofScientific m true e : ℝ) = m / 10 ^ e := by
  rw [← Rat.cast_ofScientific, ← Rat.ofScientific_eq_ofScientific, Rat.ofScientific_true_def, Rat.mkRat_eq_div]; push_cast; rfl

theorem Ground.exact {Z c E : ℝ} (G : Ground Z c E) (p q : ℕ) (h : E = -(p / q)) {m1 e1 m2 e2 : ℕ}
    (ck : decide (0 < q ∧ p * Nat.pow 10 e1 ≤ m1 * q ∧ m2 * q < p * Nat.pow 10 e2) = true) :
    ClaimG Z c (-OfScientific.ofScientific m1 true e1) ∧ ¬ClaimG Z c (-OfScientific.ofScientific m2 true e2) := by
  obtain ⟨q0, c1, c2⟩ := of_decide_eq_true ck
  --> q0 : 0 < q;  c1 : p * Nat.pow 10 e1 ≤ m1 * q;  c2 : m2 * q < p * Nat.pow 10 e2
  rw [Nat.pow_eq] at c1 c2; rify at q0 c1 c2
  --> q0 : 0 < ↑q;  c1 : ↑p * 10 ^ e1 ≤ ↑m1 * ↑q;  c2 : ↑m2 * ↑q < ↑p * 10 ^ e2
  rw [G, G, h, sci_eq, sci_eq, not_le, neg_le_neg_iff, neg_lt_neg_iff, div_le_div_iff₀ q0 (by positivity), div_lt_div_iff₀ (by positivity) q0]
  --> ⊢ ↑p * 10 ^ e1 ≤ ↑m1 * ↑q ∧ ↑m2 * ↑q < ↑p * 10 ^ e2
  exact ⟨c1, c2⟩

end Hy
end

section

/-! ## Complex analysis on a half-plane -/
noncomputable section
namespace Hy
open MeasureTheory Complex Filter Topology Set
open scoped Real

/-- Continuous on the closed right half-plane and holomorphic inside. -/
structure HP (f : ℂ → ℂ) : Prop where
  cont : ContinuousOn f {z | 0 ≤ z.re}
  diff : ∀ z, 0 < z.re → DifferentiableAt ℂ f z

lemma hp_nhds {z : ℂ} (hz : 0 < z.re) : {z : ℂ | 0 < z.re} ∈ 𝓝 z :=
  (isOpen_lt continuous_const continuous_re).mem_nhds hz
lemma hp_nhds' {z : ℂ} (hz : 0 < z.re) : {z : ℂ | 0 ≤ z.re} ∈ 𝓝 z :=
  mem_of_superset (hp_nhds hz) fun _ h => le_of_lt (α := ℝ) h

variable {f : ℂ → ℂ}

lemma HP.dslope (h : HP f) {w : ℂ} (hw : 0 < w.re) : HP (dslope f w) :=
  ⟨(continuousOn_dslope (hp_nhds' hw)).2 ⟨h.cont, h.diff w hw⟩, fun _ hz =>
    ((differentiableOn_dslope (hp_nhds hw)).2 fun z hz => (h.diff z hz).differentiableWithinAt).differentiableAt (hp_nhds hz)⟩

lemma ne_of_re {z : ℂ} (h : 0 < z.re) : z ≠ 0 := fun e => by simp [e] at h

lemma HP.div_add (h : HP f) {w : ℂ} (hw : 0 < w.re) : HP fun z => f z / (z + w) :=
  have n : ∀ z : ℂ, 0 ≤ z.re → z + w ≠ 0 := fun z hz => ne_of_re (by rw [add_re]; /-> ⊢ 0 < z.re + w.re -/ linarith)
  ⟨h.cont.div (by fun_prop) n, fun z hz => (h.diff z hz).div (by fun_prop) (n z hz.le)⟩

lemma HP.axis (h : HP f) : Continuous fun q : ℝ => f (q * I) :=
  h.cont.comp_continuous (by fun_prop) (by simp)

lemma HP.int_zero (h : HP f) (hi : Integrable fun q : ℝ => f (q * I)) {C R0 : ℝ}
    (hb : ∀ z : ℂ, 0 ≤ z.re → R0 ≤ ‖z‖ → ‖f z‖ ≤ C / ‖z‖ ^ 2) : ∫ q : ℝ, f (q * I) = 0 := by
  refine tendsto_nhds_unique (intervalIntegral_tendsto_integral hi tendsto_neg_atTop_atBot tendsto_id) ?_
  --> ⊢ Tendsto (fun i => ∫ (x : ℝ) in -i..id i, f (↑x * I)) atTop (𝓝 0)
  refine squeeze_zero_norm' ?_ (tendsto_const_nhds (x := 4 * |C|).div_atTop tendsto_id)
  --> ⊢ ∀ᶠ (n : ℝ) in atTop, ‖∫ (x : ℝ) in -n..id n, f (↑x * I)‖ ≤ 4 * |C| / id n
  filter_upwards [eventually_ge_atTop R0, eventually_gt_atTop 0] with R h1 h2
  --> R : ℝ;  h1 : R0 ≤ R;  h2 : 0 < R  ⊢ ‖∫ (x : ℝ) in -R..id R, f (↑x * I)‖ ≤ 4 * |C| / id R
  have b : ∀ z : ℂ, 0 ≤ z.re → R ≤ ‖z‖ → ‖f z‖ ≤ |C| / R ^ 2 := fun z hz hR =>
    (hb z hz (h1.trans hR)).trans (by gcongr; /-> z : ℂ;  hz : 0 ≤ z.re;  hR : R ≤ ‖z‖  ⊢ C ≤ |C| -/ exact le_abs_self C)
  have := integral_boundary_rect_eq_zero_of_continuousOn_of_differentiableOn f ⟨0, -R⟩ ⟨R, R⟩
    (h.cont.mono fun z hz => by have := hz.1; simp [h2.le] at this; /-> z : ℂ;  hz : z ∈ uIcc { re := 0, im := -R }.re { re := R, im := R }.re ×ℂ uIcc { re := 0, im := -R }.im { re := R, im := R }.im;  this : 0 ≤ z.re ∧ z.re ≤ R  ⊢ z ∈ {z | 0 ≤ z.re} -/ exact this.1)
    (fun z hz => (h.diff z (by have := hz.1; simp [h2.le] at this; exact this.1)).differentiableWithinAt)
  simp only [ofReal_zero, zero_add] at this
  --> this : (((∫ (x : ℝ) in 0..R, f (↑x + ↑(-R) * I)) - ∫ (x : ℝ) in 0..R, f (↑x + ↑R * I)) + I • ∫ (y : ℝ) in -R..R, f (↑R + ↑y * I)) - I • ∫ (y : ℝ) in -R..R, f (↑y * I) = 0
  have b1 : ∀ y : ℝ, |y| = R → ‖∫ x : ℝ in 0..R, f (x + y * I)‖ ≤ |C| / R ^ 2 * |R - 0| := fun y hy =>
    intervalIntegral.norm_integral_le_of_norm_le_const fun x hx => b _
      (by rw [uIoc_of_le h2.le] at hx; simpa using hx.1.le) (le_trans (by simp [hy]) (abs_im_le_norm _))
  have b2 : ‖∫ y : ℝ in -R..R, f (R + y * I)‖ ≤ |C| / R ^ 2 * |R - -R| :=
    intervalIntegral.norm_integral_le_of_norm_le_const fun x hx => b _
      (by simpa using h2.le) (le_trans (by simp) (re_le_norm _))
  have e := congrArg norm (sub_eq_zero.1 this)
  --> e : ‖((∫ (x : ℝ) in 0..R, f (↑x + ↑(-R) * I)) - ∫ (x : ℝ) in 0..R, f (↑x + ↑R * I)) + I • ∫ (y : ℝ) in -R..R, f (↑R + ↑y * I)‖ = ‖I • ∫ (y : ℝ) in -R..R, f (↑y * I)‖
  rw [norm_smul, norm_I, one_mul] at e
  --> e : … = ‖∫ (y : ℝ) in -R..R, f (↑y * I)‖
  simp only [id]
  --> ⊢ ‖∫ (x : ℝ) in -R..R, f (↑x * I)‖ ≤ 4 * |C| / R
  rw [← e]
  --> ⊢ ‖((∫ (x : ℝ) in 0..R, f (↑x + ↑(-R) * I)) - ∫ (x : ℝ) in 0..R, f (↑x + ↑R * I)) + I • ∫ (y : ℝ) in -R..R, f (↑R + ↑y * I)‖ ≤ 4 * |C| / R
  refine (norm_add_le_of_le (norm_sub_le_of_le (b1 _ (by simp [h2.le])) (b1 _ (by simp [h2.le])))
    (le_trans (by rw [norm_smul, norm_I, one_mul]) b2)).trans (le_of_eq ?_)
  --> ⊢ |C| / R ^ 2 * |R - 0| + |C| / R ^ 2 * |R - 0| + |C| / R ^ 2 * |R - -R| = 4 * |C| / R
  rw [abs_of_pos (a := R - 0) (by linarith), abs_of_pos (a := R - -R) (by linarith)]; field_simp; /-> ⊢ |C| * ((R - 0) * (1 + 1) + R * (1 - -1)) = |C| * R * 4 -/ ring

lemma poisson_int {F : ℝ → ℂ} (hF : Continuous F) {M : ℝ} (hb : ∀ q, ‖F q‖ ≤ M) {x : ℝ} (hx : 0 < x) (y : ℝ) :
    Integrable fun q : ℝ => ((q - y) ^ 2 + x ^ 2)⁻¹ • F q :=
  ((lor_int hx).comp_sub_right y).smul_bdd M hF.aestronglyMeasurable (ae_of_all _ hb)

theorem HP.poisson (h : HP f) {M : ℝ} (hb : ∀ z : ℂ, 0 ≤ z.re → ‖f z‖ ≤ M) {x : ℝ} (hx : 0 < x) (y : ℝ) :
    ∫ q : ℝ, ((q - y) ^ 2 + x ^ 2)⁻¹ • f (q * I) = (π / x) • f (x + y * I) := by
  have H := (h.dslope (w := x + y * I) (by simpa)).div_add (w := x - y * I) (by simpa)
  --> H : HP fun z => _root_.dslope f (↑x + ↑y * I) z / (z + (↑x - ↑y * I))
  have i1 := poisson_int h.axis (fun q => hb _ (by simp)) hx y
  --> i1 : Integrable (fun q => ((q - y) ^ 2 + x ^ 2)⁻¹ • f (↑q * I)) volume
  have i2 := ((lor_int hx).comp_sub_right y).smul_const (f (x + y * I))
  --> i2 : Integrable (fun x_1 => ((x_1 - y) ^ 2 + x ^ 2)⁻¹ • f (↑x + ↑y * I)) volume
  have e : ∀ q : ℝ, _root_.dslope f (x + y * I) (q * I) / (q * I + (x - y * I)) =
      ((q - y) ^ 2 + x ^ 2)⁻¹ • f (x + y * I) - ((q - y) ^ 2 + x ^ 2)⁻¹ • f (q * I) := fun q => by
    --> q : ℝ
    --> ⊢ _root_.dslope f (↑x + ↑y * I) (↑q * I) / (↑q * I + (↑x - ↑y * I)) = ((q - y) ^ 2 + x ^ 2)⁻¹ • f (↑x + ↑y * I) - …
    rw [dslope_of_ne _ (fun e => hx.ne (by simpa using congrArg re e)), slope_def_field, div_div,
      show (q * I - (x + y * I)) * (q * I + (x - y * I)) = -((q - y) ^ 2 + x ^ 2 : ℂ) by
        linear_combination ((q : ℂ) - y) ^ 2 * I_sq, div_neg]
    --> ⊢ -((f (↑q * I) - f (↑x + ↑y * I)) / ((↑q - ↑y) ^ 2 + ↑x ^ 2)) = …
    simp only [real_smul]; push_cast; /-> ⊢ … = ((↑q - ↑y) ^ 2 + ↑x ^ 2)⁻¹ * f (↑x + ↑y * I) - ((↑q - ↑y) ^ 2 + ↑x ^ 2)⁻¹ * f (↑q * I) -/ ring
  have := H.int_zero (by simp only [e]; exact i2.sub i1) (C := 8 * M) (R0 := 2 * (‖x + y * I‖ + ‖x - y * I‖) + 1) (fun z hz hR => by
    --> z : ℂ;  hz : 0 ≤ z.re;  hR : 2 * (‖↑x + ↑y * I‖ + ‖↑x - ↑y * I‖) + 1 ≤ ‖z‖
    --> ⊢ ‖_root_.dslope f (↑x + ↑y * I) z / (z + (↑x - ↑y * I))‖ ≤ 8 * M / ‖z‖ ^ 2
    have n1 := norm_nonneg (x + y * I)
    --> n1 : 0 ≤ ‖↑x + ↑y * I‖
    have n2 := norm_nonneg (x - y * I)
    --> n2 : 0 ≤ ‖↑x - ↑y * I‖
    have h1 : ‖z‖ / 2 ≤ ‖z - (x + y * I)‖ := by linarith [norm_sub_norm_le z (x + y * I)]
    have h2 : ‖z‖ / 2 ≤ ‖z + (x - y * I)‖ := by linarith [norm_le_add_norm_add z (x - y * I)]
    have h0 : 0 < ‖z‖ := by linarith
    have h3 := norm_sub_le_of_le (hb z hz) (hb (x + y * I) (by simpa using hx.le))
    --> h3 : ‖f z - f (↑x + ↑y * I)‖ ≤ M + M
    have M0 := (norm_nonneg _).trans (hb z hz)
    --> M0 : 0 ≤ M
    rw [dslope_of_ne _ (fun e => by rw [e] at hR; linarith), slope_def_field, norm_div, norm_div]
    --> ⊢ ‖f z - f (↑x + ↑y * I)‖ / ‖z - (↑x + ↑y * I)‖ / ‖z + (↑x - ↑y * I)‖ ≤ 8 * M / ‖z‖ ^ 2
    calc _ ≤ (M + M) / (‖z‖ / 2) / (‖z‖ / 2) := by gcongr
      _ = _ := by field_simp; /-> ⊢ M * (1 + 1) * 2 ^ 2 = M * 8 -/ ring)
  --> this : ∫ (q : ℝ), _root_.dslope f (↑x + ↑y * I) (↑q * I) / (↑q * I + (↑x - ↑y * I)) = 0
  simp only [e] at this
  --> this : ∫ (q : ℝ), ((q - y) ^ 2 + x ^ 2)⁻¹ • f (↑x + ↑y * I) - ((q - y) ^ 2 + x ^ 2)⁻¹ • f (↑q * I) = 0
  rw [integral_sub i2 i1, sub_eq_zero, integral_smul_const,
    integral_sub_right_eq_self (fun q : ℝ => (q ^ 2 + x ^ 2)⁻¹), lor_val hx] at this
  --> this : (π / x) • f (↑x + ↑y * I) = ∫ (a : ℝ), ((a - y) ^ 2 + x ^ 2)⁻¹ • f (↑a * I)
  exact this.symm

/-- Painlevé: a vertical line is removable for continuous functions. -/
lemma glue {U : Set ℂ} (hU : IsOpen U) (x : ℝ) (hc : ContinuousOn f U)
    (hd : ∀ z ∈ U, z.re ≠ x → DifferentiableAt ℂ f z) : DifferentiableOn ℂ f U := by
  refine (isConservativeOn_and_continuousOn_iff_isDifferentiableOn hU).1 ⟨fun z w hs => ?_, hc⟩
  --> z w : ℂ;  hs : z.Rectangle w ⊆ U  ⊢ z.wedgeIntegral w f = -w.wedgeIntegral z f
  rw [← add_eq_zero_iff_eq_neg, wedgeIntegral_add_wedgeIntegral_eq]
  --> ⊢ (((∫ (x : ℝ) in z.re..w.re, f (↑x + ↑z.im * I)) - ∫ (x : ℝ) in z.re..w.re, f (↑x + ↑w.im * I)) + I • ∫ (y : ℝ) in z.im..w.im, f (↑w.re + ↑y * I)) - I • ∫ (y : ℝ) in z.im..w.im, f (↑z.re + ↑y * I) = 0
  have key := fun (z w : ℂ) (hs : Rectangle z w ⊆ U) (hx : x ∉ Ioo (min z.re w.re) (max z.re w.re)) =>
    integral_boundary_rect_eq_zero_of_continuousOn_of_differentiableOn f z w (hc.mono hs)
      fun u hu => (hd u (hs ⟨Ioo_subset_Icc_self hu.1, Ioo_subset_Icc_self hu.2⟩)
        fun e => hx (e ▸ hu.1)).differentiableWithinAt
  --> key : ∀ (z w : ℂ), z.Rectangle w ⊆ U → x ∉ Ioo (min z.re w.re) (max z.re w.re) → (((∫ (x : ℝ) in z.re..w.re, f (↑x + ↑z.im * I)) - ∫ (x : ℝ) in z.re..w.re, f (↑x + ↑w.im * I)) + I • ∫ (y : ℝ) in z.im..w.im, f (↑w.re + ↑y * I)) - I • ∫ (y : ℝ) in z.im..w.im, f (↑z.re + ↑y * I) = 0
  by_cases hx : x ∈ Ioo (min z.re w.re) (max z.re w.re)
  swap
  --> hx : x ∉ Ioo (min z.re w.re) (max z.re w.re)
  · exact key z w hs hx
  --> hx : x ∈ Ioo (min z.re w.re) (max z.re w.re)
  have hx' : x ∈ uIcc z.re w.re := Ioo_subset_Icc_self hx
  have s1 := uIcc_subset_uIcc_left hx'
  --> s1 : uIcc z.re x ⊆ uIcc z.re w.re
  have s2 := uIcc_subset_uIcc_right hx'
  --> s2 : uIcc x w.re ⊆ uIcc z.re w.re
  have k1 := key z ⟨x, w.im⟩ (fun u hu => hs ⟨s1 hu.1, hu.2⟩) (by simp; /-> ⊢ z.re < x → z.re ≤ x -/ exact le_of_lt)
  --> k1 : (((∫ (x : ℝ) in z.re..{ re := x, im := w.im }.re, f (↑x + ↑z.im * I)) - ∫ (x_1 : ℝ) in z.re..{ re := x, im := w.im }.re, f (↑x_1 + ↑{ re := x, im := w.im }.im * I)) + I • ∫ (y : ℝ) in z.im..{ re := x, im := w.im }.im, f (↑{ re := x, im := w.im }.re + ↑y * I)) - I • ∫ (y : ℝ) in z.im..{ re := x, im := w.im }.im, f (↑z.re + ↑y * I) = 0
  have k2 := key ⟨x, z.im⟩ w (fun u hu => hs ⟨s2 hu.1, hu.2⟩) (by simp; /-> ⊢ w.re < x → w.re ≤ x -/ exact le_of_lt)
  --> k2 : (((∫ (x_1 : ℝ) in { re := x, im := z.im }.re..w.re, f (↑x_1 + ↑{ re := x, im := z.im }.im * I)) - ∫ (x : ℝ) in { re := x, im := z.im }.re..w.re, f (↑x + ↑w.im * I)) + I • ∫ (y : ℝ) in { re := x, im := z.im }.im..w.im, f (↑w.re + ↑y * I)) - I • ∫ (y : ℝ) in { re := x, im := z.im }.im..w.im, f (↑{ re := x, im := z.im }.re + ↑y * I) = 0
  have sp : ∀ y ∈ uIcc z.im w.im, (∫ t : ℝ in z.re..x, f (t + y * I)) + (∫ t : ℝ in x..w.re, f (t + y * I)) =
      ∫ t : ℝ in z.re..w.re, f (t + y * I) := fun y hy => by
    --> y : ℝ;  hy : y ∈ uIcc z.im w.im
    --> ⊢ (∫ (t : ℝ) in z.re..x, f (↑t + ↑y * I)) + ∫ (t : ℝ) in x..w.re, f (↑t + ↑y * I) = ∫ (t : ℝ) in z.re..w.re, f (↑t + ↑y * I)
    have c : ContinuousOn (fun t : ℝ => f (t + y * I)) (uIcc z.re w.re) :=
      hc.comp (by fun_prop) fun t ht => hs ⟨by simpa using ht, by simpa using hy⟩
    exact intervalIntegral.integral_add_adjacent_intervals (c.mono s1).intervalIntegrable (c.mono s2).intervalIntegrable
  rw [← sp _ left_mem_uIcc, ← sp _ right_mem_uIcc]
  --> ⊢ (((∫ (t : ℝ) in z.re..x, f (↑t + ↑z.im * I)) + ∫ (t : ℝ) in x..w.re, f (↑t + ↑z.im * I)) - ((∫ (t : ℝ) in z.re..x, f (↑t + ↑w.im * I)) + ∫ (t : ℝ) in x..w.re, f (↑t + ↑w.im * I)) + …) - … = 0
  simp only [smul_eq_mul] at k1 k2 ⊢
  --> k1 : (((∫ (x : ℝ) in z.re..x, f (↑x + ↑z.im * I)) - ∫ (x : ℝ) in z.re..x, f (↑x + ↑w.im * I)) + I * ∫ (y : ℝ) in z.im..w.im, f (↑x + ↑y * I)) - I * ∫ (y : ℝ) in z.im..w.im, f (↑z.re + ↑y * I) = 0
  --> k2 : (((∫ (x : ℝ) in x..w.re, f (↑x + ↑z.im * I)) - ∫ (x : ℝ) in x..w.re, f (↑x + ↑w.im * I)) + I * ∫ (y : ℝ) in z.im..w.im, f (↑w.re + ↑y * I)) - I * ∫ (y : ℝ) in z.im..w.im, f (↑x + ↑y * I) = 0
  --> ⊢ (… + I * …) - I * … = 0
  linear_combination k1 + k2

def csq (z : ℂ) : ℂ := z ^ (2⁻¹ : ℂ)
lemma csq_sq (z : ℂ) : csq z ^ 2 = z := cpow_ofNat_inv_pow z 2
lemma csq_re (z : ℂ) : 0 ≤ (csq z).re := by rw [csq, cpow_inv_two_re]; /-> ⊢ 0 ≤ √((‖z‖ + z.re) / 2) -/ positivity
lemma csq_of_sq {z : ℂ} (h : 0 < z.re) : csq (z ^ 2) = z := sq_cpow_two_inv h
lemma csq_diff {z : ℂ} (h : z ∈ slitPlane) : DifferentiableAt ℂ csq z := differentiableAt_id.cpow_const h

lemma sq_slit {z : ℂ} : z ^ 2 ∈ slitPlane ↔ z.re ≠ 0 := by
  simp only [mem_slitPlane_iff, sq, mul_re, mul_im]
  --> ⊢ 0 < z.re * z.re - z.im * z.im ∨ z.re * z.im + z.im * z.re ≠ 0 ↔ z.re ≠ 0
  constructor
  --> ⊢ 0 < z.re * z.re - z.im * z.im ∨ z.re * z.im + z.im * z.re ≠ 0 → z.re ≠ 0
  · rintro (h | h) e
    --> h : 0 < z.re * z.re - z.im * z.im;  e : z.re = 0  ⊢ False
    · rw [e] at h; /-> h : 0 < 0 * 0 - z.im * z.im -/ nlinarith [mul_self_nonneg z.im]
    --> h : z.re * z.im + z.im * z.re ≠ 0;  e : z.re = 0  ⊢ False
    · simp [e] at h
  --> ⊢ z.re ≠ 0 → 0 < z.re * z.re - z.im * z.im ∨ z.re * z.im + z.im * z.re ≠ 0
  · intro h
    --> h : z.re ≠ 0
    by_cases e : z.im = 0
    --> e : z.im = 0
    · left; /-> ⊢ 0 < z.re * z.re - z.im * z.im -/ simpa [e]
    --> e : ¬z.im = 0
    · right; rw [mul_comm z.im, ← two_mul]; /-> ⊢ 2 * (z.re * z.im) ≠ 0 -/ simp [h, e]

lemma csq_pos {z : ℂ} (h : z ∈ slitPlane) : 0 < (csq z).re :=
  (csq_re z).lt_of_ne' (sq_slit.1 (by rwa [csq_sq]))

lemma even_entire (hf : Differentiable ℂ f) (he : ∀ z, f (-z) = f z) :
    ∃ F : ℂ → ℂ, Differentiable ℂ F ∧ ∀ z, F (z ^ 2) = f z := by
  have e : ∀ z, f (csq (z ^ 2)) = f z := fun z => by
    --> z : ℂ  ⊢ f (csq (z ^ 2)) = f z
    rcases sq_eq_sq_iff_eq_or_eq_neg.1 (csq_sq (z ^ 2)) with h | h <;> simp [h, he]
  refine ⟨fun z => f (csq z), ?_, e⟩
  --> ⊢ Differentiable ℂ fun z => f (csq z)
  rw [← differentiableOn_univ, ← differentiableOn_compl_singleton_and_continuousAt_iff (c := 0) univ_mem]
  --> ⊢ DifferentiableOn ℂ (fun z => f (csq z)) (univ \ {0}) ∧ ContinuousAt (fun z => f (csq z)) 0
  refine ⟨fun z hz => DifferentiableAt.differentiableWithinAt ?_,
    hf.continuous.continuousAt.comp (continuousAt_cpow_const_of_re_pos (by simp) (by simp))⟩
  --> z : ℂ;  hz : z ∈ univ \ {0}  ⊢ DifferentiableAt ℂ (fun z => f (csq z)) z
  rcases mem_slitPlane_or_neg_mem_slitPlane hz.2 with h | h
  --> h : z ∈ slitPlane
  · exact (hf _).comp z (csq_diff h)
  --> h : -z ∈ slitPlane
  · have : (fun z => f (csq z)) = fun z => f (I * csq (-z)) := by
      ext z; rw [← e (I * _), mul_pow, csq_sq]; /-> hz : z✝ ∈ univ \ {0};  h : -z✝ ∈ slitPlane  ⊢ f (csq z) = f (csq (I ^ 2 * -z)) -/ simp
    rw [this]
    --> ⊢ DifferentiableAt ℂ (fun z => f (I * csq (-z))) z
    exact (hf _).comp z (((csq_diff h).comp z differentiableAt_id.neg).const_mul I)

/-- Laplace transforms of the traces, with the right reflection identities, give a fixed point. -/
theorem bs_of_laplace {a g k : ℝ} (ha : 0 < a) (hk : 0 < k) {A B : ℂ → ℂ} (hA : HP A) (hB : HP B) {M N : ℝ}
    (bA : ∀ z : ℂ, 0 ≤ z.re → ‖A z‖ ≤ M) (bB : ∀ z : ℂ, 0 ≤ z.re → ‖B z‖ ≤ N) (ne : A a ≠ 0)
    (e1 : ∀ p r : ℝ, 0 < r → r ^ 2 = p ^ 2 + k →
      (r - a) * (A (p * I) + A (-p * I)) = 2 * a * A r - g * (B (r + p * I) + B (r + -p * I)))
    (e3 : ∀ p r : ℝ, 0 < r → r ^ 2 = p ^ 2 + k / 2 →
      g * ((2 * r + g) * (B (2 * p * I) + B (-(2 * p) * I))) = g * (2 * a * (A (r + p * I) + A (r + -p * I)))) :
    ∃ f G, BS a g k f G := by
  obtain ⟨L, hL⟩ : ∃ L : ℂ →L[ℝ] ℝ, L (A a) ≠ 0 := SeparatingDual.exists_ne_zero ne
  have key : ∀ {A : ℂ → ℂ} {M : ℝ}, HP A → (∀ z : ℂ, 0 ≤ z.re → ‖A z‖ ≤ M) → ∀ c : ℝ, ∃ f : ℝ → ℝ,
      (∀ q : ℝ, f q = c * L (A (q * I) + A (-q * I))) ∧ Continuous f ∧ (∃ M, ∀ q, |f q| ≤ M) ∧ ∀ x y : ℝ, 0 < x →
      Integrable (fun q => ((q - y) ^ 2 + x ^ 2)⁻¹ * f q) ∧
      ∫ q, ((q - y) ^ 2 + x ^ 2)⁻¹ * f q = π / x * (c * L (A (x + y * I) + A (x + -y * I))) := by
    intro A M hA bA c
    --> hA✝ : HP A✝;  bA✝ : ∀ (z : ℂ), 0 ≤ z.re → ‖A✝ z‖ ≤ M✝;  ne : A✝ ↑a ≠ 0
    --> e1 : ∀ (p r : ℝ), 0 < r → r ^ 2 = p ^ 2 + k → (↑r - ↑a) * (A✝ (↑p * I) + A✝ (-↑p * I)) = 2 * ↑a * A✝ ↑r - …
    --> e3 : ∀ (p r : ℝ), 0 < r → r ^ 2 = p ^ 2 + k / 2 → … = ↑g * (2 * ↑a * (A✝ (↑r + ↑p * I) + A✝ (↑r + -↑p * I)))
    --> hL : L (A✝ ↑a) ≠ 0;  c : ℝ
    have c2 : Continuous fun q : ℝ => A (-q * I) := hA.cont.comp_continuous (by fun_prop) (by simp)
    refine ⟨fun q : ℝ => (c • L) (A (q * I) + A (-q * I)), fun _ => rfl, (c • L).continuous.comp (hA.axis.add c2),
      ⟨‖c • L‖ * (M + M), fun q => (c • L).le_opNorm_of_le (norm_add_le_of_le (bA _ (by simp)) (bA _ (by simp)))⟩, fun x y hx => ?_⟩
    --> x y : ℝ;  hx : 0 < x
    --> ⊢ Integrable (fun q => ((q - y) ^ 2 + x ^ 2)⁻¹ * (fun q => (c • L) (A (↑q * I) + A (-↑q * I))) q) volume ∧ ∫ (q : ℝ), ((q - y) ^ 2 + x ^ 2)⁻¹ * (fun q => (c • L) (A (↑q * I) + A (-↑q * I))) q = …
    have i1 := poisson_int hA.axis (fun q => bA _ (by simp)) hx y
    --> i1 : Integrable (fun q => ((q - y) ^ 2 + x ^ 2)⁻¹ • A (↑q * I)) volume
    have i2 := poisson_int c2 (fun q => bA _ (by simp)) hx y
    --> i2 : Integrable (fun q => ((q - y) ^ 2 + x ^ 2)⁻¹ • A (-↑q * I)) volume
    have p2 := hA.poisson bA hx (-y)
    --> p2 : ∫ (q : ℝ), ((q - -y) ^ 2 + x ^ 2)⁻¹ • A (↑q * I) = (π / x) • A (↑x + ↑(-y) * I)
    rw [← integral_neg_eq_self] at p2
    --> p2 : ∫ (x_1 : ℝ), ((-x_1 - -y) ^ 2 + x ^ 2)⁻¹ • A (↑(-x_1) * I) = (π / x) • A (↑x + ↑(-y) * I)
    simp only [ofReal_neg, neg_sub_neg, sub_sq_comm y] at p2
    --> p2 : ∫ (x_1 : ℝ), ((x_1 - y) ^ 2 + x ^ 2)⁻¹ • A (-↑x_1 * I) = (π / x) • A (↑x + -↑y * I)
    have i := (c • L).integrable_comp (i1.add i2)
    --> i : Integrable (fun a => (c • L) (((fun q => ((q - y) ^ 2 + x ^ 2)⁻¹ • A (↑q * I)) + fun q => ((q - y) ^ 2 + x ^ 2)⁻¹ • A (-↑q * I)) a)) volume
    have e := (c • L).integral_comp_comm (i1.add i2)
    --> e : ∫ (x_1 : ℝ), (c • L) (((fun q => ((q - y) ^ 2 + x ^ 2)⁻¹ • A (↑q * I)) + fun q => ((q - y) ^ 2 + x ^ 2)⁻¹ • A (-↑q * I)) x_1) = (c • L) (∫ (x_1 : ℝ), ((fun q => ((q - y) ^ 2 + x ^ 2)⁻¹ • A (↑q * I)) + fun q => ((q - y) ^ 2 + x ^ 2)⁻¹ • A (-↑q * I)) x_1)
    simp only [Pi.add_apply] at i e
    --> i : Integrable (fun a => (c • L) (((a - y) ^ 2 + x ^ 2)⁻¹ • A (↑a * I) + ((a - y) ^ 2 + x ^ 2)⁻¹ • A (-↑a * I))) volume
    --> e : ∫ (x_1 : ℝ), (c • L) (((x_1 - y) ^ 2 + x ^ 2)⁻¹ • A (↑x_1 * I) + ((x_1 - y) ^ 2 + x ^ 2)⁻¹ • A (-↑x_1 * I)) = (c • L) (∫ (x_1 : ℝ), ((x_1 - y) ^ 2 + x ^ 2)⁻¹ • A (↑x_1 * I) + ((x_1 - y) ^ 2 + x ^ 2)⁻¹ • A (-↑x_1 * I))
    rw [integral_add i1 i2, hA.poisson bA hx, p2] at e
    --> e : … = (c • L) ((π / x) • A (↑x + ↑y * I) + (π / x) • A (↑x + -↑y * I))
    simp only [← smul_add, map_smul] at i e
    --> i : Integrable (fun a => ((a - y) ^ 2 + x ^ 2)⁻¹ • (c • L) (A (↑a * I) + A (-↑a * I))) volume
    --> e : ∫ (x_1 : ℝ), ((x_1 - y) ^ 2 + x ^ 2)⁻¹ • (c • L) (A (↑x_1 * I) + A (-↑x_1 * I)) = (π / x) • (c • L) (A (↑x + ↑y * I) + A (↑x + -↑y * I))
    exact ⟨i, e⟩
  obtain ⟨f, df, cf, ⟨M1, b1⟩, pf⟩ := key hA bA a
  --> f : ℝ → ℝ;  df : ∀ (q : ℝ), f q = a * L (A (↑q * I) + A (-↑q * I));  cf : Continuous f
  --> pf : ∀ (x y : ℝ), 0 < x → Integrable (fun q => ((q - y) ^ 2 + x ^ 2)⁻¹ * f q) volume ∧ ∫ (q : ℝ), ((q - y) ^ 2 + x ^ 2)⁻¹ * f q = π / x * (a * L (A (↑x + ↑y * I) + A (↑x + -↑y * I)))
  --> M1 : ℝ;  b1 : ∀ (q : ℝ), |f q| ≤ M1
  obtain ⟨G, dG, cG, ⟨M2, b2⟩, pG⟩ := key hB bB g
  --> G : ℝ → ℝ;  dG : ∀ (q : ℝ), G q = g * L (B (↑q * I) + B (-↑q * I));  cG : Continuous G
  --> pG : ∀ (x y : ℝ), 0 < x → Integrable (fun q => ((q - y) ^ 2 + x ^ 2)⁻¹ * G q) volume ∧ ∫ (q : ℝ), ((q - y) ^ 2 + x ^ 2)⁻¹ * G q = π / x * (g * L (B (↑x + ↑y * I) + B (↑x + -↑y * I)))
  --> M2 : ℝ;  b2 : ∀ (q : ℝ), |G q| ≤ M2
  have Lm : ∀ (t : ℝ) (z : ℂ), L (t * z) = t * L z := fun t z => L.map_smul t z
  have := Real.pi_pos
  --> this : 0 < π
  refine ⟨f, G, cf, cG, ⟨max M1 M2, fun p => ⟨le_max_of_le_left (b1 p), le_max_of_le_right (b2 p)⟩⟩, ?_, fun p => ?_, fun P => ?_⟩
  --> ⊢ ∃ p, f p ≠ 0
  · by_contra! H
    --> H : ∀ (p : ℝ), f p = 0  ⊢ False
    have := (pf a 0 ha).2
    --> this : ∫ (q : ℝ), ((q - 0) ^ 2 + a ^ 2)⁻¹ * f q = π / a * (a * L (A (↑a + ↑0 * I) + A (↑a + -↑0 * I)))
    simp [H, ha.ne', hL] at this
  --> p : ℝ  ⊢ a / π * Tr σ1 (res k f G) p = f p
  · obtain ⟨r, hr, er⟩ : ∃ r : ℝ, 0 < r ∧ r ^ 2 = p ^ 2 + k := ⟨√(p ^ 2 + k), by positivity, Real.sq_sqrt (by positivity)⟩
    have e : ∀ q, res k f G (σ1 (p, q)) = (q ^ 2 + r ^ 2)⁻¹ * f p + ((q - 0) ^ 2 + r ^ 2)⁻¹ * f q
        - ((p + q - p) ^ 2 + r ^ 2)⁻¹ * G (p + q) := fun q => by
      --> q : ℝ
      --> ⊢ res k f G (σ1 (p, q)) = (q ^ 2 + r ^ 2)⁻¹ * f p + ((q - 0) ^ 2 + r ^ 2)⁻¹ * f q - ((p + q - p) ^ 2 + r ^ 2)⁻¹ * G (p + q)
      simp only [res, σ1, om, er, sub_zero, add_sub_cancel_left]; field_simp; /-> ⊢ (f p + f q - G (p + q)) * (q ^ 2 + (p ^ 2 + k)) = (f p + f q - G (p + q)) * (p ^ 2 + q ^ 2 + k) -/ ring
    have i0 := (lor_int hr).mul_const (f p)
    --> i0 : Integrable (fun x => (x ^ 2 + r ^ 2)⁻¹ * f p) volume
    simp only [Tr, e]
    --> ⊢ a / π * ∫ (q : ℝ), (q ^ 2 + r ^ 2)⁻¹ * f p + ((q - 0) ^ 2 + r ^ 2)⁻¹ * f q - ((p + q - p) ^ 2 + r ^ 2)⁻¹ * G (p + q) = f p
    rw [integral_sub (i0.fun_add (pf r 0 hr).1) ((pG r p hr).1.comp_add_left p), integral_add i0 (pf r 0 hr).1,
      integral_mul_const, lor_val hr, (pf r 0 hr).2,
      integral_add_left_eq_self (fun q => ((q - p) ^ 2 + r ^ 2)⁻¹ * G q), (pG r p hr).2, df]
    --> ⊢ a / π * (π / r * (a * L (A (↑p * I) + A (-↑p * I))) + π / r * (a * L (A (↑r + ↑0 * I) + A (↑r + -↑0 * I))) - π / r * (g * L (B (↑r + ↑p * I) + B (↑r + -↑p * I)))) = a * L (A (↑p * I) + A (-↑p * I))
    have h := congrArg L (e1 p r hr er)
    --> h : L ((↑r - ↑a) * (A (↑p * I) + A (-↑p * I))) = L (2 * ↑a * A ↑r - ↑g * (B (↑r + ↑p * I) + B (↑r + -↑p * I)))
    rw [← ofReal_sub, Lm, map_sub, Lm, show (2 : ℂ) * a = (2 * a : ℝ) by simp, Lm] at h
    --> h : (r - a) * L (A (↑p * I) + A (-↑p * I)) = 2 * a * L (A ↑r) - g * L (B (↑r + ↑p * I) + B (↑r + -↑p * I))
    simp only [ofReal_zero, neg_zero, zero_mul, add_zero, map_add] at h ⊢
    --> h : (r - a) * (L (A (↑p * I)) + L (A (-↑p * I))) = 2 * a * L (A ↑r) - g * (L (B (↑r + ↑p * I)) + L (B (↑r + -↑p * I)))
    --> ⊢ a / π * (π / r * (a * (L (A (↑p * I)) + L (A (-↑p * I)))) + π / r * (a * (L (A ↑r) + L (A ↑r))) - π / r * (g * (L (B (↑r + ↑p * I)) + L (B (↑r + -↑p * I))))) = a * (L (A (↑p * I)) + L (A (-↑p * I)))
    generalize L (A (p * I)) + L (A (-p * I)) = X at h ⊢
    --> X : ℝ;  h : (r - a) * X = 2 * a * L (A ↑r) - g * (L (B (↑r + ↑p * I)) + L (B (↑r + -↑p * I)))
    --> ⊢ a / π * (π / r * (a * X) + π / r * (a * (L (A ↑r) + L (A ↑r))) - …) = a * X
    generalize L (B (r + p * I)) + L (B (r + -p * I)) = Y at h ⊢
    --> Y : ℝ;  h : (r - a) * X = 2 * a * L (A ↑r) - g * Y
    --> ⊢ a / π * (π / r * (a * X) + π / r * (a * (L (A ↑r) + L (A ↑r))) - π / r * (g * Y)) = a * X
    field_simp; /-> ⊢ a * (X + L (A ↑r) * (1 + 1)) - g * Y = r * X -/ linarith
  --> P : ℝ  ⊢ g / π * Tr σ3 (res k f G) P = G P
  · obtain ⟨p, rfl⟩ : ∃ p, P = 2 * p := ⟨P / 2, by ring⟩
    --> ⊢ g / π * Tr σ3 (res k f G) (2 * p) = G (2 * p)
    obtain ⟨r, hr, er⟩ : ∃ r : ℝ, 0 < r ∧ r ^ 2 = p ^ 2 + k / 2 := ⟨√(p ^ 2 + k / 2), by positivity, Real.sq_sqrt (by positivity)⟩
    have e : ∀ q, res k f G (σ3 (2 * p, q)) = (((2 * p - q - p) ^ 2 + r ^ 2)⁻¹ * f (2 * p - q) + ((q - p) ^ 2 + r ^ 2)⁻¹ * f q
        - ((q - p) ^ 2 + r ^ 2)⁻¹ * G (2 * p)) / 2 := fun q => by
      --> q : ℝ
      --> ⊢ res k f G (σ3 (2 * p, q)) = (((2 * p - q - p) ^ 2 + r ^ 2)⁻¹ * f (2 * p - q) + ((q - p) ^ 2 + r ^ 2)⁻¹ * f q - ((q - p) ^ 2 + r ^ 2)⁻¹ * G (2 * p)) / 2
      rw [show (2 * p - q - p) ^ 2 = (q - p) ^ 2 by ring]
      --> ⊢ res k f G (σ3 (2 * p, q)) = (((q - p) ^ 2 + r ^ 2)⁻¹ * f (2 * p - q) + ((q - p) ^ 2 + r ^ 2)⁻¹ * f q - ((q - p) ^ 2 + r ^ 2)⁻¹ * G (2 * p)) / 2
      simp only [res, σ3, om, er, sub_add_cancel]; field_simp; /-> ⊢ (f (2 * p - q) + f q - G (2 * p)) * (2 * (q - p) ^ 2 + (2 * p ^ 2 + k)) = (f (2 * p - q) + f q - G (2 * p)) * ((2 * p - q) ^ 2 + q ^ 2 + k) -/ ring
    have i0 := ((lor_int hr).comp_sub_right p).mul_const (G (2 * p))
    --> i0 : Integrable (fun x => ((x - p) ^ 2 + r ^ 2)⁻¹ * G (2 * p)) volume
    have i1 := (pf r p hr).1.comp_sub_left (2 * p)
    --> i1 : Integrable (fun t => ((2 * p - t - p) ^ 2 + r ^ 2)⁻¹ * f (2 * p - t)) volume
    simp only [Tr, e]
    --> ⊢ g / π * ∫ (q : ℝ), (((2 * p - q - p) ^ 2 + r ^ 2)⁻¹ * f (2 * p - q) + ((q - p) ^ 2 + r ^ 2)⁻¹ * f q - ((q - p) ^ 2 + r ^ 2)⁻¹ * G (2 * p)) / 2 = G (2 * p)
    rw [integral_div, integral_sub (i1.fun_add (pf r p hr).1) i0, integral_add i1 (pf r p hr).1,
      integral_mul_const, integral_sub_right_eq_self (fun q : ℝ => (q ^ 2 + r ^ 2)⁻¹), lor_val hr,
      integral_sub_left_eq_self (fun q => ((q - p) ^ 2 + r ^ 2)⁻¹ * f q), (pf r p hr).2, dG]
    --> ⊢ g / π * ((π / r * (a * L (A (↑r + ↑p * I) + A (↑r + -↑p * I))) + π / r * (a * L (A (↑r + ↑p * I) + A (↑r + -↑p * I))) - π / r * (g * L (B (↑(2 * p) * I) + B (-↑(2 * p) * I)))) / 2) = g * L (B (↑(2 * p) * I) + B (-↑(2 * p) * I))
    have h := congrArg L (e3 p r hr er)
    --> h : L (↑g * ((2 * ↑r + ↑g) * (B (2 * ↑p * I) + B (-(2 * ↑p) * I)))) = L (↑g * (2 * ↑a * (A (↑r + ↑p * I) + A (↑r + -↑p * I))))
    rw [Lm, Lm, show (2 : ℂ) * a = (2 * a : ℝ) by simp, show (2 : ℂ) * r + g = (2 * r + g : ℝ) by simp, Lm, Lm] at h
    --> h : g * ((2 * r + g) * L …) = g * (2 * a * L …)
    push_cast
    --> ⊢ g / π * ((… - π / r * (g * L (B (2 * ↑p * I) + B (-(2 * ↑p) * I)))) / 2) = g * L (B (2 * ↑p * I) + B (-(2 * ↑p) * I))
    generalize L (B (2 * p * I) + B (-(2 * p) * I)) = X at h ⊢
    --> X : ℝ;  h : g * ((2 * r + g) * X) = g * (2 * a * L (A (↑r + ↑p * I) + A (↑r + -↑p * I)))
    --> ⊢ g / π * ((… - π / r * (g * X)) / 2) = g * X
    generalize L (A (r + p * I) + A (r + -p * I)) = Y at h ⊢
    --> Y : ℝ;  h : g * ((2 * r + g) * X) = g * (2 * a * Y)
    --> ⊢ g / π * ((π / r * (a * Y) + π / r * (a * Y) - π / r * (g * X)) / 2) = g * X
    field_simp; /-> ⊢ g * (a * Y * (1 + 1) - g * X) = g * r * X * 2 -/ linarith

/-- Differentiation under an integral whose integrand is an integrable weight times a function on a compact set. -/
lemma deriv_int {𝕜 : Type} [RCLike 𝕜] {μ : Measure ℝ} {w t : ℝ → ℝ} (hw : Integrable w μ) (ct : Continuous t)
    (ht : ∀ v, t v ∈ Icc (0 : ℝ) 1) {U : Set 𝕜} {x : 𝕜} (hU : U ∈ 𝓝 x) {F F' : 𝕜 → ℝ → 𝕜}
    (c0 : ∀ y ∈ U, ContinuousOn (F y) (Icc 0 1)) (c1 : ContinuousOn (fun p : 𝕜 × ℝ => F' p.1 p.2) (U ×ˢ Icc 0 1))
    (hd : ∀ y ∈ U, ∀ u ∈ Icc (0 : ℝ) 1, HasDerivAt (F · u) (F' y u) y) :
    HasDerivAt (fun y => ∫ v, w v • F y (t v) ∂μ) (∫ v, w v • F' x (t v) ∂μ) x := by
  obtain ⟨K, K1, K2, K3⟩ := local_compact_nhds hU
  --> K : Set 𝕜;  K1 : K ∈ 𝓝 x;  K2 : K ⊆ U;  K3 : IsCompact K
  obtain ⟨C, hC⟩ := (K3.prod isCompact_Icc).exists_bound_of_continuousOn (c1.mono (prod_mono K2 subset_rfl))
  --> C : ℝ;  hC : ∀ x ∈ K ×ˢ Icc 0 1, ‖F' x.1 x.2‖ ≤ C
  have xU := mem_of_mem_nhds hU
  --> xU : x ∈ U
  obtain ⟨D, hD⟩ := isCompact_Icc.exists_bound_of_continuousOn (c0 x xU)
  --> D : ℝ;  hD : ∀ x_1 ∈ Icc 0 1, ‖F x x_1‖ ≤ D
  refine (hasDerivAt_integral_of_dominated_loc_of_deriv_le (F := fun y v => w v • F y (t v))
    (F' := fun y v => w v • F' y (t v)) (bound := fun v => ‖w v‖ * C) K1 ?_ ?_ ?_ ?_ (hw.norm.mul_const C) ?_).2
  --> ⊢ ∀ᶠ (x : 𝕜) in 𝓝 x, AEStronglyMeasurable (fun v => w v • F x (t v)) μ
  · filter_upwards [hU] with y hy
    --> y : 𝕜;  hy : y ∈ U  ⊢ AEStronglyMeasurable (fun v => w v • F y (t v)) μ
    exact hw.1.smul ((c0 y hy).comp_continuous ct ht).aestronglyMeasurable
  --> ⊢ Integrable (fun v => w v • F x (t v)) μ
  · exact hw.smul_bdd D ((c0 x xU).comp_continuous ct ht).aestronglyMeasurable (ae_of_all _ fun v => hD _ (ht v))
  --> ⊢ AEStronglyMeasurable (fun v => w v • F' x (t v)) μ
  · exact hw.1.smul (c1.comp_continuous (continuous_const.prodMk ct) fun v => ⟨xU, ht v⟩).aestronglyMeasurable
  --> ⊢ ∀ᵐ (a : ℝ) ∂μ, ∀ x ∈ K, ‖w a • F' x (t a)‖ ≤ ‖w a‖ * C
  · refine ae_of_all _ fun v y hy => ?_
    --> v : ℝ;  y : 𝕜;  hy : y ∈ K  ⊢ ‖w v • F' y (t v)‖ ≤ ‖w v‖ * C
    rw [norm_smul]; gcongr; /-> ⊢ ‖F' y (t v)‖ ≤ C -/ exact hC (y, t v) ⟨hy, ht v⟩
  --> ⊢ ∀ᵐ (a : ℝ) ∂μ, ∀ x ∈ K, HasDerivAt (fun x => w a • F x (t a)) (w a • F' x (t a)) x
  · exact ae_of_all _ fun v y hy => (hd y (K2 hy) _ (ht v)).const_smul (w v)

lemma bdd_of_far {s : Set ℂ} (hs : IsClosed s) {F : ℂ → ℝ} (hc : ContinuousOn F s) {R C : ℝ}
    (h : ∀ z ∈ s, R ≤ ‖z‖ → F z ≤ C) : ∃ M, ∀ z ∈ s, F z ≤ M := by
  obtain ⟨D, hD⟩ := ((isCompact_closedBall (0 : ℂ) R).inter_right hs).exists_bound_of_continuousOn (hc.mono inter_subset_right)
  --> D : ℝ;  hD : ∀ x ∈ Metric.closedBall 0 R ∩ s, ‖F x‖ ≤ D
  refine ⟨max C D, fun z hz => ?_⟩
  --> z : ℂ;  hz : z ∈ s  ⊢ F z ≤ max C D
  rcases le_total R ‖z‖ with h1 | h1
  --> h1 : R ≤ ‖z‖
  · exact le_max_of_le_left (h z hz h1)
  --> h1 : ‖z‖ ≤ R
  · exact le_max_of_le_right ((le_abs_self _).trans (hD z ⟨by simpa using h1, hz⟩))

end Hy
end
end

section

/-! ## From a 2×2 Riemann–Hilbert problem to the Birman–Schwinger equation -/
noncomputable section
namespace Hy
open MeasureTheory Complex Filter Topology Set
open scoped Real

def Om (k : ℝ) : Set ℂ := {c | 0 < c.re ∧ k ≤ 2 * (c ^ 2).re}
def Om' (k : ℝ) : Set ℂ := {c | 0 < c.re ∧ k < 2 * (c ^ 2).re}

lemma Om'_open {k : ℝ} : IsOpen (Om' k) :=
  (isOpen_lt continuous_const continuous_re).inter (isOpen_lt (g := fun c : ℂ => 2 * (c ^ 2).re) continuous_const (by fun_prop))
lemma Om'_sub {k : ℝ} : Om' k ⊆ Om k := fun _ h => ⟨h.1, h.2.le⟩

/-- `A` and `N` are the Laplace transforms of the trace and of the mean normal derivative on a nuclear half-line. -/
structure RH (a g s k : ℝ) (A N : ℂ → ℂ) : Prop where
  cA : ContinuousOn A (Om k)
  cN : ContinuousOn N (Om k)
  dA : ∀ c ∈ Om' k, DifferentiableAt ℂ A c
  dN : ∀ c ∈ Om' k, DifferentiableAt ℂ N c
  bdd : ∃ M, 0 ≤ M ∧ ∀ c ∈ Om k, ‖A c‖ ≤ M ∧ ‖N c‖ ≤ M * ‖c‖
  jump : ∀ c ∈ Om k, ∀ S ∈ Om k, S ^ 2 + c ^ 2 = k → (S - c - g) * (a - c) * A S = (a - S) * (c - S) * A c - g * N c
  van : (a - s) ^ 2 * A a = g * N a
  ne : A a ≠ 0

variable {a g s k : ℝ} {A N : ℂ → ℂ} {S c : ℂ}

lemma circ_parts (h : S ^ 2 + c ^ 2 = k) :
    S.re ^ 2 - S.im ^ 2 + c.re ^ 2 - c.im ^ 2 = k ∧ S.re * S.im + c.re * c.im = 0 := by
  have h1 := congrArg re h
  --> h1 : (S ^ 2 + c ^ 2).re = (↑k).re
  have h2 := congrArg im h
  --> h2 : (S ^ 2 + c ^ 2).im = (↑k).im
  simp [sq] at h1 h2
  --> h1 : S.re * S.re - S.im * S.im + (c.re * c.re - c.im * c.im) = k
  --> h2 : S.re * S.im + S.im * S.re + (c.re * c.im + c.im * c.re) = 0
  constructor <;> linarith

lemma re_sq (c : ℂ) : (c ^ 2).re = c.re ^ 2 - c.im ^ 2 := by simp [sq]

lemma circ_key (hk : 0 < k) (h : S ^ 2 + c ^ 2 = k) :
    0 < c.re ^ 2 + S.re ^ 2 ∧ ∃ t, 0 < t ∧ 2 * (c ^ 2).re - k = t * (c.re ^ 2 - S.re ^ 2) := by
  obtain ⟨h1, h2⟩ := circ_parts h
  --> h1 : S.re ^ 2 - S.im ^ 2 + c.re ^ 2 - c.im ^ 2 = k;  h2 : S.re * S.im + c.re * c.im = 0
  have p : 0 < c.re ^ 2 + S.re ^ 2 := by nlinarith [sq_nonneg S.im, sq_nonneg c.im]
  refine ⟨p, 1 + (c.im ^ 2 + S.im ^ 2) / (c.re ^ 2 + S.re ^ 2), by positivity, ?_⟩
  --> ⊢ 2 * (c ^ 2).re - k = (1 + (c.im ^ 2 + S.im ^ 2) / (c.re ^ 2 + S.re ^ 2)) * (c.re ^ 2 - S.re ^ 2)
  rw [re_sq, ← h1]; field_simp
  --> ⊢ (2 * (c.re ^ 2 - c.im ^ 2) - (S.re ^ 2 - S.im ^ 2 + c.re ^ 2 - c.im ^ 2)) * (c.re ^ 2 + S.re ^ 2) = (c.re ^ 2 + S.re ^ 2 + (c.im ^ 2 + S.im ^ 2)) * (c.re ^ 2 - S.re ^ 2)
  linear_combination 2 * (S.re * S.im - c.re * c.im) * h2

lemma mem_Om (hk : 0 < k) (h : S ^ 2 + c ^ 2 = k) (h1 : 0 ≤ c.re + S.re) (h2 : 0 ≤ c.re - S.re) : c ∈ Om k := by
  obtain ⟨p, t, t0, e⟩ := circ_key hk h
  --> p : 0 < c.re ^ 2 + S.re ^ 2;  t : ℝ;  t0 : 0 < t;  e : 2 * (c ^ 2).re - k = t * (c.re ^ 2 - S.re ^ 2)
  refine ⟨?_, by nlinarith [mul_nonneg t0.le (mul_nonneg h1 h2)]⟩
  --> ⊢ 0 < c.re
  by_contra! H
  --> H : c.re ≤ 0  ⊢ False
  rw [show c.re = 0 by linarith, show S.re = 0 by linarith] at p; /-> p : 0 < 0 ^ 2 + 0 ^ 2 -/ simp at p

lemma mem_Om' (hk : 0 < k) (h : S ^ 2 + c ^ 2 = k) (h1 : 0 < c.re + S.re) (h2 : 0 < c.re - S.re) : c ∈ Om' k := by
  obtain ⟨p, t, t0, e⟩ := circ_key hk h
  --> p : 0 < c.re ^ 2 + S.re ^ 2;  t : ℝ;  t0 : 0 < t;  e : 2 * (c ^ 2).re - k = t * (c.re ^ 2 - S.re ^ 2)
  exact ⟨by linarith, by nlinarith [mul_pos t0 (mul_pos h1 h2)]⟩

lemma norm_add_real {z : ℂ} (hz : 0 ≤ z.re) (hg : 0 ≤ g) : ‖z‖ ≤ ‖z + g‖ ∧ g ≤ ‖z + g‖ := by
  refine ⟨le_of_sq_le_sq ?_ (norm_nonneg _), le_trans (by simpa) (re_le_norm _)⟩
  --> ⊢ ‖z‖ ^ 2 ≤ ‖z + ↑g‖ ^ 2
  simp only [Complex.sq_norm, normSq_apply]; simp; /-> ⊢ z.re * z.re ≤ (z.re + g) * (z.re + g) -/ nlinarith

lemma circ_norm (hk : 0 ≤ k) (h : S ^ 2 + c ^ 2 = k) : ‖c‖ ≤ ‖S‖ + √k := by
  have := norm_sub_le (k : ℂ) (S ^ 2)
  --> this : ‖↑k - S ^ 2‖ ≤ ‖↑k‖ + ‖S ^ 2‖
  rw [← eq_sub_of_add_eq' h, norm_pow, norm_pow, Complex.norm_of_nonneg hk] at this
  --> this : ‖c‖ ^ 2 ≤ k + ‖S‖ ^ 2
  refine le_of_sq_le_sq ?_ (by positivity)
  --> ⊢ ‖c‖ ^ 2 ≤ (‖S‖ + √k) ^ 2
  nlinarith [Real.sq_sqrt hk, mul_nonneg (norm_nonneg S) (Real.sqrt_nonneg k)]

lemma circ_bound (ha : 0 < a) (hg : 0 < g) (hk : 0 < k) : ∃ C, 0 ≤ C ∧ ∀ S c : ℂ, S ^ 2 + c ^ 2 = k → 0 ≤ (c - S).re →
    ‖c‖ ≤ C * ‖c - S + g‖ ∧ ‖a - S‖ ≤ C * ‖c - S + g‖ := by
  refine ⟨1 + (√(2 * k) + a) / g, by positivity, fun S c h h1 => ?_⟩
  --> S c : ℂ;  h : S ^ 2 + c ^ 2 = ↑k;  h1 : 0 ≤ (c - S).re
  --> ⊢ ‖c‖ ≤ (1 + (√(2 * k) + a) / g) * ‖c - S + ↑g‖ ∧ ‖↑a - S‖ ≤ (1 + (√(2 * k) + a) / g) * ‖c - S + ↑g‖
  obtain ⟨n1, n2⟩ := norm_add_real h1 hg.le
  --> n1 : ‖c - S‖ ≤ ‖c - S + ↑g‖;  n2 : g ≤ ‖c - S + ↑g‖
  have n3 := circ_norm (k := 2 * k) (S := c - S) (c := c + S) (by positivity) (by push_cast; /-> ⊢ (c - S) ^ 2 + (c + S) ^ 2 = 2 * ↑k -/ linear_combination 2 * h)
  --> n3 : ‖c + S‖ ≤ ‖c - S‖ + √(2 * k)
  have n4 := norm_add_le (c + S) (c - S)
  --> n4 : ‖c + S + (c - S)‖ ≤ ‖c + S‖ + ‖c - S‖
  have n5 := norm_sub_le (c + S) (c - S)
  --> n5 : ‖c + S - (c - S)‖ ≤ ‖c + S‖ + ‖c - S‖
  rw [show c + S + (c - S) = 2 * c by ring, norm_mul, Complex.norm_two] at n4
  --> n4 : 2 * ‖c‖ ≤ ‖c + S‖ + ‖c - S‖
  rw [show c + S - (c - S) = 2 * S by ring, norm_mul, Complex.norm_two] at n5
  --> n5 : 2 * ‖S‖ ≤ ‖c + S‖ + ‖c - S‖
  have n6 := norm_sub_le (a : ℂ) S
  --> n6 : ‖↑a - S‖ ≤ ‖↑a‖ + ‖S‖
  rw [Complex.norm_of_nonneg ha.le] at n6
  --> n6 : ‖↑a - S‖ ≤ a + ‖S‖
  have n7 : (√(2 * k) + a) / g * g ≤ (√(2 * k) + a) / g * ‖c - S + g‖ := by gcongr
  rw [div_mul_cancel₀ _ hg.ne'] at n7
  --> n7 : √(2 * k) + a ≤ (√(2 * k) + a) / g * ‖c - S + ↑g‖
  have := Real.sqrt_nonneg (2 * k)
  --> this : 0 ≤ √(2 * k)
  constructor <;> linarith

lemma RH.diag (ha : 0 < a) (hg : 0 < g) (hk : 0 < k) (h : RH a g s k A N) : ∃ B : ℂ → ℂ, HP B ∧
    (∃ M, ∀ z : ℂ, 0 ≤ z.re → ‖B z‖ ≤ M) ∧ ∀ S c : ℂ, S ^ 2 + c ^ 2 = k → 0 ≤ c.re + S.re → 0 ≤ c.re - S.re →
      (c - S + g) * B (c + S) = (a - S) * A c + N c := by
  let Φ : ℂ → ℂ → ℂ := fun m D => ((a - (m - D) / 2) * A ((m + D) / 2) + N ((m + D) / 2)) / (D + g)
  have ci : ∀ {m D : ℂ}, D ^ 2 = 2 * k - m ^ 2 → ((m - D) / 2) ^ 2 + ((m + D) / 2) ^ 2 = k := fun e => by
    --> m✝ D✝ : ℂ;  e : D✝ ^ 2 = 2 * ↑k - m✝ ^ 2  ⊢ ((m✝ - D✝) / 2) ^ 2 + ((m✝ + D✝) / 2) ^ 2 = ↑k
    linear_combination e / 2
  have mem : ∀ {m D : ℂ}, D ^ 2 = 2 * k - m ^ 2 → 0 ≤ m.re → 0 ≤ D.re → (m + D) / 2 ∈ Om k := fun e h1 h2 =>
    mem_Om hk (ci e) (by simp; linarith) (by simp; /-> m✝ D✝ : ℂ;  e : D✝ ^ 2 = 2 * ↑k - m✝ ^ 2;  h1 : 0 ≤ m✝.re;  h2 : 0 ≤ D✝.re  ⊢ (m✝.re - D✝.re) / 2 ≤ (m✝.re + D✝.re) / 2 -/ linarith)
  have ne : ∀ {D : ℂ}, 0 ≤ D.re → D + g ≠ 0 := fun h => ne_of_re (by simp; /-> D✝ : ℂ;  h : 0 ≤ D✝.re  ⊢ 0 < D✝.re + g -/ linarith)
  have g0 : (g : ℂ) ≠ 0 := by simpa using hg.ne'
  have un : ∀ {m D : ℂ}, D ^ 2 = 2 * k - m ^ 2 → 0 ≤ m.re → 0 ≤ D.re → Φ m (csq (2 * k - m ^ 2)) = Φ m D := by
    intro m D e h1 h2
    --> m D : ℂ;  e : D ^ 2 = 2 * ↑k - m ^ 2;  h1 : 0 ≤ m.re;  h2 : 0 ≤ D.re
    have r := csq_re (2 * k - m ^ 2)
    --> r : 0 ≤ (csq (2 * ↑k - m ^ 2)).re
    rcases sq_eq_sq_iff_eq_or_eq_neg.1 ((csq_sq _).trans e.symm) with E | E
    --> E : csq (2 * ↑k - m ^ 2) = D
    · rw [E]
    --> E : csq (2 * ↑k - m ^ 2) = -D
    rw [E] at r ⊢
    --> r : 0 ≤ (-D).re  ⊢ Φ m (-D) = Φ m D
    have m1 := mem e h1 h2
    --> m1 : (m + D) / 2 ∈ Om k
    have m2 := mem ((neg_sq D).trans e) h1 r
    --> m2 : (m + -D) / 2 ∈ Om k
    rw [← sub_eq_add_neg] at m2
    --> m2 : (m - D) / 2 ∈ Om k
    have j1 := h.jump _ m1 _ m2 (ci e)
    --> j1 : ((m - D) / 2 - (m + D) / 2 - ↑g) * (↑a - (m + D) / 2) * A ((m - D) / 2) = (↑a - (m - D) / 2) * ((m + D) / 2 - (m - D) / 2) * A ((m + D) / 2) - ↑g * N ((m + D) / 2)
    have j2 := h.jump _ m2 _ m1 ((add_comm _ _).trans (ci e))
    --> j2 : ((m + D) / 2 - (m - D) / 2 - ↑g) * (↑a - (m - D) / 2) * A ((m + D) / 2) = (↑a - (m + D) / 2) * ((m - D) / 2 - (m + D) / 2) * A ((m - D) / 2) - ↑g * N ((m - D) / 2)
    simp only [Φ]
    --> ⊢ ((↑a - (m - -D) / 2) * A ((m + -D) / 2) + N ((m + -D) / 2)) / (-D + ↑g) = ((↑a - (m - D) / 2) * A ((m + D) / 2) + N ((m + D) / 2)) / (D + ↑g)
    rw [div_eq_div_iff (ne r) (ne h2), sub_neg_eq_add, ← sub_eq_add_neg]
    --> ⊢ ((↑a - (m + D) / 2) * A ((m - D) / 2) + N ((m - D) / 2)) * (D + ↑g) = … * (-D + ↑g)
    apply mul_left_cancel₀ g0
    --> ⊢ ↑g * (… * (D + ↑g)) = ↑g * (… * (-D + ↑g))
    linear_combination (D + g) * j2 - (g - D) * j1
  have cont : ContinuousOn (fun m => Φ m (csq (2 * k - m ^ 2))) {z | 0 ≤ z.re} := by
    rw [continuousOn_iff_continuous_domRestrict, continuous_iff_continuousAt]
    --> ⊢ ∀ (x : ↑{z | 0 ≤ z.re}), ContinuousAt ({z | 0 ≤ z.re}.domRestrict fun m => Φ m (csq (2 * ↑k - m ^ 2))) x
    intro m
    --> m : ↑{z | 0 ≤ z.re}
    --> ⊢ ContinuousAt ({z | 0 ≤ z.re}.domRestrict fun m => Φ m (csq (2 * ↑k - m ^ 2))) m
    refine tendsto_of_subseq_tendsto fun x hx => ?_
    --> x : ℕ → ↑{z | 0 ≤ z.re};  hx : Tendsto x atTop (𝓝 m)
    --> ⊢ ∃ ms, Tendsto (fun n => {z | 0 ≤ z.re}.domRestrict (fun m => Φ m (csq (2 * ↑k - m ^ 2))) (x (ms n))) atTop (𝓝 ({z | 0 ≤ z.re}.domRestrict (fun m => Φ m (csq (2 * ↑k - m ^ 2))) m))
    have hx' := (continuous_subtype_val.tendsto m).comp hx
    --> hx' : Tendsto (Subtype.val ∘ x) atTop (𝓝 ↑m)
    obtain ⟨R, hR⟩ := hx'.norm.bddAbove_range
    --> R : ℝ;  hR : R ∈ upperBounds (range fun x_1 => ‖(Subtype.val ∘ x) x_1‖)
    obtain ⟨D, -, φ, hφ, hD⟩ := (isCompact_closedBall (0 : ℂ) (R + √(2 * k))).tendsto_subseq
      (x := fun n => csq (2 * k - (x n).1 ^ 2)) fun n => by
        --> n : ℕ  ⊢ csq (2 * ↑k - ↑(x n) ^ 2) ∈ Metric.closedBall 0 (R + √(2 * k))
        have := circ_norm (k := 2 * k) (S := x n) (c := csq (2 * k - (x n).1 ^ 2)) (by positivity) (by simp [csq_sq])
        --> this : ‖csq (2 * ↑k - ↑(x n) ^ 2)‖ ≤ ‖↑(x n)‖ + √(2 * k)
        have h2 : ‖(x n).1‖ ≤ R := hR ⟨n, rfl⟩
        rw [mem_closedBall_zero_iff]; /-> ⊢ ‖csq (2 * ↑k - ↑(x n) ^ 2)‖ ≤ R + √(2 * k) -/ linarith
    --> D : ℂ;  φ : ℕ → ℕ;  hφ : StrictMono φ
    --> hD : Tendsto ((fun n => csq (2 * ↑k - ↑(x n) ^ 2)) ∘ φ) atTop (𝓝 D)
    have hm := hx'.comp hφ.tendsto_atTop
    --> hm : Tendsto ((Subtype.val ∘ x) ∘ φ) atTop (𝓝 ↑m)
    simp only [Function.comp_def] at hD hm
    --> hD : Tendsto (fun x_1 => csq (2 * ↑k - ↑(x (φ x_1)) ^ 2)) atTop (𝓝 D)
    --> hm : Tendsto (fun x_1 => ↑(x (φ x_1))) atTop (𝓝 ↑m)
    have e : D ^ 2 = 2 * k - m.1 ^ 2 :=
      tendsto_nhds_unique (hD.pow 2) (by simp only [csq_sq]; /-> ⊢ Tendsto (fun x_1 => 2 * ↑k - ↑(x (φ x_1)) ^ 2) atTop (𝓝 (2 * ↑k - ↑m ^ 2)) -/ exact (hm.pow 2).const_sub _)
    have r : 0 ≤ D.re := ge_of_tendsto' ((continuous_re.tendsto D).comp hD) fun n => csq_re _
    have hc := tendsto_nhdsWithin_of_tendsto_nhds_of_eventually_within (s := Om k) _ ((hm.add hD).div_const 2)
      (Eventually.of_forall fun n => mem (csq_sq _) (x _).2 (csq_re _))
    --> hc : Tendsto (fun a => (↑(x (φ a)) + csq (2 * ↑k - ↑(x (φ a)) ^ 2)) / 2) atTop (𝓝[Om k] ((↑m + D) / 2))
    refine ⟨φ, ?_⟩
    --> ⊢ Tendsto (fun n => {z | 0 ≤ z.re}.domRestrict … (x (φ n))) atTop …
    change Tendsto _ _ (𝓝 (Φ m (csq (2 * k - m.1 ^ 2))))
    --> ⊢ Tendsto … atTop (𝓝 (Φ (↑m) (csq (2 * ↑k - ↑m ^ 2))))
    rw [un e m.2 r]
    --> ⊢ Tendsto … atTop (𝓝 (Φ (↑m) D))
    exact (((((hm.sub hD).div_const 2).const_sub _).mul ((h.cA _ (mem e m.2 r)).tendsto.comp hc)).add
      ((h.cN _ (mem e m.2 r)).tendsto.comp hc)).div (hD.add_const _) (ne r)
  refine ⟨fun m => Φ m (csq (2 * k - m ^ 2)), ⟨cont, ?_⟩, ?_, ?_⟩
  --> ⊢ ∀ (z : ℂ), 0 < z.re → DifferentiableAt ℂ (fun m => Φ m (csq (2 * ↑k - m ^ 2))) z
  · have d1 : ∀ m : ℂ, 0 < m.re → m.im ≠ 0 → DifferentiableAt ℂ (fun m => Φ m (csq (2 * k - m ^ 2))) m := fun m h1 h2 => by
      --> m : ℂ;  h1 : 0 < m.re;  h2 : m.im ≠ 0  ⊢ DifferentiableAt ℂ (fun m => Φ m (csq (2 * ↑k - m ^ 2))) m
      have sl : 2 * k - m ^ 2 ∈ slitPlane := Or.inr (by
        --> ⊢ (2 * ↑k - m ^ 2).im ≠ 0
        rw [show (2 * k - m ^ 2 : ℂ).im = -2 * (m.re * m.im) by simp [sq]; ring]; /-> ⊢ -2 * (m.re * m.im) ≠ 0 -/ simp [h1.ne', h2])
      have d : DifferentiableAt ℂ (fun m : ℂ => csq (2 * k - m ^ 2)) m := (csq_diff sl).comp m (f := fun m : ℂ => 2 * k - m ^ 2) (by fun_prop)
      have p := csq_pos sl
      --> p : 0 < (csq (2 * ↑k - m ^ 2)).re
      have mm := mem_Om' hk (ci (m := m) (csq_sq _)) (by simp; linarith) (by simp; /-> ⊢ (m.re - (csq (2 * ↑k - m ^ 2)).re) / 2 < (m.re + (csq (2 * ↑k - m ^ 2)).re) / 2 -/ linarith)
      --> mm : (m + csq (2 * ↑k - m ^ 2)) / 2 ∈ Om' k
      have dc := (differentiableAt_fun_id.fun_add d).div_const 2
      --> dc : DifferentiableAt ℂ (fun x => (x + csq (2 * ↑k - x ^ 2)) / 2) m
      exact (((((differentiableAt_fun_id.fun_sub d).div_const 2).const_sub _).mul ((h.dA _ mm).comp m dc)).add
        ((h.dN _ mm).comp m dc)).div (d.add_const _) (ne p.le)
    generalize (fun m => Φ m (csq (2 * k - m ^ 2))) = B at cont d1 ⊢
    --> B : ℂ → ℂ;  cont : ContinuousOn B {z | 0 ≤ z.re}
    --> d1 : ∀ (m : ℂ), 0 < m.re → m.im ≠ 0 → DifferentiableAt ℂ B m
    --> ⊢ ∀ (z : ℂ), 0 < z.re → DifferentiableAt ℂ B z
    have o : IsOpen {z : ℂ | 0 < (I * z).re} := isOpen_lt continuous_const (by fun_prop)
    have := glue (f := fun z => B (I * z)) o 0 (cont.comp (by fun_prop) fun z hz => le_of_lt (α := ℝ) hz)
      fun z hz h0 => (d1 _ hz (by simpa)).comp z (by fun_prop)
    --> this : DifferentiableOn ℂ (fun z => B (I * z)) {z | 0 < (I * z).re}
    intro z hz
    --> z : ℂ;  hz : 0 < z.re
    have := (this.differentiableAt (o.mem_nhds (x := -I * z) (by simpa))).comp z (f := fun z => -I * z) (by fun_prop)
    --> this : DifferentiableAt ℂ ((fun z => B (I * z)) ∘ fun z => -I * z) z
    simpa [Function.comp_def, ← mul_assoc] using this
  --> ⊢ ∃ M, ∀ (z : ℂ), 0 ≤ z.re → ‖(fun m => Φ m (csq (2 * ↑k - m ^ 2))) z‖ ≤ M
  · obtain ⟨C, C0, hC⟩ := circ_bound ha hg hk
    --> C : ℝ;  C0 : 0 ≤ C
    --> hC : ∀ (S c : ℂ), S ^ 2 + c ^ 2 = ↑k → 0 ≤ (c - S).re → ‖c‖ ≤ C * ‖c - S + ↑g‖ ∧ ‖↑a - S‖ ≤ C * ‖c - S + ↑g‖
    obtain ⟨M, M0, hM⟩ := h.bdd
    --> M : ℝ;  M0 : 0 ≤ M;  hM : ∀ c ∈ Om k, ‖A c‖ ≤ M ∧ ‖N c‖ ≤ M * ‖c‖
    refine ⟨2 * C * M, fun m hm => ?_⟩
    --> m : ℂ;  hm : 0 ≤ m.re  ⊢ ‖(fun m => Φ m (csq (2 * ↑k - m ^ 2))) m‖ ≤ 2 * C * M
    have e := csq_sq (2 * k - m ^ 2)
    --> e : csq (2 * ↑k - m ^ 2) ^ 2 = 2 * ↑k - m ^ 2
    have r := csq_re (2 * k - m ^ 2)
    --> r : 0 ≤ (csq (2 * ↑k - m ^ 2)).re
    simp only [Φ]
    --> ⊢ ‖((↑a - (m - csq (2 * ↑k - m ^ 2)) / 2) * A ((m + csq (2 * ↑k - m ^ 2)) / 2) + N ((m + csq (2 * ↑k - m ^ 2)) / 2)) / (csq (2 * ↑k - m ^ 2) + ↑g)‖ ≤ 2 * C * M
    generalize csq (2 * k - m ^ 2) = D at e r ⊢
    --> D : ℂ;  e : D ^ 2 = 2 * ↑k - m ^ 2;  r : 0 ≤ D.re
    --> ⊢ ‖((↑a - (m - D) / 2) * A ((m + D) / 2) + N ((m + D) / 2)) / (D + ↑g)‖ ≤ 2 * C * M
    have b := hC _ _ (ci e)
    --> b : 0 ≤ ((m + D) / 2 - (m - D) / 2).re → ‖(m + D) / 2‖ ≤ C * ‖(m + D) / 2 - (m - D) / 2 + ↑g‖ ∧ ‖↑a - (m - D) / 2‖ ≤ C * ‖(m + D) / 2 - (m - D) / 2 + ↑g‖
    rw [show (m + D) / 2 - (m - D) / 2 = D by ring] at b
    --> b : 0 ≤ D.re → ‖(m + D) / 2‖ ≤ C * ‖D + ↑g‖ ∧ ‖↑a - (m - D) / 2‖ ≤ C * ‖D + ↑g‖
    obtain ⟨b1, b2⟩ := hM _ (mem e hm r)
    --> b1 : ‖A ((m + D) / 2)‖ ≤ M;  b2 : ‖N ((m + D) / 2)‖ ≤ M * ‖(m + D) / 2‖
    rw [norm_div, div_le_iff₀ (norm_pos_iff.2 (ne r))]
    --> ⊢ ‖(↑a - (m - D) / 2) * A ((m + D) / 2) + N ((m + D) / 2)‖ ≤ 2 * C * M * ‖D + ↑g‖
    refine (norm_add_le_of_le (norm_mul_le_of_le (b r).2 b1) (b2.trans (mul_le_mul_of_nonneg_left (b r).1 M0))).trans ?_
    --> ⊢ C * ‖D + ↑g‖ * M + M * (C * ‖D + ↑g‖) ≤ 2 * C * M * ‖D + ↑g‖
    linarith
  --> ⊢ ∀ (S c : ℂ), S ^ 2 + c ^ 2 = ↑k → 0 ≤ c.re + S.re → 0 ≤ c.re - S.re → (c - S + ↑g) * (fun m => Φ m (csq (2 * ↑k - m ^ 2))) (c + S) = (↑a - S) * A c + N c
  · intro S c e h1 h2
    --> S c : ℂ;  e : S ^ 2 + c ^ 2 = ↑k;  h1 : 0 ≤ c.re + S.re;  h2 : 0 ≤ c.re - S.re
    beta_reduce
    --> ⊢ (c - S + ↑g) * Φ (c + S) (csq (2 * ↑k - (c + S) ^ 2)) = (↑a - S) * A c + N c
    rw [un (m := c + S) (D := c - S) (by linear_combination 2 * e) h1 h2]
    --> ⊢ (c - S + ↑g) * Φ (c + S) (c - S) = (↑a - S) * A c + N c
    simp only [Φ]
    --> ⊢ (c - S + ↑g) * (((↑a - (c + S - (c - S)) / 2) * A ((c + S + (c - S)) / 2) + N ((c + S + (c - S)) / 2)) / (c - S + ↑g)) = (↑a - S) * A c + N c
    rw [mul_div_cancel₀ _ (ne (D := c - S) h2), show (c + S + (c - S)) / 2 = c by ring]; /-> ⊢ (↑a - (c + S - (c - S)) / 2) * A c + N c = (↑a - S) * A c + N c -/ ring

lemma RH.extend (hs : 0 < s) (hsa : s < a) (hg : 0 < g) (ek : k = a ^ 2 + s ^ 2) (h : RH a g s k A N) :
    ∃ E : ℂ → ℂ, HP E ∧ (∃ M, ∀ z : ℂ, 0 ≤ z.re → ‖E z‖ ≤ M) ∧ (∀ c ∈ Om k, E c = A c) ∧
      ∀ S ∈ Om k, ∀ c : ℂ, 0 ≤ c.re → S ^ 2 + c ^ 2 = k →
        (S - c + g) * (S - a) * E c = (a - c) * (S - c) * A S - g * N S := by
  have ha := hs.trans hsa
  --> ha : 0 < a
  have hk : 0 < k := by rw [ek]; /-> ⊢ 0 < a ^ 2 + s ^ 2 -/ positivity
  have ma : (a : ℂ) ∈ Om' k := ⟨ha, by rw [re_sq]; simp; /-> ⊢ k < 2 * a ^ 2 -/ nlinarith⟩
  obtain ⟨T, cT, dT, eT⟩ : ∃ T : ℂ → ℂ, ContinuousOn T (Om k) ∧ (∀ c ∈ Om' k, DifferentiableAt ℂ T c) ∧
      ∀ S, (S - a) * T S = (a - s) ^ 2 * A S - g * N S := by
    have d : ∀ c ∈ Om' k, DifferentiableAt ℂ (fun S => (a - s) ^ 2 * A S - g * N S) c := fun c hc =>
      ((h.dA c hc).const_mul _).sub ((h.dN c hc).const_mul _)
    refine ⟨dslope (fun S => (a - s) ^ 2 * A S - g * N S) a,
      (continuousOn_dslope (mem_of_superset (Om'_open.mem_nhds ma) Om'_sub)).2
        ⟨(h.cA.const_mul _).sub (h.cN.const_mul _), d _ ma⟩,
      fun c hc => ((differentiableOn_dslope (Om'_open.mem_nhds ma)).2 fun c hc =>
        (d c hc).differentiableWithinAt).differentiableAt (Om'_open.mem_nhds hc), fun S => ?_⟩
    --> S : ℂ
    --> ⊢ (S - ↑a) * dslope (fun S => (↑a - ↑s) ^ 2 * A S - ↑g * N S) (↑a) S = (↑a - ↑s) ^ 2 * A S - ↑g * N S
    rw [← smul_eq_mul, sub_smul_dslope, h.van]; /-> ⊢ (↑a - ↑s) ^ 2 * A S - ↑g * N S - (↑g * N ↑a - ↑g * N ↑a) = (↑a - ↑s) ^ 2 * A S - ↑g * N S -/ ring
  let Φ : ℂ → ℂ → ℂ := fun c S => ((a - c - (S + a) * (c + s - 2 * a) / (c + s)) * A S + T S) / (S - c + g)
  have sl : ∀ {c : ℂ}, 2 * (c ^ 2).re ≤ k → k - c ^ 2 ∈ slitPlane := fun h => Or.inl (by rw [sub_re, ofReal_re]; /-> c✝ : ℂ;  h : 2 * (c✝ ^ 2).re ≤ k  ⊢ 0 < k - (c✝ ^ 2).re -/ linarith)
  have mem : ∀ {c : ℂ}, 2 * (c ^ 2).re ≤ k → csq (k - c ^ 2) ∈ Om k := fun h =>
    ⟨csq_pos (sl h), by rw [csq_sq, sub_re, ofReal_re]; /-> c✝ : ℂ;  h : 2 * (c✝ ^ 2).re ≤ k  ⊢ k ≤ 2 * (k - (c✝ ^ 2).re) -/ linarith⟩
  have ci : ∀ c : ℂ, csq (k - c ^ 2) ^ 2 + c ^ 2 = k := fun c => by simp [csq_sq]
  have ge : ∀ {S c : ℂ}, S ∈ Om k → S ^ 2 + c ^ 2 = k → 0 ≤ (S - c).re := fun {S c} hS e => by
    --> S c : ℂ;  hS : S ∈ Om k;  e : S ^ 2 + c ^ 2 = ↑k  ⊢ 0 ≤ (S - c).re
    obtain ⟨-, t, t0, e⟩ := circ_key hk ((add_comm _ _).trans e)
    --> t : ℝ;  t0 : 0 < t;  e : 2 * (S ^ 2).re - k = t * (S.re ^ 2 - c.re ^ 2)
    have := nonneg_of_mul_nonneg_right (e ▸ sub_nonneg.2 hS.2) t0
    --> this : 0 ≤ S.re ^ 2 - c.re ^ 2
    exact sub_nonneg.2 (le_of_sq_le_sq (by linarith) hS.1.le)
  have ne : ∀ {D : ℂ} {g : ℝ}, 0 < g → 0 ≤ D.re → D + g ≠ 0 := fun _ h => ne_of_re (by simp; /-> D✝ : ℂ;  x✝ : 0 < g✝;  h : 0 ≤ D✝.re  ⊢ 0 < D✝.re + g✝ -/ linarith)
  have eΦ : ∀ {S c : ℂ}, S ∈ Om k → 0 ≤ c.re → S ^ 2 + c ^ 2 = k →
      (S - c + g) * (S - a) * Φ c S = (a - c) * (S - c) * A S - g * N S := fun {S c} hS hc e => by
    --> S c : ℂ;  hS : S ∈ Om k;  hc : 0 ≤ c.re;  e : S ^ 2 + c ^ 2 = ↑k
    --> ⊢ (S - c + ↑g) * (S - ↑a) * Φ c S = (↑a - c) * (S - c) * A S - ↑g * N S
    have n1 := ne hg (ge hS e)
    --> n1 : S - c + ↑g ≠ 0
    have n2 := ne hs hc
    --> n2 : c + ↑s ≠ 0
    rw [ek] at e; push_cast at e
    --> e : S ^ 2 + c ^ 2 = ↑a ^ 2 + ↑s ^ 2
    simp only [Φ]; field_simp
    --> ⊢ (S - ↑a) * (((↑a - c) * (c + ↑s) - (S + ↑a) * (c + ↑s - ↑a * 2)) * A S + (c + ↑s) * T S) = (c + ↑s) * ((S - c) * (↑a - c) * A S - ↑g * N S)
    linear_combination (c + s) * eT S - (c + s - 2 * a) * A S * e
  have agree : ∀ c : ℂ, 0 ≤ c.re → k = 2 * (c ^ 2).re → A c = Φ c (csq (k - c ^ 2)) := fun c h1 h2 => by
    --> c : ℂ;  h1 : 0 ≤ c.re;  h2 : k = 2 * (c ^ 2).re  ⊢ A c = Φ c (csq (↑k - c ^ 2))
    have hS := mem h2.ge
    --> hS : csq (↑k - c ^ 2) ∈ Om k
    have hc : c ∈ Om k := ⟨h1.lt_of_ne fun e => by rw [re_sq, ← e] at h2; nlinarith [sq_nonneg c.im], h2.le⟩
    have e := ci c
    --> e : csq (↑k - c ^ 2) ^ 2 + c ^ 2 = ↑k
    generalize csq (k - c ^ 2) = S at hS e
    --> S : ℂ;  hS : S ∈ Om k;  e : S ^ 2 + c ^ 2 = ↑k  ⊢ A c = Φ c S
    have n : S - a ≠ 0 := fun H => by
      --> H : S - ↑a = 0  ⊢ False
      have := congrArg re e
      --> this : (S ^ 2 + c ^ 2).re = (↑k).re
      rw [sub_eq_zero.1 H, add_re, ofReal_re] at this; /-> this : (↑a ^ 2).re + (c ^ 2).re = k -/ linarith [ma.2]
    apply mul_left_cancel₀ (mul_ne_zero (ne hg (ge hS e)) n)
    --> ⊢ (S - c + ↑g) * (S - ↑a) * A c = (S - c + ↑g) * (S - ↑a) * Φ c S
    rw [eΦ hS h1 e]
    --> ⊢ (S - c + ↑g) * (S - ↑a) * A c = (↑a - c) * (S - c) * A S - ↑g * N S
    linear_combination h.jump S hS c hc ((add_comm _ _).trans e)
  have dS : ∀ {c : ℂ}, 2 * (c ^ 2).re ≤ k → DifferentiableAt ℂ (fun c : ℂ => csq (k - c ^ 2)) c := fun {c} h =>
    (csq_diff (sl h)).comp c (f := fun c : ℂ => k - c ^ 2) (by fun_prop)
  obtain ⟨E, E1, E2⟩ : ∃ E : ℂ → ℂ, (∀ c ∈ Om k, E c = A c) ∧ ∀ c : ℂ, 0 ≤ c.re → 2 * (c ^ 2).re ≤ k → E c = Φ c (csq (k - c ^ 2)) :=
    ⟨fun c => if k ≤ 2 * (c ^ 2).re then A c else Φ c (csq (k - c ^ 2)), fun c hc => if_pos hc.2, fun c h1 h2 => by
      --> c : ℂ;  h1 : 0 ≤ c.re;  h2 : 2 * (c ^ 2).re ≤ k
      --> ⊢ (fun c => if k ≤ 2 * (c ^ 2).re then A c else Φ c (csq (↑k - c ^ 2))) c = Φ c (csq (↑k - c ^ 2))
      beta_reduce; split_ifs with h3
      --> h3 : k ≤ 2 * (c ^ 2).re  ⊢ A c = Φ c (csq (↑k - c ^ 2))
      exacts [agree c h1 (le_antisymm h3 h2), rfl]⟩
  have cl : IsClosed {z : ℂ | 0 ≤ z.re} := isClosed_le continuous_const continuous_re
  have cre : Continuous fun c : ℂ => 2 * (c ^ 2).re := by fun_prop
  have cont : ContinuousOn E {z | 0 ≤ z.re} := by
    have c1 : ContinuousOn E ({z | 0 ≤ z.re} ∩ {c | k ≤ 2 * (c ^ 2).re}) := (h.cA.congr E1).mono fun c hc =>
      ⟨lt_of_le_of_ne hc.1 fun e => by have h2 : k ≤ _ := hc.2; rw [re_sq, ← e] at h2; nlinarith [sq_nonneg c.im], hc.2⟩
    have cS : ContinuousOn (fun c : ℂ => csq (k - c ^ 2)) ({z | 0 ≤ z.re} ∩ {c | 2 * (c ^ 2).re ≤ k}) :=
      fun c hc => (dS hc.2).continuousAt.continuousWithinAt
    have c2 : ContinuousOn E ({z | 0 ≤ z.re} ∩ {c | 2 * (c ^ 2).re ≤ k}) := by
      refine ContinuousOn.congr ?_ fun c hc => E2 c hc.1 hc.2
      --> ⊢ ContinuousOn (fun c => Φ c (csq (↑k - c ^ 2))) ({z | 0 ≤ z.re} ∩ {c | 2 * (c ^ 2).re ≤ k})
      refine ContinuousOn.div (.add (.mul (.sub (by fun_prop) (.div (by fun_prop) (by fun_prop) fun c hc => ne hs hc.1))
        (h.cA.comp cS fun c hc => mem hc.2)) (cT.comp cS fun c hc => mem hc.2)) (by fun_prop)
        fun c hc => ne hg (ge (mem hc.2) (ci c))
    exact (c1.union_of_isClosed c2 (cl.inter (isClosed_le continuous_const cre))
      (cl.inter (isClosed_le cre continuous_const))).mono fun c hc => (le_total k _).imp (⟨hc, ·⟩) (⟨hc, ·⟩)
  refine ⟨E, ⟨cont, ?_⟩, ?_, E1, ?_⟩
  --> ⊢ ∀ (z : ℂ), 0 < z.re → DifferentiableAt ℂ E z
  · have d1 : ∀ c : ℂ, 0 < c.re → 2 * (c ^ 2).re ≠ k → DifferentiableAt ℂ E c := fun c h1 h2 => by
      --> c : ℂ;  h1 : 0 < c.re;  h2 : 2 * (c ^ 2).re ≠ k  ⊢ DifferentiableAt ℂ E c
      rcases h2.lt_or_gt with h2 | h2
      --> h2 : 2 * (c ^ 2).re < k
      · have d := dS h2.le
        --> d : DifferentiableAt ℂ (fun c => csq (↑k - c ^ 2)) c
        have mm : csq (k - c ^ 2) ∈ Om' k := ⟨(mem h2.le).1, by rw [csq_sq, sub_re, ofReal_re]; /-> ⊢ k < 2 * (k - (c ^ 2).re) -/ linarith⟩
        have : DifferentiableAt ℂ (fun c => Φ c (csq (k - c ^ 2))) c :=
          .fun_div (.fun_add (.fun_mul (.fun_sub (by fun_prop) (.fun_div (by fun_prop) (by fun_prop) (ne hs h1.le)))
            ((h.dA _ mm).comp c d)) ((dT _ mm).comp c d)) (by fun_prop) (ne hg (ge (mem h2.le) (ci c)))
        refine this.congr_of_eventuallyEq ?_
        --> ⊢ E =ᶠ[𝓝 c] fun c => Φ c (csq (↑k - c ^ 2))
        filter_upwards [hp_nhds' h1, (isOpen_lt cre continuous_const).mem_nhds h2] with z z1 z2
        --> z : ℂ;  z1 : 0 ≤ z.re;  z2 : 2 * (z ^ 2).re < k  ⊢ E z = Φ z (csq (↑k - z ^ 2))
        exact E2 z z1 (le_of_lt z2)
      --> h2 : k < 2 * (c ^ 2).re
      · exact (h.dA c ⟨h1, h2⟩).congr_of_eventuallyEq
          (mem_of_superset (Om'_open.mem_nhds ⟨h1, h2⟩) fun z hz => E1 z (Om'_sub hz))
    have := glue (f := fun z => E (csq z)) isOpen_slitPlane (k / 2)
      (cont.comp (fun z hz => (csq_diff hz).continuousAt.continuousWithinAt) fun z _ => csq_re z)
      fun z hz h0 => (d1 _ (csq_pos hz) (by rw [csq_sq]; contrapose! h0; linarith)).comp z (csq_diff hz)
    --> this : DifferentiableOn ℂ (fun z => E (csq z)) slitPlane
    intro z hz
    --> z : ℂ;  hz : 0 < z.re
    refine ((this.differentiableAt (isOpen_slitPlane.mem_nhds (sq_slit.2 hz.ne'))).comp z
      (f := fun z => z ^ 2) (by fun_prop)).congr_of_eventuallyEq ?_
    --> ⊢ E =ᶠ[𝓝 z] (fun z => E (csq z)) ∘ fun z => z ^ 2
    filter_upwards [hp_nhds hz] with w hw
    --> w : ℂ;  hw : 0 < w.re  ⊢ E w = ((fun z => E (csq z)) ∘ fun z => z ^ 2) w
    simp [csq_of_sq hw]
  --> ⊢ ∃ M, ∀ (z : ℂ), 0 ≤ z.re → ‖E z‖ ≤ M
  · obtain ⟨C, C0, hC⟩ := circ_bound ha hg hk
    --> C : ℝ;  C0 : 0 ≤ C
    --> hC : ∀ (S c : ℂ), S ^ 2 + c ^ 2 = ↑k → 0 ≤ (c - S).re → ‖c‖ ≤ C * ‖c - S + ↑g‖ ∧ ‖↑a - S‖ ≤ C * ‖c - S + ↑g‖
    obtain ⟨M, M0, hM⟩ := h.bdd
    --> M : ℝ;  M0 : 0 ≤ M;  hM : ∀ c ∈ Om k, ‖A c‖ ≤ M ∧ ‖N c‖ ≤ M * ‖c‖
    refine bdd_of_far cl cont.norm (R := 2 * a + 2 * √k) (C := M + 8 * M) fun c h1 hR => ?_
    --> c : ℂ;  h1 : c ∈ {z | 0 ≤ z.re};  hR : 2 * a + 2 * √k ≤ ‖c‖  ⊢ ‖E c‖ ≤ M + 8 * M
    have sk := Real.sqrt_nonneg k
    --> sk : 0 ≤ √k
    rcases le_total k (2 * (c ^ 2).re) with h2 | h2
    --> h2 : k ≤ 2 * (c ^ 2).re
    · have hc : c ∈ Om k := ⟨lt_of_le_of_ne h1 fun e => by rw [re_sq, ← e] at h2; nlinarith [sq_nonneg c.im], h2⟩
      rw [E1 c hc]; /-> ⊢ ‖A c‖ ≤ M + 8 * M -/ linarith [(hM c hc).1]
    --> h2 : 2 * (c ^ 2).re ≤ k
    have hS := mem h2
    --> hS : csq (↑k - c ^ 2) ∈ Om k
    have e := ci c
    --> e : csq (↑k - c ^ 2) ^ 2 + c ^ 2 = ↑k
    rw [E2 c h1 h2]
    --> ⊢ ‖Φ c (csq (↑k - c ^ 2))‖ ≤ M + 8 * M
    generalize csq (k - c ^ 2) = S at hS e
    --> S : ℂ;  hS : S ∈ Om k;  e : S ^ 2 + c ^ 2 = ↑k  ⊢ ‖Φ c S‖ ≤ M + 8 * M
    have n0 := circ_norm hk.le e
    --> n0 : ‖c‖ ≤ ‖S‖ + √k
    obtain ⟨n1, n2⟩ := norm_add_real (ge hS e) hg.le
    --> n1 : ‖S - c‖ ≤ ‖S - c + ↑g‖;  n2 : g ≤ ‖S - c + ↑g‖
    have n3 := norm_sub_norm_le S a
    --> n3 : ‖S‖ - ‖↑a‖ ≤ ‖S - ↑a‖
    have n4 := norm_sub_le (a : ℂ) c
    --> n4 : ‖↑a - c‖ ≤ ‖↑a‖ + ‖c‖
    rw [Complex.norm_of_nonneg ha.le] at n3 n4
    --> n3 : ‖S‖ - a ≤ ‖S - ↑a‖;  n4 : ‖↑a - c‖ ≤ a + ‖c‖
    have n5 : ‖a - c‖ ≤ 6 * ‖S - a‖ := by linarith
    have n6 : ‖S‖ ≤ 2 * ‖S - a‖ := by linarith
    have p : 0 < ‖S - c + g‖ * ‖S - a‖ := mul_pos (by linarith) (by linarith)
    have b := norm_sub_le_of_le (norm_mul_le_of_le (norm_mul_le_of_le n5 n1) (hM S hS).1)
      (norm_mul_le_of_le ((Complex.norm_of_nonneg hg.le).trans_le n2) ((hM S hS).2.trans (mul_le_mul_of_nonneg_left n6 M0)))
    --> b : ‖(↑a - c) * (S - c) * A S - ↑g * N S‖ ≤ 6 * ‖S - ↑a‖ * ‖S - c + ↑g‖ * M + ‖S - c + ↑g‖ * (M * (2 * ‖S - ↑a‖))
    rw [← eΦ hS h1 e, norm_mul, norm_mul] at b
    --> b : ‖S - c + ↑g‖ * ‖S - ↑a‖ * ‖Φ c S‖ ≤ 6 * ‖S - ↑a‖ * ‖S - c + ↑g‖ * M + ‖S - c + ↑g‖ * (M * (2 * ‖S - ↑a‖))
    refine le_of_mul_le_mul_left (b.trans ?_) p
    --> ⊢ 6 * ‖S - ↑a‖ * ‖S - c + ↑g‖ * M + ‖S - c + ↑g‖ * (M * (2 * ‖S - ↑a‖)) ≤ ‖S - c + ↑g‖ * ‖S - ↑a‖ * (M + 8 * M)
    nlinarith [mul_nonneg p.le M0]
  --> ⊢ ∀ S ∈ Om k, ∀ (c : ℂ), 0 ≤ c.re → S ^ 2 + c ^ 2 = ↑k → (S - c + ↑g) * (S - ↑a) * E c = (↑a - c) * (S - c) * A S - ↑g * N S
  · intro S hS c hc e
    --> S : ℂ;  hS : S ∈ Om k;  c : ℂ;  hc : 0 ≤ c.re;  e : S ^ 2 + c ^ 2 = ↑k
    have e' := congrArg re e
    --> e' : (S ^ 2 + c ^ 2).re = (↑k).re
    rw [add_re, ofReal_re] at e'
    --> e' : (S ^ 2).re + (c ^ 2).re = k
    rw [E2 c hc (by linarith [hS.2]), ← eq_sub_of_add_eq e, csq_of_sq hS.1, eΦ hS hc e]

theorem RH.ground (hs : 0 < s) (hsa : s < a) (hg : 0 < g) (ek : k = a ^ 2 + s ^ 2) (h : RH a g s k A N) :
    Ground a g (-k / 2) := by
  have ha := hs.trans hsa
  --> ha : 0 < a
  have hk : 0 < k := by rw [ek]; positivity
  obtain ⟨E, hE, ⟨M1, b1⟩, E1, E2⟩ := h.extend hs hsa hg ek
  --> E : ℂ → ℂ;  hE : HP E;  M1 : ℝ;  b1 : ∀ (z : ℂ), 0 ≤ z.re → ‖E z‖ ≤ M1;  E1 : ∀ c ∈ Om k, E c = A c
  --> E2 : ∀ S ∈ Om k, ∀ (c : ℂ), 0 ≤ c.re → S ^ 2 + c ^ 2 = ↑k → (S - c + ↑g) * (S - ↑a) * E c = (↑a - c) * (S - c) * A S - ↑g * N S
  obtain ⟨B, hB, ⟨M2, b2⟩, B1⟩ := h.diag ha hg hk
  --> B : ℂ → ℂ;  hB : HP B
  --> B1 : ∀ (S c : ℂ), S ^ 2 + c ^ 2 = ↑k → 0 ≤ c.re + S.re → 0 ≤ c.re - S.re → (c - S + ↑g) * B (c + S) = (↑a - S) * A c + N c
  --> M2 : ℝ;  b2 : ∀ (z : ℂ), 0 ≤ z.re → ‖B z‖ ≤ M2
  have ma : (a : ℂ) ∈ Om k := ⟨ha, by rw [re_sq]; simp; /-> ⊢ k ≤ 2 * a ^ 2 -/ nlinarith⟩
  suffices H : ∃ f G, BS a g k f G by
    --> H : ∃ f G, BS a g k f G
    obtain ⟨f, G, H⟩ := H
    --> f G : ℝ → ℝ;  H : BS a g k f G
    exact H.ground ha hg.le (by nlinarith)
  refine bs_of_laplace ha hk hE hB b1 b2 (by rw [E1 _ ma]; exact h.ne) (fun p r hr e => ?_) fun p r hr e => ?_
  --> p r : ℝ;  hr : 0 < r;  e : r ^ 2 = p ^ 2 + k
  --> ⊢ (↑r - ↑a) * (E (↑p * I) + E (-↑p * I)) = 2 * ↑a * E ↑r - ↑g * (B (↑r + ↑p * I) + B (↑r + -↑p * I))
  · have key : ∀ p : ℝ, r ^ 2 = p ^ 2 + k → (r - a) * E (p * I) = (a - p * I) * E r - g * B (r + p * I) := fun p e => by
      --> e✝ : r ^ 2 = p✝ ^ 2 + k  ⊢ (↑r - ↑a) * E (↑p * I) = (↑a - ↑p * I) * E ↑r - ↑g * B (↑r + ↑p * I)
      have ci : (p * I) ^ 2 + r ^ 2 = k := by
        rw [← ofReal_pow, e, mul_pow, I_sq]; push_cast; /-> ⊢ ↑p ^ 2 * -1 + (↑p ^ 2 + ↑k) = ↑k -/ ring
      have m := mem_Om hk ci (by simpa using hr.le) (by simpa using hr.le)
      --> m : ↑r ∈ Om k
      rw [E1 _ m]
      --> ⊢ (↑r - ↑a) * E (↑p * I) = (↑a - ↑p * I) * A ↑r - ↑g * B (↑r + ↑p * I)
      apply mul_left_cancel₀ (ne_of_re (z := r - p * I + g) (by simp; /-> ⊢ 0 < r + g -/ linarith))
      --> ⊢ (↑r - ↑p * I + ↑g) * ((↑r - ↑a) * E (↑p * I)) = (↑r - ↑p * I + ↑g) * ((↑a - ↑p * I) * A ↑r - ↑g * B (↑r + ↑p * I))
      linear_combination E2 r m (p * I) (by simp) ((add_comm _ _).trans ci) + g * B1 _ _ ci (by simpa using hr.le) (by simpa using hr.le)
    have k2 := key (-p) (by rwa [neg_sq])
    --> k2 : (↑r - ↑a) * E (↑(-p) * I) = (↑a - ↑(-p) * I) * E ↑r - ↑g * B (↑r + ↑(-p) * I)
    push_cast at k2
    --> k2 : (↑r - ↑a) * E (-↑p * I) = (↑a - -↑p * I) * E ↑r - ↑g * B (↑r + -↑p * I)
    linear_combination key p e + k2
  --> p r : ℝ;  hr : 0 < r;  e : r ^ 2 = p ^ 2 + k / 2
  --> ⊢ ↑g * ((2 * ↑r + ↑g) * (B (2 * ↑p * I) + B (-(2 * ↑p) * I))) = ↑g * (2 * ↑a * (E (↑r + ↑p * I) + E (↑r + -↑p * I)))
  · have key : ∀ p : ℝ, r ^ 2 = p ^ 2 + k / 2 → (p * I - r) ^ 2 + (r + p * I) ^ 2 = k ∧ r + p * I ∈ Om k ∧
        (2 * r + g) * B (2 * p * I) = (a - (p * I - r)) * A (r + p * I) + N (r + p * I) := fun p e => by
      --> e✝ : r ^ 2 = p✝ ^ 2 + k / 2
      --> ⊢ (↑p * I - ↑r) ^ 2 + (↑r + ↑p * I) ^ 2 = ↑k ∧ ↑r + ↑p * I ∈ Om k ∧ (2 * ↑r + ↑g) * B (2 * ↑p * I) = (↑a - (↑p * I - ↑r)) * A (↑r + ↑p * I) + N (↑r + ↑p * I)
      have ci : (p * I - r) ^ 2 + (r + p * I) ^ 2 = k := by
        have := congrArg ofReal e; push_cast at this
        --> this : ↑r ^ 2 = ↑p ^ 2 + ↑k / 2
        linear_combination 2 * this + 2 * p ^ 2 * I_sq
      refine ⟨ci, mem_Om hk ci (by simp) (by simpa using hr.le), ?_⟩
      --> ⊢ (2 * ↑r + ↑g) * B (2 * ↑p * I) = (↑a - (↑p * I - ↑r)) * A (↑r + ↑p * I) + N (↑r + ↑p * I)
      rw [← B1 _ _ ci (by simp) (by simpa using hr.le)]; /-> ⊢ (2 * ↑r + ↑g) * B (2 * ↑p * I) = (↑r + ↑p * I - (↑p * I - ↑r) + ↑g) * B (↑r + ↑p * I + (↑p * I - ↑r)) -/ congr 2 <;> ring
    obtain ⟨ci, m1, k1⟩ := key p e
    --> ci : (↑p * I - ↑r) ^ 2 + (↑r + ↑p * I) ^ 2 = ↑k;  m1 : ↑r + ↑p * I ∈ Om k
    --> k1 : (2 * ↑r + ↑g) * B (2 * ↑p * I) = (↑a - (↑p * I - ↑r)) * A (↑r + ↑p * I) + N (↑r + ↑p * I)
    obtain ⟨-, m2, k2⟩ := key (-p) (by rwa [neg_sq])
    --> m2 : ↑r + ↑(-p) * I ∈ Om k
    --> k2 : (2 * ↑r + ↑g) * B (2 * ↑(-p) * I) = (↑a - (↑(-p) * I - ↑r)) * A (↑r + ↑(-p) * I) + N (↑r + ↑(-p) * I)
    push_cast at m2 k2
    --> m2 : ↑r + -↑p * I ∈ Om k
    --> k2 : (2 * ↑r + ↑g) * B (2 * -↑p * I) = (↑a - (-↑p * I - ↑r)) * A (↑r + -↑p * I) + N (↑r + -↑p * I)
    rw [E1 _ m1, E1 _ m2, ← mul_neg]
    --> ⊢ ↑g * ((2 * ↑r + ↑g) * (B (2 * ↑p * I) + B (2 * -↑p * I))) = ↑g * (2 * ↑a * (A (↑r + ↑p * I) + A (↑r + -↑p * I)))
    linear_combination g * k1 + g * k2 + h.jump _ m1 _ m2 (by linear_combination ci) + h.jump _ m2 _ m1 (by linear_combination ci)

/-- Without repulsion. -/
theorem ground_free (ha : 0 < a) : Ground a 0 (-(2 * a ^ 2) / 2) := by
  have hk : 0 < 2 * a ^ 2 := by positivity
  have h1 : HP fun _ => 1 := ⟨continuousOn_const, fun _ _ => differentiableAt_const _⟩
  --> h1 : HP fun x => 1
  suffices H : ∃ f G, BS a 0 (2 * a ^ 2) f G by
    --> H : ∃ f G, BS a 0 (2 * a ^ 2) f G
    obtain ⟨f, G, H⟩ := H
    --> f G : ℝ → ℝ;  H : BS a 0 (2 * a ^ 2) f G
    exact H.ground ha le_rfl (by nlinarith)
  refine bs_of_laplace ha hk (h1.div_add (w := a) ha) h1 (M := 1 / a) (N := 1) (fun z hz => ?_) (by simp)
    (by simpa using ha.ne') (fun p r hr e => ?_) (by simp)
  --> z : ℂ;  hz : 0 ≤ z.re  ⊢ ‖1 / (z + ↑a)‖ ≤ 1 / a
  · rw [norm_div, norm_one]; gcongr; /-> ⊢ a ≤ ‖z + ↑a‖ -/ exact (norm_add_real hz ha.le).2
  --> p r : ℝ;  hr : 0 < r;  e : r ^ 2 = p ^ 2 + 2 * a ^ 2
  --> ⊢ (↑r - ↑a) * (1 / (↑p * I + ↑a) + 1 / (-↑p * I + ↑a)) = 2 * ↑a * (1 / (↑r + ↑a)) - ↑0 * (1 + 1)
  · have n1 := ne_of_re (z := p * I + a) (by simpa)
    --> n1 : ↑p * I + ↑a ≠ 0
    have n2 := ne_of_re (z := -p * I + a) (by simpa)
    --> n2 : -↑p * I + ↑a ≠ 0
    have n3 := ne_of_re (z := r + a) (by simp; /-> ⊢ 0 < r + a -/ linarith)
    --> n3 : ↑r + ↑a ≠ 0
    have := congrArg ofReal e; push_cast at this
    --> this : ↑r ^ 2 = ↑p ^ 2 + 2 * ↑a ^ 2
    rw [ofReal_zero, zero_mul, sub_zero, div_add_div _ _ n1 n2, ← mul_div_assoc, ← mul_div_assoc,
      div_eq_div_iff (mul_ne_zero n1 n2) n3]
    --> ⊢ (↑r - ↑a) * (1 * (-↑p * I + ↑a) + (↑p * I + ↑a) * 1) * (↑r + ↑a) = 2 * ↑a * 1 * ((↑p * I + ↑a) * (-↑p * I + ↑a))
    linear_combination 2 * a * this + 2 * a * p ^ 2 * I_sq

end Hy
end
end

section

/-! ## The scalar Wiener–Hopf splitting -/
noncomputable section
namespace Hy
open MeasureTheory Complex Filter Topology Set
open scoped Real

lemma log_int : Integrable fun t : ℝ => Real.log (1 + |t|) * (1 + t ^ 2)⁻¹ := by
  refine ((integrable_one_add_norm (E := ℝ) (μ := volume) (r := 3 / 2) (by simp; norm_num)).const_mul 4).mono'
    (Measurable.aestronglyMeasurable (by fun_prop)) (ae_of_all _ fun t => ?_)
  --> t : ℝ  ⊢ ‖Real.log (1 + |t|) * (1 + t ^ 2)⁻¹‖ ≤ 4 * (1 + ‖t‖) ^ (-(3 / 2))
  have p : 0 < 1 + |t| := by positivity
  have l0 : 0 ≤ Real.log (1 + |t|) := Real.log_nonneg (by simp)
  rw [Real.norm_of_nonneg (by positivity), Real.norm_eq_abs, show (-(3 / 2) : ℝ) = 1 / 2 - 2 by norm_num, Real.rpow_sub p, Real.rpow_two]
  --> ⊢ Real.log (1 + |t|) * (1 + t ^ 2)⁻¹ ≤ 4 * ((1 + |t|) ^ (1 / 2) / (1 + |t|) ^ 2)
  calc _ ≤ (1 + |t|) ^ (1 / 2 : ℝ) / (1 / 2) * ((1 + |t|) ^ 2 / 2)⁻¹ := by
        gcongr
        --> ⊢ Real.log (1 + |t|) ≤ (1 + |t|) ^ (1 / 2) / (1 / 2)
        · exact Real.log_le_rpow_div p.le (by norm_num)
        --> ⊢ (1 + |t|) ^ 2 / 2 ≤ 1 + t ^ 2
        · nlinarith [sq_abs t, sq_nonneg (1 - |t|)]
    _ = _ := by field_simp; /-> ⊢ 2 ^ 2 = 4 -/ ring

variable {k C : ℝ} {ψ : ℝ → ℝ}

lemma log_poisson (hk : 0 < k) (cψ : Continuous ψ) (hb : ∀ v, |ψ v| ≤ Real.log (k + |v|) / 4 + C) :
    ∃ D, ∀ x y R : ℝ, 0 < x → x ≤ R → |y| ≤ R → Integrable (fun v => |ψ v| * (x / ((v - y) ^ 2 + x ^ 2))) ∧
      ∫ v, |ψ v| * (x / ((v - y) ^ 2 + x ^ 2)) ≤ π * (Real.log (k + R) / 4 + D) := by
  refine ⟨C + (∫ t : ℝ, Real.log (1 + |t|) * (1 + t ^ 2)⁻¹) / 4 / π, fun x y R hx h1 h2 => ?_⟩
  --> x y R : ℝ;  hx : 0 < x;  h1 : x ≤ R;  h2 : |y| ≤ R
  --> ⊢ … ∧ … ≤ π * (Real.log (k + R) / 4 + (C + (∫ (t : ℝ), Real.log (1 + |t|) * (1 + t ^ 2)⁻¹) / 4 / π))
  have hR := hx.trans_le h1
  --> hR : 0 < R
  have i0 := integrable_inv_one_add_sq.const_mul (Real.log (k + R) / 4 + C)
  --> i0 : Integrable (fun x => (Real.log (k + R) / 4 + C) * (1 + x ^ 2)⁻¹) volume
  set F := fun t : ℝ => (Real.log (k + R) / 4 + C) * (1 + t ^ 2)⁻¹ + Real.log (1 + |t|) * (1 + t ^ 2)⁻¹ / 4 with hF
  have i1 : Integrable F := i0.add (log_int.div_const 4)
  have i2 := ((i1.comp_div hx.ne').comp_sub_right y).div_const x
  --> i2 : Integrable (fun x_1 => F ((x_1 - y) / x) / x) volume
  have b : ∀ v, |ψ v| * (x / ((v - y) ^ 2 + x ^ 2)) ≤ F ((v - y) / x) / x := fun v => by
    --> v : ℝ  ⊢ |ψ v| * (x / ((v - y) ^ 2 + x ^ 2)) ≤ F ((v - y) / x) / x
    obtain ⟨t, rfl⟩ : ∃ t, v = y + x * t := ⟨(v - y) / x, by field_simp; /-> ⊢ v = y + (v - y) -/ ring⟩
    --> ⊢ |ψ (y + x * t)| * (x / ((y + x * t - y) ^ 2 + x ^ 2)) ≤ F ((y + x * t - y) / x) / x
    have l : Real.log (k + |y + x * t|) ≤ Real.log (k + R) + Real.log (1 + |t|) := by
      rw [← Real.log_mul (by positivity) (by positivity)]
      --> ⊢ Real.log (k + |y + x * t|) ≤ Real.log ((k + R) * (1 + |t|))
      refine Real.log_le_log (by positivity) ?_
      --> ⊢ k + |y + x * t| ≤ (k + R) * (1 + |t|)
      have := abs_add_le y (x * t)
      --> this : |y + x * t| ≤ |y| + |x * t|
      rw [abs_mul, abs_of_pos hx] at this
      --> this : |y + x * t| ≤ |y| + x * |t|
      nlinarith [abs_nonneg t]
    rw [add_sub_cancel_left, mul_div_cancel_left₀ _ hx.ne']
    --> ⊢ |ψ (y + x * t)| * (x / ((x * t) ^ 2 + x ^ 2)) ≤ F t / x
    calc _ ≤ ((Real.log (k + R) + Real.log (1 + |t|)) / 4 + C) * (x / ((x * t) ^ 2 + x ^ 2)) := by
          gcongr; /-> ⊢ |ψ (y + x * t)| ≤ (Real.log (k + R) + Real.log (1 + |t|)) / 4 + C -/ linarith [hb (y + x * t)]
      _ = _ := by simp only [hF]; field_simp; /-> ⊢ (Real.log (k + R) + Real.log (1 + |t|) + 4 * C) * (1 + t ^ 2) = (t ^ 2 + 1) * (Real.log (k + R) + 4 * C + Real.log (1 + |t|)) -/ ring
  have i3 : Integrable (fun v => |ψ v| * (x / ((v - y) ^ 2 + x ^ 2))) :=
    i2.mono' (Measurable.aestronglyMeasurable (by fun_prop)) (ae_of_all _ fun v => by
      --> v : ℝ  ⊢ ‖|ψ v| * (x / ((v - y) ^ 2 + x ^ 2))‖ ≤ F ((v - y) / x) / x
      rw [Real.norm_of_nonneg (by positivity)]; /-> ⊢ |ψ v| * (x / ((v - y) ^ 2 + x ^ 2)) ≤ F ((v - y) / x) / x -/ exact b v)
  refine ⟨i3, (integral_mono i3 i2 b).trans (le_of_eq ?_)⟩
  --> ⊢ ∫ (x_1 : ℝ), F ((x_1 - y) / x) / x = …
  rw [integral_div, integral_sub_right_eq_self (fun v => F (v / x)), Measure.integral_comp_div F, hF,
    integral_add i0 (log_int.div_const 4), integral_const_mul, integral_univ_inv_one_add_sq, integral_div, abs_of_pos hx, smul_eq_mul]
  --> ⊢ x * ((Real.log (k + R) / 4 + C) * π + (∫ (a : ℝ), Real.log (1 + |a|) * (1 + a ^ 2)⁻¹) / 4) / x = …
  generalize ∫ t : ℝ, Real.log (1 + |t|) * (1 + t ^ 2)⁻¹ = J
  --> J : ℝ
  --> ⊢ x * ((Real.log (k + R) / 4 + C) * π + J / 4) / x = π * (Real.log (k + R) / 4 + (C + J / 4 / π))
  field_simp; /-> ⊢ (Real.log (k + R) + 4 * C) * π + J = Real.log (k + R) * π + (4 * C * π + J) -/ ring

lemma ker_ne {z : ℂ} (hz : 0 < z.re) (v : ℝ) : z + v * I ≠ 0 ∧ z - v * I ≠ 0 :=
  ⟨ne_of_re (by simpa), ne_of_re (by simpa)⟩
lemma ker_fac (z : ℂ) (v : ℝ) : z ^ 2 + v ^ 2 = (z + v * I) * (z - v * I) := by linear_combination v ^ 2 * I_sq

lemma ker_val {z : ℂ} (hz : 0 < z.re) : Integrable (fun v : ℝ => z / (z ^ 2 + v ^ 2)) ∧ ∫ v : ℝ, z / (z ^ 2 + v ^ 2) = π := by
  have h1 : HP fun w => z * (w + z - 2 * z.im * I) := ⟨by fun_prop, fun _ _ => by fun_prop⟩
  have h2 := h1.div_add hz
  --> h2 : HP fun z_1 => z * (z_1 + z - 2 * ↑z.im * I) / (z_1 + z)
  have b : ∀ w : ℂ, 0 ≤ w.re → ‖z * (w + z - 2 * z.im * I) / (w + z)‖ ≤ ‖z‖ * (‖(1 : ℂ)‖ + ‖2 * z.im * I‖ / z.re) := fun w hw => by
    --> w : ℂ;  hw : 0 ≤ w.re
    --> ⊢ ‖z * (w + z - 2 * ↑z.im * I) / (w + z)‖ ≤ ‖z‖ * (‖1‖ + ‖2 * ↑z.im * I‖ / z.re)
    rw [mul_div_assoc, sub_div, div_self (ne_of_re (by rw [add_re]; /-> ⊢ 0 < w.re + z.re -/ linarith))]
    --> ⊢ ‖z * (1 - 2 * ↑z.im * I / (w + z))‖ ≤ ‖z‖ * (‖1‖ + ‖2 * ↑z.im * I‖ / z.re)
    refine norm_mul_le_of_le le_rfl (norm_sub_le_of_le le_rfl ?_)
    --> ⊢ ‖2 * ↑z.im * I / (w + z)‖ ≤ ‖2 * ↑z.im * I‖ / z.re
    rw [norm_div]; gcongr; /-> ⊢ z.re ≤ ‖w + z‖ -/ exact le_trans (by simpa) (re_le_norm _)
  have p := h2.poisson b hz z.im
  --> p : ∫ (q : ℝ), ((q - z.im) ^ 2 + z.re ^ 2)⁻¹ • (z * (↑q * I + z - 2 * ↑z.im * I) / (↑q * I + z)) = (π / z.re) • (z * (↑z.re + ↑z.im * I + z - 2 * ↑z.im * I) / (↑z.re + ↑z.im * I + z))
  have i := poisson_int h2.axis (fun q => b _ (by simp)) hz z.im
  --> i : Integrable (fun q => ((q - z.im) ^ 2 + z.re ^ 2)⁻¹ • (z * (↑q * I + z - 2 * ↑z.im * I) / (↑q * I + z))) volume
  have e : ∀ q : ℝ, ((q - z.im) ^ 2 + z.re ^ 2)⁻¹ • (z * (q * I + z - 2 * z.im * I) / (q * I + z)) = z / (z ^ 2 + q ^ 2) := fun q => by
    --> q : ℝ
    --> ⊢ ((q - z.im) ^ 2 + z.re ^ 2)⁻¹ • (z * (↑q * I + z - 2 * ↑z.im * I) / (↑q * I + z)) = z / (z ^ 2 + ↑q ^ 2)
    obtain ⟨n1, n2⟩ := ker_ne hz q
    --> n1 : z + ↑q * I ≠ 0;  n2 : z - ↑q * I ≠ 0
    rw [inv_smul_eq_iff₀ (by positivity), real_smul, ker_fac, add_comm (q * I),
      show (((q - z.im) ^ 2 + z.re ^ 2 : ℝ) : ℂ) = (z + q * I - 2 * z.im * I) * (z - q * I) by
        apply Complex.ext <;> simp [sq] <;> ring]
    --> ⊢ z * (z + ↑q * I - 2 * ↑z.im * I) / (z + ↑q * I) = (z + ↑q * I - 2 * ↑z.im * I) * (z - ↑q * I) * (z / ((z + ↑q * I) * (z - ↑q * I)))
    field_simp
  simp only [e] at p i
  --> p : ∫ (q : ℝ), z / (z ^ 2 + ↑q ^ 2) = …;  i : Integrable (fun q => z / (z ^ 2 + ↑q ^ 2)) volume
  refine ⟨i, ?_⟩
  --> ⊢ ∫ (v : ℝ), z / (z ^ 2 + ↑v ^ 2) = ↑π
  rw [p, re_add_im, show z + z - 2 * z.im * I = 2 * z.re by apply Complex.ext <;> simp <;> ring, real_smul]
  --> ⊢ ↑(π / z.re) * (z * (2 * ↑z.re) / (z + z)) = ↑π
  have := ne_of_re hz
  --> this : z ≠ 0
  have : (z.re : ℂ) ≠ 0 := by simpa using hz.ne'
  rw [← two_mul]; push_cast; /-> ⊢ ↑π / ↑z.re * (z * (2 * ↑z.re) / (2 * z)) = ↑π -/ field_simp

lemma ker_re {z : ℂ} (hz : 0 < z.re) (v : ℝ) :
    (z / (z ^ 2 + v ^ 2)).re = (z.re / ((v - -z.im) ^ 2 + z.re ^ 2) + z.re / ((v - z.im) ^ 2 + z.re ^ 2)) / 2 ∧
    ‖z / (z ^ 2 + v ^ 2)‖ ≤ ‖z‖ / z.re * (z / (z ^ 2 + v ^ 2)).re := by
  obtain ⟨n1, n2⟩ := ker_ne hz v
  --> n1 : z + ↑v * I ≠ 0;  n2 : z - ↑v * I ≠ 0
  have e : (z / (z ^ 2 + v ^ 2)).re = (z.re / ‖z + v * I‖ ^ 2 + z.re / ‖z - v * I‖ ^ 2) / 2 := by
    rw [show z / (z ^ 2 + v ^ 2) = ((z + v * I)⁻¹ + (z - v * I)⁻¹) / 2 by rw [ker_fac]; field_simp; /-> ⊢ z * 2 = z - ↑v * I + (z + ↑v * I) -/ ring]
    --> ⊢ (((z + ↑v * I)⁻¹ + (z - ↑v * I)⁻¹) / 2).re = (z.re / ‖z + ↑v * I‖ ^ 2 + z.re / ‖z - ↑v * I‖ ^ 2) / 2
    simp [Complex.sq_norm]
  constructor
  --> ⊢ (z / (z ^ 2 + ↑v ^ 2)).re = (z.re / ((v - -z.im) ^ 2 + z.re ^ 2) + z.re / ((v - z.im) ^ 2 + z.re ^ 2)) / 2
  · rw [e]; /-> ⊢ (z.re / ‖z + ↑v * I‖ ^ 2 + z.re / ‖z - ↑v * I‖ ^ 2) / 2 = … -/ congr 3 <;> (rw [Complex.sq_norm, normSq_apply]; simp; ring)
  --> ⊢ ‖z / (z ^ 2 + ↑v ^ 2)‖ ≤ ‖z‖ / z.re * (z / (z ^ 2 + ↑v ^ 2)).re
  · rw [e, ker_fac, norm_div, norm_mul]
    --> ⊢ ‖z‖ / (‖z + ↑v * I‖ * ‖z - ↑v * I‖) ≤ ‖z‖ / z.re * ((z.re / ‖z + ↑v * I‖ ^ 2 + z.re / ‖z - ↑v * I‖ ^ 2) / 2)
    have p1 := norm_pos_iff.2 n1
    --> p1 : 0 < ‖z + ↑v * I‖
    have p2 := norm_pos_iff.2 n2
    --> p2 : 0 < ‖z - ↑v * I‖
    have p3 := norm_pos_iff.2 (ne_of_re hz)
    --> p3 : 0 < ‖z‖
    generalize ‖z + v * I‖ = A at *
    --> A : ℝ;  e : (z / (z ^ 2 + ↑v ^ 2)).re = (z.re / A ^ 2 + z.re / ‖z - ↑v * I‖ ^ 2) / 2;  p1 : 0 < A
    --> ⊢ ‖z‖ / (A * ‖z - ↑v * I‖) ≤ ‖z‖ / z.re * ((z.re / A ^ 2 + z.re / ‖z - ↑v * I‖ ^ 2) / 2)
    generalize ‖z - v * I‖ = B at *
    --> B : ℝ;  p2 : 0 < B;  e : (z / (z ^ 2 + ↑v ^ 2)).re = (z.re / A ^ 2 + z.re / B ^ 2) / 2
    --> ⊢ ‖z‖ / (A * B) ≤ ‖z‖ / z.re * ((z.re / A ^ 2 + z.re / B ^ 2) / 2)
    field_simp; /-> ⊢ A * B * 2 ≤ B ^ 2 + A ^ 2 -/ nlinarith [sq_nonneg (A - B)]

lemma schwarz_cont (hψ : ContDiff ℝ 1 ψ) (ev : ∀ v, ψ (-v) = ψ v) (hi : Integrable fun v => ψ v * (1 + v ^ 2)⁻¹) (z0 : ℂ) :
    ContinuousAt (fun z : ℂ => ∫ v : ℝ, (ψ v - ψ z.im) • (z / (z ^ 2 + v ^ 2))) z0 := by
  have cψ := hψ.continuous
  --> cψ : Continuous ψ
  obtain ⟨R, R1, R2⟩ : ∃ R, 1 ≤ R ∧ ‖z0‖ < R := ⟨‖z0‖ + 1, by simp, by simp⟩
  obtain ⟨L, hL⟩ := (hψ.locallyLipschitz.locallyLipschitzOn (s := Icc (-(2 * R)) (2 * R))).exists_lipschitzOnWith_of_compact isCompact_Icc
  --> L : NNReal;  hL : LipschitzOnWith L ψ (Icc (-(2 * R)) (2 * R))
  obtain ⟨M, hM⟩ := (isCompact_Icc (a := -(2 * R)) (b := 2 * R)).exists_bound_of_continuousOn cψ.continuousOn
  --> M : ℝ;  hM : ∀ x ∈ Icc (-(2 * R)) (2 * R), ‖ψ x‖ ≤ M
  refine continuousAt_of_dominated (bound := fun v => max (L * (1 + (2 * R) ^ 2) * (1 + v ^ 2)⁻¹)
      (2 * R * (‖ψ v * (1 + v ^ 2)⁻¹‖ + M * (1 + v ^ 2)⁻¹)))
    (Eventually.of_forall fun z => Measurable.aestronglyMeasurable (by fun_prop)) ?_
    ((integrable_inv_one_add_sq.const_mul _).sup ((hi.norm.add (integrable_inv_one_add_sq.const_mul M)).const_mul _)) ?_
  --> ⊢ ∀ᶠ (x : ℂ) in 𝓝 z0, ∀ᵐ (a : ℝ), ‖(ψ a - ψ x.im) • (x / (x ^ 2 + ↑a ^ 2))‖ ≤ max (↑L * (1 + (2 * R) ^ 2) * (1 + a ^ 2)⁻¹) (2 * R * (‖ψ a * (1 + a ^ 2)⁻¹‖ + M * (1 + a ^ 2)⁻¹))
  · filter_upwards [(isOpen_lt continuous_norm continuous_const).mem_nhds R2] with z hz
    --> z : ℂ;  hz : ‖z‖ < R  ⊢ ∀ᵐ (a : ℝ), ‖(ψ a - ψ z.im) • (z / (z ^ 2 + ↑a ^ 2))‖ ≤ …
    have hz : ‖z‖ ≤ R := le_of_lt hz
    have hy : |z.im| ≤ 2 * R := by linarith [abs_im_le_norm z]
    refine ae_of_all _ fun v => ?_
    --> v : ℝ
    --> ⊢ ‖(ψ v - ψ z.im) • (z / (z ^ 2 + ↑v ^ 2))‖ ≤ max (↑L * (1 + (2 * R) ^ 2) * (1 + v ^ 2)⁻¹) (2 * R * (‖ψ v * (1 + v ^ 2)⁻¹‖ + M * (1 + v ^ 2)⁻¹))
    rw [norm_smul, norm_div]
    --> ⊢ ‖ψ v - ψ z.im‖ * (‖z‖ / ‖z ^ 2 + ↑v ^ 2‖) ≤ …
    rcases le_total |v| (2 * R) with hv | hv
    --> hv : |v| ≤ 2 * R
    · refine le_max_of_le_left (le_trans (b := (L : ℝ)) ?_ ?_)
      --> ⊢ ‖ψ v - ψ z.im‖ * (‖z‖ / ‖z ^ 2 + ↑v ^ 2‖) ≤ ↑L
      · have l : ∀ v : ℝ, |v| ≤ 2 * R → ‖ψ v - ψ z.im‖ ≤ L * ‖z - v * I‖ := fun v hv =>
          (hL.norm_sub_le (abs_le.1 hv) (abs_le.1 hy)).trans (mul_le_mul_of_nonneg_left
            (le_trans (by simp [abs_sub_comm]) (abs_im_le_norm _)) L.2)
        have l1 := mul_le_mul_of_nonneg_right (l v hv) (norm_nonneg (z + v * I))
        --> l1 : ‖ψ v - ψ z.im‖ * ‖z + ↑v * I‖ ≤ ↑L * ‖z - ↑v * I‖ * ‖z + ↑v * I‖
        have l2 := mul_le_mul_of_nonneg_right (l (-v) (by rwa [abs_neg])) (norm_nonneg (z - v * I))
        --> l2 : ‖ψ (-v) - ψ z.im‖ * ‖z - ↑v * I‖ ≤ ↑L * ‖z - ↑(-v) * I‖ * ‖z - ↑v * I‖
        rw [ev, ofReal_neg, neg_mul, sub_neg_eq_add] at l2
        --> l2 : ‖ψ v - ψ z.im‖ * ‖z - ↑v * I‖ ≤ ↑L * ‖z + ↑v * I‖ * ‖z - ↑v * I‖
        have l3 := mul_le_mul_of_nonneg_left (norm_add_le (z + v * I) (z - v * I)) (norm_nonneg (ψ v - ψ z.im))
        --> l3 : ‖ψ v - ψ z.im‖ * ‖z + ↑v * I + (z - ↑v * I)‖ ≤ ‖ψ v - ψ z.im‖ * (‖z + ↑v * I‖ + ‖z - ↑v * I‖)
        rw [show z + v * I + (z - v * I) = 2 * z by ring, norm_mul, Complex.norm_two] at l3
        --> l3 : ‖ψ v - ψ z.im‖ * (2 * ‖z‖) ≤ ‖ψ v - ψ z.im‖ * (‖z + ↑v * I‖ + ‖z - ↑v * I‖)
        rw [← mul_div_assoc]
        --> ⊢ ‖ψ v - ψ z.im‖ * ‖z‖ / ‖z ^ 2 + ↑v ^ 2‖ ≤ ↑L
        refine div_le_of_le_mul₀ (norm_nonneg _) L.2 ?_
        --> ⊢ ‖ψ v - ψ z.im‖ * ‖z‖ ≤ ↑L * ‖z ^ 2 + ↑v ^ 2‖
        rw [ker_fac, norm_mul]; /-> ⊢ ‖ψ v - ψ z.im‖ * ‖z‖ ≤ ↑L * (‖z + ↑v * I‖ * ‖z - ↑v * I‖) -/ linarith
      --> ⊢ ↑L ≤ ↑L * (1 + (2 * R) ^ 2) * (1 + v ^ 2)⁻¹
      · rw [le_mul_inv_iff₀ (by positivity), ← sq_abs v]; /-> ⊢ ↑L * (1 + |v| ^ 2) ≤ ↑L * (1 + (2 * R) ^ 2) -/ gcongr
    --> hv : 2 * R ≤ |v|
    · refine le_max_of_le_right ?_
      --> ⊢ ‖ψ v - ψ z.im‖ * (‖z‖ / ‖z ^ 2 + ↑v ^ 2‖) ≤ 2 * R * (‖ψ v * (1 + v ^ 2)⁻¹‖ + M * (1 + v ^ 2)⁻¹)
      have l1 := norm_sub_le_of_le (le_refl ‖ψ v‖) (hM _ (abs_le.1 hy))
      --> l1 : ‖ψ v - ψ z.im‖ ≤ ‖ψ v‖ + M
      have l2 : (1 + v ^ 2) / 2 ≤ ‖z ^ 2 + v ^ 2‖ := by
        have := norm_le_add_norm_add ((v : ℂ) ^ 2) (z ^ 2)
        --> this : ‖↑v ^ 2‖ ≤ ‖↑v ^ 2 + z ^ 2‖ + ‖z ^ 2‖
        rw [add_comm _ (z ^ 2), norm_pow, norm_pow, norm_real, Real.norm_eq_abs] at this
        --> this : |v| ^ 2 ≤ ‖z ^ 2 + ↑v ^ 2‖ + ‖z‖ ^ 2
        nlinarith [sq_abs v, norm_nonneg z]
      have := (norm_nonneg _).trans l1
      --> this : 0 ≤ ‖ψ v‖ + M
      calc _ ≤ (‖ψ v‖ + M) * (R / ((1 + v ^ 2) / 2)) := by gcongr
        _ = _ := by rw [norm_mul, Real.norm_of_nonneg (r := (1 + v ^ 2)⁻¹) (by positivity)]; /-> ⊢ (‖ψ v‖ + M) * (R / ((1 + v ^ 2) / 2)) = 2 * R * (‖ψ v‖ * (1 + v ^ 2)⁻¹ + M * (1 + v ^ 2)⁻¹) -/ field_simp
  --> ⊢ ∀ᵐ (a : ℝ), ContinuousAt (fun x => (ψ a - ψ x.im) • (x / (x ^ 2 + ↑a ^ 2))) z0
  · filter_upwards [volume.ae_ne z0.im, volume.ae_ne (-z0.im)] with v h1 h2
    --> v : ℝ;  h1 : v ≠ z0.im;  h2 : v ≠ -z0.im
    --> ⊢ ContinuousAt (fun x => (ψ v - ψ x.im) • (x / (x ^ 2 + ↑v ^ 2))) z0
    have : z0 ^ 2 + v ^ 2 ≠ 0 := by
      rw [ker_fac]
      --> ⊢ (z0 + ↑v * I) * (z0 - ↑v * I) ≠ 0
      refine mul_ne_zero (fun e => h2 ?_) (fun e => h1 ?_) <;> have := congrArg im e <;> simp at this <;> linarith
    fun_prop (disch := assumption)

lemma schwarz_diff (hi : Integrable fun v => ψ v * (1 + v ^ 2)⁻¹) {z : ℂ} (hz : 0 < z.re) :
    DifferentiableAt ℂ (fun z : ℂ => ∫ v : ℝ, ψ v • (z / (z ^ 2 + v ^ 2))) z := by
  have ne : ∀ z : ℂ, 0 < z.re → ∀ t ∈ Icc (0 : ℝ) 1, z ^ 2 * t + (1 - t) ≠ 0 := fun z hz t ht => by
    --> hz✝ : 0 < z✝.re;  t : ℝ;  ht : t ∈ Icc 0 1  ⊢ z ^ 2 * ↑t + (1 - ↑t) ≠ 0
    have := slitPlane_ne_zero (starConvex_one_slitPlane (sq_slit.2 hz.ne') (sub_nonneg.2 ht.2) ht.1 (by ring))
    --> this : (1 - t) • 1 + t • z ^ 2 ≠ 0
    contrapose! this; simp only [real_smul]; push_cast; /-> this : z ^ 2 * ↑t + (1 - ↑t) = 0  ⊢ (1 - ↑t) * 1 + ↑t * z ^ 2 = 0 -/ linear_combination this
  have := (deriv_int (𝕜 := ℂ) hi (t := fun v => (1 + v ^ 2)⁻¹) (Continuous.inv₀ (by fun_prop) fun v => by positivity)
    (fun v => ⟨by positivity, inv_le_one_of_one_le₀ (by nlinarith)⟩) (hp_nhds hz)
    (F := fun z t => z / (z ^ 2 * t + (1 - t))) (F' := fun z t => (1 - t - z ^ 2 * t) / (z ^ 2 * t + (1 - t)) ^ 2)
    (fun z hz => .div (by fun_prop) (by fun_prop) (ne z hz))
    (.div (by fun_prop) (by fun_prop) fun p hp => pow_ne_zero _ (ne _ hp.1 _ hp.2))
    (fun z hz t ht => ((hasDerivAt_id' z).fun_div (((hasDerivAt_pow 2 z).mul_const _).add_const _) (ne z hz t ht)).congr_deriv
      (by congr 1; simp; ring))).differentiableAt
  --> this : DifferentiableAt ℂ (fun y => ∫ (v : ℝ), (ψ v * (1 + v ^ 2)⁻¹) • (y / (y ^ 2 * ↑(1 + v ^ 2)⁻¹ + (1 - ↑(1 + v ^ 2)⁻¹))) ∂volume) z
  refine this.congr_of_eventuallyEq (.of_forall fun z => integral_congr_ae (ae_of_all _ fun v => ?_))
  --> hz : 0 < z✝.re;  this : DifferentiableAt ℂ … z✝;  v : ℝ
  --> ⊢ (fun v => ψ v • (z / (z ^ 2 + ↑v ^ 2))) v = (fun v => (ψ v * (1 + v ^ 2)⁻¹) • (z / (z ^ 2 * ↑(1 + v ^ 2)⁻¹ + (1 - ↑(1 + v ^ 2)⁻¹)))) v
  have n : (1 + v ^ 2 : ℂ) ≠ 0 := by exact_mod_cast (by positivity : 1 + v ^ 2 ≠ 0)
  simp only [real_smul]; push_cast
  --> ⊢ ↑(ψ v) * (z / (z ^ 2 + ↑v ^ 2)) = ↑(ψ v) * (1 + ↑v ^ 2)⁻¹ * (z / (z ^ 2 * (1 + ↑v ^ 2)⁻¹ + (1 - (1 + ↑v ^ 2)⁻¹)))
  rw [show z ^ 2 * (1 + v ^ 2 : ℂ)⁻¹ + (1 - (1 + v ^ 2 : ℂ)⁻¹) = (z ^ 2 + v ^ 2) / (1 + v ^ 2) by field_simp; /-> ⊢ z ^ 2 + (1 + ↑v ^ 2 - 1) = z ^ 2 + ↑v ^ 2 -/ ring]
  --> ⊢ ↑(ψ v) * (z / (z ^ 2 + ↑v ^ 2)) = ↑(ψ v) * (1 + ↑v ^ 2)⁻¹ * (z / ((z ^ 2 + ↑v ^ 2) / (1 + ↑v ^ 2)))
  field_simp

theorem schwarz (hk : 0 < k) (hψ : ContDiff ℝ 1 ψ) (ev : ∀ v, ψ (-v) = ψ v)
    (hb : ∀ v, |ψ v| ≤ Real.log (k + |v|) / 4 + C) (h0 : ∫ v, ψ v * (k / (k ^ 2 + v ^ 2)) = 0) :
    ∃ H : ℂ → ℂ, HP H ∧ H k = 0 ∧ (∀ v : ℝ, H (v * I) + H (-(v * I)) = 2 * ψ v) ∧ ∃ D, ∀ z : ℂ, 0 < z.re →
      |(H z).re| ≤ Real.log (k + ‖z‖) / 4 + D ∧ ‖H z‖ ≤ ‖z‖ / z.re * (Real.log (k + ‖z‖) / 4 + D) := by
  have cψ := hψ.continuous
  --> cψ : Continuous ψ
  have := Real.pi_pos
  --> this : 0 < π
  obtain ⟨D, hD⟩ := log_poisson hk cψ hb
  --> D : ℝ
  --> hD : ∀ (x y R : ℝ), 0 < x → x ≤ R → |y| ≤ R → Integrable (fun v => |ψ v| * (x / ((v - y) ^ 2 + x ^ 2))) volume ∧ ∫ (v : ℝ), |ψ v| * (x / ((v - y) ^ 2 + x ^ 2)) ≤ π * (Real.log (k + R) / 4 + D)
  have hi : Integrable fun v => ψ v * (1 + v ^ 2)⁻¹ :=
    (hD 1 0 1 one_pos le_rfl (by simp)).1.mono' (Measurable.aestronglyMeasurable (by fun_prop)) (ae_of_all _ fun v => by
      --> v : ℝ  ⊢ ‖ψ v * (1 + v ^ 2)⁻¹‖ ≤ |ψ v| * (1 / ((v - 0) ^ 2 + 1 ^ 2))
      rw [norm_mul, Real.norm_of_nonneg (r := (1 + v ^ 2)⁻¹) (by positivity)]; /-> ⊢ ‖ψ v‖ * (1 + v ^ 2)⁻¹ ≤ |ψ v| * (1 / ((v - 0) ^ 2 + 1 ^ 2)) -/ simp [add_comm])
  have k1 : ∀ z : ℂ, 0 < z.re → Integrable (fun v : ℝ => |ψ v| * (z / (z ^ 2 + v ^ 2)).re) ∧
      ∫ v : ℝ, |ψ v| * (z / (z ^ 2 + v ^ 2)).re ≤ π * (Real.log (k + ‖z‖) / 4 + D) := fun z hz => by
    --> z : ℂ;  hz : 0 < z.re
    --> ⊢ Integrable (fun v => |ψ v| * (z / (z ^ 2 + ↑v ^ 2)).re) volume ∧ ∫ (v : ℝ), |ψ v| * (z / (z ^ 2 + ↑v ^ 2)).re ≤ π * (Real.log (k + ‖z‖) / 4 + D)
    have d1 := hD z.re (-z.im) ‖z‖ hz (re_le_norm z) (by simpa using abs_im_le_norm z)
    --> d1 : Integrable (fun v => |ψ v| * (z.re / ((v - -z.im) ^ 2 + z.re ^ 2))) volume ∧ ∫ (v : ℝ), |ψ v| * (z.re / ((v - -z.im) ^ 2 + z.re ^ 2)) ≤ π * (Real.log (k + ‖z‖) / 4 + D)
    have d2 := hD z.re z.im ‖z‖ hz (re_le_norm z) (abs_im_le_norm z)
    --> d2 : Integrable (fun v => |ψ v| * (z.re / ((v - z.im) ^ 2 + z.re ^ 2))) volume ∧ ∫ (v : ℝ), |ψ v| * (z.re / ((v - z.im) ^ 2 + z.re ^ 2)) ≤ π * (Real.log (k + ‖z‖) / 4 + D)
    simp only [(ker_re hz _).1, ← mul_div_assoc _ _ (2 : ℝ), mul_add |ψ _|]
    --> ⊢ Integrable (fun v => (|ψ v| * (z.re / ((v - -z.im) ^ 2 + z.re ^ 2)) + |ψ v| * (z.re / ((v - z.im) ^ 2 + z.re ^ 2))) / 2) volume ∧ ∫ (v : ℝ), (|ψ v| * (z.re / ((v - -z.im) ^ 2 + z.re ^ 2)) + |ψ v| * (z.re / ((v - z.im) ^ 2 + z.re ^ 2))) / 2 ≤ π * (Real.log (k + ‖z‖) / 4 + D)
    refine ⟨(d1.1.add d2.1).div_const 2, ?_⟩
    --> ⊢ ∫ (v : ℝ), (|ψ v| * (z.re / ((v - -z.im) ^ 2 + z.re ^ 2)) + |ψ v| * (z.re / ((v - z.im) ^ 2 + z.re ^ 2))) / 2 ≤ π * (Real.log (k + ‖z‖) / 4 + D)
    rw [integral_div, integral_add d1.1 d2.1]; /-> ⊢ (∫ (a : ℝ), |ψ a| * (z.re / ((a - -z.im) ^ 2 + z.re ^ 2)) ∂volume + ∫ (a : ℝ), |ψ a| * (z.re / ((a - z.im) ^ 2 + z.re ^ 2)) ∂volume) / 2 ≤ π * (Real.log (k + ‖z‖) / 4 + D) -/ linarith [d1.2, d2.2]
  have k2 : ∀ z : ℂ, 0 < z.re → ∀ v : ℝ, ‖ψ v • (z / (z ^ 2 + v ^ 2))‖ ≤ ‖z‖ / z.re * (|ψ v| * (z / (z ^ 2 + v ^ 2)).re) :=
    fun z hz v => by rw [norm_smul, mul_left_comm]; /-> z : ℂ;  hz : 0 < z.re;  v : ℝ  ⊢ ‖ψ v‖ * ‖z / (z ^ 2 + ↑v ^ 2)‖ ≤ |ψ v| * (‖z‖ / z.re * (z / (z ^ 2 + ↑v ^ 2)).re) -/ exact mul_le_mul_of_nonneg_left (ker_re hz v).2 (abs_nonneg _)
  have k3 : ∀ z : ℂ, 0 < z.re → Integrable fun v : ℝ => ψ v • (z / (z ^ 2 + v ^ 2)) := fun z hz =>
    ((k1 z hz).1.const_mul _).mono' (Measurable.aestronglyMeasurable (by fun_prop)) (ae_of_all _ (k2 z hz))
  let H : ℂ → ℂ := fun z => ψ z.im + π⁻¹ • ∫ v : ℝ, (ψ v - ψ z.im) • (z / (z ^ 2 + v ^ 2))
  have e : ∀ z : ℂ, 0 < z.re → H z = π⁻¹ • ∫ v : ℝ, ψ v • (z / (z ^ 2 + v ^ 2)) := fun z hz => by
    --> z : ℂ;  hz : 0 < z.re  ⊢ H z = π⁻¹ • ∫ (v : ℝ), ψ v • (z / (z ^ 2 + ↑v ^ 2))
    simp only [H, sub_smul]
    --> ⊢ ↑(ψ z.im) + π⁻¹ • ∫ (v : ℝ), ψ v • (z / (z ^ 2 + ↑v ^ 2)) - ψ z.im • (z / (z ^ 2 + ↑v ^ 2)) = …
    rw [integral_sub (k3 z hz) ((ker_val hz).1.fun_smul _), integral_smul, (ker_val hz).2, smul_sub, smul_comm _ (ψ _)]
    --> ⊢ ↑(ψ z.im) + (π⁻¹ • ∫ (a : ℝ), ψ a • (z / (z ^ 2 + ↑a ^ 2)) ∂volume - ψ z.im • π⁻¹ • ↑π) = …
    simp
  refine ⟨H, ⟨fun z _ => ContinuousAt.continuousWithinAt (.add (by fun_prop) ((schwarz_cont hψ ev hi z).const_smul π⁻¹)), fun z hz =>
    ((schwarz_diff hi hz).const_smul π⁻¹).congr_of_eventuallyEq (mem_of_superset (hp_nhds hz) e)⟩, ?_, fun v => ?_, D, fun z hz => ?_⟩
  --> ⊢ H ↑k = 0
  · have := congrArg ofReal h0
    --> this : ↑(∫ (v : ℝ), ψ v * (k / (k ^ 2 + v ^ 2))) = ↑0
    rw [← integral_complex_ofReal] at this; push_cast at this
    --> this : ∫ (x : ℝ), ↑(ψ x) * (↑k / (↑k ^ 2 + ↑x ^ 2)) = 0
    rw [e k hk]; /-> ⊢ π⁻¹ • ∫ (v : ℝ), ψ v • (↑k / (↑k ^ 2 + ↑v ^ 2)) = 0 -/ simp only [real_smul, this, mul_zero]
  --> v : ℝ  ⊢ H (↑v * I) + H (-(↑v * I)) = 2 * ↑(ψ v)
  · simp only [H, neg_im, ev, neg_sq, neg_div, smul_neg, integral_neg]; simp; /-> ⊢ (↑(ψ v) + (↑π)⁻¹ * ∫ (v_1 : ℝ), (↑(ψ v_1) - ↑(ψ v)) * (↑v * I / ((↑v * I) ^ 2 + ↑v_1 ^ 2))) + (↑(ψ v) + -((↑π)⁻¹ * ∫ (a : ℝ), (↑(ψ a) - ↑(ψ v)) * (↑v * I / ((↑v * I) ^ 2 + ↑a ^ 2)))) = 2 * ↑(ψ v) -/ ring
  --> z : ℂ;  hz : 0 < z.re
  · rw [e z hz]
    --> ⊢ |(π⁻¹ • ∫ (v : ℝ), ψ v • (z / (z ^ 2 + ↑v ^ 2))).re| ≤ Real.log (k + ‖z‖) / 4 + D ∧ ‖π⁻¹ • ∫ (v : ℝ), ψ v • (z / (z ^ 2 + ↑v ^ 2))‖ ≤ …
    constructor
    --> ⊢ |(π⁻¹ • ∫ (v : ℝ), ψ v • (z / (z ^ 2 + ↑v ^ 2))).re| ≤ Real.log (k + ‖z‖) / 4 + D
    · rw [smul_re, smul_eq_mul, abs_mul, abs_of_pos (inv_pos.2 this), inv_mul_le_iff₀ this, ← reCLM_apply,
        ← reCLM.integral_comp_comm (k3 z hz), ← Real.norm_eq_abs]
      --> ⊢ ‖∫ (x : ℝ), reCLM (ψ x • (z / (z ^ 2 + ↑x ^ 2))) ∂volume‖ ≤ π * (Real.log (k + ‖z‖) / 4 + D)
      refine (norm_integral_le_of_norm_le (k1 z hz).1 (ae_of_all _ fun v => ?_)).trans (k1 z hz).2
      --> v : ℝ  ⊢ ‖reCLM (ψ v • (z / (z ^ 2 + ↑v ^ 2)))‖ ≤ |ψ v| * (z / (z ^ 2 + ↑v ^ 2)).re
      rw [map_smul, norm_smul, reCLM_apply, Real.norm_of_nonneg (r := re _) (by rw [(ker_re hz v).1]; positivity)]; /-> ⊢ ‖ψ v‖ * (z / (z ^ 2 + ↑v ^ 2)).re ≤ |ψ v| * (z / (z ^ 2 + ↑v ^ 2)).re -/ rfl
    --> ⊢ ‖π⁻¹ • ∫ (v : ℝ), ψ v • (z / (z ^ 2 + ↑v ^ 2))‖ ≤ ‖z‖ / z.re * (Real.log (k + ‖z‖) / 4 + D)
    · rw [norm_smul, Real.norm_of_nonneg (inv_pos.2 this).le, inv_mul_le_iff₀ this]
      --> ⊢ ‖∫ (v : ℝ), ψ v • (z / (z ^ 2 + ↑v ^ 2))‖ ≤ π * (‖z‖ / z.re * (Real.log (k + ‖z‖) / 4 + D))
      refine (norm_integral_le_of_norm_le ((k1 z hz).1.const_mul _) (ae_of_all _ (k2 z hz))).trans ?_
      --> ⊢ ∫ (x : ℝ), ‖z‖ / z.re * (|ψ x| * (z / (z ^ 2 + ↑x ^ 2)).re) ∂volume ≤ …
      rw [integral_const_mul, mul_left_comm]; /-> ⊢ ‖z‖ / z.re * ∫ (a : ℝ), |ψ a| * (z / (z ^ 2 + ↑a ^ 2)).re ∂volume ≤ ‖z‖ / z.re * (π * (Real.log (k + ‖z‖) / 4 + D)) -/ exact mul_le_mul_of_nonneg_left (k1 z hz).2 (by positivity)

lemma near_one {η W : ℂ} {c1 c2 K : ℝ} (e : η ^ 2 = 1 + W * (c1 + c2 * W)) (hW : ‖W‖ ≤ 1) (hK : |c1| + 2 * |c2| ≤ K)
    (h : K * ‖W‖ ≤ 1 / 2) : 1 / 2 ≤ |η.re| ∧ |η.re| ≤ 1 + K * ‖W‖ ∧ |η.im| ≤ K * |W.im| := by
  have b1 : ‖W * (c1 + c2 * W)‖ ≤ ‖W‖ * K := norm_mul_le_of_le le_rfl
    ((norm_add_le_of_le le_rfl (norm_mul_le_of_le le_rfl hW)).trans (by simp; /-> ⊢ |c1| + |c2| ≤ K -/ linarith [abs_nonneg c2]))
  have b2 := norm_add_le_of_le (norm_one (α := ℂ)).le b1
  --> b2 : ‖1 + W * (↑c1 + ↑c2 * W)‖ ≤ 1 + ‖W‖ * K
  rw [← e, norm_pow] at b2
  --> b2 : ‖η‖ ^ 2 ≤ 1 + ‖W‖ * K
  have b3 := (abs_le.1 ((abs_re_le_norm _).trans b1)).1
  --> b3 : -(‖W‖ * K) ≤ (W * (↑c1 + ↑c2 * W)).re
  have e1 := congrArg re e
  --> e1 : (η ^ 2).re = (1 + W * (↑c1 + ↑c2 * W)).re
  rw [add_re, one_re, sq, mul_re η] at e1
  --> e1 : η.re * η.re - η.im * η.im = 1 + (W * (↑c1 + ↑c2 * W)).re
  have b4 : 1 / 2 ≤ |η.re| := by nlinarith [abs_mul_abs_self η.re, abs_nonneg η.re, mul_self_nonneg η.im]
  have b0 := (norm_nonneg _).trans b1
  --> b0 : 0 ≤ ‖W‖ * K
  refine ⟨b4, by nlinarith [abs_re_le_norm η, sq_nonneg (‖η‖ - 1)], ?_⟩
  --> ⊢ |η.im| ≤ K * |W.im|
  have e2 : 2 * η.re * η.im = (c1 + 2 * c2 * W.re) * W.im := by
    have := congrArg im e; simp [sq] at this; /-> this : η.re * η.im + η.im * η.re = W.re * (c2 * W.im) + W.im * (c1 + c2 * W.re) -/ linarith
  have e3 := congrArg abs e2
  --> e3 : |2 * η.re * η.im| = |(c1 + 2 * c2 * W.re) * W.im|
  simp only [abs_mul, abs_two] at e3
  --> e3 : 2 * |η.re| * |η.im| = |c1 + 2 * c2 * W.re| * |W.im|
  have b5 : |c1 + 2 * c2 * W.re| ≤ K := (abs_add_le _ _).trans (by
    --> ⊢ |c1| + |2 * c2 * W.re| ≤ K
    simp only [abs_mul, abs_two]; /-> ⊢ |c1| + 2 * |c2| * |W.re| ≤ K -/ nlinarith [abs_re_le_norm W, abs_nonneg c2])
  nlinarith [abs_nonneg η.im, abs_nonneg W.im]

lemma far_bound (hk : 0 < k) (c1 c2 D : ℝ) : ∃ R K : ℝ, ∀ z y h : ℂ, 0 < z.re → R ≤ ‖z‖ →
    y ^ 2 = (k ^ 2 - z ^ 2) ^ 2 + c1 * (k ^ 2 - z ^ 2) + c2 → |((k ^ 2 - z ^ 2) * h).re| ≤ Real.log (k + ‖z‖) / 4 + D →
    ‖(k ^ 2 - z ^ 2) * h‖ ≤ ‖z‖ / z.re * (Real.log (k + ‖z‖) / 4 + D) →
    |(y * h).re| ≤ Real.log (k + ‖z‖) / 4 + K ∧ (k + ‖z‖) ^ 2 ≤ 9 * ‖y‖ := by
  obtain ⟨K, K0, hK⟩ : ∃ K, 0 < K ∧ |c1| + 2 * |c2| ≤ K := ⟨|c1| + 2 * |c2| + 1, by positivity, by simp⟩
  refine ⟨2 + 2 * k + 2 * K + 2 * |D|, D + 5 * K, fun z y h hz hR e b1 b2 => ?_⟩
  --> z y h : ℂ;  hz : 0 < z.re;  hR : 2 + 2 * k + 2 * K + 2 * |D| ≤ ‖z‖
  --> e : y ^ 2 = (↑k ^ 2 - z ^ 2) ^ 2 + ↑c1 * (↑k ^ 2 - z ^ 2) + ↑c2
  --> b1 : |((↑k ^ 2 - z ^ 2) * h).re| ≤ Real.log (k + ‖z‖) / 4 + D
  --> b2 : ‖(↑k ^ 2 - z ^ 2) * h‖ ≤ ‖z‖ / z.re * (Real.log (k + ‖z‖) / 4 + D)
  --> ⊢ |(y * h).re| ≤ Real.log (k + ‖z‖) / 4 + (D + 5 * K) ∧ (k + ‖z‖) ^ 2 ≤ 9 * ‖y‖
  have := abs_nonneg D
  --> this : 0 ≤ |D|
  have r0 : 0 < ‖z‖ := by linarith
  have r1 : 2 * k ≤ ‖z‖ := by linarith
  have r2 : 2 ≤ ‖z‖ := by linarith
  have L1 : Real.log (k + ‖z‖) / 4 + D ≤ ‖z‖ := by linarith [Real.log_le_self (x := k + ‖z‖) (by positivity), le_abs_self D]
  have x1 : ‖z‖ ^ 2 / 2 ≤ ‖k ^ 2 - z ^ 2‖ := by
    have := norm_sub_norm_le (z ^ 2) (k ^ 2)
    --> this : ‖z ^ 2‖ - ‖↑k ^ 2‖ ≤ ‖z ^ 2 - ↑k ^ 2‖
    rw [norm_sub_rev, norm_pow, norm_pow, Complex.norm_of_nonneg hk.le] at this; /-> this : ‖z‖ ^ 2 - k ^ 2 ≤ ‖↑k ^ 2 - z ^ 2‖ -/ nlinarith
  have x2 : |(k ^ 2 - z ^ 2 : ℂ).im| ≤ 2 * z.re * ‖z‖ := by
    rw [show (k ^ 2 - z ^ 2 : ℂ).im = -(2 * z.re * z.im) by simp [sq]; ring, abs_neg, abs_mul, abs_of_pos (by positivity)]
    --> ⊢ 2 * z.re * |z.im| ≤ 2 * z.re * ‖z‖
    gcongr; /-> ⊢ |z.im| ≤ ‖z‖ -/ exact abs_im_le_norm z
  generalize (k ^ 2 - z ^ 2 : ℂ) = X at *
  --> X : ℂ;  e : y ^ 2 = X ^ 2 + ↑c1 * X + ↑c2;  b1 : |(X * h).re| ≤ Real.log (k + ‖z‖) / 4 + D
  --> b2 : ‖X * h‖ ≤ ‖z‖ / z.re * (Real.log (k + ‖z‖) / 4 + D);  x1 : ‖z‖ ^ 2 / 2 ≤ ‖X‖
  --> x2 : |X.im| ≤ 2 * z.re * ‖z‖
  have X0 : X ≠ 0 := norm_pos_iff.1 (lt_of_lt_of_le (by positivity) x1)
  have w1 : ‖X⁻¹‖ ≤ ‖z‖⁻¹ := by rw [norm_inv]; gcongr; /-> ⊢ ‖z‖ ≤ ‖X‖ -/ nlinarith
  have w2 : |X⁻¹.im| ≤ 2 * z.re * ‖z‖ / (‖z‖ * (‖z‖ ^ 2 / 2)) := by
    rw [inv_im, abs_div, abs_neg, abs_of_nonneg (normSq_nonneg X), ← Complex.sq_norm, sq ‖X‖]; gcongr; nlinarith
  obtain ⟨n1, n2, n3⟩ := near_one (η := y / X) (W := X⁻¹) (by rw [div_pow, e]; field_simp; /-> ⊢ X * (X + ↑c1) + ↑c2 = X ^ 2 + (X * ↑c1 + ↑c2) -/ ring)
    (w1.trans (inv_le_one_of_one_le₀ (by linarith))) hK
    ((mul_le_mul_of_nonneg_left w1 K0.le).trans (by rw [mul_inv_le_iff₀ r0]; /-> ⊢ K ≤ 1 / 2 * ‖z‖ -/ linarith))
  --> n1 : 1 / 2 ≤ |(y / X).re|;  n2 : |(y / X).re| ≤ 1 + K * ‖X⁻¹‖;  n3 : |(y / X).im| ≤ K * |X⁻¹.im|
  constructor
  --> ⊢ |(y * h).re| ≤ Real.log (k + ‖z‖) / 4 + (D + 5 * K)
  · rw [show y * h = y / X * (X * h) by field_simp, mul_re (y / X)]
    --> ⊢ |(y / X).re * (X * h).re - (y / X).im * (X * h).im| ≤ Real.log (k + ‖z‖) / 4 + (D + 5 * K)
    refine (abs_sub _ _).trans ?_
    --> ⊢ |(y / X).re * (X * h).re| + |(y / X).im * (X * h).im| ≤ Real.log (k + ‖z‖) / 4 + (D + 5 * K)
    rw [abs_mul, abs_mul]
    --> ⊢ |(y / X).re| * |(X * h).re| + |(y / X).im| * |(X * h).im| ≤ Real.log (k + ‖z‖) / 4 + (D + 5 * K)
    have t1 := mul_le_mul_of_nonneg_right n2 (abs_nonneg (X * h).re)
    --> t1 : |(y / X).re| * |(X * h).re| ≤ (1 + K * ‖X⁻¹‖) * |(X * h).re|
    have t2 : K * ‖X⁻¹‖ * |(X * h).re| ≤ K * ‖z‖⁻¹ * ‖z‖ := by gcongr; /-> ⊢ |(X * h).re| ≤ ‖z‖ -/ linarith
    have t3 : |(y / X).im| * |(X * h).im| ≤ K * (2 * z.re * ‖z‖ / (‖z‖ * (‖z‖ ^ 2 / 2))) * (‖z‖ / z.re * ‖z‖) :=
      mul_le_mul (n3.trans (by gcongr)) ((abs_im_le_norm _).trans (b2.trans (by gcongr))) (abs_nonneg _) (by positivity)
    rw [inv_mul_cancel_right₀ r0.ne'] at t2
    --> t2 : K * ‖X⁻¹‖ * |(X * h).re| ≤ K
    have t4 := t3.trans_eq (c := 4 * K) (by field_simp; ring)
    --> t4 : |(y / X).im| * |(X * h).im| ≤ 4 * K
    linarith
  --> ⊢ (k + ‖z‖) ^ 2 ≤ 9 * ‖y‖
  · have := n1.trans (abs_re_le_norm _)
    --> this : 1 / 2 ≤ ‖y / X‖
    rw [norm_div, le_div_iff₀ (norm_pos_iff.2 X0)] at this; /-> this : 1 / 2 * ‖X‖ ≤ ‖y‖ -/ nlinarith

lemma cosh_sinh_le {w : ℂ} {T : ℝ} (h : |w.re| ≤ T) : ‖cosh w‖ ≤ Real.exp T ∧ ‖sinh w‖ ≤ Real.exp T := by
  have h1 : ‖exp w‖ ≤ Real.exp T := by rw [norm_exp]; gcongr; /-> ⊢ w.re ≤ T -/ exact (abs_le.1 h).2
  have h2 : ‖exp (-w)‖ ≤ Real.exp T := by rw [norm_exp]; gcongr; /-> ⊢ (-w).re ≤ T -/ exact (abs_le'.1 h).2
  rw [cosh, sinh, norm_div, norm_div, Complex.norm_two]
  --> ⊢ ‖cexp w + cexp (-w)‖ / 2 ≤ rexp T ∧ ‖cexp w - cexp (-w)‖ / 2 ≤ rexp T
  constructor <;> linarith [norm_add_le_of_le h1 h2, norm_sub_le_of_le h1 h2]

/-- The Daniele–Khrapkov factor `U + V J`, where `J² = Δ`. It grows slowly because of the quantization condition `h0`. -/
theorem factor (hk : 0 < k) (c1 c2 : ℝ) (hψ : ContDiff ℝ 1 ψ) (ev : ∀ v, ψ (-v) = ψ v)
    (hb : ∀ v, |ψ v| ≤ Real.log (k + |v|) / 4 + C) (h0 : ∫ v, ψ v * (k / (k ^ 2 + v ^ 2)) = 0) :
    ∃ U V : ℂ → ℂ, HP U ∧ HP V ∧
      (∀ z y : ℂ, y ^ 2 = (k ^ 2 - z ^ 2) ^ 2 + c1 * (k ^ 2 - z ^ 2) + c2 → U z + y * V z ≠ 0) ∧
      (∀ v y t : ℝ, y ^ 2 = (k ^ 2 + v ^ 2) ^ 2 + c1 * (k ^ 2 + v ^ 2) + c2 → (k ^ 2 + v ^ 2) * t = 2 * ψ v * y →
        U (-(v * I)) + y * V (-(v * I)) = Real.exp t * (U (v * I) - y * V (v * I))) ∧
      ∃ M, ∀ z : ℂ, 0 ≤ z.re → (‖U z‖ + ‖V z‖ * (k + ‖z‖) ^ 2) ^ 4 ≤ M * (k + ‖z‖) := by
  obtain ⟨H, hH, Hk, HJ, D, HD⟩ := schwarz hk hψ ev hb h0
  --> H : ℂ → ℂ;  hH : HP H;  Hk : H ↑k = 0;  HJ : ∀ (v : ℝ), H (↑v * I) + H (-(↑v * I)) = 2 * ↑(ψ v)
  --> D : ℝ
  --> HD : ∀ (z : ℂ), 0 < z.re → |(H z).re| ≤ Real.log (k + ‖z‖) / 4 + D ∧ ‖H z‖ ≤ ‖z‖ / z.re * (Real.log (k + ‖z‖) / 4 + D)
  obtain ⟨h, hh, eh⟩ : ∃ h, HP h ∧ ∀ z, H z = (k ^ 2 - z ^ 2) * h z ∨ z + k = 0 := by
    have := (hH.dslope (w := k) hk).div_add (w := k) hk
    --> this : HP fun z => dslope H (↑k) z / (z + ↑k)
    refine ⟨fun z => -(dslope H k z / (z + k)), ⟨this.cont.neg, fun z hz => (this.diff z hz).neg⟩, fun z => or_iff_not_imp_right.2 fun n => ?_⟩
    --> z : ℂ;  n : ¬z + ↑k = 0  ⊢ H z = (↑k ^ 2 - z ^ 2) * (fun z => -(dslope H (↑k) z / (z + ↑k))) z
    have := sub_smul_dslope H k z
    --> this : (z - ↑k) • dslope H (↑k) z = H z - H ↑k
    rw [Hk, sub_zero, smul_eq_mul] at this
    --> this : (z - ↑k) * dslope H (↑k) z = H z
    rw [← this]; field_simp; /-> ⊢ (z - ↑k) * dslope H (↑k) z * (z + ↑k) = -(dslope H (↑k) z * (↑k ^ 2 - z ^ 2)) -/ ring
  replace eh := fun (z : ℂ) (hz : 0 ≤ z.re) => (eh z).resolve_right (ne_of_re (by simp; /-> z : ℂ;  hz : 0 ≤ z.re  ⊢ 0 < z.re + k -/ linarith))
  --> eh : ∀ (z : ℂ), 0 ≤ z.re → H z = (↑k ^ 2 - z ^ 2) * h z
  obtain ⟨Cf, dC, eC⟩ := even_entire differentiable_cosh cosh_neg
  --> Cf : ℂ → ℂ;  dC : Differentiable ℂ Cf;  eC : ∀ (z : ℂ), Cf (z ^ 2) = cosh z
  have ds : ∀ z : ℂ, z * dslope sinh 0 z = sinh z := fun z => by simpa using sub_smul_dslope sinh 0 z
  obtain ⟨Sf, dS, eS⟩ := even_entire (f := dslope sinh 0)
    (differentiableOn_univ.1 ((differentiableOn_dslope univ_mem).2 differentiable_sinh.differentiableOn)) (fun z => by
      --> z : ℂ  ⊢ dslope sinh 0 (-z) = dslope sinh 0 z
      by_cases hz : z = 0
      --> hz : z = 0
      · simp [hz]
      --> hz : ¬z = 0
      · apply mul_left_cancel₀ hz; /-> ⊢ z * dslope sinh 0 (-z) = z * dslope sinh 0 z -/ linear_combination -ds z - ds (-z) - sinh_neg z)
  --> Sf : ℂ → ℂ;  dS : Differentiable ℂ Sf;  eS : ∀ (z : ℂ), Sf (z ^ 2) = dslope sinh 0 z
  let T : ℂ → ℂ := fun z => ((k ^ 2 - z ^ 2) ^ 2 + c1 * (k ^ 2 - z ^ 2) + c2) * h z ^ 2
  have hT : HP T := ⟨.mul (by fun_prop) (hh.cont.pow 2), fun z hz => .fun_mul (by fun_prop) ((hh.diff z hz).fun_pow 2)⟩
  obtain ⟨U, V, hU, hV, e⟩ : ∃ U V, HP U ∧ HP V ∧ ∀ z y : ℂ, y ^ 2 = (k ^ 2 - z ^ 2) ^ 2 + c1 * (k ^ 2 - z ^ 2) + c2 →
      U z = cosh (y * h z) ∧ y * V z = sinh (y * h z) :=
    ⟨fun z => Cf (T z), fun z => h z * Sf (T z), ⟨dC.continuous.comp_continuousOn hT.cont, fun z hz => (dC _).comp z (hT.diff z hz)⟩,
      ⟨hh.cont.mul (dS.continuous.comp_continuousOn hT.cont), fun z hz => (hh.diff z hz).mul ((dS _).comp z (hT.diff z hz))⟩,
      fun z y e => by simp only [T, ← e, ← mul_pow, eC, eS, ← mul_assoc, ds, and_self]⟩
  refine ⟨U, V, hU, hV, fun z y hy => ?_, fun v y t hy ht => ?_, ?_⟩
  --> z y : ℂ;  hy : y ^ 2 = (↑k ^ 2 - z ^ 2) ^ 2 + ↑c1 * (↑k ^ 2 - z ^ 2) + ↑c2  ⊢ U z + y * V z ≠ 0
  · rw [(e z y hy).1, (e z y hy).2, cosh_add_sinh]; /-> ⊢ cexp (y * h z) ≠ 0 -/ exact exp_ne_zero _
  --> v y t : ℝ;  hy : y ^ 2 = (k ^ 2 + v ^ 2) ^ 2 + c1 * (k ^ 2 + v ^ 2) + c2
  --> ht : (k ^ 2 + v ^ 2) * t = 2 * ψ v * y
  --> ⊢ U (-(↑v * I)) + ↑y * V (-(↑v * I)) = ↑(rexp t) * (U (↑v * I) - ↑y * V (↑v * I))
  · have x : (k ^ 2 - (v * I) ^ 2 : ℂ) = (k ^ 2 + v ^ 2 : ℝ) := by simp [mul_pow]
    have e1 := e (v * I) y (by rw [x]; /-> ⊢ ↑y ^ 2 = ↑(k ^ 2 + v ^ 2) ^ 2 + ↑c1 * ↑(k ^ 2 + v ^ 2) + ↑c2 -/ exact_mod_cast hy)
    --> e1 : U (↑v * I) = cosh (↑y * h (↑v * I)) ∧ ↑y * V (↑v * I) = sinh (↑y * h (↑v * I))
    have e2 := e (-(v * I)) y (by rw [neg_sq, x]; exact_mod_cast hy)
    --> e2 : U (-(↑v * I)) = cosh (↑y * h (-(↑v * I))) ∧ ↑y * V (-(↑v * I)) = sinh (↑y * h (-(↑v * I)))
    rw [e1.1, e1.2, e2.1, e2.2, cosh_add_sinh, cosh_sub_sinh, ofReal_exp, ← exp_add]
    --> ⊢ cexp (↑y * h (-(↑v * I))) = cexp (↑t + -(↑y * h (↑v * I)))
    congr 1
    --> ⊢ ↑y * h (-(↑v * I)) = ↑t + -(↑y * h (↑v * I))
    have j := HJ v
    --> j : H (↑v * I) + H (-(↑v * I)) = 2 * ↑(ψ v)
    rw [eh _ (by simp), eh _ (by simp), neg_sq, x] at j
    --> j : ↑(k ^ 2 + v ^ 2) * h (↑v * I) + ↑(k ^ 2 + v ^ 2) * h (-(↑v * I)) = 2 * ↑(ψ v)
    have ht := congrArg ofReal ht
    --> ht : ↑((k ^ 2 + v ^ 2) * t) = ↑(2 * ψ v * y)
    apply mul_left_cancel₀ (ofReal_ne_zero.2 (by positivity : k ^ 2 + v ^ 2 ≠ 0))
    --> ⊢ ↑(k ^ 2 + v ^ 2) * (↑y * h (-(↑v * I))) = ↑(k ^ 2 + v ^ 2) * (↑t + -(↑y * h (↑v * I)))
    push_cast at j ht ⊢
    --> j : (↑k ^ 2 + ↑v ^ 2) * h (↑v * I) + (↑k ^ 2 + ↑v ^ 2) * h (-(↑v * I)) = 2 * ↑(ψ v)
    --> ht : (↑k ^ 2 + ↑v ^ 2) * ↑t = 2 * ↑(ψ v) * ↑y
    --> ⊢ (↑k ^ 2 + ↑v ^ 2) * (↑y * h (-(↑v * I))) = (↑k ^ 2 + ↑v ^ 2) * (↑t + -(↑y * h (↑v * I)))
    linear_combination y * j - ht
  --> ⊢ ∃ M, ∀ (z : ℂ), 0 ≤ z.re → (‖U z‖ + ‖V z‖ * (k + ‖z‖) ^ 2) ^ 4 ≤ M * (k + ‖z‖)
  · obtain ⟨R, K, hR⟩ := far_bound hk c1 c2 D
    --> R K : ℝ
    --> hR : ∀ (z y h : ℂ), 0 < z.re → R ≤ ‖z‖ → y ^ 2 = (↑k ^ 2 - z ^ 2) ^ 2 + ↑c1 * (↑k ^ 2 - z ^ 2) + ↑c2 → |((↑k ^ 2 - z ^ 2) * h).re| ≤ Real.log (k + ‖z‖) / 4 + D → ‖(↑k ^ 2 - z ^ 2) * h‖ ≤ ‖z‖ / z.re * (Real.log (k + ‖z‖) / 4 + D) → |(y * h).re| ≤ Real.log (k + ‖z‖) / 4 + K ∧ (k + ‖z‖) ^ 2 ≤ 9 * ‖y‖
    set F := fun z => (‖U z‖ + ‖V z‖ * (k + ‖z‖) ^ 2) ^ 4 / (k + ‖z‖)
    have cF : ContinuousOn F {z | 0 ≤ z.re} :=
      .div ((hU.cont.norm.add (hV.cont.norm.mul (by fun_prop))).pow 4) (by fun_prop) fun z _ => by positivity
    obtain ⟨M, hM⟩ := ((isCompact_closedBall (0 : ℂ) R).inter_right (isClosed_le continuous_const continuous_re)).exists_bound_of_continuousOn
      (cF.mono inter_subset_right)
    --> M : ℝ;  hM : ∀ x ∈ Metric.closedBall 0 R ∩ {b | 0 ≤ b.re}, ‖F x‖ ≤ M
    refine ⟨max M ((10 * Real.exp K) ^ 4), fun z hz => (div_le_iff₀ (by positivity)).1 ?_⟩
    --> z : ℂ;  hz : 0 ≤ z.re  ⊢ (‖U z‖ + ‖V z‖ * (k + ‖z‖) ^ 2) ^ 4 / (k + ‖z‖) ≤ max M ((10 * rexp K) ^ 4)
    refine le_on_closure (s := {z : ℂ | 0 < z.re}) (f := F) (g := fun _ => max M ((10 * Real.exp K) ^ 4)) (fun z hz => ?_)
      (by rwa [closure_setOfPred_lt_re]) continuousOn_const (by rwa [closure_setOfPred_lt_re])
    --> hz✝ : 0 ≤ z✝.re;  hz : z ∈ {z | 0 < z.re}  ⊢ F z ≤ max M ((10 * rexp K) ^ 4)
    have hz : 0 < z.re := hz
    rcases le_total ‖z‖ R with h1 | h1
    --> h1 : ‖z‖ ≤ R
    · exact le_max_of_le_left ((le_abs_self _).trans (hM z ⟨by simpa using h1, hz.le⟩))
    --> h1 : R ≤ ‖z‖
    refine le_max_of_le_right ((div_le_iff₀ (by positivity)).2 ?_)
    --> ⊢ (‖U z‖ + ‖V z‖ * (k + ‖z‖) ^ 2) ^ 4 ≤ (10 * rexp K) ^ 4 * (k + ‖z‖)
    obtain ⟨y, hy⟩ : ∃ y : ℂ, y ^ 2 = (k ^ 2 - z ^ 2) ^ 2 + c1 * (k ^ 2 - z ^ 2) + c2 := ⟨_, csq_sq _⟩
    have b := HD z hz
    --> b : |(H z).re| ≤ Real.log (k + ‖z‖) / 4 + D ∧ ‖H z‖ ≤ ‖z‖ / z.re * (Real.log (k + ‖z‖) / 4 + D)
    rw [eh z hz.le] at b
    --> b : |((↑k ^ 2 - z ^ 2) * h z).re| ≤ Real.log (k + ‖z‖) / 4 + D ∧ ‖(↑k ^ 2 - z ^ 2) * h z‖ ≤ …
    obtain ⟨b1, b2⟩ := hR z y (h z) hz h1 hy b.1 b.2
    --> b1 : |(y * h z).re| ≤ Real.log (k + ‖z‖) / 4 + K;  b2 : (k + ‖z‖) ^ 2 ≤ 9 * ‖y‖
    obtain ⟨b3, b4⟩ := cosh_sinh_le b1
    --> b3 : ‖cosh (y * h z)‖ ≤ rexp (Real.log (k + ‖z‖) / 4 + K)
    --> b4 : ‖sinh (y * h z)‖ ≤ rexp (Real.log (k + ‖z‖) / 4 + K)
    rw [← (e z y hy).1] at b3
    --> b3 : ‖U z‖ ≤ rexp (Real.log (k + ‖z‖) / 4 + K)
    rw [← (e z y hy).2, norm_mul] at b4
    --> b4 : ‖y‖ * ‖V z‖ ≤ rexp (Real.log (k + ‖z‖) / 4 + K)
    calc _ ≤ (10 * Real.exp (Real.log (k + ‖z‖) / 4 + K)) ^ 4 := by
          gcongr; /-> ⊢ ‖U z‖ + ‖V z‖ * (k + ‖z‖) ^ 2 ≤ 10 * rexp (Real.log (k + ‖z‖) / 4 + K) -/ linarith [mul_le_mul_of_nonneg_left b2 (norm_nonneg (V z))]
      _ = (10 * Real.exp K) ^ 4 * Real.exp (Real.log (k + ‖z‖) / 4) ^ 4 := by rw [Real.exp_add]; /-> ⊢ (10 * (rexp (Real.log (k + ‖z‖) / 4) * rexp K)) ^ 4 = (10 * rexp K) ^ 4 * rexp (Real.log (k + ‖z‖) / 4) ^ 4 -/ ring
      _ = _ := by rw [← Real.exp_nat_mul, Nat.cast_ofNat, mul_div_cancel₀ _ four_ne_zero, Real.exp_log (by positivity)]

end Hy
end
end

section

/-! ## The polynomials of the exact solution. Here `b = Z - s`, `p = Z + s`, and the energy is `-(Z² + s²)/2`. -/
noncomputable section
namespace Hy
set_option maxHeartbeats 2000000
set_option maxRecDepth 10000

def kk (b p : ℝ) : ℝ := (p ^ 2 + b ^ 2) / 2
def m0 (b p : ℝ) : ℝ := (p ^ 2 - b ^ 2) / 2
def gam (b p g : ℝ) : ℝ := 2 * (p + b) * g
def e1 (b p g : ℝ) : ℝ := g * p - b ^ 2
def e2 (b p g : ℝ) : ℝ := (p + b) / 2 * (b ^ 2 + g * p)
def L0 (b p g : ℝ) : ℝ := g*(b^6 + b^5*g + b^5*p + 2*b^4*g*p + b^4*p^2 + 4*b^3*g*p^2 - b^2*g^2*p^2 + 4*b^2*g*p^3 - b*g^3*p^2 + b*g^2*p^3 + 2*b*g*p^4 + g^2*p^4)
def L1 (b p g : ℝ) : ℝ := (-b^2 + g*p)*(b^2*g + b^2*p + 2*b*g*p - g^2*p + g*p^2)
def P0 (b p g : ℝ) : ℝ := g^2*(b^8 + 3*b^7*p + 6*b^6*p^2 + b^5*g*p^2 + 7*b^5*p^3 - b^4*g^2*p^2 + 2*b^4*g*p^3 + 7*b^4*p^4 - b^3*g^2*p^3 + 4*b^3*g*p^4 + 4*b^3*p^5 + 2*b^2*g*p^5 + 2*b^2*p^6 - b*g^3*p^4 + b*g^2*p^5 + 2*b*g*p^6 + g^2*p^6)
def P1 (b p g : ℝ) : ℝ := -b^7*g + 3*b^6*g^2 - b^6*g*p + b^6*p^2 + b^5*g^3 + 8*b^5*g^2*p + 12*b^4*g^2*p^2 - b^4*g*p^3 + b^4*p^4 + b^3*g^3*p^2 + 10*b^3*g^2*p^3 + 2*b^3*g*p^4 - b^2*g^4*p^2 + b^2*g^3*p^3 + 7*b^2*g^2*p^4 - b*g^5*p^2 + 2*b*g^3*p^4 + 2*b*g^2*p^5 + 2*g^4*p^4 - g^3*p^5 + g^2*p^6
def P2 (b p g : ℝ) : ℝ := b^6 - b^5*g + b^4*g^2 - 2*b^4*g*p + 2*b^4*p^2 + 4*b^3*g^2*p + 2*b^3*g*p^2 - 2*b^2*g^3*p + 5*b^2*g^2*p^2 - 2*b^2*g*p^3 - 3*b*g^3*p^2 + 2*b*g^2*p^3 + g^4*p^2 - 2*g^3*p^3 + 2*g^2*p^4
def Q0 (b p g : ℝ) : ℝ := -b*g*(b^4 + 2*b^3*p + 2*b^2*p^2 + 2*b*p^3 - g^2*p^2 + 2*g*p^3)

def Ph (b p g u : ℝ) : ℝ := e1 b p g ^ 2 * (kk b p * (1 - u)) ^ 3 + P2 b p g * (kk b p * (1 - u)) ^ 2 * u
  + P1 b p g * (kk b p * (1 - u)) * u ^ 2 + P0 b p g * u ^ 3
def Qh (b p g u : ℝ) : ℝ := e1 b p g ^ 2 * (kk b p * (1 - u)) + Q0 b p g * u
def Dh (b p g u : ℝ) : ℝ :=
  (kk b p ^ 2 - (m0 b p * u) ^ 2) * (kk b p ^ 2 - ((kk b p - g ^ 2) * u) ^ 2) + (gam b p g * kk b p * u) ^ 2
def N1 (b p u : ℝ) : ℝ := kk b p + m0 b p * u
def N2 (b p g u : ℝ) : ℝ := kk b p + (g ^ 2 - kk b p) * u
def N3 (b p g u : ℝ) : ℝ := L0 b p g ^ 2 * u ^ 2 + (L1 b p g * kk b p) ^ 2 * (1 - u ^ 2)
def Nh (b p g u : ℝ) : ℝ := 2 * kk b p * N1 b p u * N2 b p g u * N3 b p g u

lemma norm_id (b p g u : ℝ) : Ph b p g u ^ 2 - Qh b p g u ^ 2 * Dh b p g u = u * Nh b p g u := by
  have key : ∀ t u : ℝ, (e1 b p g ^ 2 * t ^ 3 + P2 b p g * t ^ 2 * u + P1 b p g * t * u ^ 2 + P0 b p g * u ^ 3) ^ 2
      - (e1 b p g ^ 2 * t + Q0 b p g * u) ^ 2 * ((t + b ^ 2 * u) * (t + p ^ 2 * u) * (t + g ^ 2 * u) * (t + (2 * kk b p - g ^ 2) * u)
        + (gam b p g * (t + kk b p * u) * u) ^ 2) =
      u * (2 * (t + kk b p * u) * (t + p ^ 2 * u) * (t + g ^ 2 * u)) * (L0 b p g ^ 2 * u ^ 2 + L1 b p g ^ 2 * (t * (t + 2 * kk b p * u))) := by
    intro t u; unfold e1 P2 P1 P0 Q0 kk gam L0 L1; /-> t : ℝ  ⊢ (long) -/ ring
  have h1 : b ^ 2 = kk b p - m0 b p := by unfold kk m0; /-> ⊢ b ^ 2 = (p ^ 2 + b ^ 2) / 2 - (p ^ 2 - b ^ 2) / 2 -/ ring
  have h2 : p ^ 2 = kk b p + m0 b p := by unfold kk m0; /-> ⊢ p ^ 2 = (p ^ 2 + b ^ 2) / 2 + (p ^ 2 - b ^ 2) / 2 -/ ring
  have := key (kk b p * (1 - u)) u
  rw [h1, h2] at this
  unfold Ph Qh Dh Nh N1 N2 N3; linear_combination this

/-- The cone of parameters that contains every bound state. -/
structure Reg (b p g : ℝ) : Prop where
  b0 : 0 < b
  bp : b ≤ p
  lo : 3 * b ≤ 2 * g
  hi : g ≤ 3 * b

lemma Reg.pos {b p g : ℝ} (h : Reg b p g) :
    0 < e1 b p g ∧ 0 < L0 b p g ∧ 0 < L1 b p g ∧ 0 < P0 b p g ∧ 0 < P1 b p g ∧ 0 < P2 b p g := by
  obtain ⟨h0, h1, h2, h3⟩ := h
  --> h0 : 0 < b;  h1 : b ≤ p;  h2 : 3 * b ≤ 2 * g;  h3 : g ≤ 3 * b
  obtain ⟨x, y, w, hx, hy, hw, rfl, rfl, rfl⟩ : ∃ x y w, 0 ≤ x ∧ 0 ≤ y ∧ 0 ≤ w ∧ b = 2 * x + y ∧ p = 2 * x + y + w ∧ g = 3 * x + 3 * y :=
    ⟨b - g / 3, 2 * g / 3 - b, p - b, by linarith, by linarith, by linarith, by ring, by ring, by ring⟩
  --> ⊢ 0 < e1 (2 * x + y) (2 * x + y + w) (3 * x + 3 * y) ∧ 0 < L0 (2 * x + y) (2 * x + y + w) (3 * x + 3 * y) ∧ 0 < L1 (2 * x + y) (2 * x + y + w) (3 * x + 3 * y) ∧ 0 < P0 (2 * x + y) (2 * x + y + w) (3 * x + 3 * y) ∧ 0 < P1 (2 * x + y) (2 * x + y + w) (3 * x + 3 * y) ∧ 0 < P2 (2 * x + y) (2 * x + y + w) (3 * x + 3 * y)
  clear h1 h2 h3
  unfold e1 L0 L1 P0 P1 P2
  have : 0 < x ∨ 0 < y := by by_contra! H; /-> H : x ≤ 0 ∧ y ≤ 0  ⊢ False -/ linarith
  refine ⟨?_, ?_, ?_, ?_, ?_, ?_⟩ <;> ring_nf <;> rcases this with h | h <;> positivity

def f1 (b p g : ℝ) (z : ℂ) : ℂ := (z ^ 2 + (b ^ 2 - g ^ 2) * z - g ^ 2 * p ^ 2) * e1 b p g
  + 2 * ((b + g) * z - g * (p ^ 2 + b ^ 2 + p * b - g * p)) * e2 b p g
def f2 (b p g : ℝ) (z : ℂ) : ℂ := (kk b p + z) * ((g - b) * z - g * (p ^ 2 + b ^ 2 + p * b + g * p)) * e1 b p g
  - (z ^ 2 + (b ^ 2 - g ^ 2) * z - g ^ 2 * p ^ 2) * e2 b p g

lemma jump_id {b p g : ℝ} {S c z P Q D : ℂ} (h : S ^ 2 + c ^ 2 = kk b p) (hz : z = 2 * c ^ 2 - kk b p) (ne : 2 * S * c ≠ m0 b p)
    (hP : P = e1 b p g ^ 2 * (2 * S * c - kk b p) ^ 3 + P2 b p g * (2 * S * c - kk b p) ^ 2 + P1 b p g * (2 * S * c - kk b p) + P0 b p g)
    (hQ : Q = e1 b p g ^ 2 * (2 * S * c - kk b p) + Q0 b p g)
    (hD : D = ((2 * S * c) ^ 2 - m0 b p ^ 2) * ((2 * S * c) ^ 2 - (kk b p - g ^ 2) ^ 2) + (gam b p g * (2 * S * c)) ^ 2) :
    (((p + b) / 2 - S) * (c - S) * (c * e1 b p g + e2 b p g) - g * (c + (p - b) / 2) * (e2 b p g - c * e1 b p g)) *
      (4 * (S + (p + b) / 2) * S * (S + (p - b) / 2) * (L0 b p g - L1 b p g * z)) =
      -(((p + b) / 2 - c) * (S + c + p)) * (P * (S * e1 b p g + e2 b p g) + Q * (S * f1 b p g (-z) + f2 b p g (-z))) ∧
    (((p + b) / 2 - S) * (c - S) * (c * f1 b p g z + f2 b p g z) - g * (c + (p - b) / 2) * (f2 b p g z - c * f1 b p g z)) *
      (4 * (S + (p + b) / 2) * S * (S + (p - b) / 2) * (L0 b p g - L1 b p g * z)) =
      (((p + b) / 2 - c) * (S + c + p)) * (P * (S * f1 b p g (-z) + f2 b p g (-z)) + Q * D * (S * e1 b p g + e2 b p g)) := by
  obtain ⟨μ, hμ⟩ : ∃ μ, μ = 2 * S * c := ⟨_, rfl⟩
  have hc : z ^ 2 + μ ^ 2 = kk b p ^ 2 := by rw [hz, hμ, ← h]; /-> ⊢ (2 * c ^ 2 - (S ^ 2 + c ^ 2)) ^ 2 + (2 * S * c) ^ 2 = (S ^ 2 + c ^ 2) ^ 2 -/ ring
  rw [← hμ] at hP hQ hD ne
  --> ne : μ ≠ ↑(m0 b p)
  --> hD : D = (μ ^ 2 - ↑(m0 b p) ^ 2) * (μ ^ 2 - (↑(kk b p) - ↑g ^ 2) ^ 2) + (↑(gam b p g) * μ) ^ 2
  --> hQ : Q = ↑(e1 b p g) ^ 2 * (μ - ↑(kk b p)) + ↑(Q0 b p g)
  --> hP : P = ↑(e1 b p g) ^ 2 * (μ - ↑(kk b p)) ^ 3 + ↑(P2 b p g) * (μ - ↑(kk b p)) ^ 2 + ↑(P1 b p g) * (μ - ↑(kk b p)) + ↑(P0 b p g)
  obtain ⟨G11, G12, G21, G22, g1, g2, g3, g4⟩ : ∃ G11 G12 G21 G22 : ℂ, G11 = ((g - b) * μ + (g + b) * (kk b p + z)) / 2 ∧
    G12 = kk b p - μ - g * p ∧ G21 = μ / 2 * (kk b p - μ + g * p) ∧ G22 = -((g - b) * μ + (g + b) * (kk b p - z)) / 2 :=
    ⟨_, _, _, _, rfl, rfl, rfl, rfl⟩
  have r : ∀ x y : ℂ, (((p + b) / 2 - S) * (c - S) * (c * x + y) - g * (c + (p - b) / 2) * (y - c * x)) *
      (2 * (S + (p + b) / 2) * S * (S + (p - b) / 2) * (μ - m0 b p)) =
      (((p + b) / 2 - c) * (S + c + p)) * (z + b * p) * (S * (G11 * x + G12 * y) + (G21 * x + G22 * y)) := fun x y => by
    --> x y : ℂ
    --> ⊢ (((↑p + ↑b) / 2 - S) * (c - S) * (c * x + y) - ↑g * (c + (↑p - ↑b) / 2) * (y - c * x)) * (2 * (S + (↑p + ↑b) / 2) * S * (S + (↑p - ↑b) / 2) * (μ - ↑(m0 b p))) = ((↑p + ↑b) / 2 - c) * (S + c + ↑p) * (z + ↑b * ↑p) * (S * (G11 * x + G12 * y) + (G21 * x + G22 * y))
    simp only [g1, g2, g3, g4, hz, hμ, kk, m0] at h ⊢; push_cast at h ⊢
    --> h : S ^ 2 + c ^ 2 = (↑p ^ 2 + ↑b ^ 2) / 2  ⊢ (long)
    clear * - h
    have h2 := eq_sub_of_add_eq h
    --> h2 : S ^ 2 = (↑p ^ 2 + ↑b ^ 2) / 2 - c ^ 2  ⊢ (long)
    have h3 : S ^ 3 = S * S ^ 2 := by ring
    have h4 : S ^ 4 = S ^ 2 * S ^ 2 := by ring
    have h5 : S ^ 5 = S * S ^ 2 * S ^ 2 := by ring
    have h6 : S ^ 6 = S ^ 2 * S ^ 2 * S ^ 2 := by ring
    rw [← sub_eq_zero]; ring_nf; simp only [h2, h3, h4, h5, h6]; ring1
  obtain ⟨j, j2, j3, ej, ej2, ej3⟩ : ∃ j j2 j3 : ℂ → ℂ, (∀ z, j z = z ^ 2 + (b ^ 2 - g ^ 2) * z - g ^ 2 * p ^ 2) ∧
    (∀ z, j2 z = 2 * ((b + g) * z - g * (p ^ 2 + b ^ 2 + p * b - g * p))) ∧
    ∀ z, j3 z = (kk b p + z) * ((g - b) * z - g * (p ^ 2 + b ^ 2 + p * b + g * p)) := ⟨_, _, _, fun _ => rfl, fun _ => rfl, fun _ => rfl⟩
  have F1 : ∀ z, f1 b p g z = j z * e1 b p g + j2 z * e2 b p g := fun z => by rw [f1, ej, ej2]
  have F2 : ∀ z, f2 b p g z = j3 z * e1 b p g - j z * e2 b p g := fun z => by rw [f2, ej, ej3]
  have ids : (G11 * j z + G12 * j3 z = -(j (-z) * G11 + j2 (-z) * G21)) ∧ (G11 * j2 z - G12 * j z = -(j (-z) * G12 + j2 (-z) * G22)) ∧
      (G21 * j z + G22 * j3 z = -(j3 (-z) * G11 - j (-z) * G21)) ∧ (G21 * j2 z - G22 * j z = -(j3 (-z) * G12 - j (-z) * G22)) ∧
      D = j (-z) ^ 2 + j2 (-z) * j3 (-z) ∧
      e1 b p g * f2 b p g (-z) - e2 b p g * f1 b p g (-z) = (z + b * p) * (L0 b p g - L1 b p g * z) ∧
      e1 b p g * (G21 * e1 b p g + G22 * e2 b p g) - e2 b p g * (G11 * e1 b p g + G12 * e2 b p g) = -(μ - m0 b p) / 2 * Q ∧
      (G11 * e1 b p g + G12 * e2 b p g) * f2 b p g (-z) - (G21 * e1 b p g + G22 * e2 b p g) * f1 b p g (-z) = -(μ - m0 b p) / 2 * P := by
    simp only [g1, g2, g3, g4, ej, ej2, ej3, hP, hQ, hD, f1, f2, e1, e2, P2, P1, P0, Q0, kk, gam, m0, L0, L1] at hc ⊢
    --> hc : z ^ 2 + μ ^ 2 = ↑((p ^ 2 + b ^ 2) / 2) ^ 2  ⊢ (long)
    push_cast at hc ⊢
    --> hc : z ^ 2 + μ ^ 2 = ((↑p ^ 2 + ↑b ^ 2) / 2) ^ 2  ⊢ (long)
    clear * - hc
    have h2 := eq_sub_of_add_eq hc
    --> h2 : z ^ 2 = ((↑p ^ 2 + ↑b ^ 2) / 2) ^ 2 - μ ^ 2  ⊢ (long)
    have h3 : z ^ 3 = z * z ^ 2 := by ring
    have h4 : z ^ 4 = z ^ 2 * z ^ 2 := by ring
    refine ⟨?_, ?_, ?_, ?_, ?_, ?_, ?_, ?_⟩ <;> rw [← sub_eq_zero] <;> ring_nf <;> (simp only [h2, h3, h4]; ring1)
  obtain ⟨a1, a2, a3, a4, a5, d1, d2, d3⟩ := ids
  --> a1 : G11 * j z + G12 * j3 z = -(j (-z) * G11 + j2 (-z) * G21)
  --> a2 : G11 * j2 z - G12 * j z = -(j (-z) * G12 + j2 (-z) * G22)
  --> a3 : G21 * j z + G22 * j3 z = -(j3 (-z) * G11 - j (-z) * G21)
  --> a4 : G21 * j2 z - G22 * j z = -(j3 (-z) * G12 - j (-z) * G22)
  --> a5 : D = j (-z) ^ 2 + j2 (-z) * j3 (-z)
  --> d1 : ↑(e1 b p g) * f2 b p g (-z) - ↑(e2 b p g) * f1 b p g (-z) = (z + ↑b * ↑p) * (↑(L0 b p g) - ↑(L1 b p g) * z)
  --> d2 : ↑(e1 b p g) * (G21 * ↑(e1 b p g) + G22 * ↑(e2 b p g)) - ↑(e2 b p g) * (G11 * ↑(e1 b p g) + G12 * ↑(e2 b p g)) = -(μ - ↑(m0 b p)) / 2 * Q
  --> d3 : (G11 * ↑(e1 b p g) + G12 * ↑(e2 b p g)) * f2 b p g (-z) - (G21 * ↑(e1 b p g) + G22 * ↑(e2 b p g)) * f1 b p g (-z) = -(μ - ↑(m0 b p)) / 2 * P
  have r1 := r (e1 b p g) (e2 b p g)
  --> r1 : (((↑p + ↑b) / 2 - S) * (c - S) * (c * ↑(e1 b p g) + ↑(e2 b p g)) - ↑g * (c + (↑p - ↑b) / 2) * (↑(e2 b p g) - c * ↑(e1 b p g))) * (2 * (S + (↑p + ↑b) / 2) * S * (S + (↑p - ↑b) / 2) * (μ - ↑(m0 b p))) = ((↑p + ↑b) / 2 - c) * (S + c + ↑p) * (z + ↑b * ↑p) * (S * (G11 * ↑(e1 b p g) + G12 * ↑(e2 b p g)) + (G21 * ↑(e1 b p g) + G22 * ↑(e2 b p g)))
  have r2 := r (f1 b p g z) (f2 b p g z)
  --> r2 : (((↑p + ↑b) / 2 - S) * (c - S) * (c * f1 b p g z + f2 b p g z) - ↑g * (c + (↑p - ↑b) / 2) * (f2 b p g z - c * f1 b p g z)) * (2 * (S + (↑p + ↑b) / 2) * S * (S + (↑p - ↑b) / 2) * (μ - ↑(m0 b p))) = ((↑p + ↑b) / 2 - c) * (S + c + ↑p) * (z + ↑b * ↑p) * (S * (G11 * f1 b p g z + G12 * f2 b p g z) + (G21 * f1 b p g z + G22 * f2 b p g z))
  replace ne := sub_ne_zero.2 ne
  --> ne : μ - ↑(m0 b p) ≠ 0
  clear * - a1 a2 a3 a4 a5 d1 d2 d3 r1 r2 F1 F2 ne
  generalize (e1 b p g : ℂ) = x at *; generalize (e2 b p g : ℂ) = y at *
  --> x y : ℂ;  F1 : ∀ (z : ℂ), f1 b p g z = j z * x + j2 z * y
  --> F2 : ∀ (z : ℂ), f2 b p g z = j3 z * x - j z * y
  --> d1 : x * f2 b p g (-z) - y * f1 b p g (-z) = (z + ↑b * ↑p) * (↑(L0 b p g) - ↑(L1 b p g) * z)
  --> d2 : x * (G21 * x + G22 * y) - y * (G11 * x + G12 * y) = -(μ - ↑(m0 b p)) / 2 * Q
  --> d3 : (G11 * x + G12 * y) * f2 b p g (-z) - (G21 * x + G22 * y) * f1 b p g (-z) = -(μ - ↑(m0 b p)) / 2 * P
  --> r1 : (((↑p + ↑b) / 2 - S) * (c - S) * (c * x + y) - ↑g * (c + (↑p - ↑b) / 2) * (y - c * x)) * … = … * (S * (G11 * x + G12 * y) + (G21 * x + G22 * y))
  --> ⊢ (((↑p + ↑b) / 2 - S) * (c - S) * (c * x + y) - ↑g * (c + (↑p - ↑b) / 2) * (y - c * x)) * … = … * (P * (S * x + y) + …) ∧ … = ((↑p + ↑b) / 2 - c) * (S + c + ↑p) * (… + Q * D * (S * x + y))
  generalize ((p + b) / 2 - S) * (c - S) * (c * x + y) - g * (c + (p - b) / 2) * (y - c * x) = R1 at *
  --> R1 : ℂ
  --> r1 : R1 * (2 * (S + (↑p + ↑b) / 2) * S * (S + (↑p - ↑b) / 2) * (μ - ↑(m0 b p))) = ((↑p + ↑b) / 2 - c) * (S + c + ↑p) * (z + ↑b * ↑p) * (S * (G11 * x + G12 * y) + (G21 * x + G22 * y))
  --> ⊢ (long)
  generalize ((p + b) / 2 - S) * (c - S) * (c * f1 b p g z + f2 b p g z) - g * (c + (p - b) / 2) * (f2 b p g z - c * f1 b p g z) = R2 at *
  --> R2 : ℂ
  --> r2 : R2 * (2 * (S + (↑p + ↑b) / 2) * S * (S + (↑p - ↑b) / 2) * (μ - ↑(m0 b p))) = ((↑p + ↑b) / 2 - c) * (S + c + ↑p) * (z + ↑b * ↑p) * (S * (G11 * f1 b p g z + G12 * f2 b p g z) + (G21 * f1 b p g z + G22 * f2 b p g z))
  --> ⊢ R1 * … = … ∧ R2 * … = …
  generalize ((p + b) / 2 - c) * (S + c + p) = K at *; generalize S + (p + b) / 2 = s1 at *; generalize S + (p - b) / 2 = s2 at *
  --> K s1 s2 : ℂ
  --> r1 : R1 * (2 * s1 * S * s2 * (μ - ↑(m0 b p))) = K * (z + ↑b * ↑p) * (S * (G11 * x + G12 * y) + (G21 * x + G22 * y))
  --> r2 : R2 * (2 * s1 * S * s2 * (μ - ↑(m0 b p))) = K * (z + ↑b * ↑p) * …
  --> ⊢ R1 * (4 * s1 * S * s2 * (↑(L0 b p g) - ↑(L1 b p g) * z)) = -K * … ∧ R2 * (4 * s1 * S * s2 * (↑(L0 b p g) - ↑(L1 b p g) * z)) = K * …
  generalize μ - m0 b p = m at *; generalize z + b * p = w at *; generalize L0 b p g - L1 b p g * z = L at *
  --> m : ℂ;  ne : m ≠ 0;  d2 : x * (G21 * x + G22 * y) - y * (G11 * x + G12 * y) = -m / 2 * Q
  --> d3 : (G11 * x + G12 * y) * f2 b p g (-z) - (G21 * x + G22 * y) * f1 b p g (-z) = -m / 2 * P;  w : ℂ
  --> r1 : R1 * (2 * s1 * S * s2 * m) = K * w * (S * (G11 * x + G12 * y) + (G21 * x + G22 * y))
  --> r2 : R2 * (2 * s1 * S * s2 * m) = K * w * …;  L : ℂ
  --> d1 : x * f2 b p g (-z) - y * f1 b p g (-z) = w * L
  --> ⊢ R1 * (4 * s1 * S * s2 * L) = … ∧ R2 * (4 * s1 * S * s2 * L) = …
  have c1 : w * L * (G11 * x + G12 * y) = -m / 2 * (P * x + Q * f1 b p g (-z)) := by
    linear_combination x * d3 + f1 b p g (-z) * d2 - (G11 * x + G12 * y) * d1
  have c2 : w * L * (G21 * x + G22 * y) = -m / 2 * (P * y + Q * f2 b p g (-z)) := by
    linear_combination y * d3 + f2 b p g (-z) * d2 - (G21 * x + G22 * y) * d1
  constructor <;> apply mul_left_cancel₀ ne
  --> ⊢ m * (R1 * (4 * s1 * S * s2 * L)) = m * (-K * (P * (S * x + y) + Q * (S * f1 b p g (-z) + f2 b p g (-z))))
  · linear_combination 2 * L * r1 + 2 * K * (S * c1 + c2)
  --> ⊢ m * (R2 * (4 * s1 * S * s2 * L)) = m * (K * (P * (S * f1 b p g (-z) + f2 b p g (-z)) + Q * D * (S * x + y)))
  · simp only [F1, F2, a5] at c1 c2 r2 ⊢
    --> c1 : w * L * (G11 * x + G12 * y) = -m / 2 * (P * x + Q * (j (-z) * x + j2 (-z) * y))
    --> c2 : w * L * (G21 * x + G22 * y) = -m / 2 * (P * y + Q * (j3 (-z) * x - j (-z) * y))
    --> r2 : R2 * (2 * s1 * S * s2 * m) = K * w * (S * (G11 * (j z * x + j2 z * y) + G12 * (j3 z * x - j z * y)) + (G21 * (j z * x + j2 z * y) + G22 * (j3 z * x - j z * y)))
    --> ⊢ m * (R2 * (4 * s1 * S * s2 * L)) = m * (K * (P * (S * (j (-z) * x + j2 (-z) * y) + (j3 (-z) * x - j (-z) * y)) + Q * (j (-z) ^ 2 + j2 (-z) * j3 (-z)) * (S * x + y)))
    linear_combination 2 * L * r2 + 2 * K * w * L * (S * (x * a1 + y * a2) + x * a3 + y * a4)
      - 2 * K * (S * (j (-z) * c1 + j2 (-z) * c2) + j3 (-z) * c1 - j (-z) * c2)

end Hy
end
end

section

/-! ## The exact quantization condition -/
noncomputable section
namespace Hy
open MeasureTheory Filter Topology Set
open scoped Real

def lh (b p g u : ℝ) : ℝ := 2 * Real.log (Ph b p g u + Qh b p g u * √(Dh b p g u)) - Real.log (Nh b p g u)
def phi (b p g u : ℝ) : ℝ := (lh b p g u - Real.log u) / √(Dh b p g u)
/-- The ground state is at a zero of this function. -/
def FF (b p g : ℝ) : ℝ := ∫ θ in 0..π / 2, phi b p g (Real.cos θ)

variable {b p g u : ℝ}

lemma Reg.g0 (h : Reg b p g) : 0 < g := by linarith [h.b0, h.lo]
lemma Reg.p0 (h : Reg b p g) : 0 < p := h.b0.trans_le h.bp
lemma Reg.k0 (h : Reg b p g) : 0 < kk b p := by have := h.b0; unfold kk; /-> this : 0 < b  ⊢ 0 < (p ^ 2 + b ^ 2) / 2 -/ positivity
lemma Reg.m0 (h : Reg b p g) : 0 ≤ m0 b p ∧ m0 b p < kk b p := by
  have := h.b0; have := h.bp; unfold Hy.m0 kk; /-> this✝ : 0 < b;  this : b ≤ p  ⊢ 0 ≤ (p ^ 2 - b ^ 2) / 2 ∧ (p ^ 2 - b ^ 2) / 2 < (p ^ 2 + b ^ 2) / 2 -/ constructor <;> nlinarith

lemma Reg.D_pos (h : Reg b p g) (hu : u ∈ Icc (0 : ℝ) 1) : 0 < Dh b p g u := by
  have k0 := h.k0; have g0 := h.g0; have m := h.m0; have u0 := hu.1
  --> k0 : 0 < kk b p;  g0 : 0 < g;  m : 0 ≤ Hy.m0 b p ∧ Hy.m0 b p < kk b p;  u0 : 0 ≤ u
  have h1 : 0 < kk b p ^ 2 - (Hy.m0 b p * u) ^ 2 := sub_pos.2 (pow_lt_pow_left₀ (by nlinarith [hu.2]) (mul_nonneg m.1 u0) two_ne_zero)
  have h2 : g ^ 2 ≤ gam b p g := by unfold gam; /-> ⊢ g ^ 2 ≤ 2 * (p + b) * g -/ nlinarith [h.hi, h.bp, h.b0]
  have h3 : (g ^ 2) ^ 2 ≤ gam b p g ^ 2 := by gcongr
  have h4 : 0 ≤ 1 - u ^ 2 := by nlinarith [hu.2]
  have h5 : 0 < kk b p ^ 2 * (1 - u ^ 2) + 2 * kk b p * g ^ 2 * u ^ 2 := by
    rcases u0.eq_or_lt with rfl | h
    --> hu : 0 ∈ Icc 0 1;  u0 : 0 ≤ 0;  h1 : 0 < kk b p ^ 2 - (Hy.m0 b p * 0) ^ 2;  h4 : 0 ≤ 1 - 0 ^ 2
    --> ⊢ 0 < kk b p ^ 2 * (1 - 0 ^ 2) + 2 * kk b p * g ^ 2 * 0 ^ 2
    · simp; /-> ⊢ 0 < kk b p ^ 2 -/ positivity
    --> h : 0 < u
    · positivity
  have h6 := sub_nonneg.2 h3
  --> h6 : 0 ≤ gam b p g ^ 2 - (g ^ 2) ^ 2
  refine lt_of_lt_of_eq (b := (kk b p ^ 2 - (Hy.m0 b p * u) ^ 2) * (kk b p ^ 2 * (1 - u ^ 2) + 2 * kk b p * g ^ 2 * u ^ 2)
    + (gam b p g ^ 2 - (g ^ 2) ^ 2) * (kk b p * u) ^ 2 + (Hy.m0 b p * g ^ 2 * u ^ 2) ^ 2) (by positivity) (by unfold Dh; /-> ⊢ (kk b p ^ 2 - (Hy.m0 b p * u) ^ 2) * (kk b p ^ 2 * (1 - u ^ 2) + 2 * kk b p * g ^ 2 * u ^ 2) + (gam b p g ^ 2 - (g ^ 2) ^ 2) * (kk b p * u) ^ 2 + (Hy.m0 b p * g ^ 2 * u ^ 2) ^ 2 = (kk b p ^ 2 - (Hy.m0 b p * u) ^ 2) * (kk b p ^ 2 - ((kk b p - g ^ 2) * u) ^ 2) + (gam b p g * kk b p * u) ^ 2 -/ ring)

lemma Reg.N_pos (h : Reg b p g) (hu : u ∈ Icc (0 : ℝ) 1) : 0 < N1 b p u ∧ 0 < N2 b p g u ∧ 0 < N3 b p g u := by
  have k0 := h.k0; have g0 := h.g0; have m := h.m0.1; have u0 := hu.1
  --> k0 : 0 < kk b p;  g0 : 0 < g;  m : 0 ≤ Hy.m0 b p;  u0 : 0 ≤ u
  obtain ⟨-, l0, l1, -⟩ := h.pos
  --> l0 : 0 < L0 b p g;  l1 : 0 < L1 b p g
  have h4 : 0 ≤ 1 - u ^ 2 := by nlinarith [hu.2]
  have h5 := sub_nonneg.2 hu.2
  --> h5 : 0 ≤ 1 - u
  rw [show N2 b p g u = kk b p * (1 - u) + g ^ 2 * u by unfold N2; /-> ⊢ kk b p + (g ^ 2 - kk b p) * u = kk b p * (1 - u) + g ^ 2 * u -/ ring]
  --> ⊢ 0 < N1 b p u ∧ 0 < kk b p * (1 - u) + g ^ 2 * u ∧ 0 < N3 b p g u
  unfold N1 N3
  --> ⊢ 0 < kk b p + Hy.m0 b p * u ∧ 0 < kk b p * (1 - u) + g ^ 2 * u ∧ 0 < L0 b p g ^ 2 * u ^ 2 + (L1 b p g * kk b p) ^ 2 * (1 - u ^ 2)
  rcases u0.eq_or_lt with rfl | h
  --> hu : 0 ∈ Icc 0 1;  u0 : 0 ≤ 0;  h4 : 0 ≤ 1 - 0 ^ 2;  h5 : 0 ≤ 1 - 0
  --> ⊢ 0 < kk b p + Hy.m0 b p * 0 ∧ 0 < kk b p * (1 - 0) + g ^ 2 * 0 ∧ 0 < L0 b p g ^ 2 * 0 ^ 2 + (L1 b p g * kk b p) ^ 2 * (1 - 0 ^ 2)
  · refine ⟨?_, ?_, ?_⟩ <;> simp <;> positivity
  --> h : 0 < u
  · refine ⟨?_, ?_, ?_⟩ <;> positivity

lemma Reg.Nh_pos (h : Reg b p g) (hu : u ∈ Icc (0 : ℝ) 1) : 0 < Nh b p g u := by
  obtain ⟨_, _, _⟩ := h.N_pos hu
  --> left✝¹ : 0 < N1 b p u;  left✝ : 0 < N2 b p g u;  right✝ : 0 < N3 b p g u
  have := h.k0; unfold Nh; /-> this : 0 < kk b p  ⊢ 0 < 2 * kk b p * N1 b p u * N2 b p g u * N3 b p g u -/ positivity

lemma Reg.PQ_pos (h : Reg b p g) (hu : u ∈ Icc (0 : ℝ) 1) : 0 < Ph b p g u + Qh b p g u * √(Dh b p g u) := by
  have k0 := h.k0
  --> k0 : 0 < kk b p
  obtain ⟨e, -, -, p0, p1, p2⟩ := h.pos
  --> e : 0 < e1 b p g;  p0 : 0 < P0 b p g;  p1 : 0 < P1 b p g;  p2 : 0 < P2 b p g
  have h5 := sub_nonneg.2 hu.2
  --> h5 : 0 ≤ 1 - u
  rcases hu.1.eq_or_lt with rfl | u0
  --> hu : 0 ∈ Icc 0 1;  h5 : 0 ≤ 1 - 0  ⊢ 0 < Ph b p g 0 + Qh b p g 0 * √(Dh b p g 0)
  · simp [Ph, Qh]; /-> ⊢ 0 < e1 b p g ^ 2 * kk b p ^ 3 + e1 b p g ^ 2 * kk b p * √(Dh b p g 0) -/ positivity
  --> u0 : 0 < u
  have P : 0 < Ph b p g u := by unfold Ph; /-> ⊢ 0 < e1 b p g ^ 2 * (kk b p * (1 - u)) ^ 3 + P2 b p g * (kk b p * (1 - u)) ^ 2 * u + P1 b p g * (kk b p * (1 - u)) * u ^ 2 + P0 b p g * u ^ 3 -/ positivity
  have := (abs_lt_of_sq_lt_sq' (a := Qh b p g u * √(Dh b p g u)) (by
    --> ⊢ (Qh b p g u * √(Dh b p g u)) ^ 2 < Ph b p g u ^ 2
    rw [mul_pow, Real.sq_sqrt (h.D_pos hu).le]; linarith [norm_id b p g u, mul_pos u0 (h.Nh_pos hu)]) P.le).1
  --> this : -Ph b p g u < Qh b p g u * √(Dh b p g u)
  linarith

lemma Reg.lh_smooth (h : Reg b p g) (hu : u ∈ Icc (0 : ℝ) 1) :
    ContDiffAt ℝ 1 (fun u => √(Dh b p g u)) u ∧ ContDiffAt ℝ 1 (lh b p g) u := by
  have d : ContDiffAt ℝ 1 (fun u => √(Dh b p g u)) u := .sqrt (by unfold Dh; fun_prop) (h.D_pos hu).ne'
  exact ⟨d, .sub (.mul contDiffAt_const (.log (.add (by unfold Ph; fun_prop) (.mul (by unfold Qh; fun_prop) d)) (h.PQ_pos hu).ne'))
    (.log (by unfold Nh N1 N2 N3; fun_prop) (h.Nh_pos hu).ne')⟩

lemma Reg.phi_bound (h : Reg b p g) : ∃ C, ∀ u ∈ Ioc (0 : ℝ) 1, |kk b p ^ 2 * phi b p g u| ≤ -Real.log u + C := by
  have k0 := h.k0
  --> k0 : 0 < kk b p
  have d : ∀ u ∈ Icc (0 : ℝ) 1, ContDiffAt ℝ 1 (fun u => kk b p ^ 2 / √(Dh b p g u)) u := fun u hu =>
    contDiffAt_const.div (h.lh_smooth hu).1 (Real.sqrt_pos.2 (h.D_pos hu)).ne'
  obtain ⟨L, hL⟩ := ContDiffOn.exists_lipschitzOnWith (fun u hu => (d u hu).contDiffWithinAt) one_ne_zero (convex_Icc _ _) isCompact_Icc
  --> L : NNReal;  hL : LipschitzOnWith L (fun u => kk b p ^ 2 / √(Dh b p g u)) (Icc 0 1)
  obtain ⟨M, hM⟩ := (isCompact_Icc (a := (0 : ℝ)) (b := 1)).exists_bound_of_continuousOn
    fun u hu => ((d u hu).mul (h.lh_smooth hu).2).continuousAt.continuousWithinAt
  --> M : ℝ;  hM : ∀ x ∈ Icc 0 1, ‖kk b p ^ 2 / √(Dh b p g x) * lh b p g x‖ ≤ M
  refine ⟨M + L, fun u hu => ?_⟩
  --> u : ℝ;  hu : u ∈ Ioc 0 1  ⊢ |kk b p ^ 2 * phi b p g u| ≤ -Real.log u + (M + ↑L)
  have h1 := hM u (Ioc_subset_Icc_self hu)
  --> h1 : ‖kk b p ^ 2 / √(Dh b p g u) * lh b p g u‖ ≤ M
  have h2 := hL.norm_sub_le (Ioc_subset_Icc_self hu) (y := 0) (by simp)
  --> h2 : ‖kk b p ^ 2 / √(Dh b p g u) - kk b p ^ 2 / √(Dh b p g 0)‖ ≤ ↑L * ‖u - 0‖
  rw [show √(Dh b p g 0) = kk b p ^ 2 by rw [Real.sqrt_eq_iff_mul_self_eq_of_pos (by positivity)]; simp [Dh], div_self (by positivity), sub_zero] at h2
  --> h2 : ‖kk b p ^ 2 / √(Dh b p g u) - 1‖ ≤ ↑L * ‖u‖
  have h3 := (Real.abs_log_mul_self_lt u hu.1 hu.2).le
  --> h3 : |Real.log u * u| ≤ 1
  have h4 : |(kk b p ^ 2 / √(Dh b p g u) - 1) * Real.log u| ≤ (L : ℝ) := by
    rw [abs_mul] at h3 ⊢
    --> h3 : |Real.log u| * |u| ≤ 1  ⊢ |kk b p ^ 2 / √(Dh b p g u) - 1| * |Real.log u| ≤ ↑L
    simp only [Real.norm_eq_abs] at h2
    --> h2 : |kk b p ^ 2 / √(Dh b p g u) - 1| ≤ ↑L * |u|
    nlinarith [mul_le_mul_of_nonneg_right h2 (abs_nonneg (Real.log u)), L.coe_nonneg]
  rw [show kk b p ^ 2 * phi b p g u = kk b p ^ 2 / √(Dh b p g u) * lh b p g u - (kk b p ^ 2 / √(Dh b p g u) - 1) * Real.log u - Real.log u by
    unfold phi; /-> ⊢ kk b p ^ 2 * ((lh b p g u - Real.log u) / √(Dh b p g u)) = … -/ ring]
  --> ⊢ |kk b p ^ 2 / √(Dh b p g u) * lh b p g u - (kk b p ^ 2 / √(Dh b p g u) - 1) * Real.log u - Real.log u| ≤ -Real.log u + (M + ↑L)
  rw [Real.norm_eq_abs, abs_le] at h1
  --> h1 : -M ≤ kk b p ^ 2 / √(Dh b p g u) * lh b p g u ∧ kk b p ^ 2 / √(Dh b p g u) * lh b p g u ≤ M
  rw [abs_le] at h4 ⊢
  --> h4 : -↑L ≤ (kk b p ^ 2 / √(Dh b p g u) - 1) * Real.log u ∧ (kk b p ^ 2 / √(Dh b p g u) - 1) * Real.log u ≤ ↑L
  --> ⊢ -(-Real.log u + (M + ↑L)) ≤ … ∧ kk b p ^ 2 / √(Dh b p g u) * lh b p g u - (kk b p ^ 2 / √(Dh b p g u) - 1) * Real.log u - Real.log u ≤ -Real.log u + (M + ↑L)
  have := Real.log_nonpos hu.1.le hu.2
  --> this : Real.log u ≤ 0
  constructor <;> linarith

def NN (b p g μ : ℝ) : ℝ := 2 * μ * (μ + m0 b p) * (μ + g ^ 2 - kk b p) * (L0 b p g ^ 2 + L1 b p g ^ 2 * (μ ^ 2 - kk b p ^ 2))
def PP (b p g μ : ℝ) : ℝ := e1 b p g ^ 2 * (μ - kk b p) ^ 3 + P2 b p g * (μ - kk b p) ^ 2 + P1 b p g * (μ - kk b p) + P0 b p g
def QQ (b p g μ : ℝ) : ℝ := e1 b p g ^ 2 * (μ - kk b p) + Q0 b p g
def DD (b p g μ : ℝ) : ℝ := (μ ^ 2 - m0 b p ^ 2) * (μ ^ 2 - (kk b p - g ^ 2) ^ 2) + (gam b p g * μ) ^ 2

open Complex

lemma Reg.factor (h : Reg b p g) (h0 : FF b p g = 0) : ∃ U V : ℂ → ℂ, HP U ∧ HP V ∧
    U (b * p) + -(gam b p g * Hy.m0 b p) * V (b * p) ≠ 0 ∧
    (∀ v μ : ℝ, 0 < μ → μ ^ 2 = kk b p ^ 2 + v ^ 2 →
      √(NN b p g μ) * U (-(v * I)) = PP b p g μ * U (v * I) - QQ b p g μ * DD b p g μ * V (v * I) ∧
      √(NN b p g μ) * V (-(v * I)) = QQ b p g μ * U (v * I) - PP b p g μ * V (v * I)) ∧
    ∃ M, ∀ z : ℂ, 0 ≤ z.re → (‖U z‖ + ‖V z‖ * (kk b p + ‖z‖) ^ 2) ^ 4 ≤ M * (kk b p + ‖z‖) := by
  have k0 := h.k0
  --> k0 : 0 < kk b p
  obtain ⟨C, hC⟩ := h.phi_bound
  --> C : ℝ;  hC : ∀ u ∈ Ioc 0 1, |kk b p ^ 2 * phi b p g u| ≤ -Real.log u + C
  let w : ℝ → ℝ := fun v => Real.cos (Real.arctan (v / kk b p))
  have hw : ∀ v, w v ∈ Ioc (0 : ℝ) 1 := fun v => ⟨Real.cos_arctan_pos _, Real.cos_le_one _⟩
  have ew : ∀ v μ : ℝ, 0 < μ → μ ^ 2 = kk b p ^ 2 + v ^ 2 → w v = kk b p / μ := fun v μ h1 h2 => by
    --> v μ : ℝ;  h1 : 0 < μ;  h2 : μ ^ 2 = kk b p ^ 2 + v ^ 2  ⊢ w v = kk b p / μ
    rw [← sq_eq_sq₀ (hw v).1.le (by positivity), Real.cos_sq_arctan, div_pow _ μ, h2]; /-> ⊢ 1 / (1 + (v / kk b p) ^ 2) = kk b p ^ 2 / (kk b p ^ 2 + v ^ 2) -/ field_simp
  obtain ⟨U, V, hU, hV, ne, J, B⟩ := Hy.factor (ψ := fun v => kk b p ^ 2 * phi b p g (w v) / 4) (C := (C - Real.log (kk b p)) / 4) k0
    (gam b p g ^ 2 - Hy.m0 b p ^ 2 - (kk b p - g ^ 2) ^ 2) (Hy.m0 b p ^ 2 * (kk b p - g ^ 2) ^ 2)
    (contDiff_iff_contDiffAt.2 fun v => by
      --> v : ℝ  ⊢ ContDiffAt ℝ 1 (fun v => kk b p ^ 2 * phi b p g (w v) / 4) v
      have m := Ioc_subset_Icc_self (hw v)
      --> m : w v ∈ Icc 0 1
      have : ContDiffAt ℝ 1 (phi b p g) (w v) :=
        ((h.lh_smooth m).2.sub (Real.contDiffAt_log.2 (hw v).1.ne')).div (h.lh_smooth m).1 (Real.sqrt_pos.2 (h.D_pos m)).ne'
      exact (contDiffAt_const.mul (this.comp v (contDiffAt_id.div_const _).arctan.cos)).div_const 4)
    (fun v => by simp only [w, neg_div, Real.arctan_neg, Real.cos_neg])
    (fun v => by
      --> v : ℝ
      --> ⊢ |kk b p ^ 2 * phi b p g (w v) / 4| ≤ Real.log (kk b p + |v|) / 4 + (C - Real.log (kk b p)) / 4
      have := hC _ (hw v)
      --> this : |kk b p ^ 2 * phi b p g (w v)| ≤ -Real.log (w v) + C
      have p0 : 0 < √(kk b p ^ 2 + v ^ 2) := by positivity
      conv_rhs at this => rw [ew v _ p0 (Real.sq_sqrt (by positivity)), Real.log_div k0.ne' p0.ne']
      --> this : |kk b p ^ 2 * phi b p g (w v)| ≤ -(Real.log (kk b p) - Real.log √(kk b p ^ 2 + v ^ 2)) + C
      have l := Real.log_le_log p0 (y := kk b p + |v|) (Real.sqrt_le_iff.2 ⟨by positivity, by nlinarith [sq_abs v, abs_nonneg v]⟩)
      --> l : Real.log √(kk b p ^ 2 + v ^ 2) ≤ Real.log (kk b p + |v|)
      rw [abs_div, abs_of_pos (four_pos (α := ℝ))]; /-> ⊢ |kk b p ^ 2 * phi b p g (w v)| / 4 ≤ Real.log (kk b p + |v|) / 4 + (C - Real.log (kk b p)) / 4 -/ linarith)
    (by
      --> ⊢ ∫ (v : ℝ), kk b p ^ 2 * phi b p g (w v) / 4 * (kk b p / (kk b p ^ 2 + v ^ 2)) = 0
      have e1 : ∫ θ in -(π / 2)..π / 2, phi b p g (Real.cos θ) = 0 := by
        by_cases i : IntervalIntegrable (fun θ => phi b p g (Real.cos θ)) volume (-(π / 2)) (π / 2)
        --> i : IntervalIntegrable (fun θ => phi b p g (Real.cos θ)) volume (-(π / 2)) (π / 2)
        · have m : (0 : ℝ) ∈ uIcc (-(π / 2)) (π / 2) := Icc_subset_uIcc ⟨by linarith [Real.pi_pos], by positivity⟩
          have := intervalIntegral.integral_comp_neg (a := 0) (b := π / 2) fun θ => phi b p g (Real.cos θ)
          --> this : ∫ (x : ℝ) in 0..π / 2, phi b p g (Real.cos (-x)) = ∫ (x : ℝ) in -(π / 2)..-0, phi b p g (Real.cos x)
          simp only [Real.cos_neg, neg_zero] at this
          --> this : ∫ (x : ℝ) in 0..π / 2, phi b p g (Real.cos x) = ∫ (x : ℝ) in -(π / 2)..0, phi b p g (Real.cos x)
          rw [← intervalIntegral.integral_add_adjacent_intervals (i.mono_set (uIcc_subset_uIcc_left m))
            (i.mono_set (uIcc_subset_uIcc_right m)), ← this, ← FF, h0, add_zero]
        --> i : ¬IntervalIntegrable (fun θ => phi b p g (Real.cos θ)) volume (-(π / 2)) (π / 2)
        · exact intervalIntegral.integral_undef i
      rw [intervalIntegral.integral_of_le (by linarith [Real.pi_pos]), integral_Ioc_eq_integral_Ioo, ← Real.range_arctan, ← image_univ,
        integral_image_eq_integral_abs_deriv_smul MeasurableSet.univ (fun x _ => (Real.hasDerivAt_arctan x).hasDerivWithinAt)
          Real.arctan_injective.injOn, Measure.restrict_univ] at e1
      --> e1 : ∫ (x : ℝ), |1 / (1 + x ^ 2)| • phi b p g (Real.cos (Real.arctan x)) = 0
      have e2 := Measure.integral_comp_div (fun x : ℝ => |1 / (1 + x ^ 2)| • phi b p g (Real.cos (Real.arctan x))) (kk b p)
      --> e2 : ∫ (x : ℝ), |1 / (1 + (x / kk b p) ^ 2)| • phi b p g (Real.cos (Real.arctan (x / kk b p))) = |kk b p| • ∫ (y : ℝ), |1 / (1 + y ^ 2)| • phi b p g (Real.cos (Real.arctan y))
      rw [e1, smul_zero] at e2
      --> e2 : ∫ (x : ℝ), |1 / (1 + (x / kk b p) ^ 2)| • phi b p g (Real.cos (Real.arctan (x / kk b p))) = 0
      rw [← mul_zero (kk b p / 4), ← e2, ← integral_const_mul]
      --> ⊢ … = ∫ (a : ℝ), kk b p / 4 * |1 / (1 + (a / kk b p) ^ 2)| • phi b p g (Real.cos (Real.arctan (a / kk b p)))
      congr 1; ext v
      --> v : ℝ
      --> ⊢ … = kk b p / 4 * |1 / (1 + (v / kk b p) ^ 2)| • phi b p g (Real.cos (Real.arctan (v / kk b p)))
      rw [abs_of_pos (by positivity), smul_eq_mul]; simp only [w]; /-> ⊢ kk b p ^ 2 * … / 4 * (kk b p / (kk b p ^ 2 + v ^ 2)) = kk b p / 4 * (1 / (1 + (v / kk b p) ^ 2) * phi b p g (Real.cos (Real.arctan (v / kk b p)))) -/ field_simp)
  --> U V : ℂ → ℂ;  hU : HP U;  hV : HP V
  --> ne : ∀ (z y : ℂ), y ^ 2 = (↑(kk b p) ^ 2 - z ^ 2) ^ 2 + ↑(gam b p g ^ 2 - Hy.m0 b p ^ 2 - (kk b p - g ^ 2) ^ 2) * (↑(kk b p) ^ 2 - z ^ 2) + ↑(Hy.m0 b p ^ 2 * (kk b p - g ^ 2) ^ 2) → U z + y * V z ≠ 0
  --> J : ∀ (v y t : ℝ), y ^ 2 = (kk b p ^ 2 + v ^ 2) ^ 2 + (gam b p g ^ 2 - Hy.m0 b p ^ 2 - (kk b p - g ^ 2) ^ 2) * (kk b p ^ 2 + v ^ 2) + Hy.m0 b p ^ 2 * (kk b p - g ^ 2) ^ 2 → (kk b p ^ 2 + v ^ 2) * t = 2 * (kk b p ^ 2 * phi b p g (w v) / 4) * y → U (-(↑v * I)) + ↑y * V (-(↑v * I)) = ↑(rexp t) * (U (↑v * I) - ↑y * V (↑v * I))
  --> B : ∃ M, ∀ (z : ℂ), 0 ≤ z.re → (‖U z‖ + ‖V z‖ * (kk b p + ‖z‖) ^ 2) ^ 4 ≤ M * (kk b p + ‖z‖)
  refine ⟨U, V, hU, hV, ne _ _ (by unfold Hy.m0 kk; push_cast; ring), fun v μ h1 h2 => ?_, B⟩
  --> v μ : ℝ;  h1 : 0 < μ;  h2 : μ ^ 2 = kk b p ^ 2 + v ^ 2
  --> ⊢ ↑√(NN b p g μ) * U (-(↑v * I)) = ↑(PP b p g μ) * U (↑v * I) - ↑(QQ b p g μ) * ↑(DD b p g μ) * V (↑v * I) ∧ ↑√(NN b p g μ) * V (-(↑v * I)) = ↑(QQ b p g μ) * U (↑v * I) - ↑(PP b p g μ) * V (↑v * I)
  have m := Ioc_subset_Icc_self (hw v)
  --> m : w v ∈ Icc 0 1
  have u0 := (hw v).1
  --> u0 : 0 < w v
  have eu := ew v μ h1 h2
  --> eu : w v = kk b p / μ
  replace J := J v
  --> J : ∀ (y t : ℝ), …
  rw [← h2] at J
  --> J : ∀ (y t : ℝ), y ^ 2 = (μ ^ 2) ^ 2 + … * μ ^ 2 + … → μ ^ 2 * t = … → …
  generalize w v = u at *
  --> u : ℝ;  m : u ∈ Icc 0 1;  u0 : 0 < u;  eu : u = kk b p / μ
  --> J : ∀ (y t : ℝ), … → μ ^ 2 * t = 2 * (kk b p ^ 2 * phi b p g u / 4) * y → …
  have eP : PP b p g μ = Ph b p g u / u ^ 3 := by rw [eu]; unfold PP Ph; /-> ⊢ e1 b p g ^ 2 * (μ - kk b p) ^ 3 + P2 b p g * (μ - kk b p) ^ 2 + P1 b p g * (μ - kk b p) + P0 b p g = (e1 b p g ^ 2 * (kk b p * (1 - kk b p / μ)) ^ 3 + P2 b p g * (kk b p * (1 - kk b p / μ)) ^ 2 * (kk b p / μ) + P1 b p g * (kk b p * (1 - kk b p / μ)) * (kk b p / μ) ^ 2 + P0 b p g * (kk b p / μ) ^ 3) / (kk b p / μ) ^ 3 -/ field_simp
  have eQ : QQ b p g μ = Qh b p g u / u := by rw [eu]; unfold QQ Qh; /-> ⊢ e1 b p g ^ 2 * (μ - kk b p) + Q0 b p g = (e1 b p g ^ 2 * (kk b p * (1 - kk b p / μ)) + Q0 b p g * (kk b p / μ)) / (kk b p / μ) -/ field_simp
  have eD : DD b p g μ = (√(Dh b p g u) / u ^ 2) ^ 2 := by
    rw [div_pow, Real.sq_sqrt (h.D_pos m).le, eu]; unfold DD Dh; /-> ⊢ (μ ^ 2 - Hy.m0 b p ^ 2) * (μ ^ 2 - (kk b p - g ^ 2) ^ 2) + (gam b p g * μ) ^ 2 = ((kk b p ^ 2 - (Hy.m0 b p * (kk b p / μ)) ^ 2) * (kk b p ^ 2 - ((kk b p - g ^ 2) * (kk b p / μ)) ^ 2) + (gam b p g * kk b p * (kk b p / μ)) ^ 2) / ((kk b p / μ) ^ 2) ^ 2 -/ field_simp
  have eN : NN b p g μ = u * Nh b p g u / (u ^ 3) ^ 2 := by rw [eu]; unfold NN Nh N1 N2 N3; field_simp; /-> ⊢ (μ + Hy.m0 b p) * (μ + g ^ 2 - kk b p) * (L0 b p g ^ 2 + L1 b p g ^ 2 * (μ ^ 2 - kk b p ^ 2)) = (μ + Hy.m0 b p) * (L0 b p g ^ 2 + L1 b p g ^ 2 * (μ ^ 2 - kk b p ^ 2)) * (μ + (g ^ 2 - kk b p)) -/ ring
  have N0 := h.Nh_pos m
  --> N0 : 0 < Nh b p g u
  have PQ := h.PQ_pos m
  --> PQ : 0 < Ph b p g u + Qh b p g u * √(Dh b p g u)
  have D0 := Real.sqrt_pos.2 (h.D_pos m)
  --> D0 : 0 < √(Dh b p g u)
  have ni := norm_id b p g u
  --> ni : Ph b p g u ^ 2 - Qh b p g u ^ 2 * Dh b p g u = u * Nh b p g u
  rw [← Real.sq_sqrt (h.D_pos m).le] at ni
  --> ni : Ph b p g u ^ 2 - Qh b p g u ^ 2 * √(Dh b p g u) ^ 2 = u * Nh b p g u
  obtain ⟨t, ht⟩ : ∃ t, t = (lh b p g u - Real.log u) / 2 := ⟨_, rfl⟩
  have et : Real.exp t = (Ph b p g u + Qh b p g u * √(Dh b p g u)) / √(u * Nh b p g u) := by
    refine Eq.trans ?_ (Real.exp_log (by positivity))
    --> ⊢ rexp t = rexp (Real.log ((Ph b p g u + Qh b p g u * √(Dh b p g u)) / √(u * Nh b p g u)))
    rw [Real.log_div PQ.ne' (by positivity), Real.log_sqrt (by positivity), Real.log_mul u0.ne' N0.ne', ht, lh]; congr 1; /-> ⊢ (2 * Real.log … - Real.log (Nh b p g u) - Real.log u) / 2 = Real.log (Ph b p g u + Qh b p g u * √(Dh b p g u)) - (Real.log u + Real.log (Nh b p g u)) / 2 -/ ring
  have n0 : 0 < √(u * Nh b p g u) := by positivity
  rw [← Real.sq_sqrt (mul_pos u0 N0).le] at ni
  --> ni : Ph b p g u ^ 2 - Qh b p g u ^ 2 * √(Dh b p g u) ^ 2 = √(u * Nh b p g u) ^ 2
  have x1 : √(NN b p g μ) * Real.exp t = PP b p g μ + QQ b p g μ * (√(Dh b p g u) / u ^ 2) := by
    rw [eN, Real.sqrt_div (by positivity), Real.sqrt_sq (by positivity), et, eP, eQ]; /-> ⊢ √(u * Nh b p g u) / u ^ 3 * ((Ph b p g u + Qh b p g u * √(Dh b p g u)) / √(u * Nh b p g u)) = Ph b p g u / u ^ 3 + Qh b p g u / u * (√(Dh b p g u) / u ^ 2) -/ field_simp
  have x2 : √(NN b p g μ) * Real.exp (-t) = PP b p g μ - QQ b p g μ * (√(Dh b p g u) / u ^ 2) := by
    rw [eN, Real.sqrt_div (by positivity), Real.sqrt_sq (by positivity), Real.exp_neg, et, eP, eQ]; field_simp; /-> ⊢ √(u * Nh b p g u) ^ 2 = (Ph b p g u + Qh b p g u * √(Dh b p g u)) * (Ph b p g u - Qh b p g u * √(Dh b p g u)) -/ linarith
  have x3 : μ ^ 2 * t = 2 * (kk b p ^ 2 * phi b p g u / 4) * (√(Dh b p g u) / u ^ 2) := by
    rw [ht, phi, show kk b p = u * μ by rw [eu]; field_simp]; field_simp; /-> ⊢ (lh b p g u - Real.log u) * 4 = (lh b p g u - Real.log u) * 2 ^ 2 -/ ring
  have y0 : 0 < √(Dh b p g u) / u ^ 2 := by positivity
  generalize √(Dh b p g u) / u ^ 2 = y at *
  --> y : ℝ;  eD : DD b p g μ = y ^ 2;  x1 : √(NN b p g μ) * rexp t = PP b p g μ + QQ b p g μ * y
  --> x2 : √(NN b p g μ) * rexp (-t) = PP b p g μ - QQ b p g μ * y
  --> x3 : μ ^ 2 * t = 2 * (kk b p ^ 2 * phi b p g u / 4) * y;  y0 : 0 < y
  have j1 := J y t (by rw [← eD, DD]; ring) x3
  --> j1 : U (-(↑v * I)) + ↑y * V (-(↑v * I)) = ↑(rexp t) * (U (↑v * I) - ↑y * V (↑v * I))
  have j2 := J (-y) (-t) (by rw [neg_sq, ← eD, DD]; ring) (by linarith)
  --> j2 : U (-(↑v * I)) + ↑(-y) * V (-(↑v * I)) = ↑(rexp (-t)) * (U (↑v * I) - ↑(-y) * V (↑v * I))
  replace x1 := congrArg ofReal x1
  --> x1 : ↑(√(NN b p g μ) * rexp t) = ↑(PP b p g μ + QQ b p g μ * y)
  replace x2 := congrArg ofReal x2
  --> x2 : ↑(√(NN b p g μ) * rexp (-t)) = ↑(PP b p g μ - QQ b p g μ * y)
  rw [eD]
  --> ⊢ ↑√(NN b p g μ) * U (-(↑v * I)) = ↑(PP b p g μ) * U (↑v * I) - ↑(QQ b p g μ) * ↑(y ^ 2) * V (↑v * I) ∧ …
  generalize √(NN b p g μ) = n at *
  --> n : ℝ;  x1 : ↑(n * rexp t) = ↑(PP b p g μ + QQ b p g μ * y)
  --> x2 : ↑(n * rexp (-t)) = ↑(PP b p g μ - QQ b p g μ * y)
  --> ⊢ ↑n * U (-(↑v * I)) = … ∧ ↑n * V (-(↑v * I)) = …
  push_cast at x1 x2 j1 j2 ⊢
  --> x1 : ↑n * cexp ↑t = ↑(PP b p g μ) + ↑(QQ b p g μ) * ↑y
  --> x2 : ↑n * cexp (-↑t) = ↑(PP b p g μ) - ↑(QQ b p g μ) * ↑y
  --> j1 : U (-(↑v * I)) + ↑y * V (-(↑v * I)) = cexp ↑t * (U (↑v * I) - ↑y * V (↑v * I))
  --> j2 : U (-(↑v * I)) + -↑y * V (-(↑v * I)) = cexp (-↑t) * (U (↑v * I) - -↑y * V (↑v * I))
  --> ⊢ ↑n * U (-(↑v * I)) = ↑(PP b p g μ) * U (↑v * I) - ↑(QQ b p g μ) * ↑y ^ 2 * V (↑v * I) ∧ …
  constructor
  --> ⊢ ↑n * U (-(↑v * I)) = ↑(PP b p g μ) * U (↑v * I) - ↑(QQ b p g μ) * ↑y ^ 2 * V (↑v * I)
  · linear_combination (n * j1 + n * j2 + x1 * (U (v * I) - y * V (v * I)) + x2 * (U (v * I) + y * V (v * I))) / 2
  --> ⊢ ↑n * V (-(↑v * I)) = ↑(QQ b p g μ) * U (↑v * I) - ↑(PP b p g μ) * V (↑v * I)
  · apply mul_left_cancel₀ (ofReal_ne_zero.2 y0.ne')
    --> ⊢ ↑y * (↑n * V (-(↑v * I))) = ↑y * (↑(QQ b p g μ) * U (↑v * I) - ↑(PP b p g μ) * V (↑v * I))
    linear_combination (n * j1 - n * j2 + x1 * (U (v * I) - y * V (v * I)) - x2 * (U (v * I) + y * V (v * I))) / 2

lemma Om_z {k : ℝ} {c : ℂ} (h : c ∈ Om k) : 0 ≤ (2 * c ^ 2 - k).re := by simpa using h.2
lemma Om'_z {k : ℝ} {c : ℂ} (h : c ∈ Om' k) : 0 < (2 * c ^ 2 - k).re := by simpa using h.2

lemma Reg.res (h : Reg b p g) {c : ℂ} (hc : c ∈ Om (kk b p)) : 0 < (c + (p - b) / 2).re ∧ 0 < (c + (p + b) / 2).re ∧
    0 < (2 * c ^ 2 - kk b p + 2 * g * c + g ^ 2).re ∧ 0 < (L0 b p g + L1 b p g * (2 * c ^ 2 - kk b p)).re := by
  have := Om_z hc; have c0 := hc.1; have g0 := h.g0
  --> this : 0 ≤ (2 * c ^ 2 - ↑(kk b p)).re;  c0 : 0 < c.re;  g0 : 0 < g
  obtain ⟨-, l0, l1, -⟩ := h.pos
  --> l0 : 0 < L0 b p g;  l1 : 0 < L1 b p g
  generalize 2 * c ^ 2 - kk b p = z at *
  --> z : ℂ;  this : 0 ≤ z.re
  --> ⊢ 0 < (c + (↑p - ↑b) / 2).re ∧ 0 < (c + (↑p + ↑b) / 2).re ∧ 0 < (z + 2 * ↑g * c + ↑g ^ 2).re ∧ 0 < (↑(L0 b p g) + ↑(L1 b p g) * z).re
  refine ⟨by simp; linarith [h.bp], by simp; linarith [h.bp, h.b0], by simp [sq]; positivity, by simp; /-> ⊢ 0 < L0 b p g + L1 b p g * z.re -/ positivity⟩

lemma Om_edge {k : ℝ} (hk : 0 < k) {c S : ℂ} (hc : c ∈ Om k) (hS : S ∈ Om k) (e : S ^ 2 + c ^ 2 = k) :
    ∃ y : ℝ, c = √(k / 2 + y ^ 2) + y * I ∧ S = √(k / 2 + y ^ 2) - y * I := by
  obtain ⟨-, t, t0, e1⟩ := circ_key hk e
  --> t : ℝ;  t0 : 0 < t;  e1 : 2 * (c ^ 2).re - k = t * (c.re ^ 2 - S.re ^ 2)
  obtain ⟨e2, e3⟩ := circ_parts e
  --> e2 : S.re ^ 2 - S.im ^ 2 + c.re ^ 2 - c.im ^ 2 = k;  e3 : S.re * S.im + c.re * c.im = 0
  have h1 := hc.2; have h2 := hS.2
  --> h1 : k ≤ 2 * (c ^ 2).re;  h2 : k ≤ 2 * (S ^ 2).re
  rw [re_sq] at h1 h2 e1
  --> e1 : 2 * (c.re ^ 2 - c.im ^ 2) - k = t * (c.re ^ 2 - S.re ^ 2);  h1 : k ≤ 2 * (c.re ^ 2 - c.im ^ 2)
  --> h2 : k ≤ 2 * (S.re ^ 2 - S.im ^ 2)
  have e4 : c.re = S.re := (sq_eq_sq₀ hc.1.le hS.1.le).1 (mul_left_cancel₀ t0.ne' (by linarith))
  have e5 : S.im = -c.im := mul_left_cancel₀ hc.1.ne' (by rw [← e4] at e3; /-> e3 : c.re * S.im + c.re * c.im = 0  ⊢ c.re * S.im = c.re * -c.im -/ linarith)
  have e6 : √(k / 2 + c.im ^ 2) = c.re := by rw [← Real.sqrt_sq hc.1.le]; congr 1; /-> ⊢ k / 2 + c.im ^ 2 = c.re ^ 2 -/ linarith
  exact ⟨c.im, by rw [e6, re_add_im], by rw [e6]; /-> ⊢ S = ↑c.re - ↑c.im * I -/ apply Complex.ext <;> simp [e4, e5]⟩

lemma Reg.rho (h : Reg b p g) : ∃ ρ : ℂ → ℂ, (∀ c ∈ Om (kk b p), DifferentiableAt ℂ ρ c ∧ ρ c ≠ 0 ∧
    ρ c ^ 2 = c * (c + (p - b) / 2) * (2 * c ^ 2 - kk b p + 2 * g * c + g ^ 2) / ((c + (p + b) / 2) * (L0 b p g + L1 b p g * (2 * c ^ 2 - kk b p)))) ∧
    ∀ c ∈ Om (kk b p), ∀ S ∈ Om (kk b p), S ^ 2 + c ^ 2 = kk b p → ∃ v μ : ℝ, 0 < μ ∧ 2 * c ^ 2 - kk b p = v * I ∧ 2 * S * c = μ ∧
      ρ c * ((S + c + p) * √(NN b p g μ)) =
      ρ S * (4 * c * (c + (p - b) / 2) * (S + (p + b) / 2) * (L0 b p g + L1 b p g * (2 * S ^ 2 - kk b p)) * (c - S + g)) := by
  have k0 := h.k0; have g0 := h.g0
  --> k0 : 0 < kk b p;  g0 : 0 < g
  refine ⟨fun c => csq c * csq (c + (p - b) / 2) * csq (2 * c ^ 2 - kk b p + 2 * g * c + g ^ 2) /
    (csq (c + (p + b) / 2) * csq (L0 b p g + L1 b p g * (2 * c ^ 2 - kk b p))), (and_iff_left_of_imp ?_).2 fun c hc => ?_⟩
  swap
  --> c : ℂ;  hc : c ∈ Om (kk b p)  ⊢ (long)
  · obtain ⟨r1, r2, r3, r4⟩ := h.res hc
    --> r1 : 0 < (c + (↑p - ↑b) / 2).re;  r2 : 0 < (c + (↑p + ↑b) / 2).re
    --> r3 : 0 < (2 * c ^ 2 - ↑(kk b p) + 2 * ↑g * c + ↑g ^ 2).re
    --> r4 : 0 < (↑(L0 b p g) + ↑(L1 b p g) * (2 * c ^ 2 - ↑(kk b p))).re  ⊢ (long)
    have n : ∀ {z : ℂ}, 0 < z.re → csq z ≠ 0 := fun h => ne_of_re (csq_pos (Or.inl h))
    have d : ∀ {f : ℂ → ℂ}, DifferentiableAt ℂ f c → 0 < (f c).re → DifferentiableAt ℂ (fun c => csq (f c)) c :=
      fun h1 h2 => (csq_diff (Or.inl h2)).comp c h1
    exact ⟨.fun_div (.fun_mul (.fun_mul (csq_diff (Or.inl hc.1)) (d (by fun_prop) r1)) (d (by fun_prop) r3))
      (.fun_mul (d (by fun_prop) r2) (d (by fun_prop) r4)) (mul_ne_zero (n r2) (n r4)),
      div_ne_zero (mul_ne_zero (mul_ne_zero (n hc.1) (n r1)) (n r3)) (mul_ne_zero (n r2) (n r4)), by simp only [div_pow, mul_pow, csq_sq]⟩
  generalize (fun c : ℂ => csq c * csq (c + (p - b) / 2) * csq (2 * c ^ 2 - kk b p + 2 * g * c + g ^ 2) /
    (csq (c + (p + b) / 2) * csq (L0 b p g + L1 b p g * (2 * c ^ 2 - kk b p)))) = ρ
  --> ρ : ℂ → ℂ  ⊢ (long)
  intro H c hc S hS e
  --> H : ∀ c ∈ Om (kk b p), DifferentiableAt ℂ ρ c ∧ ρ c ≠ 0 ∧ ρ c ^ 2 = c * (c + (↑p - ↑b) / 2) * (2 * c ^ 2 - ↑(kk b p) + 2 * ↑g * c + ↑g ^ 2) / ((c + (↑p + ↑b) / 2) * (↑(L0 b p g) + ↑(L1 b p g) * (2 * c ^ 2 - ↑(kk b p))))
  --> c : ℂ;  hc : c ∈ Om (kk b p);  S : ℂ;  hS : S ∈ Om (kk b p);  e : S ^ 2 + c ^ 2 = ↑(kk b p)
  obtain ⟨y, ec, eS⟩ := Om_edge k0 hc hS e
  --> y : ℝ;  ec : c = ↑√(kk b p / 2 + y ^ 2) + ↑y * I;  eS : S = ↑√(kk b p / 2 + y ^ 2) - ↑y * I
  obtain ⟨C, dC⟩ : ∃ C : ℝ → ℂ, C = fun y : ℝ => √(kk b p / 2 + y ^ 2) + y * I := ⟨_, rfl⟩
  obtain rfl : c = C y := by rw [dC, ec]
  --> ⊢ ∃ v μ, 0 < μ ∧ 2 * C y ^ 2 - ↑(kk b p) = ↑v * I ∧ 2 * S * C y = ↑μ ∧ ρ (C y) * ((S + C y + ↑p) * ↑√(NN b p g μ)) = ρ S * (4 * C y * (C y + (↑p - ↑b) / 2) * (S + (↑p + ↑b) / 2) * … * (C y - S + ↑g))
  obtain rfl : S = C (-y) := by rw [dC, eS]; /-> ⊢ ↑√(kk b p / 2 + y ^ 2) - ↑y * I = (fun y => ↑√(kk b p / 2 + y ^ 2) + ↑y * I) (-y) -/ simp [sub_eq_add_neg]
  --> ⊢ ∃ v μ, 0 < μ ∧ 2 * C y ^ 2 - ↑(kk b p) = ↑v * I ∧ 2 * C (-y) * C y = ↑μ ∧ ρ (C y) * ((C (-y) + C y + ↑p) * ↑√(NN b p g μ)) = ρ (C (-y)) * (4 * C y * (C y + (↑p - ↑b) / 2) * (C (-y) + (↑p + ↑b) / 2) * (↑(L0 b p g) + ↑(L1 b p g) * (2 * C (-y) ^ 2 - ↑(kk b p))) * (C y - C (-y) + ↑g))
  have sx : ∀ y : ℝ, √(kk b p / 2 + y ^ 2) ^ 2 = kk b p / 2 + y ^ 2 := fun y => Real.sq_sqrt (by positivity)
  have sx' : ∀ y : ℝ, (√(kk b p / 2 + y ^ 2) : ℂ) ^ 2 = kk b p / 2 + y ^ 2 := fun y => by exact_mod_cast sx y
  have mem : ∀ y, C y ∈ Om (kk b p) := fun y => by
    --> hc : C y✝ ∈ Om (kk b p);  ec : C y✝ = ↑√(kk b p / 2 + y✝ ^ 2) + ↑y✝ * I;  hS : C (-y✝) ∈ Om (kk b p)
    --> eS : C (-y✝) = ↑√(kk b p / 2 + y✝ ^ 2) - ↑y✝ * I;  e : C (-y✝) ^ 2 + C y✝ ^ 2 = ↑(kk b p)
    --> ⊢ C y ∈ Om (kk b p)
    rw [dC]; refine ⟨by simp; positivity, ?_⟩; rw [re_sq]; simp [sx]; /-> ⊢ kk b p ≤ 2 * (kk b p / 2) -/ linarith
  have ci : ∀ y, C (-y) ^ 2 + C y ^ 2 = kk b p ∧ 2 * C (-y) * C y = (kk b p + 4 * y ^ 2 : ℝ) := fun y => by
    --> hc : C y✝ ∈ Om (kk b p);  ec : C y✝ = ↑√(kk b p / 2 + y✝ ^ 2) + ↑y✝ * I;  hS : C (-y✝) ∈ Om (kk b p)
    --> eS : C (-y✝) = ↑√(kk b p / 2 + y✝ ^ 2) - ↑y✝ * I;  e : C (-y✝) ^ 2 + C y✝ ^ 2 = ↑(kk b p)
    --> ⊢ C (-y) ^ 2 + C y ^ 2 = ↑(kk b p) ∧ 2 * C (-y) * C y = ↑(kk b p + 4 * y ^ 2)
    simp only [dC, neg_sq]; push_cast
    --> ⊢ (↑√(kk b p / 2 + y ^ 2) + -↑y * I) ^ 2 + (↑√(kk b p / 2 + y ^ 2) + ↑y * I) ^ 2 = ↑(kk b p) ∧ 2 * (↑√(kk b p / 2 + y ^ 2) + -↑y * I) * (↑√(kk b p / 2 + y ^ 2) + ↑y * I) = ↑(kk b p) + 4 * ↑y ^ 2
    exact ⟨by linear_combination 2 * sx' y + 2 * y ^ 2 * I_sq, by linear_combination 2 * sx' y - 2 * y ^ 2 * I_sq⟩
  refine ⟨4 * √(kk b p / 2 + y ^ 2) * y, kk b p + 4 * y ^ 2, by positivity,
    by rw [dC]; push_cast; linear_combination 2 * sx' y + 2 * y ^ 2 * I_sq, (ci y).2, ?_⟩
  --> ⊢ ρ (C y) * ((C (-y) + C y + ↑p) * ↑√(NN b p g (kk b p + 4 * y ^ 2))) = …
  have cC : Continuous C := by rw [dC]; /-> ⊢ Continuous fun y => ↑√(kk b p / 2 + y ^ 2) + ↑y * I -/ fun_prop
  have cρ : Continuous fun y => ρ (C y) := continuous_iff_continuousAt.2 fun y => (H _ (mem y)).1.continuousAt.comp cC.continuousAt
  let F : ℝ → ℂ := fun y => ρ (C y) * ((C (-y) + C y + p) * √(NN b p g (kk b p + 4 * y ^ 2)))
  let G : ℝ → ℂ := fun y => ρ (C (-y)) * (4 * C y * (C y + (p - b) / 2) * (C (-y) + (p + b) / 2) *
    (L0 b p g + L1 b p g * (2 * C (-y) ^ 2 - kk b p)) * (C y - C (-y) + g))
  have sq : ∀ y, F y ^ 2 = G y ^ 2 := fun y => by
    --> hc : C y✝ ∈ Om (kk b p);  ec : C y✝ = ↑√(kk b p / 2 + y✝ ^ 2) + ↑y✝ * I;  hS : C (-y✝) ∈ Om (kk b p)
    --> eS : C (-y✝) = ↑√(kk b p / 2 + y✝ ^ 2) - ↑y✝ * I;  e : C (-y✝) ^ 2 + C y✝ ^ 2 = ↑(kk b p)
    --> ⊢ F y ^ 2 = G y ^ 2
    have N0 : 0 ≤ NN b p g (kk b p + 4 * y ^ 2) := by
      have := h.m0.1
      --> this : 0 ≤ Hy.m0 b p
      have : 0 ≤ kk b p + 4 * y ^ 2 + g ^ 2 - kk b p := by nlinarith
      have : 0 ≤ (kk b p + 4 * y ^ 2) ^ 2 - kk b p ^ 2 := by nlinarith [sq_nonneg y]
      unfold NN; /-> ⊢ 0 ≤ 2 * (kk b p + 4 * y ^ 2) * (kk b p + 4 * y ^ 2 + Hy.m0 b p) * (kk b p + 4 * y ^ 2 + g ^ 2 - kk b p) * (L0 b p g ^ 2 + L1 b p g ^ 2 * ((kk b p + 4 * y ^ 2) ^ 2 - kk b p ^ 2)) -/ positivity
    simp only [F, G]
    --> ⊢ (ρ (C y) * ((C (-y) + C y + ↑p) * ↑√(NN b p g (kk b p + 4 * y ^ 2)))) ^ 2 = (ρ (C (-y)) * (4 * C y * (C y + (↑p - ↑b) / 2) * (C (-y) + (↑p + ↑b) / 2) * (↑(L0 b p g) + ↑(L1 b p g) * (2 * C (-y) ^ 2 - ↑(kk b p))) * (C y - C (-y) + ↑g))) ^ 2
    rw [mul_pow, mul_pow, ← ofReal_pow, Real.sq_sqrt N0, mul_pow (ρ _), (H _ (mem y)).2.2, (H _ (mem (-y))).2.2]
    obtain ⟨e, e'⟩ := ci y
    --> e : C (-y) ^ 2 + C y ^ 2 = ↑(kk b p);  e' : 2 * C (-y) * C y = ↑(kk b p + 4 * y ^ 2)  ⊢ (long)
    obtain ⟨-, r2, -, r4⟩ := h.res (mem y)
    --> r2 : 0 < (C y + (↑p + ↑b) / 2).re
    --> r4 : 0 < (↑(L0 b p g) + ↑(L1 b p g) * (2 * C y ^ 2 - ↑(kk b p))).re  ⊢ (long)
    obtain ⟨-, s2, -, s4⟩ := h.res (mem (-y))
    --> s2 : 0 < (C (-y) + (↑p + ↑b) / 2).re
    --> s4 : 0 < (↑(L0 b p g) + ↑(L1 b p g) * (2 * C (-y) ^ 2 - ↑(kk b p))).re  ⊢ (long)
    replace r2 := ne_of_re r2; replace r4 := ne_of_re r4; replace s2 := ne_of_re s2; replace s4 := ne_of_re s4
    --> r2 : C y + (↑p + ↑b) / 2 ≠ 0;  r4 : ↑(L0 b p g) + ↑(L1 b p g) * (2 * C y ^ 2 - ↑(kk b p)) ≠ 0
    --> s2 : C (-y) + (↑p + ↑b) / 2 ≠ 0;  s4 : ↑(L0 b p g) + ↑(L1 b p g) * (2 * C (-y) ^ 2 - ↑(kk b p)) ≠ 0
    --> ⊢ (long)
    generalize kk b p + 4 * y ^ 2 = μ at e'
    --> μ : ℝ;  e' : 2 * C (-y) * C y = ↑μ  ⊢ (long)
    generalize C (-y) = S at e e' s2 s4
    --> e : S ^ 2 + C y ^ 2 = ↑(kk b p);  e' : 2 * S * C y = ↑μ;  s2 : S + (↑p + ↑b) / 2 ≠ 0
    --> s4 : ↑(L0 b p g) + ↑(L1 b p g) * (2 * S ^ 2 - ↑(kk b p)) ≠ 0  ⊢ (long)
    generalize C y = c at e e' r2 r4
    --> e : S ^ 2 + c ^ 2 = ↑(kk b p);  e' : 2 * S * c = ↑μ;  r2 : c + (↑p + ↑b) / 2 ≠ 0
    --> r4 : ↑(L0 b p g) + ↑(L1 b p g) * (2 * c ^ 2 - ↑(kk b p)) ≠ 0  ⊢ (long)
    have a1 : (NN b p g μ : ℂ) = 4 * S * c * (p - S + c) * (p + S - c) * (c - S + g) * (S - c + g) *
        (L0 b p g + L1 b p g * (2 * c ^ 2 - kk b p)) * (L0 b p g + L1 b p g * (2 * S ^ 2 - kk b p)) := by
      rw [NN, show Hy.m0 b p = p ^ 2 - kk b p by unfold Hy.m0 kk; ring]; push_cast; rw [← e, ← e']; /-> ⊢ 2 * (2 * S * c) * (2 * S * c + (↑p ^ 2 - (S ^ 2 + c ^ 2))) * (2 * S * c + ↑g ^ 2 - (S ^ 2 + c ^ 2)) * (↑(L0 b p g) ^ 2 + ↑(L1 b p g) ^ 2 * ((2 * S * c) ^ 2 - (S ^ 2 + c ^ 2) ^ 2)) = … * (↑(L0 b p g) + ↑(L1 b p g) * (2 * c ^ 2 - (S ^ 2 + c ^ 2))) * (↑(L0 b p g) + ↑(L1 b p g) * (2 * S ^ 2 - (S ^ 2 + c ^ 2))) -/ ring
    have a2 : 2 * c ^ 2 - kk b p + 2 * g * c + g ^ 2 = (c - S + g) * (S + c + g) := by rw [← e]; /-> ⊢ 2 * c ^ 2 - (S ^ 2 + c ^ 2) + 2 * ↑g * c + ↑g ^ 2 = (c - S + ↑g) * (S + c + ↑g) -/ ring
    have a3 : 2 * S ^ 2 - kk b p + 2 * g * S + g ^ 2 = (S - c + g) * (S + c + g) := by rw [← e]; /-> ⊢ 2 * S ^ 2 - (S ^ 2 + c ^ 2) + 2 * ↑g * S + ↑g ^ 2 = (S - c + ↑g) * (S + c + ↑g) -/ ring
    rw [a1, a2, a3]
    generalize L0 b p g + L1 b p g * (2 * c ^ 2 - kk b p) = L at r4
    --> L : ℂ;  r4 : L ≠ 0  ⊢ (long)
    generalize L0 b p g + L1 b p g * (2 * S ^ 2 - kk b p) = L' at s4
    --> L' : ℂ;  s4 : L' ≠ 0
    --> ⊢ c * (c + (↑p - ↑b) / 2) * ((c - S + ↑g) * (S + c + ↑g)) / ((c + (↑p + ↑b) / 2) * L) * ((S + c + ↑p) ^ 2 * (4 * S * c * (↑p - S + c) * (↑p + S - c) * (c - S + ↑g) * (S - c + ↑g) * L * L')) = S * (S + (↑p - ↑b) / 2) * ((S - c + ↑g) * (S + c + ↑g)) / ((S + (↑p + ↑b) / 2) * L') * (4 * c * (c + (↑p - ↑b) / 2) * (S + (↑p + ↑b) / 2) * L' * (c - S + ↑g)) ^ 2
    rw [kk] at e; push_cast at e
    --> e : S ^ 2 + c ^ 2 = (↑p ^ 2 + ↑b ^ 2) / 2
    have a4 : (S + c + p) * (p - S + c) = 2 * ((c + (p - b) / 2) * (c + (p + b) / 2)) := by linear_combination -e
    have a5 : (S + c + p) * (p + S - c) = 2 * ((S + (p - b) / 2) * (S + (p + b) / 2)) := by linear_combination -e
    have a6 := congrArg₂ (· * ·) a4 a5
    --> a6 : (S + c + ↑p) * (↑p - S + c) * ((S + c + ↑p) * (↑p + S - c)) = 2 * ((c + (↑p - ↑b) / 2) * (c + (↑p + ↑b) / 2)) * (2 * ((S + (↑p - ↑b) / 2) * (S + (↑p + ↑b) / 2)))
    rw [div_mul_eq_mul_div, div_mul_eq_mul_div, div_eq_div_iff (mul_ne_zero r2 r4) (mul_ne_zero s2 s4)]
    --> ⊢ … * … * ((S + (↑p + ↑b) / 2) * L') = … * … * ((c + (↑p + ↑b) / 2) * L)
    generalize c + (p - b) / 2 = x1 at a6; generalize c + (p + b) / 2 = x2 at a6
    --> x1 x2 : ℂ;  a6 : … = 2 * (x1 * x2) * …
    --> ⊢ c * x1 * ((c - S + ↑g) * (S + c + ↑g)) * … * ((S + (↑p + ↑b) / 2) * L') = … * (4 * c * x1 * (S + (↑p + ↑b) / 2) * L' * (c - S + ↑g)) ^ 2 * (x2 * L)
    generalize S + (p - b) / 2 = x3 at a6; generalize S + (p + b) / 2 = x4 at a6
    --> x3 x4 : ℂ
    --> a6 : (S + c + ↑p) * (↑p - S + c) * ((S + c + ↑p) * (↑p + S - c)) = 2 * (x1 * x2) * (2 * (x3 * x4))
    --> ⊢ … * (x4 * L') = S * x3 * ((S - c + ↑g) * (S + c + ↑g)) * (4 * c * x1 * x4 * L' * (c - S + ↑g)) ^ 2 * (x2 * L)
    generalize c - S + g = x5; generalize S - c + g = x6; generalize S + c + g = x7
    --> x5 x6 x7 : ℂ
    --> ⊢ c * x1 * (x5 * x7) * ((S + c + ↑p) ^ 2 * (… * x5 * x6 * L * L')) * (x4 * L') = S * x3 * (x6 * x7) * (4 * c * x1 * x4 * L' * x5) ^ 2 * (x2 * L)
    linear_combination 4 * S * c ^ 2 * x1 * x5 ^ 2 * x6 * x7 * L * L' ^ 2 * x4 * a6
  have G0 : ∀ y, G y ≠ 0 := fun y => mul_ne_zero (H _ (mem _)).2.1 (mul_ne_zero (mul_ne_zero (mul_ne_zero (mul_ne_zero
    (mul_ne_zero (by norm_num) (ne_of_re (mem y).1)) (ne_of_re (h.res (mem y)).1)) (ne_of_re (h.res (mem _)).2.1))
    (ne_of_re (h.res (mem _)).2.2.2)) (ne_of_re (by simpa [dC])))
  refine isPreconnected_univ.eq_of_sq_eq (f := F) (g := G) (cρ.mul (by unfold NN; fun_prop)).continuousOn
    ((cρ.comp continuous_neg).mul (by fun_prop)).continuousOn (fun y _ => sq y) (fun _ => G0 _) (mem_univ 0) ?_ (mem_univ y)
  --> ⊢ F 0 = G 0
  refine (sq_eq_sq_iff_eq_or_eq_neg.1 (sq 0)).resolve_right fun E => ?_
  --> E : F 0 = -G 0  ⊢ False
  simp only [F, G, neg_zero, ← mul_neg (ρ _)] at E
  --> E : ρ (C 0) * ((C 0 + C 0 + ↑p) * ↑√(NN b p g (kk b p + 4 * 0 ^ 2))) = ρ (C 0) * -(4 * C 0 * (C 0 + (↑p - ↑b) / 2) * (C 0 + (↑p + ↑b) / 2) * (↑(L0 b p g) + ↑(L1 b p g) * (2 * C 0 ^ 2 - ↑(kk b p))) * (C 0 - C 0 + ↑g))
  have E := mul_left_cancel₀ (H _ (mem 0)).2.1 E
  --> E : (C 0 + C 0 + ↑p) * ↑√(NN b p g (kk b p + 4 * 0 ^ 2)) = …
  rw [show 2 * C 0 ^ 2 - kk b p = 0 by have := (ci 0).1; rw [neg_zero] at this; linear_combination this] at E
  --> E : … = -(… * (↑(L0 b p g) + ↑(L1 b p g) * 0) * (C 0 - C 0 + ↑g))
  obtain ⟨x, x0, ex⟩ : ∃ x : ℝ, 0 < x ∧ C 0 = x := ⟨√(kk b p / 2), by positivity, by simp [dC]⟩
  rw [ex, sub_self] at E
  --> E : (↑x + ↑x + ↑p) * ↑√(NN b p g (kk b p + 4 * 0 ^ 2)) = -(4 * ↑x * (↑x + (↑p - ↑b) / 2) * (↑x + (↑p + ↑b) / 2) * (↑(L0 b p g) + ↑(L1 b p g) * 0) * (0 + ↑g))
  norm_cast at E
  --> E : (x + x + p) * √(NN b p g (kk b p + ↑(4 * 0 ^ 2))) = -(4 * x * (x + (p - b) / 2) * (x + (p + b) / 2) * (L0 b p g + L1 b p g * 0) * (0 + g))
  have := sub_nonneg.2 h.bp; have := h.p0; have := h.b0; have := h.pos.2.1
  --> this✝² : 0 ≤ p - b;  this✝¹ : 0 < p;  this✝ : 0 < b;  this : 0 < L0 b p g
  push_cast at E
  --> E : (x + x + p) * √(NN b p g (kk b p + 0)) = …
  rw [mul_zero, add_zero, zero_add] at E
  --> E : (x + x + p) * √(NN b p g (kk b p)) = -(4 * x * (x + (p - b) / 2) * (x + (p + b) / 2) * (L0 b p g + 0) * g)
  exact absurd (eq_neg_iff_add_eq_zero.1 E) (ne_of_gt (by positivity))

lemma quad_bound {k : ℝ} (hk : 0 < k) {f : ℂ → ℂ} (h : ∀ z, f z = f 0 + (f 1 - f (-1)) / 2 * z + ((f 1 + f (-1)) / 2 - f 0) * z ^ 2) :
    ∃ C, ∀ z, ‖f z‖ ≤ C * (k + ‖z‖) ^ 2 := by
  obtain ⟨A, B, C, h⟩ : ∃ A B C, ∀ z, f z = A + B * z + C * z ^ 2 := ⟨_, _, _, h⟩
  refine ⟨‖A‖ / k ^ 2 + ‖B‖ / k + ‖C‖, fun z => ?_⟩
  --> z : ℂ  ⊢ ‖f z‖ ≤ (‖A‖ / k ^ 2 + ‖B‖ / k + ‖C‖) * (k + ‖z‖) ^ 2
  rw [h]; refine norm_add₃_le.trans ?_
  --> ⊢ ‖A‖ + ‖B * z‖ + ‖C * z ^ 2‖ ≤ (‖A‖ / k ^ 2 + ‖B‖ / k + ‖C‖) * (k + ‖z‖) ^ 2
  simp only [norm_mul, norm_pow]; rw [← sub_nonneg]; field_simp; ring_nf; /-> ⊢ 0 ≤ k * ‖A‖ * ‖z‖ * 2 + k * ‖B‖ * ‖z‖ ^ 2 + k ^ 2 * ‖B‖ * ‖z‖ + k ^ 3 * ‖B‖ + k ^ 3 * ‖C‖ * ‖z‖ * 2 + k ^ 4 * ‖C‖ + ‖A‖ * ‖z‖ ^ 2 -/ positivity

lemma Om_low {k : ℝ} (hk : 0 < k) : ∃ r, 0 < r ∧ ∀ c ∈ Om k, r ≤ ‖c‖ ∧ k ≤ 2 * ‖c‖ ^ 2 :=
  ⟨√(k / 2), by positivity, fun c hc => by
    --> ⊢ √(k / 2) ≤ ‖c‖ ∧ k ≤ 2 * ‖c‖ ^ 2
    have := re_le_norm (c ^ 2); rw [norm_pow] at this
    --> this : (c ^ 2).re ≤ ‖c‖ ^ 2
    exact ⟨Real.sqrt_le_iff.2 ⟨norm_nonneg _, by linarith [hc.2]⟩, by linarith [hc.2]⟩⟩

lemma Reg.rho_bound (h : Reg b p g) : ∃ C, ∀ c ∈ Om (kk b p),
    ‖c * (c + (p - b) / 2) * (2 * c ^ 2 - kk b p + 2 * g * c + g ^ 2) / ((c + (p + b) / 2) * (L0 b p g + L1 b p g * (2 * c ^ 2 - kk b p)))‖ ≤ C * ‖c‖ := by
  have k0 := h.k0; have g0 := h.g0
  --> k0 : 0 < kk b p;  g0 : 0 < g
  obtain ⟨-, l0, l1, -⟩ := h.pos
  --> l0 : 0 < L0 b p g;  l1 : 0 < L1 b p g
  refine ⟨2 / L1 b p g + (kk b p + 2 * g ^ 2) / L0 b p g, fun c hc => ?_⟩
  --> c : ℂ;  hc : c ∈ Om (kk b p)  ⊢ … ≤ (2 / L1 b p g + (kk b p + 2 * g ^ 2) / L0 b p g) * ‖c‖
  have z0 := Om_z hc
  --> z0 : 0 ≤ (2 * c ^ 2 - ↑(kk b p)).re
  have n0 := norm_add_le (2 * c ^ 2 - kk b p) (kk b p : ℂ)
  --> n0 : ‖2 * c ^ 2 - ↑(kk b p) + ↑(kk b p)‖ ≤ ‖2 * c ^ 2 - ↑(kk b p)‖ + ‖↑(kk b p)‖
  rw [sub_add_cancel, norm_mul, norm_pow, Complex.norm_two, Complex.norm_of_nonneg k0.le] at n0
  --> n0 : 2 * ‖c‖ ^ 2 ≤ ‖2 * c ^ 2 - ↑(kk b p)‖ + kk b p
  have n1 := (norm_add_real (h.res hc).1.le h.b0.le).1
  --> n1 : ‖c + (↑p - ↑b) / 2‖ ≤ ‖c + (↑p - ↑b) / 2 + ↑b‖
  rw [show c + (p - b) / 2 + b = c + (p + b) / 2 by ring] at n1
  --> n1 : ‖c + (↑p - ↑b) / 2‖ ≤ ‖c + (↑p + ↑b) / 2‖
  generalize 2 * c ^ 2 - kk b p = z at *
  --> z : ℂ;  z0 : 0 ≤ z.re;  n0 : 2 * ‖c‖ ^ 2 ≤ ‖z‖ + kk b p
  --> ⊢ ‖c * (c + (↑p - ↑b) / 2) * (z + 2 * ↑g * c + ↑g ^ 2) / ((c + (↑p + ↑b) / 2) * (↑(L0 b p g) + ↑(L1 b p g) * z))‖ ≤ …
  have n2 := norm_add_real (z := L1 b p g * z) (by simp; positivity) l0.le
  --> n2 : ‖↑(L1 b p g) * z‖ ≤ ‖↑(L1 b p g) * z + ↑(L0 b p g)‖ ∧ L0 b p g ≤ ‖↑(L1 b p g) * z + ↑(L0 b p g)‖
  rw [add_comm, norm_mul, Complex.norm_of_nonneg l1.le] at n2
  --> n2 : L1 b p g * ‖z‖ ≤ ‖↑(L0 b p g) + ↑(L1 b p g) * z‖ ∧ L0 b p g ≤ ‖↑(L0 b p g) + ↑(L1 b p g) * z‖
  have n3 : ‖z + 2 * g * c + g ^ 2‖ ≤ (2 / L1 b p g + (kk b p + 2 * g ^ 2) / L0 b p g) * ‖L0 b p g + L1 b p g * z‖ := by
    refine norm_add₃_le.trans ?_
    --> ⊢ ‖z‖ + ‖2 * ↑g * c‖ + ‖↑g ^ 2‖ ≤ …
    simp only [norm_mul, norm_pow, Complex.norm_two, Complex.norm_of_nonneg g0.le]
    --> ⊢ ‖z‖ + 2 * g * ‖c‖ + g ^ 2 ≤ (2 / L1 b p g + (kk b p + 2 * g ^ 2) / L0 b p g) * ‖↑(L0 b p g) + ↑(L1 b p g) * z‖
    calc _ ≤ 2 * ‖z‖ + (kk b p + 2 * g ^ 2) := by nlinarith [sq_nonneg (g - ‖c‖)]
      _ = 2 / L1 b p g * (L1 b p g * ‖z‖) + (kk b p + 2 * g ^ 2) / L0 b p g * L0 b p g := by field_simp
      _ ≤ _ := by rw [add_mul (2 / _)]; gcongr; /-> ⊢ L1 b p g * ‖z‖ ≤ ‖↑(L0 b p g) + ↑(L1 b p g) * z‖ -/ exacts [n2.1, n2.2]
  rw [norm_div]
  --> ⊢ ‖…‖ / ‖(c + (↑p + ↑b) / 2) * (↑(L0 b p g) + ↑(L1 b p g) * z)‖ ≤ …
  refine div_le_of_le_mul₀ (norm_nonneg _) (by positivity) ((norm_mul_le_of_le (norm_mul_le_of_le le_rfl n1) n3).trans_eq ?_)
  --> ⊢ ‖c‖ * ‖c + (↑p + ↑b) / 2‖ * (… * ‖↑(L0 b p g) + ↑(L1 b p g) * z‖) = (2 / L1 b p g + (kk b p + 2 * g ^ 2) / L0 b p g) * ‖c‖ * ‖(c + (↑p + ↑b) / 2) * (↑(L0 b p g) + ↑(L1 b p g) * z)‖
  rw [norm_mul]; /-> ⊢ … = … * (‖c + (↑p + ↑b) / 2‖ * ‖↑(L0 b p g) + ↑(L1 b p g) * z‖) -/ ring

/-- The exact solution: a zero of `FF` gives the ground-state energy. -/
theorem Reg.ground (h : Reg b p g) (hbp : b < p) (h0 : FF b p g = 0) : Ground ((p + b) / 2) g (-kk b p / 2) := by
  have k0 := h.k0; have g0 := h.g0; have b0 := h.b0; have p0 := h.p0
  --> k0 : 0 < kk b p;  g0 : 0 < g;  b0 : 0 < b;  p0 : 0 < p
  obtain ⟨U, V, hU, hV, ne, J, M, hM⟩ := h.factor h0
  --> U V : ℂ → ℂ;  hU : HP U;  hV : HP V
  --> ne : U (↑b * ↑p) + -(↑(gam b p g) * ↑(Hy.m0 b p)) * V (↑b * ↑p) ≠ 0
  --> J : ∀ (v μ : ℝ), 0 < μ → μ ^ 2 = kk b p ^ 2 + v ^ 2 → ↑√(NN b p g μ) * U (-(↑v * I)) = ↑(PP b p g μ) * U (↑v * I) - ↑(QQ b p g μ) * ↑(DD b p g μ) * V (↑v * I) ∧ ↑√(NN b p g μ) * V (-(↑v * I)) = ↑(QQ b p g μ) * U (↑v * I) - ↑(PP b p g μ) * V (↑v * I)
  --> M : ℝ;  hM : ∀ (z : ℂ), 0 ≤ z.re → (‖U z‖ + ‖V z‖ * (kk b p + ‖z‖) ^ 2) ^ 4 ≤ M * (kk b p + ‖z‖)
  obtain ⟨ρ, hρ, Jρ⟩ := h.rho
  --> ρ : ℂ → ℂ
  --> hρ : ∀ c ∈ Om (kk b p), DifferentiableAt ℂ ρ c ∧ ρ c ≠ 0 ∧ ρ c ^ 2 = c * (c + (↑p - ↑b) / 2) * (2 * c ^ 2 - ↑(kk b p) + 2 * ↑g * c + ↑g ^ 2) / ((c + (↑p + ↑b) / 2) * (↑(L0 b p g) + ↑(L1 b p g) * (2 * c ^ 2 - ↑(kk b p))))
  --> Jρ : ∀ c ∈ Om (kk b p), ∀ S ∈ Om (kk b p), S ^ 2 + c ^ 2 = ↑(kk b p) → ∃ v μ, 0 < μ ∧ 2 * c ^ 2 - ↑(kk b p) = ↑v * I ∧ 2 * S * c = ↑μ ∧ ρ c * ((S + c + ↑p) * ↑√(NN b p g μ)) = ρ S * (4 * c * (c + (↑p - ↑b) / 2) * (S + (↑p + ↑b) / 2) * (↑(L0 b p g) + ↑(L1 b p g) * (2 * S ^ 2 - ↑(kk b p))) * (c - S + ↑g))
  obtain ⟨R, hR⟩ := h.rho_bound
  --> R : ℝ
  --> hR : ∀ c ∈ Om (kk b p), ‖c * (c + (↑p - ↑b) / 2) * (2 * c ^ 2 - ↑(kk b p) + 2 * ↑g * c + ↑g ^ 2) / ((c + (↑p + ↑b) / 2) * (↑(L0 b p g) + ↑(L1 b p g) * (2 * c ^ 2 - ↑(kk b p))))‖ ≤ R * ‖c‖
  obtain ⟨r, r0, hr⟩ := Om_low k0
  --> r : ℝ;  r0 : 0 < r;  hr : ∀ c ∈ Om (kk b p), r ≤ ‖c‖ ∧ kk b p ≤ 2 * ‖c‖ ^ 2
  have key : ∀ (e : ℂ) (f : ℂ → ℂ), (∀ z, f z = f 0 + (f 1 - f (-1)) / 2 * z + ((f 1 + f (-1)) / 2 - f 0) * z ^ 2) → ∃ X : ℂ → ℂ,
      (∀ c, X c = ρ c * (U (2 * c ^ 2 - kk b p) * e + V (2 * c ^ 2 - kk b p) * f (2 * c ^ 2 - kk b p))) ∧
      ContinuousOn X (Om (kk b p)) ∧ (∀ c ∈ Om' (kk b p), DifferentiableAt ℂ X c) ∧ ∃ C, 0 ≤ C ∧ ∀ c ∈ Om (kk b p), ‖X c‖ ≤ C * ‖c‖ := by
    intro e f hf
    --> e : ℂ;  f : ℂ → ℂ
    --> hf : ∀ (z : ℂ), f z = f 0 + (f 1 - f (-1)) / 2 * z + ((f 1 + f (-1)) / 2 - f 0) * z ^ 2
    have df : Differentiable ℂ f := by rw [funext hf]; /-> ⊢ Differentiable ℂ fun x => f 0 + (f 1 - f (-1)) / 2 * x + ((f 1 + f (-1)) / 2 - f 0) * x ^ 2 -/ fun_prop
    have cf := df.continuous
    --> cf : Continuous f
    obtain ⟨C, hC⟩ := quad_bound k0 hf
    --> C : ℝ;  hC : ∀ (z : ℂ), ‖f z‖ ≤ C * (kk b p + ‖z‖) ^ 2
    refine ⟨_, fun _ => rfl, .mul (fun c hc => (hρ c hc).1.continuousAt.continuousWithinAt)
      (.add (.mul (hU.cont.comp (by fun_prop) fun _ => Om_z) continuousOn_const) (.mul (hV.cont.comp (by fun_prop) fun _ => Om_z) (by fun_prop))),
      fun c hc => ?_, √√(R ^ 2 * max ‖e‖ C ^ 4 * (|M| * 6)), by positivity, fun c hc => ?_⟩
    --> c : ℂ;  hc : c ∈ Om' (kk b p)
    --> ⊢ DifferentiableAt ℂ (fun x => ρ x * (U (2 * x ^ 2 - ↑(kk b p)) * e + V (2 * x ^ 2 - ↑(kk b p)) * f (2 * x ^ 2 - ↑(kk b p)))) c
    · have dz : DifferentiableAt ℂ (fun c : ℂ => 2 * c ^ 2 - kk b p) c := by fun_prop
      exact (hρ c (Om'_sub hc)).1.mul ((((hU.diff _ (Om'_z hc)).comp c dz).mul_const e).add
        (((hV.diff _ (Om'_z hc)).comp c dz).mul ((df _).comp c dz)))
    --> c : ℂ;  hc : c ∈ Om (kk b p)  ⊢ ‖…‖ ≤ √√(R ^ 2 * max ‖e‖ C ^ 4 * (|M| * 6)) * ‖c‖
    have n1 := hR c hc
    --> n1 : ‖c * (c + (↑p - ↑b) / 2) * (2 * c ^ 2 - ↑(kk b p) + 2 * ↑g * c + ↑g ^ 2) / ((c + (↑p + ↑b) / 2) * (↑(L0 b p g) + ↑(L1 b p g) * (2 * c ^ 2 - ↑(kk b p))))‖ ≤ R * ‖c‖
    rw [← (hρ c hc).2.2, norm_pow] at n1
    --> n1 : ‖ρ c‖ ^ 2 ≤ R * ‖c‖
    have n2 := hM _ (Om_z hc)
    --> n2 : (‖U (2 * c ^ 2 - ↑(kk b p))‖ + ‖V (2 * c ^ 2 - ↑(kk b p))‖ * (kk b p + ‖2 * c ^ 2 - ↑(kk b p)‖) ^ 2) ^ 4 ≤ M * (kk b p + ‖2 * c ^ 2 - ↑(kk b p)‖)
    have n3 := norm_sub_le (2 * c ^ 2) (kk b p : ℂ)
    --> n3 : ‖2 * c ^ 2 - ↑(kk b p)‖ ≤ ‖2 * c ^ 2‖ + ‖↑(kk b p)‖
    rw [norm_mul, norm_pow, Complex.norm_two, Complex.norm_of_nonneg k0.le] at n3
    --> n3 : ‖2 * c ^ 2 - ↑(kk b p)‖ ≤ 2 * ‖c‖ ^ 2 + kk b p
    generalize 2 * c ^ 2 - kk b p = z at n2 n3 ⊢
    --> z : ℂ;  n2 : (‖U z‖ + ‖V z‖ * (kk b p + ‖z‖) ^ 2) ^ 4 ≤ M * (kk b p + ‖z‖)
    --> n3 : ‖z‖ ≤ 2 * ‖c‖ ^ 2 + kk b p
    --> ⊢ ‖ρ c * (U z * e + V z * f z)‖ ≤ √√(R ^ 2 * max ‖e‖ C ^ 4 * (|M| * 6)) * ‖c‖
    have n4 : ‖U z * e + V z * f z‖ ≤ max ‖e‖ C * (‖U z‖ + ‖V z‖ * (kk b p + ‖z‖) ^ 2) :=
      (norm_add_le_of_le (norm_mul_le_of_le le_rfl (le_max_left _ C)) (norm_mul_le_of_le le_rfl
        ((hC z).trans (mul_le_mul_of_nonneg_right (le_max_right ‖e‖ C) (sq_nonneg _))))).trans_eq (by ring)
    replace n2 := n2.trans (mul_le_mul (le_abs_self M) (d := 6 * ‖c‖ ^ 2) (by linarith [(hr c hc).2]) (by positivity) (abs_nonneg _))
    --> n2 : (‖U z‖ + ‖V z‖ * (kk b p + ‖z‖) ^ 2) ^ 4 ≤ |M| * (6 * ‖c‖ ^ 2)
    refine le_of_sq_le_sq (le_of_sq_le_sq ?_ (by positivity)) (by positivity)
    --> ⊢ (‖ρ c * (U z * e + V z * f z)‖ ^ 2) ^ 2 ≤ ((√√(R ^ 2 * max ‖e‖ C ^ 4 * (|M| * 6)) * ‖c‖) ^ 2) ^ 2
    rw [mul_pow, mul_pow, Real.sq_sqrt (by positivity), Real.sq_sqrt (by positivity)]
    --> ⊢ (‖ρ c * (U z * e + V z * f z)‖ ^ 2) ^ 2 ≤ R ^ 2 * max ‖e‖ C ^ 4 * (|M| * 6) * (‖c‖ ^ 2) ^ 2
    calc _ ≤ ((‖ρ c‖ * (max ‖e‖ C * (‖U z‖ + ‖V z‖ * (kk b p + ‖z‖) ^ 2))) ^ 2) ^ 2 := by rw [norm_mul]; /-> ⊢ ((‖ρ c‖ * ‖U z * e + V z * f z‖) ^ 2) ^ 2 ≤ … -/ gcongr
      _ = (‖ρ c‖ ^ 2) ^ 2 * max ‖e‖ C ^ 4 * (‖U z‖ + ‖V z‖ * (kk b p + ‖z‖) ^ 2) ^ 4 := by ring
      _ ≤ (R * ‖c‖) ^ 2 * max ‖e‖ C ^ 4 * (|M| * (6 * ‖c‖ ^ 2)) := by gcongr
      _ = _ := by ring
  obtain ⟨X, eX, cX, dX, C1, C10, b1⟩ := key (e1 b p g) (f1 b p g) fun z => by unfold f1; /-> z : ℂ  ⊢ (long) -/ ring
  --> X : ℂ → ℂ
  --> eX : ∀ (c : ℂ), X c = ρ c * (U (2 * c ^ 2 - ↑(kk b p)) * ↑(e1 b p g) + V (2 * c ^ 2 - ↑(kk b p)) * f1 b p g (2 * c ^ 2 - ↑(kk b p)))
  --> cX : ContinuousOn X (Om (kk b p));  dX : ∀ c ∈ Om' (kk b p), DifferentiableAt ℂ X c;  C1 : ℝ
  --> C10 : 0 ≤ C1;  b1 : ∀ c ∈ Om (kk b p), ‖X c‖ ≤ C1 * ‖c‖
  obtain ⟨Y, eY, cY, dY, C2, C20, b2⟩ := key (e2 b p g) (f2 b p g) fun z => by unfold f2; ring
  --> Y : ℂ → ℂ
  --> eY : ∀ (c : ℂ), Y c = ρ c * (U (2 * c ^ 2 - ↑(kk b p)) * ↑(e2 b p g) + V (2 * c ^ 2 - ↑(kk b p)) * f2 b p g (2 * c ^ 2 - ↑(kk b p)))
  --> cY : ContinuousOn Y (Om (kk b p));  dY : ∀ c ∈ Om' (kk b p), DifferentiableAt ℂ Y c;  C2 : ℝ
  --> C20 : 0 ≤ C2;  b2 : ∀ c ∈ Om (kk b p), ‖Y c‖ ≤ C2 * ‖c‖
  have cY' : ContinuousOn (fun c => Y c / c) (Om (kk b p)) := cY.div continuousOn_id fun c hc => ne_of_re hc.1
  have dY' : ∀ c ∈ Om' (kk b p), DifferentiableAt ℂ (fun c => Y c / c) c := fun c hc => (dY c hc).div differentiableAt_id (ne_of_re hc.1)
  have ma : ((p + b) / 2 : ℂ) ∈ Om (kk b p) := ⟨by simp; positivity, by rw [re_sq]; simp [kk]; /-> ⊢ (p ^ 2 + b ^ 2) / 2 ≤ 2 * ((p + b) / 2) ^ 2 -/ nlinarith⟩
  obtain ⟨w, w0, Xa, Ya⟩ : ∃ w : ℂ, w ≠ 0 ∧ X ((p + b) / 2) = w * (g * p - b ^ 2) ∧ Y ((p + b) / 2) / ((p + b) / 2) = w * (b ^ 2 + g * p) := by
    refine ⟨_, mul_ne_zero (hρ _ ma).2.1 ne, ?_⟩
    --> ⊢ X ((↑p + ↑b) / 2) = ρ ((↑p + ↑b) / 2) * (U (↑b * ↑p) + -(↑(gam b p g) * ↑(Hy.m0 b p)) * V (↑b * ↑p)) * (↑g * ↑p - ↑b ^ 2) ∧ Y ((↑p + ↑b) / 2) / ((↑p + ↑b) / 2) = ρ ((↑p + ↑b) / 2) * (U (↑b * ↑p) + -(↑(gam b p g) * ↑(Hy.m0 b p)) * V (↑b * ↑p)) * (↑b ^ 2 + ↑g * ↑p)
    rw [div_eq_iff (ne_of_re ma.1), eX, eY, show 2 * ((p + b) / 2 : ℂ) ^ 2 - kk b p = b * p by unfold kk; push_cast; /-> ⊢ 2 * ((↑p + ↑b) / 2) ^ 2 - (↑p ^ 2 + ↑b ^ 2) / 2 = ↑b * ↑p -/ ring]
    --> ⊢ ρ ((↑p + ↑b) / 2) * (U (↑b * ↑p) * ↑(e1 b p g) + V (↑b * ↑p) * f1 b p g (↑b * ↑p)) = … ∧ ρ ((↑p + ↑b) / 2) * (U (↑b * ↑p) * ↑(e2 b p g) + V (↑b * ↑p) * f2 b p g (↑b * ↑p)) = … * ((↑p + ↑b) / 2)
    simp only [f1, f2, e1, e2, gam, Hy.m0, kk]; push_cast; constructor <;> ring
  have pp : ((p + b) / 2 + (p - b) / 2 : ℂ) = p := by ring
  have p1 := ofReal_ne_zero.2 p0.ne'
  --> p1 : ↑p ≠ 0
  have g1 := ofReal_ne_zero.2 g0.ne'
  --> g1 : ↑g ≠ 0
  refine RH.ground (s := (p - b) / 2) (A := fun c => (X c + Y c / c) / (c + (p - b) / 2)) (N := fun c => Y c / c - X c)
    (by linarith) (by linarith) g0 (by unfold kk; /-> ⊢ (p ^ 2 + b ^ 2) / 2 = ((p + b) / 2) ^ 2 + ((p - b) / 2) ^ 2 -/ ring)
    ⟨(cX.add cY').div (by fun_prop) fun c hc => ne_of_re (h.res hc).1, cY'.sub cX,
      fun c hc => ((dX c hc).add (dY' c hc)).div (by fun_prop) (ne_of_re (h.res (Om'_sub hc)).1), fun c hc => (dY' c hc).sub (dX c hc),
      ⟨C1 + C2 / r, by positivity, fun c hc => ?_⟩, fun c hc S hS e => ?_, ?_, ?_⟩
  --> c : ℂ;  hc : c ∈ Om (kk b p)
  --> ⊢ ‖(X c + Y c / c) / (c + (↑p - ↑b) / 2)‖ ≤ C1 + C2 / r ∧ ‖Y c / c - X c‖ ≤ (C1 + C2 / r) * ‖c‖
  · have n1 : ‖Y c / c‖ ≤ C2 / r * ‖c‖ := by
      rw [norm_div]; refine (div_le_of_le_mul₀ (norm_nonneg _) C20 (b2 c hc)).trans ?_
      --> ⊢ C2 ≤ C2 / r * ‖c‖
      rw [div_mul_eq_mul_div, le_div_iff₀ r0]; gcongr; /-> ⊢ r ≤ ‖c‖ -/ exact (hr c hc).1
    have n2 := (norm_add_real hc.1.le (g := (p - b) / 2) (by linarith)).1
    --> n2 : ‖c‖ ≤ ‖c + ↑((p - b) / 2)‖
    push_cast at n2
    --> n2 : ‖c‖ ≤ ‖c + (↑p - ↑b) / 2‖
    refine ⟨?_, (norm_sub_le_of_le n1 (b1 c hc)).trans_eq (by ring)⟩
    --> ⊢ ‖(X c + Y c / c) / (c + (↑p - ↑b) / 2)‖ ≤ C1 + C2 / r
    rw [norm_div]; refine div_le_of_le_mul₀ (norm_nonneg _) (by positivity) ((norm_add_le_of_le (b1 c hc) n1).trans ?_)
    --> ⊢ C1 * ‖c‖ + C2 / r * ‖c‖ ≤ (C1 + C2 / r) * ‖c + (↑p - ↑b) / 2‖
    rw [← add_mul]; /-> ⊢ (C1 + C2 / r) * ‖c‖ ≤ (C1 + C2 / r) * ‖c + (↑p - ↑b) / 2‖ -/ gcongr
  --> c : ℂ;  hc : c ∈ Om (kk b p);  S : ℂ;  hS : S ∈ Om (kk b p);  e : S ^ 2 + c ^ 2 = ↑(kk b p)
  --> ⊢ (S - c - ↑g) * (↑((p + b) / 2) - c) * ((X S + Y S / S) / (S + (↑p - ↑b) / 2)) = (↑((p + b) / 2) - S) * (c - S) * ((X c + Y c / c) / (c + (↑p - ↑b) / 2)) - ↑g * (Y c / c - X c)
  · obtain ⟨v, μ, μ0, ez, eμ, j0⟩ := Jρ c hc S hS e
    --> v μ : ℝ;  μ0 : 0 < μ;  ez : 2 * c ^ 2 - ↑(kk b p) = ↑v * I;  eμ : 2 * S * c = ↑μ
    --> j0 : ρ c * ((S + c + ↑p) * ↑√(NN b p g μ)) = ρ S * (4 * c * (c + (↑p - ↑b) / 2) * (S + (↑p + ↑b) / 2) * (↑(L0 b p g) + ↑(L1 b p g) * (2 * S ^ 2 - ↑(kk b p))) * (c - S + ↑g))
    have hv : μ ^ 2 = kk b p ^ 2 + v ^ 2 := (ofReal_injective (by
      --> ⊢ ↑(μ ^ 2) = ↑(kk b p ^ 2 + v ^ 2)
      push_cast; rw [← eμ, show (v : ℂ) ^ 2 = -(v * I) ^ 2 by simp [mul_pow], ← ez, ← e]; /-> ⊢ (2 * S * c) ^ 2 = (S ^ 2 + c ^ 2) ^ 2 + -(2 * c ^ 2 - (S ^ 2 + c ^ 2)) ^ 2 -/ ring))
    obtain ⟨j1, j2⟩ := J v μ μ0 hv
    --> j1 : ↑√(NN b p g μ) * U (-(↑v * I)) = ↑(PP b p g μ) * U (↑v * I) - ↑(QQ b p g μ) * ↑(DD b p g μ) * V (↑v * I)
    --> j2 : ↑√(NN b p g μ) * V (-(↑v * I)) = ↑(QQ b p g μ) * U (↑v * I) - ↑(PP b p g μ) * V (↑v * I)
    obtain ⟨i1, i2⟩ := jump_id (g := g) (P := PP b p g μ) (Q := QQ b p g μ) (D := DD b p g μ) e ez.symm
      (by rw [eμ, Ne, ofReal_inj]; intro E; rw [E] at hv; /-> hv : Hy.m0 b p ^ 2 = kk b p ^ 2 + v ^ 2;  E : μ = Hy.m0 b p  ⊢ False -/ nlinarith only [hv, h.m0.1, h.m0.2, sq_nonneg v])
      (by rw [eμ, PP]; push_cast; rfl) (by rw [eμ, QQ]; push_cast; rfl) (by rw [eμ, DD]; push_cast; /-> ⊢ (↑μ ^ 2 - ↑(Hy.m0 b p) ^ 2) * (↑μ ^ 2 - (↑(kk b p) - ↑g ^ 2) ^ 2) + (↑(gam b p g) * ↑μ) ^ 2 = (↑μ ^ 2 - ↑(Hy.m0 b p) ^ 2) * (↑μ ^ 2 - (↑(kk b p) - ↑g ^ 2) ^ 2) + (↑(gam b p g) * ↑μ) ^ 2 -/ rfl)
    --> i1 : (((↑p + ↑b) / 2 - S) * (c - S) * (c * ↑(e1 b p g) + ↑(e2 b p g)) - ↑g * (c + (↑p - ↑b) / 2) * (↑(e2 b p g) - c * ↑(e1 b p g))) * (4 * (S + (↑p + ↑b) / 2) * S * (S + (↑p - ↑b) / 2) * (↑(L0 b p g) - ↑(L1 b p g) * (↑v * I))) = -(((↑p + ↑b) / 2 - c) * (S + c + ↑p)) * (↑(PP b p g μ) * (S * ↑(e1 b p g) + ↑(e2 b p g)) + ↑(QQ b p g μ) * (S * f1 b p g (-(↑v * I)) + f2 b p g (-(↑v * I))))
    --> i2 : (((↑p + ↑b) / 2 - S) * (c - S) * (c * f1 b p g (↑v * I) + f2 b p g (↑v * I)) - ↑g * (c + (↑p - ↑b) / 2) * (f2 b p g (↑v * I) - c * f1 b p g (↑v * I))) * (4 * (S + (↑p + ↑b) / 2) * S * (S + (↑p - ↑b) / 2) * (↑(L0 b p g) - ↑(L1 b p g) * (↑v * I))) = ((↑p + ↑b) / 2 - c) * (S + c + ↑p) * (↑(PP b p g μ) * (S * f1 b p g (-(↑v * I)) + f2 b p g (-(↑v * I))) + ↑(QQ b p g μ) * ↑(DD b p g μ) * (S * ↑(e1 b p g) + ↑(e2 b p g)))
    have ez' : 2 * S ^ 2 - kk b p = -(v * I) := by linear_combination 2 * e - ez
    obtain ⟨s1, s2, -, s4⟩ := h.res hS
    --> s1 : 0 < (S + (↑p - ↑b) / 2).re;  s2 : 0 < (S + (↑p + ↑b) / 2).re
    --> s4 : 0 < (↑(L0 b p g) + ↑(L1 b p g) * (2 * S ^ 2 - ↑(kk b p))).re
    have r1 := ne_of_re (h.res hc).1; have c0 := ne_of_re hc.1; have S0 := ne_of_re hS.1
    --> r1 : c + (↑p - ↑b) / 2 ≠ 0;  c0 : c ≠ 0;  S0 : S ≠ 0
    replace s1 := ne_of_re s1; replace s2 := ne_of_re s2; replace s4 := ne_of_re s4
    --> s1 : S + (↑p - ↑b) / 2 ≠ 0;  s2 : S + (↑p + ↑b) / 2 ≠ 0
    --> s4 : ↑(L0 b p g) + ↑(L1 b p g) * (2 * S ^ 2 - ↑(kk b p)) ≠ 0
    rw [ez', mul_neg, ← sub_eq_add_neg] at j0 s4
    --> j0 : … = ρ S * (… * (↑(L0 b p g) - ↑(L1 b p g) * (↑v * I)) * (c - S + ↑g))
    --> s4 : ↑(L0 b p g) - ↑(L1 b p g) * (↑v * I) ≠ 0
    have main : (((p + b) / 2 - S) * (c - S) * (c * X c + Y c) - g * (c + (p - b) / 2) * (Y c - c * X c)) * (S * (S + (p - b) / 2)) =
        (S - c - g) * ((p + b) / 2 - c) * (S * X S + Y S) * (c * (c + (p - b) / 2)) := by
      simp only [eX, eY, ez, ez']
      apply mul_left_cancel₀ (mul_ne_zero s2 s4)
      clear * - i1 i2 j0 j1 j2
      generalize (v * I : ℂ) = z at *
      --> z : ℂ;  j0 : … = ρ S * (… * (↑(L0 b p g) - ↑(L1 b p g) * z) * (c - S + ↑g))
      --> j1 : ↑√(NN b p g μ) * U (-z) = ↑(PP b p g μ) * U z - ↑(QQ b p g μ) * ↑(DD b p g μ) * V z
      --> j2 : ↑√(NN b p g μ) * V (-z) = ↑(QQ b p g μ) * U z - ↑(PP b p g μ) * V z
      --> i1 : … * (… * (↑(L0 b p g) - ↑(L1 b p g) * z)) = … * (… + ↑(QQ b p g μ) * (S * f1 b p g (-z) + f2 b p g (-z)))
      --> i2 : (((↑p + ↑b) / 2 - S) * (c - S) * (c * f1 b p g z + f2 b p g z) - ↑g * (c + (↑p - ↑b) / 2) * (f2 b p g z - c * f1 b p g z)) * (… * (↑(L0 b p g) - ↑(L1 b p g) * z)) = ((↑p + ↑b) / 2 - c) * (S + c + ↑p) * (↑(PP b p g μ) * (S * f1 b p g (-z) + f2 b p g (-z)) + …)
      --> ⊢ (long)
      generalize L0 b p g - L1 b p g * z = L at *
      --> L : ℂ;  j0 : … = ρ S * (… * L * (c - S + ↑g))
      --> i1 : (((↑p + ↑b) / 2 - S) * (c - S) * (c * ↑(e1 b p g) + ↑(e2 b p g)) - ↑g * (c + (↑p - ↑b) / 2) * (↑(e2 b p g) - c * ↑(e1 b p g))) * (4 * (S + (↑p + ↑b) / 2) * S * (S + (↑p - ↑b) / 2) * L) = -(((↑p + ↑b) / 2 - c) * (S + c + ↑p)) * (↑(PP b p g μ) * (S * ↑(e1 b p g) + ↑(e2 b p g)) + ↑(QQ b p g μ) * (S * f1 b p g (-z) + f2 b p g (-z)))
      --> i2 : (((↑p + ↑b) / 2 - S) * (c - S) * (c * f1 b p g z + f2 b p g z) - ↑g * (c + (↑p - ↑b) / 2) * (f2 b p g z - c * f1 b p g z)) * (4 * (S + (↑p + ↑b) / 2) * S * (S + (↑p - ↑b) / 2) * L) = ((↑p + ↑b) / 2 - c) * (S + c + ↑p) * (↑(PP b p g μ) * (S * f1 b p g (-z) + f2 b p g (-z)) + ↑(QQ b p g μ) * ↑(DD b p g μ) * (S * ↑(e1 b p g) + ↑(e2 b p g)))
      --> ⊢ (long)
      generalize c + (p - b) / 2 = x1 at *; generalize S + (p - b) / 2 = x3 at *; generalize S + (p + b) / 2 = x4 at *
      --> x1 x3 x4 : ℂ;  j0 : ρ c * ((S + c + ↑p) * ↑√(NN b p g μ)) = ρ S * (4 * c * x1 * x4 * L * (c - S + ↑g))
      --> i1 : (… - ↑g * x1 * (↑(e2 b p g) - c * ↑(e1 b p g))) * (4 * x4 * S * x3 * L) = …
      --> i2 : (… - ↑g * x1 * (f2 b p g z - c * f1 b p g z)) * (4 * x4 * S * x3 * L) = …  ⊢ (long)
      generalize ((p + b) / 2 : ℂ) = a at *; generalize S + c + p = m at *
      --> a m : ℂ;  j0 : ρ c * (m * ↑√(NN b p g μ)) = ρ S * (4 * c * x1 * x4 * L * (c - S + ↑g))
      --> i1 : ((a - S) * (c - S) * (c * ↑(e1 b p g) + ↑(e2 b p g)) - …) * (4 * x4 * S * x3 * L) = -((a - c) * m) * …
      --> i2 : ((a - S) * (c - S) * (c * f1 b p g z + f2 b p g z) - …) * (4 * x4 * S * x3 * L) = (a - c) * m * …
      --> ⊢ (long)
      linear_combination (ρ c * U z * i1 + ρ c * V z * i2 + (a - c) * m * ρ c * (j1 * (S * e1 b p g + e2 b p g) +
        j2 * (S * f1 b p g (-z) + f2 b p g (-z))) - (a - c) * (U (-z) * (S * e1 b p g + e2 b p g) + V (-z) * (S * f1 b p g (-z) + f2 b p g (-z))) * j0) / 4
    push_cast
    --> ⊢ (S - c - ↑g) * ((↑p + ↑b) / 2 - c) * … = ((↑p + ↑b) / 2 - S) * (c - S) * … - ↑g * (Y c / c - X c)
    clear * - main r1 s1 c0 S0
    generalize c + (p - b) / 2 = x1 at *; generalize S + (p - b) / 2 = x3 at *; generalize ((p + b) / 2 : ℂ) = a at *
    --> x1 : ℂ;  r1 : x1 ≠ 0;  x3 : ℂ;  s1 : x3 ≠ 0;  a : ℂ
    --> main : ((a - S) * (c - S) * (c * X c + Y c) - ↑g * x1 * (Y c - c * X c)) * (S * x3) = (S - c - ↑g) * (a - c) * (S * X S + Y S) * (c * x1)
    --> ⊢ (S - c - ↑g) * (a - c) * ((X S + Y S / S) / x3) = (a - S) * (c - S) * ((X c + Y c / c) / x1) - ↑g * (Y c / c - X c)
    field_simp; /-> ⊢ c * (S - c - ↑g) * (a - c) * (S * X S + Y S) * x1 = S * x3 * ((a - S) * (c - S) * (c * X c + Y c) - ↑g * x1 * (Y c - c * X c)) -/ linear_combination -main
  --> ⊢ (↑((p + b) / 2) - ↑((p - b) / 2)) ^ 2 * ((X ↑((p + b) / 2) + Y ↑((p + b) / 2) / ↑((p + b) / 2)) / (↑((p + b) / 2) + (↑p - ↑b) / 2)) = ↑g * (Y ↑((p + b) / 2) / ↑((p + b) / 2) - X ↑((p + b) / 2))
  · push_cast; rw [Xa, Ya, pp]; field_simp; /-> ⊢ (↑p + ↑b - (↑p - ↑b)) ^ 2 * (↑p * ↑g - ↑b ^ 2 + (↑b ^ 2 + ↑p * ↑g)) = ↑p * 2 ^ 2 * ↑g * (↑b ^ 2 + ↑p * ↑g - (↑p * ↑g - ↑b ^ 2)) -/ ring
  --> ⊢ (X ↑((p + b) / 2) + Y ↑((p + b) / 2) / ↑((p + b) / 2)) / (↑((p + b) / 2) + (↑p - ↑b) / 2) ≠ 0
  · push_cast; rw [Xa, Ya, pp, show w * (g * p - b ^ 2) + w * (b ^ 2 + g * p) = 2 * w * g * p by ring]; /-> ⊢ 2 * w * ↑g * ↑p / ↑p ≠ 0 -/ simp [w0, p1, g1]

end Hy
end
end

section

/-! ## Averages over a quarter circle, and the Picard–Fuchs equation -/
noncomputable section
namespace Hy
open MeasureTheory Filter Topology Set Real

/-- Differentiates an explicit expression. -/
syntax "dtac" : tactic
macro "nz" : tactic => `(tactic| first | with_reducible assumption | positivity | (simp only [ne_eq, mul_eq_zero, pow_eq_zero_iff, OfNat.ofNat_ne_zero, not_false_eq_true, or_self, *]; done))
macro_rules | `(tactic| dtac) => `(tactic| first
  | with_reducible apply hasDerivAt_const | with_reducible apply hasDerivAt_id' | with_reducible assumption
  | ((with_reducible apply HasDerivAt.fun_add); dtac; dtac) | ((with_reducible apply HasDerivAt.fun_sub); dtac; dtac)
  | ((with_reducible apply HasDerivAt.fun_mul); dtac; dtac) | ((with_reducible apply HasDerivAt.fun_div); dtac; dtac; nz)
  | ((with_reducible apply HasDerivAt.fun_pow); dtac) | ((with_reducible apply HasDerivAt.fun_neg); dtac)
  | ((with_reducible apply HasDerivAt.sqrt); dtac; nz) | ((with_reducible apply HasDerivAt.log); dtac; nz)
  | ((with_reducible apply HasDerivAt.arctan); dtac) | with_reducible apply hasDerivAt_sin | with_reducible apply hasDerivAt_cos)
macro "diff" : tactic => `(tactic| (apply HasDerivAt.congr_deriv; dtac; try simp only [Nat.cast_ofNat, Nat.add_one_sub_one, Nat.reduceSub, pow_one, zero_mul, mul_zero, zero_add, add_zero, mul_one, one_mul, sub_zero, zero_sub]))

def av (f : ℝ → ℝ) : ℝ := ∫ θ in 0..π / 2, f (cos θ)
def Av (f : ℝ → ℝ) (v : ℝ) : Prop := IntervalIntegrable (fun θ => f (cos θ)) volume 0 (π / 2) ∧ av f = v

variable {f g : ℝ → ℝ} {v w : ℝ}

lemma cos_Ioo {θ : ℝ} (h : θ ∈ Ioo 0 (π / 2)) : cos θ ∈ Ioo (0 : ℝ) 1 :=
  ⟨cos_pos_of_mem_Ioo ⟨by linarith [h.1, pi_pos], h.2⟩, cos_zero ▸ cos_lt_cos_of_nonneg_of_le_pi_div_two le_rfl h.2.le h.1⟩
lemma cos_Icc {θ : ℝ} (h : θ ∈ Icc 0 (π / 2)) : cos θ ∈ Icc (0 : ℝ) 1 :=
  ⟨cos_nonneg_of_mem_Icc ⟨by linarith [h.1, pi_pos], h.2⟩, cos_le_one _⟩
lemma av_eq (f) : av f = ∫ θ in Ioo 0 (π / 2), f (cos θ) := by
  rw [av, intervalIntegral.integral_of_le pi_div_two_pos.le, integral_Ioc_eq_integral_Ioo]
lemma av_congr (h : ∀ u ∈ Ioo (0 : ℝ) 1, f u = g u) : av f = av g := by
  rw [av_eq, av_eq]; /-> ⊢ ∫ (θ : ℝ) in Ioo 0 (π / 2), f (cos θ) = ∫ (θ : ℝ) in Ioo 0 (π / 2), g (cos θ) -/ exact setIntegral_congr_fun measurableSet_Ioo fun θ hθ => h _ (cos_Ioo hθ)
lemma Av.congr (H : Av f v) (h : ∀ u ∈ Ioo (0 : ℝ) 1, f u = g u) (e : v = w) : Av g w := by
  refine ⟨?_, by rw [← av_congr h, H.2, e]⟩
  --> ⊢ IntervalIntegrable (fun θ => g (cos θ)) volume 0 (π / 2)
  have := H.1
  --> this : IntervalIntegrable (fun θ => f (cos θ)) volume 0 (π / 2)
  rw [intervalIntegrable_iff_integrableOn_Ioo_of_le pi_div_two_pos.le] at this ⊢
  --> this : IntegrableOn (fun θ => f (cos θ)) (Ioo 0 (π / 2)) volume
  --> ⊢ IntegrableOn (fun θ => g (cos θ)) (Ioo 0 (π / 2)) volume
  exact this.congr_fun (fun θ hθ => h _ (cos_Ioo hθ)) measurableSet_Ioo
lemma Av.add (h1 : Av f v) (h2 : Av g w) (c : ℝ) : Av (fun u => f u + c * g u) (v + c * w) :=
  ⟨h1.1.add (h2.1.const_mul c), by rw [av, intervalIntegral.integral_add h1.1 (h2.1.const_mul c), intervalIntegral.integral_const_mul, ← h1.2, ← h2.2]; /-> ⊢ (∫ (x : ℝ) in 0..π / 2, f (cos x)) + c * ∫ (x : ℝ) in 0..π / 2, g (cos x) = av f + c * av g -/ rfl⟩
lemma Av.mul (h : Av f v) (c : ℝ) : Av (fun u => c * f u) (c * v) :=
  ⟨h.1.const_mul c, by rw [av, intervalIntegral.integral_const_mul, ← h.2]; /-> ⊢ c * ∫ (x : ℝ) in 0..π / 2, f (cos x) = c * av f -/ rfl⟩
lemma Av.uniq (h1 : Av f v) (h2 : Av g w) (h : ∀ u ∈ Ioo (0 : ℝ) 1, f u = g u) : v = w := by rw [← h1.2, ← h2.2, av_congr h]
lemma Av.cont (h : ContinuousOn f (Icc 0 1)) : Av f (av f) :=
  ⟨(h.comp continuous_cos.continuousOn fun _ => cos_Icc).intervalIntegrable_of_Icc pi_div_two_pos.le, rfl⟩
lemma Av.mom (h : Av f v) (j : ℕ) : Av (fun u => u ^ j * f u) (av fun u => u ^ j * f u) :=
  ⟨h.1.continuousOn_mul (by fun_prop), rfl⟩

lemma Av.ibp (h : Av f v) {G : ℝ → ℝ} (c : ContinuousOn G (Icc 0 1))
    (d : ∀ u ∈ Ioo (0 : ℝ) 1, ∃ G', HasDerivAt G G' u ∧ f u = (1 - u ^ 2) * G' - u * G u) : v = -G 0 := by
  rw [← h.2, av, intervalIntegral.integral_eq_sub_of_hasDerivAt_of_le (f := fun θ => -sin θ * G (cos θ)) pi_div_two_pos.le
    (continuous_sin.neg.continuousOn.mul (c.comp continuous_cos.continuousOn fun _ => cos_Icc)) (fun θ hθ => ?_) h.1]
  --> ⊢ -sin (π / 2) * G (cos (π / 2)) - -sin 0 * G (cos 0) = -G 0
  · simp
  --> θ : ℝ;  hθ : θ ∈ Ioo 0 (π / 2)  ⊢ HasDerivAt (fun θ => -sin θ * G (cos θ)) (f (cos θ)) θ
  obtain ⟨G', d, e⟩ := d _ (cos_Ioo hθ)
  --> G' : ℝ;  d : HasDerivAt G G' (cos θ);  e : f (cos θ) = (1 - cos θ ^ 2) * G' - cos θ * G (cos θ)
  refine ((hasDerivAt_sin θ).fun_neg.mul (d.comp θ (hasDerivAt_cos θ))).congr_deriv ?_
  --> ⊢ -cos θ * (G ∘ cos) θ + -sin θ * (G' * -sin θ) = f (cos θ)
  rw [e, ← sin_sq]; simp; /-> ⊢ -(cos θ * G (cos θ)) + sin θ * (G' * sin θ) = sin θ ^ 2 * G' - cos θ * G (cos θ) -/ ring

lemma av_one : Av (fun _ => 1) (π / 2) := ⟨intervalIntegrable_const, by simp [av]⟩
lemma av_id : Av (fun u => u) 1 := ⟨continuous_cos.intervalIntegrable _ _, by simp [av]⟩
lemma av_sq : Av (fun u => u ^ 2) (π / 4) := ⟨(continuous_cos.pow 2).intervalIntegrable _ _, by simp [av]; /-> ⊢ π / 2 / 2 = π / 4 -/ ring⟩

/-- The Cauchy–Schlömilch integral. -/
lemma av_cs {A C R : ℝ} (hA : 0 < A) (hC : 0 < C) (hR : 0 < R) (α β : ℝ) :
    Av (fun u => (α * (1 - u ^ 2) + β * u ^ 2) / ((C * u ^ 2 - A * (1 - u ^ 2)) ^ 2 + R ^ 2 * (1 - u ^ 2) * u ^ 2)) (π / 2 * (α / A + β / C) / R) := by
  obtain ⟨x, ex⟩ : ∃ x : ℝ → ℝ, x = fun θ => C * cos θ ^ 2 - A * sin θ ^ 2 := ⟨_, rfl⟩
  obtain ⟨y, ey⟩ : ∃ y : ℝ → ℝ, y = fun θ => R * sin θ * cos θ := ⟨_, rfl⟩
  obtain ⟨E, eE⟩ : ∃ E : ℝ → ℝ, E = fun θ => C * cos θ ^ 2 + A * sin θ ^ 2 := ⟨_, rfl⟩
  have cx : Continuous x := by rw [ex]; /-> ⊢ Continuous fun θ => C * cos θ ^ 2 - A * sin θ ^ 2 -/ fun_prop
  have cy : Continuous y := by rw [ey]; /-> ⊢ Continuous fun θ => R * sin θ * cos θ -/ fun_prop
  have cE : Continuous E := by rw [eE]; /-> ⊢ Continuous fun θ => C * cos θ ^ 2 + A * sin θ ^ 2 -/ fun_prop
  have pos : ∀ θ, 0 < E θ ∧ 0 < x θ ^ 2 + y θ ^ 2 := fun θ => by
    --> θ : ℝ  ⊢ 0 < E θ ∧ 0 < x θ ^ 2 + y θ ^ 2
    simp only [ex, ey, eE]
    --> ⊢ 0 < C * cos θ ^ 2 + A * sin θ ^ 2 ∧ 0 < (C * cos θ ^ 2 - A * sin θ ^ 2) ^ 2 + (R * sin θ * cos θ) ^ 2
    by_cases hs : sin θ = 0
    --> hs : sin θ = 0
    · simp [cos_sq', hs, hC]
    --> hs : ¬sin θ = 0
    by_cases hc : cos θ = 0
    --> hc : cos θ = 0
    · simp [sin_sq, hc, hA]
    --> hc : ¬cos θ = 0
    constructor <;> positivity
  have i1 : IntervalIntegrable (fun θ => E θ / (x θ ^ 2 + y θ ^ 2)) _ _ _ := (cE.div (by fun_prop) fun θ => (pos θ).2.ne').intervalIntegrable (μ := volume) 0 (π / 2)
  --> i1 : IntervalIntegrable (fun θ => E θ / (x θ ^ 2 + y θ ^ 2)) volume 0 (π / 2)
  have i2 := (cx.div (by fun_prop) fun θ => (pos θ).2.ne').intervalIntegrable (μ := volume) 0 (π / 2)
  --> i2 : IntervalIntegrable (x / fun θ => x θ ^ 2 + y θ ^ 2) volume 0 (π / 2)
  have v1 : ∫ θ in 0..π / 2, E θ / (x θ ^ 2 + y θ ^ 2) = π / R := by
    rw [intervalIntegral.integral_eq_sub_of_hasDerivAt (f := fun θ => -2 / R * arctan (x θ / (√(x θ ^ 2 + y θ ^ 2) + y θ))) (fun θ hθ => ?_) i1]
    --> ⊢ -2 / R * arctan (x (π / 2) / (√(x (π / 2) ^ 2 + y (π / 2) ^ 2) + y (π / 2))) - -2 / R * arctan (x 0 / (√(x 0 ^ 2 + y 0 ^ 2) + y 0)) = π / R
    · simp [ex, ey, hA.le, hC.le, hA.ne', hC.ne']; /-> ⊢ -(-2 / R * (π / 4)) - -2 / R * (π / 4) = π / R -/ ring
    --> θ : ℝ;  hθ : θ ∈ uIcc 0 (π / 2)
    --> ⊢ HasDerivAt (fun θ => -2 / R * arctan (x θ / (√(x θ ^ 2 + y θ ^ 2) + y θ))) (E θ / (x θ ^ 2 + y θ ^ 2)) θ
    rw [uIcc_of_le pi_div_two_pos.le] at hθ
    --> hθ : θ ∈ Icc 0 (π / 2)
    have y0 : 0 ≤ y θ := by
      have := (cos_Icc hθ).1; have := sin_nonneg_of_nonneg_of_le_pi hθ.1 (by linarith [hθ.2, pi_pos]); rw [ey]; /-> this✝ : 0 ≤ cos θ;  this : 0 ≤ sin θ  ⊢ 0 ≤ (fun θ => R * sin θ * cos θ) θ -/ positivity
    have p := (pos θ).2
    --> p : 0 < x θ ^ 2 + y θ ^ 2
    have dx : HasDerivAt x (-2 * (C + A) * sin θ * cos θ) θ := by rw [ex]; diff; /-> ⊢ C * (2 * cos θ * -sin θ) - A * (2 * sin θ * cos θ) = -2 * (C + A) * sin θ * cos θ -/ ring
    have dy : HasDerivAt y (R * (cos θ ^ 2 - sin θ ^ 2)) θ := by rw [ey]; diff; /-> ⊢ R * cos θ * cos θ + R * sin θ * -sin θ = R * (cos θ ^ 2 - sin θ ^ 2) -/ ring
    have e : E θ = (x θ * (R * (cos θ ^ 2 - sin θ ^ 2)) - (-2 * (C + A) * sin θ * cos θ) * y θ) / R := by
      simp only [ex, ey, eE]; field_simp; /-> ⊢ C * cos θ ^ 2 + A * sin θ ^ 2 = (C * cos θ ^ 2 - A * sin θ ^ 2) * (cos θ ^ 2 - sin θ ^ 2) - -(cos θ ^ 2 * sin θ ^ 2 * 2 * (C + A)) -/ linear_combination -(C * cos θ ^ 2 + A * sin θ ^ 2) * sin_sq_add_cos_sq θ
    generalize -2 * (C + A) * sin θ * cos θ = x' at *; generalize R * (cos θ ^ 2 - sin θ ^ 2) = y' at *
    --> x' : ℝ;  dx : HasDerivAt x x' θ;  y' : ℝ;  dy : HasDerivAt y y' θ
    --> e : E θ = (x θ * y' - x' * y θ) / R
    diff
    --> ⊢ -2 / R * (1 / (1 + … ^ 2) * ((x' * (√(x θ ^ 2 + y θ ^ 2) + y θ) - x θ * ((2 * x θ * x' + 2 * y θ * y') / (2 * √(x θ ^ 2 + y θ ^ 2)) + y')) / (√(x θ ^ 2 + y θ ^ 2) + y θ) ^ 2)) = E θ / (x θ ^ 2 + y θ ^ 2)
    have r0 := sqrt_pos.2 p; have r2 := sq_sqrt p.le
    --> r0 : 0 < √(x θ ^ 2 + y θ ^ 2);  r2 : √(x θ ^ 2 + y θ ^ 2) ^ 2 = x θ ^ 2 + y θ ^ 2
    generalize √(x θ ^ 2 + y θ ^ 2) = r at *
    --> r : ℝ;  r0 : 0 < r;  r2 : r ^ 2 = x θ ^ 2 + y θ ^ 2
    --> ⊢ -2 / R * (1 / (1 + (x θ / (r + y θ)) ^ 2) * ((x' * (r + y θ) - x θ * ((2 * x θ * x' + 2 * y θ * y') / (2 * r) + y')) / (r + y θ) ^ 2)) = E θ / (x θ ^ 2 + y θ ^ 2)
    rw [e, ← r2]; field_simp; clear * - r2; /-> ⊢ -(2 * r * (r * (r + y θ) * x' - x θ * (x θ * x' + y θ * y' + r * y'))) = ((r + y θ) ^ 2 + x θ ^ 2) * (x θ * y' - y θ * x') -/ grind
  have v2 : ∫ θ in 0..π / 2, x θ / (x θ ^ 2 + y θ ^ 2) = 0 := by
    have e : ∀ θ, 1 + (R ^ 2 - 4 * A * C) * (sin θ * cos θ / E θ) ^ 2 = (x θ ^ 2 + y θ ^ 2) / E θ ^ 2 := fun θ => by
      --> θ : ℝ  ⊢ 1 + (R ^ 2 - 4 * A * C) * (sin θ * cos θ / E θ) ^ 2 = (x θ ^ 2 + y θ ^ 2) / E θ ^ 2
      have := (pos θ).1; field_simp; simp only [ex, ey, eE]; /-> this : 0 < E θ  ⊢ (C * cos θ ^ 2 + A * sin θ ^ 2) ^ 2 + (R ^ 2 - 4 * A * C) * sin θ ^ 2 * cos θ ^ 2 = (C * cos θ ^ 2 - A * sin θ ^ 2) ^ 2 + (R * sin θ * cos θ) ^ 2 -/ ring
    have := intervalIntegral.integral_comp_mul_deriv' (a := 0) (b := π / 2) (f := fun θ => sin θ * cos θ / E θ) (f' := fun θ => x θ / E θ ^ 2)
      (g := fun w => (1 + (R ^ 2 - 4 * A * C) * w ^ 2)⁻¹) (fun θ _ => by
        --> θ : ℝ;  x✝ : θ ∈ uIcc 0 (π / 2)  ⊢ HasDerivAt (fun θ => sin θ * cos θ / E θ) (x θ / E θ ^ 2) θ
        have := (pos θ).1.ne'; simp only [eE, ex] at this ⊢; diff; congr 1
        --> this : C * cos θ ^ 2 + A * sin θ ^ 2 ≠ 0
        --> ⊢ (cos θ * cos θ + sin θ * -sin θ) * (C * cos θ ^ 2 + A * sin θ ^ 2) - sin θ * cos θ * (C * (2 * cos θ * -sin θ) + A * (2 * sin θ * cos θ)) = C * cos θ ^ 2 - A * sin θ ^ 2
        linear_combination (C * cos θ ^ 2 - A * sin θ ^ 2) * sin_sq_add_cos_sq θ)
      (cx.div (cE.pow 2) fun θ => pow_ne_zero _ (pos θ).1.ne').continuousOn
      (.inv₀ (by fun_prop) (by rintro _ ⟨θ, -, rfl⟩; rw [e]; /-> θ : ℝ  ⊢ (x θ ^ 2 + y θ ^ 2) / E θ ^ 2 ≠ 0 -/ exact (div_pos (pos θ).2 (pow_pos (pos θ).1 2)).ne'))
    --> this : ∫ (x_1 : ℝ) in 0..π / 2, ((fun w => (1 + (R ^ 2 - 4 * A * C) * w ^ 2)⁻¹) ∘ fun θ => sin θ * cos θ / E θ) x_1 * (x x_1 / E x_1 ^ 2) = ∫ (x : ℝ) in sin 0 * cos 0 / E 0..sin (π / 2) * cos (π / 2) / E (π / 2), (1 + (R ^ 2 - 4 * A * C) * x ^ 2)⁻¹
    simp only [sin_zero, cos_pi_div_two, zero_mul, mul_zero, zero_div, intervalIntegral.integral_same, Function.comp, e] at this
    --> this : ∫ (x_1 : ℝ) in 0..π / 2, ((x x_1 ^ 2 + y x_1 ^ 2) / E x_1 ^ 2)⁻¹ * (x x_1 / E x_1 ^ 2) = 0
    refine Eq.trans (intervalIntegral.integral_congr fun θ _ => ?_) this
    --> θ : ℝ;  x✝ : θ ∈ uIcc 0 (π / 2)
    --> ⊢ x θ / (x θ ^ 2 + y θ ^ 2) = ((x θ ^ 2 + y θ ^ 2) / E θ ^ 2)⁻¹ * (x θ / E θ ^ 2)
    have := (pos θ).1; /-> this : 0 < E θ -/ field_simp
  have a1 : Av (fun u => (C * u ^ 2 + A * (1 - u ^ 2)) / ((C * u ^ 2 - A * (1 - u ^ 2)) ^ 2 + R ^ 2 * (1 - u ^ 2) * u ^ 2)) (π / R) := by
    simpa only [Av, av, ← sin_sq, ex, ey, eE, mul_pow, Pi.div_def] using And.intro i1 v1
  have a2 : Av (fun u => (C * u ^ 2 - A * (1 - u ^ 2)) / ((C * u ^ 2 - A * (1 - u ^ 2)) ^ 2 + R ^ 2 * (1 - u ^ 2) * u ^ 2)) 0 := by
    simpa only [Av, av, ← sin_sq, ex, ey, eE, mul_pow, Pi.div_def] using And.intro i2 v2
  refine ((a1.mul ((α / A + β / C) / 2)).add a2 ((β / C - α / A) / 2)).congr (fun u _ => ?_) (by ring)
  --> u : ℝ;  x✝ : u ∈ Ioo 0 1
  --> ⊢ (α / A + β / C) / 2 * ((C * u ^ 2 + A * (1 - u ^ 2)) / …) + (β / C - α / A) / 2 * ((C * u ^ 2 - A * (1 - u ^ 2)) / ((C * u ^ 2 - A * (1 - u ^ 2)) ^ 2 + R ^ 2 * (1 - u ^ 2) * u ^ 2)) = (α * (1 - u ^ 2) + β * u ^ 2) / ((C * u ^ 2 - A * (1 - u ^ 2)) ^ 2 + R ^ 2 * (1 - u ^ 2) * u ^ 2)
  rw [← mul_div_assoc, ← mul_div_assoc, ← add_div]; congr 1; field_simp; /-> ⊢ (α * C + A * β) * (C * u ^ 2 + A * (1 - u ^ 2)) + (A * β - α * C) * (C * u ^ 2 - A * (1 - u ^ 2)) = A * C * 2 * (α * (1 - u ^ 2) + β * u ^ 2) -/ ring

lemma av_fubini {a b : ℝ} (hab : a ≤ b) {f f0 : ℝ → ℝ → ℝ} {v v0 F : ℝ → ℝ} (hm : Measurable (Function.uncurry f))
    (h : ∀ x ∈ Ioo a b, Av (f x) (v x) ∧ Av (f0 x) (v0 x) ∧ ∀ u ∈ Ioo (0 : ℝ) 1, |f x u| ≤ f0 x u) (hi : IntervalIntegrable v0 volume a b)
    (hF : ∀ u ∈ Ioo (0 : ℝ) 1, ∃ Φ : ℝ → ℝ, ContinuousOn Φ (Icc a b) ∧ (∀ x ∈ Ioo a b, HasDerivAt Φ (f x u) x) ∧ F u = Φ b - Φ a) :
    Av F (∫ x in a..b, v x) := by
  have ii : ∀ f : ℝ → ℝ, IntervalIntegrable f volume 0 (π / 2) ↔ IntegrableOn f (Ioo 0 (π / 2)) :=
    fun f => intervalIntegrable_iff_integrableOn_Ioo_of_le pi_div_two_pos.le
  simp only [Av, av_eq, ii] at h ⊢
  --> h : ∀ x ∈ Ioo a b, (IntegrableOn (fun θ => f x (cos θ)) (Ioo 0 (π / 2)) volume ∧ ∫ (θ : ℝ) in Ioo 0 (π / 2), f x (cos θ) = v x) ∧ (IntegrableOn (fun θ => f0 x (cos θ)) (Ioo 0 (π / 2)) volume ∧ ∫ (θ : ℝ) in Ioo 0 (π / 2), f0 x (cos θ) = v0 x) ∧ ∀ u ∈ Ioo 0 1, |f x u| ≤ f0 x u
  --> ⊢ IntegrableOn (fun θ => F (cos θ)) (Ioo 0 (π / 2)) volume ∧ ∫ (θ : ℝ) in Ioo 0 (π / 2), F (cos θ) = ∫ (x : ℝ) in a..b, v x
  rw [intervalIntegrable_iff_integrableOn_Ioo_of_le hab] at hi
  --> hi : IntegrableOn v0 (Ioo a b) volume
  have m : AEStronglyMeasurable (fun z : ℝ × ℝ => f z.1 (cos z.2)) ((volume.restrict (Ioo a b)).prod (volume.restrict (Ioo 0 (π / 2)))) :=
    (hm.comp (measurable_fst.prodMk measurable_snd.cos)).aestronglyMeasurable
  have I := (integrable_prod_iff m).2 ⟨ae_restrict_of_forall_mem measurableSet_Ioo fun x hx => (h x hx).1.1,
    hi.mono' m.norm.integral_prod_right' (ae_restrict_of_forall_mem measurableSet_Ioo fun x hx => by
      --> x : ℝ;  hx : x ∈ Ioo a b  ⊢ ‖∫ (y : ℝ) in Ioo 0 (π / 2), ‖f (x, y).1 (cos (x, y).2)‖‖ ≤ v0 x
      obtain ⟨h1, h2, h3⟩ := h x hx
      --> h1 : IntegrableOn (fun θ => f x (cos θ)) (Ioo 0 (π / 2)) volume ∧ ∫ (θ : ℝ) in Ioo 0 (π / 2), f x (cos θ) = v x
      --> h2 : IntegrableOn (fun θ => f0 x (cos θ)) (Ioo 0 (π / 2)) volume ∧ ∫ (θ : ℝ) in Ioo 0 (π / 2), f0 x (cos θ) = v0 x
      --> h3 : ∀ u ∈ Ioo 0 1, |f x u| ≤ f0 x u
      rw [norm_of_nonneg (integral_nonneg fun _ => norm_nonneg _), ← h2.2]
      --> ⊢ ∫ (x_1 : ℝ) in Ioo 0 (π / 2), ‖f (x, x_1).1 (cos (x, x_1).2)‖ ≤ ∫ (θ : ℝ) in Ioo 0 (π / 2), f0 x (cos θ)
      exact setIntegral_mono_on h1.1.norm h2.1 measurableSet_Ioo fun θ hθ => h3 _ (cos_Ioo hθ))⟩
  --> I : Integrable (fun z => f z.1 (cos z.2)) ((volume.restrict (Ioo a b)).prod (volume.restrict (Ioo 0 (π / 2))))
  have e : (fun θ => ∫ x in Ioo a b, f x (cos θ)) =ᵐ[volume.restrict (Ioo 0 (π / 2))] fun θ => F (cos θ) := by
    filter_upwards [I.prod_left_ae, ae_restrict_mem measurableSet_Ioo] with θ h1 h2
    --> θ : ℝ;  h1 : Integrable (fun x => f x (cos θ)) (volume.restrict (Ioo a b));  h2 : θ ∈ Ioo 0 (π / 2)
    --> ⊢ ∫ (x : ℝ) in Ioo a b, f x (cos θ) = F (cos θ)
    obtain ⟨Φ, c, d, e⟩ := hF _ (cos_Ioo h2)
    --> Φ : ℝ → ℝ;  c : ContinuousOn Φ (Icc a b);  d : ∀ x ∈ Ioo a b, HasDerivAt Φ (f x (cos θ)) x
    --> e : F (cos θ) = Φ b - Φ a
    rw [e, ← intervalIntegral.integral_eq_sub_of_hasDerivAt_of_le hab c d ((intervalIntegrable_iff_integrableOn_Ioo_of_le hab).2 h1),
      intervalIntegral.integral_of_le hab, integral_Ioc_eq_integral_Ioo]
  refine ⟨I.integral_prod_right.congr e, ?_⟩
  --> ⊢ ∫ (θ : ℝ) in Ioo 0 (π / 2), F (cos θ) = ∫ (x : ℝ) in a..b, v x
  rw [← integral_congr_ae e, ← integral_integral_swap I, intervalIntegral.integral_of_le hab, integral_Ioc_eq_integral_Ioo]
  --> ⊢ ∫ (x : ℝ) in Ioo a b, ∫ (y : ℝ) in Ioo 0 (π / 2), f x (cos y) = ∫ (t : ℝ) in Ioo a b, v t ∂volume
  exact setIntegral_congr_fun measurableSet_Ioo fun x hx => (h x hx).1.2

/-- Analytic in `(s, u)` on `U × [0, 1]`, apart from a multiple of `log u`. -/
def Sm (U : Set ℝ) (φ : ℝ × ℝ → ℝ) : Prop := IsOpen U ∧ ∃ A B : ℝ × ℝ → ℝ, ∀ z ∈ U ×ˢ Icc (0 : ℝ) 1,
  AnalyticAt ℝ A z ∧ AnalyticAt ℝ B z ∧ (0 < z.2 → φ =ᶠ[𝓝 z] fun z => A z + B z * log z.2)
def pd (v : ℝ × ℝ) (φ : ℝ × ℝ → ℝ) (z : ℝ × ℝ) : ℝ := fderiv ℝ φ z v
def Th (φ : ℝ × ℝ → ℝ) (z : ℝ × ℝ) : ℝ := z.2 * pd (0, 1) φ z
def th (f : ℝ → ℝ) (u : ℝ) : ℝ := u * deriv f u

variable {U : Set ℝ} {φ : ℝ × ℝ → ℝ} {s u : ℝ}

lemma an_pd {z} (h : AnalyticAt ℝ φ z) (v) : AnalyticAt ℝ (pd v φ) z := ((ContinuousLinearMap.apply ℝ ℝ v).analyticAt _).comp h.fderiv
lemma an_s (h : AnalyticAt ℝ φ (s, u)) : HasDerivAt (fun s => φ (s, u)) (pd (1, 0) φ (s, u)) s :=
  h.differentiableAt.hasFDerivAt.comp_hasDerivAt s ((hasDerivAt_id' s).prodMk (hasDerivAt_const s u))
lemma an_u (h : AnalyticAt ℝ φ (s, u)) : HasDerivAt (fun u => φ (s, u)) (pd (0, 1) φ (s, u)) u :=
  h.differentiableAt.hasFDerivAt.comp_hasDerivAt u ((hasDerivAt_const u s).prodMk (hasDerivAt_id' u))
lemma pd_comm {z} (h : AnalyticAt ℝ φ z) (v w) : pd v (pd w φ) z = pd w (pd v φ) z := by
  unfold pd
  --> ⊢ (fderiv ℝ (fun z => (fderiv ℝ φ z) w) z) v = (fderiv ℝ (fun z => (fderiv ℝ φ z) v) z) w
  rw [fderiv_clm_apply h.fderiv.differentiableAt (differentiableAt_const _), fderiv_clm_apply h.fderiv.differentiableAt (differentiableAt_const _)]
  --> ⊢ (fderiv ℝ φ z ∘SL fderiv ℝ (fun x => w) z + (fderiv ℝ (fderiv ℝ φ) z).flip w) v = (fderiv ℝ φ z ∘SL fderiv ℝ (fun x => v) z + (fderiv ℝ (fderiv ℝ φ) z).flip v) w
  simpa using h.contDiffAt.isSymmSndFDerivAt_of_omega v w

lemma Sm.an (h : Sm U φ) (hs : s ∈ U) (hu : u ∈ Ioo (0 : ℝ) 1) : AnalyticAt ℝ φ (s, u) := by
  obtain ⟨-, A, B, h⟩ := h
  --> A B : ℝ × ℝ → ℝ
  --> h : ∀ z ∈ U ×ˢ Icc 0 1, AnalyticAt ℝ A z ∧ AnalyticAt ℝ B z ∧ (0 < z.2 → φ =ᶠ[𝓝 z] fun z => A z + B z * log z.2)
  obtain ⟨a, b, e⟩ := h (s, u) ⟨hs, Ioo_subset_Icc_self hu⟩
  --> a : AnalyticAt ℝ A (s, u);  b : AnalyticAt ℝ B (s, u)
  --> e : 0 < (s, u).2 → φ =ᶠ[𝓝 (s, u)] fun z => A z + B z * log z.2
  have l : AnalyticAt ℝ (fun z : ℝ × ℝ => log z.2) (s, u) := (contDiffAt_snd.log hu.1.ne').analyticAt
  exact (a.add (b.mul l)).congr (e hu.1).symm

lemma Sm.pd (h : Sm U φ) : Sm U (pd (1, 0) φ) ∧ Sm U (Th φ) := by
  obtain ⟨o, A, B, h⟩ := h
  --> o : IsOpen U;  A B : ℝ × ℝ → ℝ
  --> h : ∀ z ∈ U ×ˢ Icc 0 1, AnalyticAt ℝ A z ∧ AnalyticAt ℝ B z ∧ (0 < z.2 → φ =ᶠ[𝓝 z] fun z => A z + B z * log z.2)
  have k : ∀ z ∈ U ×ˢ Icc (0 : ℝ) 1, 0 < z.2 → ∀ᶠ y in 𝓝 z, y.2 ≠ 0 ∧ ∀ v, Hy.pd v φ y = Hy.pd v A y + B y * v.2 / y.2 + Hy.pd v B y * log y.2 := fun z hz z0 => by
    --> z : ℝ × ℝ;  hz : z ∈ U ×ˢ Icc 0 1;  z0 : 0 < z.2
    --> ⊢ ∀ᶠ (y : ℝ × ℝ) in 𝓝 z, y.2 ≠ 0 ∧ ∀ (v : ℝ × ℝ), Hy.pd v φ y = Hy.pd v A y + B y * v.2 / y.2 + Hy.pd v B y * log y.2
    obtain ⟨a, b, e⟩ := h z hz
    --> a : AnalyticAt ℝ A z;  b : AnalyticAt ℝ B z;  e : 0 < z.2 → φ =ᶠ[𝓝 z] fun z => A z + B z * log z.2
    filter_upwards [a.eventually_analyticAt, b.eventually_analyticAt, (e z0).eventuallyEq_nhds, continuous_snd.continuousAt.eventually_ne z0.ne'] with y a b e y0
    --> y : ℝ × ℝ;  a : AnalyticAt ℝ A y;  b : AnalyticAt ℝ B y;  e : φ =ᶠ[𝓝 y] fun z => A z + B z * log z.2
    --> y0 : y.2 ≠ 0
    refine ⟨y0, fun v => ?_⟩
    --> v : ℝ × ℝ
    rw [Hy.pd, ((a.differentiableAt.hasFDerivAt.add (b.differentiableAt.hasFDerivAt.mul (hasFDerivAt_snd.log y0))).congr_of_eventuallyEq e).fderiv]
    --> ⊢ (fderiv ℝ A y + (B y • y.2⁻¹ • ContinuousLinearMap.snd ℝ ℝ ℝ + log y.2 • fderiv ℝ B y)) v = …
    simp [Hy.pd]; /-> ⊢ (fderiv ℝ A y) v + (B y * (y.2⁻¹ * v.2) + log y.2 * (fderiv ℝ B y) v) = (fderiv ℝ A y) v + B y * v.2 / y.2 + (fderiv ℝ B y) v * log y.2 -/ ring
  refine ⟨⟨o, Hy.pd (1, 0) A, Hy.pd (1, 0) B, fun z hz => ⟨an_pd (h z hz).1 _, an_pd (h z hz).2.1 _, fun z0 => (k z hz z0).mono fun y hy => by simp [hy.2]⟩⟩,
    o, fun z => Th A z + B z, Th B, fun z hz => ⟨(analyticAt_snd.mul (an_pd (h z hz).1 _)).add (h z hz).2.1, analyticAt_snd.mul (an_pd (h z hz).2.1 _),
      fun z0 => (k z hz z0).mono fun y ⟨y0, hy⟩ => by simp only [Th, hy]; /-> z : ℝ × ℝ;  hz : z ∈ U ×ˢ Icc 0 1;  z0 : 0 < z.2;  y : ℝ × ℝ;  x✝ : y.2 ≠ 0 ∧ ∀ (v : ℝ × ℝ), Hy.pd v φ y = Hy.pd v A y + B y * v.2 / y.2 + Hy.pd v B y * log y.2;  y0 : y.2 ≠ 0;  hy : ∀ (v : ℝ × ℝ), Hy.pd v φ y = Hy.pd v A y + B y * v.2 / y.2 + Hy.pd v B y * log y.2  ⊢ y.2 * (Hy.pd (0, 1) A y + B y * 1 / y.2 + Hy.pd (0, 1) B y * log y.2) = y.2 * Hy.pd (0, 1) A y + B y + y.2 * Hy.pd (0, 1) B y * log y.2 -/ field_simp⟩⟩

lemma an_slice {A : ℝ × ℝ → ℝ} (h : ∀ z ∈ U ×ˢ Icc (0 : ℝ) 1, AnalyticAt ℝ A z) (hs : s ∈ U) : ContinuousOn (fun u => A (s, u)) (Icc 0 1) :=
  fun _ hu => (an_u (h _ ⟨hs, hu⟩)).continuousAt.continuousWithinAt

lemma av_log (h : ContinuousOn f (Icc 0 1)) : Av (fun u => log u * f u) (av fun u => log u * f u) :=
  ⟨intervalIntegrable_log_cos.mul_continuousOn (h.comp continuous_cos.continuousOn fun _ h => cos_Icc (by rwa [uIcc_of_le pi_div_two_pos.le] at h)), rfl⟩

lemma av_split {A B : ℝ × ℝ → ℝ} (a : ∀ z ∈ U ×ˢ Icc (0 : ℝ) 1, AnalyticAt ℝ A z) (b : ∀ z ∈ U ×ˢ Icc (0 : ℝ) 1, AnalyticAt ℝ B z) (hs : s ∈ U)
    (e : ∀ u ∈ Ioo (0 : ℝ) 1, f u = A (s, u) + B (s, u) * log u) : Av f ((av fun u => 1 * A (s, u)) + av fun u => log u * B (s, u)) :=
  ((Av.cont (an_slice a hs)).add (av_log (an_slice b hs)) 1).congr (fun u hu => by rw [e u hu]; ring) (by simp)

lemma av_deriv {A : ℝ × ℝ → ℝ} (o : IsOpen U) (a : ∀ z ∈ U ×ˢ Icc (0 : ℝ) 1, AnalyticAt ℝ A z) (hs : s ∈ U)
    (hf : IntervalIntegrable (fun θ => f (cos θ)) volume 0 (π / 2)) :
    HasDerivAt (fun s => av fun u => f u * A (s, u)) (av fun u => f u * pd (1, 0) A (s, u)) s := by
  have e : ∀ G : ℝ → ℝ, (av fun u => f u * G u) = ∫ θ in Ioc 0 (π / 2), f (cos θ) • G |cos θ| := fun G => by
    --> G : ℝ → ℝ  ⊢ (av fun u => f u * G u) = ∫ (θ : ℝ) in Ioc 0 (π / 2), f (cos θ) • G |cos θ|
    rw [av, intervalIntegral.integral_of_le pi_div_two_pos.le]
    --> ⊢ ∫ (x : ℝ) in Ioc 0 (π / 2), f (cos x) * G (cos x) ∂volume = ∫ (θ : ℝ) in Ioc 0 (π / 2), f (cos θ) • G |cos θ|
    exact setIntegral_congr_fun measurableSet_Ioc fun θ hθ => by rw [abs_of_nonneg (cos_Icc (Ioc_subset_Icc_self hθ)).1]; /-> θ : ℝ;  hθ : θ ∈ Ioc 0 (π / 2)  ⊢ f (cos θ) * G (cos θ) = f (cos θ) • G (cos θ) -/ rfl
  simp only [e]
  --> ⊢ HasDerivAt (fun s => ∫ (θ : ℝ) in Ioc 0 (π / 2), f (cos θ) • A (s, |cos θ|)) (∫ (θ : ℝ) in Ioc 0 (π / 2), f (cos θ) • pd (1, 0) A (s, |cos θ|)) s
  exact deriv_int (𝕜 := ℝ) (F := fun s u => A (s, u)) (F' := fun s u => pd (1, 0) A (s, u)) hf.1 continuous_cos.abs (fun θ => ⟨abs_nonneg _, abs_cos_le_one θ⟩) (o.mem_nhds hs)
    (fun _ => an_slice a) (fun z hz => (an_pd (a z hz) _).continuousAt.continuousWithinAt) fun s hs u hu => an_s (a _ ⟨hs, hu⟩)

lemma Sm.av (h : Sm U φ) (hs : s ∈ U) : Av (fun u => φ (s, u)) (av fun u => φ (s, u)) := by
  obtain ⟨-, A, B, h⟩ := h
  --> A B : ℝ × ℝ → ℝ
  --> h : ∀ z ∈ U ×ˢ Icc 0 1, AnalyticAt ℝ A z ∧ AnalyticAt ℝ B z ∧ (0 < z.2 → φ =ᶠ[𝓝 z] fun z => A z + B z * log z.2)
  exact ⟨(av_split (fun z hz => (h z hz).1) (fun z hz => (h z hz).2.1) hs fun u hu => ((h (s, u) ⟨hs, Ioo_subset_Icc_self hu⟩).2.2 hu.1).eq_of_nhds).1, rfl⟩

lemma Sm.deriv (H : Sm U φ) (hs : s ∈ U) : HasDerivAt (fun s => Hy.av fun u => φ (s, u)) (Hy.av fun u => Hy.pd (1, 0) φ (s, u)) s := by
  obtain ⟨o, A, B, h⟩ := id H
  --> o : IsOpen U;  A B : ℝ × ℝ → ℝ
  --> h : ∀ z ∈ U ×ˢ Icc 0 1, AnalyticAt ℝ A z ∧ AnalyticAt ℝ B z ∧ (0 < z.2 → φ =ᶠ[𝓝 z] fun z => A z + B z * log z.2)
  have a := fun z hz => (h z hz).1
  --> a : ∀ z ∈ U ×ˢ Icc 0 1, AnalyticAt ℝ A z
  have b := fun z hz => (h z hz).2.1
  --> b : ∀ z ∈ U ×ˢ Icc 0 1, AnalyticAt ℝ B z
  have e := fun s (hs : s ∈ U) u (hu : u ∈ Ioo (0 : ℝ) 1) => ((h (s, u) ⟨hs, Ioo_subset_Icc_self hu⟩).2.2 hu.1).eq_of_nhds
  --> e : ∀ s ∈ U, ∀ u ∈ Ioo 0 1, φ (s, u) = A (s, u) + B (s, u) * log (s, u).2
  refine (((av_deriv o a hs av_one.1).add (av_deriv (f := log) o b hs intervalIntegrable_log_cos)).congr_of_eventuallyEq
    (mem_of_superset (o.mem_nhds hs) fun s hs => (av_split a b hs (e s hs)).2)).congr_deriv
    (av_split (fun z hz => an_pd (a z hz) _) (fun z hz => an_pd (b z hz) _) hs fun u hu => (an_s (H.an hs hu)).unique ?_).2.symm
  --> u : ℝ;  hu : u ∈ Ioo 0 1
  --> ⊢ HasDerivAt (fun s => φ (s, u)) (Hy.pd (1, 0) A (s, u) + Hy.pd (1, 0) B (s, u) * log u) s
  have m : (s, u) ∈ U ×ˢ Icc (0 : ℝ) 1 := ⟨hs, Ioo_subset_Icc_self hu⟩
  exact ((an_s (a _ m)).add ((an_s (b _ m)).mul_const _)).congr_of_eventuallyEq (mem_of_superset (o.mem_nhds hs) fun s hs => e s hs u hu)

def mo (φ : ℝ × ℝ → ℝ) (s : ℝ) (j : ℕ) : ℝ := av fun u => u ^ j * φ (s, u)
lemma Sm.mom (h : Sm U φ) (hs : s ∈ U) (j : ℕ) : Av (fun u => u ^ j * φ (s, u)) (mo φ s j) := (h.av hs).mom j

lemma Sm.rel (H : Sm U φ) (hs : s ∈ U) (j : ℕ) :
    mo (Th φ) s j + -1 * mo (Th φ) s (j + 2) + (j + 1) * mo φ s j + -(j + 2) * mo φ s (j + 2) = 0 := by
  obtain ⟨o, A, B, h⟩ := id H
  --> o : IsOpen U;  A B : ℝ × ℝ → ℝ
  --> h : ∀ z ∈ U ×ˢ Icc 0 1, AnalyticAt ℝ A z ∧ AnalyticAt ℝ B z ∧ (0 < z.2 → φ =ᶠ[𝓝 z] fun z => A z + B z * log z.2)
  have e : ∀ u ∈ Ioo (0 : ℝ) 1, u ^ j * (u * A (s, u) + u * log u * B (s, u)) = u ^ (j + 1) * φ (s, u) := fun u hu => by
    --> u : ℝ;  hu : u ∈ Ioo 0 1  ⊢ u ^ j * (u * A (s, u) + u * log u * B (s, u)) = u ^ (j + 1) * φ (s, u)
    rw [((h (s, u) ⟨hs, Ioo_subset_Icc_self hu⟩).2.2 hu.1).eq_of_nhds]; /-> ⊢ u ^ j * (u * A (s, u) + u * log u * B (s, u)) = u ^ (j + 1) * (A (s, u) + B (s, u) * log (s, u).2) -/ ring
  refine (((((H.pd.2.mom hs j).add (H.pd.2.mom hs (j + 2)) _).add (H.mom hs j) _).add (H.mom hs (j + 2)) _).ibp
    (G := fun u => u ^ j * (u * A (s, u) + u * log u * B (s, u))) ((continuousOn_pow j).mul ((continuousOn_id.mul (an_slice (fun z hz => (h z hz).1) hs)).add
    (continuous_mul_log.continuousOn.mul (an_slice (fun z hz => (h z hz).2.1) hs)))) fun u hu =>
    ⟨_, ((hasDerivAt_pow (j + 1) u).mul (an_u (H.an hs hu))).congr_of_eventuallyEq (mem_of_superset (isOpen_Ioo.mem_nhds hu) e), ?_⟩).trans (by simp)
  --> u : ℝ;  hu : u ∈ Ioo 0 1
  --> ⊢ u ^ j * Th φ (s, u) + -1 * (u ^ (j + 2) * Th φ (s, u)) + (↑j + 1) * (u ^ j * φ (s, u)) + -(↑j + 2) * (u ^ (j + 2) * φ (s, u)) = (1 - u ^ 2) * (↑(j + 1) * u ^ (j + 1 - 1) * φ (s, u) + u ^ (j + 1) * Hy.pd (0, 1) φ (s, u)) - u * (u ^ j * (u * A (s, u) + u * log u * B (s, u)))
  simp only [e u hu, Th, Nat.add_sub_cancel]; push_cast; /-> ⊢ u ^ j * (u * Hy.pd (0, 1) φ (s, u)) + -1 * (u ^ (j + 2) * (u * Hy.pd (0, 1) φ (s, u))) + (↑j + 1) * (u ^ j * φ (s, u)) + … = (1 - u ^ 2) * ((↑j + 1) * u ^ j * φ (s, u) + u ^ (j + 1) * Hy.pd (0, 1) φ (s, u)) - u * (u ^ (j + 1) * φ (s, u)) -/ ring

lemma Sm.th (h : Sm U φ) (hs : s ∈ U) (hu : u ∈ Ioo (0 : ℝ) 1) : th (fun u => φ (s, u)) u = Th φ (s, u) := by
  rw [Hy.th, (an_u (h.an hs hu)).deriv]; /-> ⊢ u * Hy.pd (0, 1) φ (s, u) = Th φ (s, u) -/ rfl

def Yh (A N u : ℝ) : ℝ := 1 + A * u ^ 2 + N ^ 2 * u ^ 4
def Wh (A N u : ℝ) : ℝ := A * u ^ 2 + 2 * N ^ 2 * u ^ 4

theorem Sm.picard_fuchs (h : Sm U φ) (hs : s ∈ U) {A N r0 r1 vS vρ vT F G : ℝ} {ρ S ρ' S' : ℝ → ℝ} (Y0 : 1 + A + N ^ 2 ≠ 0)
    (h1 : ∀ u ∈ Ioo (0 : ℝ) 1, Yh A N u * Hy.th (fun u => φ (s, u)) u + Wh A N u * φ (s, u) = ρ u ∧
      HasDerivAt (fun s => φ (s, u)) ((r0 + r1 * u ^ 2) * Hy.th (fun u => φ (s, u)) u + 2 * r1 * u ^ 2 * φ (s, u) + S u) s ∧
      HasDerivAt ρ (ρ' u) u ∧ HasDerivAt S (S' u) u)
    (aS : Av S vS) (aρ : Av (fun u => u * ρ' u) vρ) (aT : Av (fun u => u * S' u) vT)
    (eF : F = Hy.av fun u => φ (s, u)) (eG : G = Hy.av (Hy.th fun u => φ (s, u))) :
    HasDerivAt (fun s => Hy.av fun u => φ (s, u)) ((r0 + r1) * G + r1 * F + vS) s ∧
    HasDerivAt (fun s => Hy.av (Hy.th fun u => φ (s, u)))
      ((r0 + r1) * ((vρ - (2 * A + 4 * N ^ 2) * G - (A + 3 * N ^ 2) * F) / (1 + A + N ^ 2)) + r1 * (3 * G + 2 * F) + vT) s := by
  have t1 := h.pd.2; have t2 := t1.pd.2
  --> t1 : Sm U (Th φ);  t2 : Sm U (Th (Th φ))
  have a := h.mom hs; have b := t1.mom hs; have c := t2.mom hs
  --> a : ∀ (j : ℕ), Av (fun u => u ^ j * φ (s, u)) (mo φ s j)
  --> b : ∀ (j : ℕ), Av (fun u => u ^ j * Th φ (s, u)) (mo (Th φ) s j)
  --> c : ∀ (j : ℕ), Av (fun u => u ^ j * Th (Th φ) (s, u)) (mo (Th (Th φ)) s j)
  have R1 := h.rel hs 0; have R2 := h.rel hs 2; have R3 := t1.rel hs 0; have R4 := t1.rel hs 2
  --> R1 : mo (Th φ) s 0 + -1 * mo (Th φ) s (0 + 2) + (↑0 + 1) * mo φ s 0 + -(↑0 + 2) * mo φ s (0 + 2) = 0
  --> R2 : mo (Th φ) s 2 + -1 * mo (Th φ) s (2 + 2) + (↑2 + 1) * mo φ s 2 + -(↑2 + 2) * mo φ s (2 + 2) = 0
  --> R3 : mo (Th (Th φ)) s 0 + -1 * mo (Th (Th φ)) s (0 + 2) + (↑0 + 1) * mo (Th φ) s 0 + -(↑0 + 2) * mo (Th φ) s (0 + 2) = 0
  --> R4 : mo (Th (Th φ)) s 2 + -1 * mo (Th (Th φ)) s (2 + 2) + (↑2 + 1) * mo (Th φ) s 2 + -(↑2 + 2) * mo (Th φ) s (2 + 2) = 0
  simp only [Nat.reduceAdd, Nat.cast_ofNat, Nat.cast_zero] at R1 R2 R3 R4
  --> R2 : mo (Th φ) s 2 + -1 * mo (Th φ) s 4 + (2 + 1) * mo φ s 2 + -(2 + 2) * mo φ s 4 = 0
  --> R4 : mo (Th (Th φ)) s 2 + -1 * mo (Th (Th φ)) s 4 + (2 + 1) * mo (Th φ) s 2 + -(2 + 2) * mo (Th φ) s 4 = 0
  --> R1 : mo (Th φ) s 0 + -1 * mo (Th φ) s 2 + (0 + 1) * mo φ s 0 + -(0 + 2) * mo φ s 2 = 0
  --> R3 : mo (Th (Th φ)) s 0 + -1 * mo (Th (Th φ)) s 2 + (0 + 1) * mo (Th φ) s 0 + -(0 + 2) * mo (Th φ) s 2 = 0
  obtain rfl : F = mo φ s 0 := by simp [eF, mo]
  --> ⊢ HasDerivAt (fun s => Hy.av fun u => φ (s, u)) ((r0 + r1) * G + r1 * mo φ s 0 + vS) s ∧ HasDerivAt … ((r0 + r1) * ((vρ - (2 * A + 4 * N ^ 2) * G - (A + 3 * N ^ 2) * mo φ s 0) / (1 + A + N ^ 2)) + r1 * (3 * G + 2 * mo φ s 0) + vT) s
  obtain rfl : G = mo (Th φ) s 0 := eG.trans (av_congr fun u hu => by simp [h.th hs hu])
  --> ⊢ HasDerivAt (fun s => Hy.av fun u => φ (s, u)) ((r0 + r1) * mo (Th φ) s 0 + r1 * mo φ s 0 + vS) s ∧ HasDerivAt … ((r0 + r1) * ((vρ - (2 * A + 4 * N ^ 2) * mo (Th φ) s 0 - (A + 3 * N ^ 2) * mo φ s 0) / (1 + A + N ^ 2)) + r1 * (3 * mo (Th φ) s 0 + 2 * mo φ s 0) + vT) s
  have e2 : ∀ u ∈ Ioo (0 : ℝ) 1, Hy.pd (1, 0) φ (s, u) = (r0 + r1 * u ^ 2) * Th φ (s, u) + 2 * r1 * u ^ 2 * φ (s, u) + S u := fun u hu =>
    h.th hs hu ▸ (an_s (h.an hs hu)).unique (h1 u hu).2.1
  constructor
  --> ⊢ HasDerivAt (fun s => Hy.av fun u => φ (s, u)) ((r0 + r1) * mo (Th φ) s 0 + r1 * mo φ s 0 + vS) s
  · refine (h.deriv hs).congr_deriv (((h.pd.1.av hs).uniq (((aS.add (b 0) r0).add (b 2) r1).add (a 2) (2 * r1)) fun u hu => by rw [e2 u hu]; ring).trans ?_)
    --> ⊢ vS + r0 * mo (Th φ) s 0 + r1 * mo (Th φ) s 2 + 2 * r1 * mo φ s 2 = … + vS
    linear_combination -r1 * R1
  --> ⊢ HasDerivAt (fun s => Hy.av (Hy.th fun u => φ (s, u))) ((r0 + r1) * ((vρ - (2 * A + 4 * N ^ 2) * mo (Th φ) s 0 - (A + 3 * N ^ 2) * mo φ s 0) / (1 + A + N ^ 2)) + r1 * (3 * mo (Th φ) s 0 + 2 * mo φ s 0) + vT) s
  have R5 := aρ.uniq (((((((c 0).add (c 2) A).add (c 4) (N ^ 2)).add (b 2) (3 * A)).add (b 4) (6 * N ^ 2)).add (a 2) (2 * A)).add (a 4) (8 * N ^ 2)) fun u hu => by
    --> u : ℝ;  hu : u ∈ Ioo 0 1
    --> ⊢ u * ρ' u = u ^ 0 * Th (Th φ) (s, u) + A * (u ^ 2 * Th (Th φ) (s, u)) + N ^ 2 * (u ^ 4 * Th (Th φ) (s, u)) + 3 * A * (u ^ 2 * Th φ (s, u)) + 6 * N ^ 2 * (u ^ 4 * Th φ (s, u)) + 2 * A * (u ^ 2 * φ (s, u)) + 8 * N ^ 2 * (u ^ 4 * φ (s, u))
    have d0 := an_u (h.an hs hu); have d1 := an_u (t1.an hs hu)
    --> d0 : HasDerivAt (fun u => φ (s, u)) (Hy.pd (0, 1) φ (s, u)) u
    --> d1 : HasDerivAt (fun u => Th φ (s, u)) (Hy.pd (0, 1) (Th φ) (s, u)) u
    have d : HasDerivAt (fun u => Yh A N u * Th φ (s, u) + Wh A N u * φ (s, u)) (ρ' u) u := (h1 u hu).2.2.1.congr_of_eventuallyEq
      (mem_of_superset (isOpen_Ioo.mem_nhds hu) fun u hu => by have := (h1 u hu).1; /-> hu✝ : u✝ ∈ Ioo 0 1;  d0 : HasDerivAt (fun u => φ (s, u)) (Hy.pd (0, 1) φ (s, u✝)) u✝;  d1 : HasDerivAt (fun u => Th φ (s, u)) (Hy.pd (0, 1) (Th φ) (s, u✝)) u✝;  this : Yh A N u * Hy.th (fun u => φ (s, u)) u + Wh A N u * φ (s, u) = ρ u  ⊢ u ∈ {x | (fun x => (fun u => Yh A N u * Th φ (s, u) + Wh A N u * φ (s, u)) x = ρ x) x} -/ rwa [h.th hs hu] at this)
    have u0 := hu.1
    --> u0 : 0 < u
    rw [← eq_inv_mul_iff_mul_eq₀ u0.ne']; refine d.unique ?_
    --> ⊢ HasDerivAt (fun u => Yh A N u * Th φ (s, u) + Wh A N u * φ (s, u)) (u⁻¹ * (… + 8 * N ^ 2 * (u ^ 4 * φ (s, u)))) u
    unfold Yh Wh; diff; simp only [Th]; field_simp; ring
  --> R5 : vρ = mo (Th (Th φ)) s 0 + A * mo (Th (Th φ)) s 2 + N ^ 2 * mo (Th (Th φ)) s 4 + 3 * A * mo (Th φ) s 2 + 6 * N ^ 2 * mo (Th φ) s 4 + 2 * A * mo φ s 2 + 8 * N ^ 2 * mo φ s 4
  have R6 := (t1.pd.1.av hs).uniq ((((aT.add (c 0) r0).add (c 2) r1).add (b 2) (4 * r1)).add (a 2) (4 * r1)) fun u hu => by
    --> u : ℝ;  hu : u ∈ Ioo 0 1
    --> ⊢ Hy.pd (1, 0) (Th φ) (s, u) = u * S' u + r0 * (u ^ 0 * Th (Th φ) (s, u)) + r1 * (u ^ 2 * Th (Th φ) (s, u)) + 4 * r1 * (u ^ 2 * Th φ (s, u)) + 4 * r1 * (u ^ 2 * φ (s, u))
    have d0 := an_u (h.an hs hu); have d1 := an_u (t1.an hs hu); have d2 := (h1 u hu).2.2.2
    --> d0 : HasDerivAt (fun u => φ (s, u)) (Hy.pd (0, 1) φ (s, u)) u
    --> d1 : HasDerivAt (fun u => Th φ (s, u)) (Hy.pd (0, 1) (Th φ) (s, u)) u;  d2 : HasDerivAt S (S' u) u
    have d : HasDerivAt (fun u => (r0 + r1 * u ^ 2) * Th φ (s, u) + 2 * r1 * u ^ 2 * φ (s, u) + S u) _ u :=
      (an_u (an_pd (h.an hs hu) (1, 0))).congr_of_eventuallyEq (mem_of_superset (isOpen_Ioo.mem_nhds hu) fun u hu => (e2 u hu).symm)
    --> d : HasDerivAt (fun u => (r0 + r1 * u ^ 2) * Th φ (s, u) + 2 * r1 * u ^ 2 * φ (s, u) + S u) (Hy.pd (0, 1) (Hy.pd (1, 0) φ) (s, u)) u
    have u0 := hu.1
    --> u0 : 0 < u
    rw [(an_s (t1.an hs hu)).unique ((an_s (an_pd (h.an hs hu) (0, 1))).const_mul u), pd_comm (h.an hs hu), ← eq_inv_mul_iff_mul_eq₀ u0.ne']
    --> ⊢ Hy.pd (0, 1) (Hy.pd (1, 0) φ) (s, u) = u⁻¹ * (… + 4 * r1 * (u ^ 2 * φ (s, u)))
    refine d.unique ?_
    --> ⊢ HasDerivAt (fun u => (r0 + r1 * u ^ 2) * Th φ (s, u) + 2 * r1 * u ^ 2 * φ (s, u) + S u) (u⁻¹ * …) u
    clear d; diff; simp only [Th]; field_simp; /-> ⊢ r1 * 2 * u ^ 2 * Hy.pd (0, 1) φ (s, u) + (r0 + r1 * u ^ 2) * Hy.pd (0, 1) (Th φ) (s, u) + r1 * 2 * u * (2 * φ (s, u) + u * Hy.pd (0, 1) φ (s, u)) + S' u = S' u + r0 * Hy.pd (0, 1) (Th φ) (s, u) + r1 * u ^ 2 * Hy.pd (0, 1) (Th φ) (s, u) + r1 * u ^ 2 * Hy.pd (0, 1) φ (s, u) * 4 + r1 * u * φ (s, u) * 4 -/ ring
  --> R6 : (Hy.av fun u => Hy.pd (1, 0) (Th φ) (s, u)) = vT + r0 * mo (Th (Th φ)) s 0 + r1 * mo (Th (Th φ)) s 2 + 4 * r1 * mo (Th φ) s 2 + 4 * r1 * mo φ s 2
  refine ((t1.deriv hs).congr_of_eventuallyEq (mem_of_superset (h.1.mem_nhds hs) fun s hs => av_congr fun u hu => h.th hs hu)).congr_deriv ?_
  --> ⊢ (Hy.av fun u => Hy.pd (1, 0) (Th φ) (s, u)) = … + vT
  rw [R6, (div_eq_iff Y0).2 (show vρ - (2 * A + 4 * N ^ 2) * mo (Th φ) s 0 - (A + 3 * N ^ 2) * mo φ s 0 = mo (Th (Th φ)) s 0 * _ by
    linear_combination R5 - A * (R3 + R1) - N ^ 2 * (R4 + R3 + 2 * R2 + 3 * R1))]
  --> ⊢ vT + r0 * mo (Th (Th φ)) s 0 + r1 * mo (Th (Th φ)) s 2 + 4 * r1 * mo (Th φ) s 2 + 4 * r1 * mo φ s 2 = (r0 + r1) * mo (Th (Th φ)) s 0 + … + vT
  linear_combination -r1 * (R3 + 2 * R1)

end Hy
end
end

section

/-! ## Two parts of the quantization integral are elliptic integrals -/
noncomputable section
namespace Hy
open MeasureTheory Filter Topology Set Real

def LL (P Y : ℝ) : ℝ := (log (P + √Y) - log (P - √Y)) / √Y

lemma pm_ne {p q : ℝ} (h : p ^ 2 - q ^ 2 ≠ 0) : p + q ≠ 0 ∧ p - q ≠ 0 := mul_ne_zero_iff.1 (by rwa [← sq_sub_sq])

lemma log_ratio {p q : ℝ → ℝ} {p' q' x : ℝ} (dp : HasDerivAt p p' x) (dq : HasDerivAt q q' x) (h : p x ^ 2 - q x ^ 2 ≠ 0) :
    HasDerivAt (fun x => log (p x + q x) - log (p x - q x)) (2 * (p x * q' - p' * q x) / (p x ^ 2 - q x ^ 2)) x := by
  obtain ⟨h1, h2⟩ := pm_ne h
  --> h1 : p x + q x ≠ 0;  h2 : p x - q x ≠ 0
  diff; rw [sq_sub_sq]; field_simp; /-> ⊢ (p' + q') * (p x - q x) - (p x + q x) * (p' - q') = 2 * (q' * p x - p' * q x) -/ ring

lemma LL_deriv {P Y : ℝ → ℝ} {P' Y' x : ℝ} (dP : HasDerivAt P P' x) (dY : HasDerivAt Y Y' x) (Y0 : 0 < Y x) (h : P x ^ 2 - Y x ≠ 0) :
    HasDerivAt (fun x => LL (P x) (Y x)) (((P x * Y' - 2 * P' * Y x) / (P x ^ 2 - Y x) - Y' / 2 * LL (P x) (Y x)) / Y x) x := by
  have y0 := sqrt_pos.2 Y0; have y2 := sq_sqrt Y0.le
  --> y0 : 0 < √(Y x);  y2 : √(Y x) ^ 2 = Y x
  refine ((log_ratio dP (dY.sqrt Y0.ne') (by rwa [y2])).div (dY.sqrt Y0.ne') y0.ne').congr_deriv ?_
  --> ⊢ (2 * (P x * (Y' / (2 * √(Y x))) - P' * √(Y x)) / (P x ^ 2 - √(Y x) ^ 2) * √(Y x) - (log (P x + √(Y x)) - log (P x - √(Y x))) * (Y' / (2 * √(Y x)))) / √(Y x) ^ 2 = … / Y x
  rw [LL]; generalize √(Y x) = y at *; rw [← y2] at h ⊢; /-> y : ℝ;  h : P x ^ 2 - y ^ 2 ≠ 0;  y0 : 0 < y;  y2 : y ^ 2 = Y x  ⊢ (2 * (P x * (Y' / (2 * y)) - P' * y) / (P x ^ 2 - y ^ 2) * y - (log (P x + y) - log (P x - y)) * (Y' / (2 * y))) / y ^ 2 = ((P x * Y' - 2 * P' * y ^ 2) / (P x ^ 2 - y ^ 2) - Y' / 2 * ((log (P x + y) - log (P x - y)) / y)) / y ^ 2 -/ field_simp

lemma Yh_deriv (A N u : ℝ) : HasDerivAt (Yh A N) (2 * A * u + 4 * N ^ 2 * u ^ 3) u := by unfold Yh; diff; /-> ⊢ A * (2 * u) + N ^ 2 * (4 * u ^ 3) = 2 * A * u + 4 * N ^ 2 * u ^ 3 -/ ring

/-- `Yh · u f' + Wh · f = ρ`. -/
def Src (A N : ℝ) (f : ℝ → ℝ) (ρ u : ℝ) : Prop := HasDerivAt f ((ρ - Wh A N u * f u) / Yh A N u / u) u

variable {A N u : ℝ}

lemma Src.th {f ρ} (h : Src A N f ρ u) (u0 : u ≠ 0) : th f u = (ρ - Wh A N u * f u) / Yh A N u := by
  rw [Hy.th, h.deriv, mul_div_cancel₀ _ u0]

lemma LL_src {P : ℝ → ℝ} {P' ρ : ℝ} (dP : HasDerivAt P P' u) (u0 : u ≠ 0) (Y0 : 0 < Yh A N u) (h : P u ^ 2 - Yh A N u ≠ 0)
    (e : ρ * (P u ^ 2 - Yh A N u) = 2 * (P u * Wh A N u - u * P' * Yh A N u)) : Src A N (fun u => LL (P u) (Yh A N u)) ρ u := by
  refine (LL_deriv dP (Yh_deriv A N u) Y0 h).congr_deriv ?_
  --> ⊢ ((P u * (2 * A * u + 4 * N ^ 2 * u ^ 3) - 2 * P' * Yh A N u) / (P u ^ 2 - Yh A N u) - (2 * A * u + 4 * N ^ 2 * u ^ 3) / 2 * LL (P u) (Yh A N u)) / Yh A N u = (ρ - Wh A N u * (fun u => LL (P u) (Yh A N u)) u) / Yh A N u / u
  rw [eq_div_of_mul_eq h e, Wh]; field_simp; /-> ⊢ 2 * (P u * u * (2 * A + u ^ 2 * 4 * N ^ 2) - 2 * P' * Yh A N u) - u * (2 * A + u ^ 2 * 4 * N ^ 2) * (P u ^ 2 - Yh A N u) * LL (P u) (Yh A N u) = 2 * (2 * (P u * u * (A + 2 * u ^ 2 * N ^ 2) - P' * Yh A N u) - u * (P u ^ 2 - Yh A N u) * LL (P u) (Yh A N u) * (A + 2 * u ^ 2 * N ^ 2)) -/ ring

def ph3 (A N c u : ℝ) : ℝ := LL (1 + c * u ^ 2) (Yh A N u)
def den3 (A N c u : ℝ) : ℝ := 2 * c - A + (c ^ 2 - N ^ 2) * u ^ 2
def rho3 (A N c u : ℝ) : ℝ := -2 * (2 * c - A + (A * c - 2 * N ^ 2) * u ^ 2) / den3 A N c u
lemma norm3 (c : ℝ) : (1 + c * u ^ 2) ^ 2 - Yh A N u = u ^ 2 * den3 A N c u := by unfold Yh den3; /-> ⊢ (1 + c * u ^ 2) ^ 2 - (1 + A * u ^ 2 + N ^ 2 * u ^ 4) = u ^ 2 * (2 * c - A + (c ^ 2 - N ^ 2) * u ^ 2) -/ ring

lemma src3 {c : ℝ} (u0 : u ≠ 0) (Y0 : 0 < Yh A N u) (h : den3 A N c u ≠ 0) : Src A N (ph3 A N c) (rho3 A N c u) u :=
  LL_src (P := fun u => 1 + c * u ^ 2) (P' := c * (2 * u)) (by diff) u0 Y0 (by rw [norm3]; /-> ⊢ u ^ 2 * den3 A N c u ≠ 0 -/ positivity)
    (by rw [norm3, rho3]; field_simp; unfold Yh Wh; /-> ⊢ -(u ^ 2 * (2 * c - A + (c * A - 2 * N ^ 2) * u ^ 2)) = (1 + c * u ^ 2) * (A * u ^ 2 + 2 * N ^ 2 * u ^ 4) - 2 * c * u ^ 2 * (1 + A * u ^ 2 + N ^ 2 * u ^ 4) -/ ring)

lemma av_pair {a b : ℝ} (hab : a ≤ b) {f f1 f0 : ℝ → ℝ → ℝ} {v v1 v0 F : ℝ → ℝ} (hm : Measurable (Function.uncurry f))
    (hm1 : Measurable (Function.uncurry f1)) (hi : IntervalIntegrable v0 volume a b)
    (h : ∀ x ∈ Ioo a b, Av (f x) (v x) ∧ Av (f1 x) (v1 x) ∧ Av (f0 x) (v0 x) ∧ ∀ u ∈ Ioo (0 : ℝ) 1, |f x u| ≤ f0 x u ∧ |f1 x u| ≤ f0 x u)
    (hF : ∀ u ∈ Ioo (0 : ℝ) 1, 0 < Yh A N u ∧ ∃ Φ ρ : ℝ → ℝ, (∀ x ∈ Icc a b, ContinuousAt Φ x ∧ ContinuousAt ρ x) ∧
      (∀ x ∈ Ioo a b, HasDerivAt Φ (f x u) x ∧ HasDerivAt ρ (Yh A N u * f1 x u + Wh A N u * f x u) x) ∧ F u = Φ b - Φ a ∧ Src A N F (ρ b - ρ a) u) :
    Av F (∫ x in a..b, v x) ∧ Av (th F) (∫ x in a..b, v1 x) := by
  refine ⟨av_fubini hab hm (fun x hx => ⟨(h x hx).1, (h x hx).2.2.1, fun u hu => ((h x hx).2.2.2 u hu).1⟩) hi fun u hu => ?_,
    av_fubini hab hm1 (fun x hx => ⟨(h x hx).2.1, (h x hx).2.2.1, fun u hu => ((h x hx).2.2.2 u hu).2⟩) hi fun u hu => ?_⟩ <;>
    obtain ⟨Y0, Φ, ρ, c, d, e, s⟩ := hF u hu
  --> u : ℝ;  hu : u ∈ Ioo 0 1;  Y0 : 0 < Yh A N u;  Φ ρ : ℝ → ℝ
  --> c : ∀ x ∈ Icc a b, ContinuousAt Φ x ∧ ContinuousAt ρ x
  --> d : ∀ x ∈ Ioo a b, HasDerivAt Φ (f x u) x ∧ HasDerivAt ρ (Yh A N u * f1 x u + Wh A N u * f x u) x
  --> e : F u = Φ b - Φ a;  s : Src A N F (ρ b - ρ a) u
  --> ⊢ ∃ Φ, ContinuousOn Φ (Icc a b) ∧ (∀ x ∈ Ioo a b, HasDerivAt Φ (f x u) x) ∧ F u = Φ b - Φ a
  · exact ⟨Φ, fun x hx => (c x hx).1.continuousWithinAt, fun x hx => (d x hx).1, e⟩
  --> u : ℝ;  hu : u ∈ Ioo 0 1;  Y0 : 0 < Yh A N u;  Φ ρ : ℝ → ℝ
  --> c : ∀ x ∈ Icc a b, ContinuousAt Φ x ∧ ContinuousAt ρ x
  --> d : ∀ x ∈ Ioo a b, HasDerivAt Φ (f x u) x ∧ HasDerivAt ρ (Yh A N u * f1 x u + Wh A N u * f x u) x
  --> e : F u = Φ b - Φ a;  s : Src A N F (ρ b - ρ a) u
  --> ⊢ ∃ Φ, ContinuousOn Φ (Icc a b) ∧ (∀ x ∈ Ioo a b, HasDerivAt Φ (f1 x u) x) ∧ th F u = Φ b - Φ a
  · refine ⟨fun x => (ρ x - Wh A N u * Φ x) / Yh A N u, fun x hx => (((c x hx).2.sub ((c x hx).1.const_mul _)).div_const _).continuousWithinAt,
      fun x hx => ?_, by rw [s.th hu.1.ne', e]; /-> ⊢ (ρ b - ρ a - Wh A N u * (Φ b - Φ a)) / Yh A N u = (fun x => (ρ x - Wh A N u * Φ x) / Yh A N u) b - (fun x => (ρ x - Wh A N u * Φ x) / Yh A N u) a -/ ring⟩
    --> x : ℝ;  hx : x ∈ Ioo a b  ⊢ HasDerivAt (fun x => (ρ x - Wh A N u * Φ x) / Yh A N u) (f1 x u) x
    obtain ⟨d1, d2⟩ := d x hx
    --> d1 : HasDerivAt Φ (f x u) x;  d2 : HasDerivAt ρ (Yh A N u * f1 x u + Wh A N u * f x u) x
    diff; field_simp; /-> ⊢ Yh A N u * f1 x u + Wh A N u * f x u - Wh A N u * f x u = Yh A N u * f1 x u -/ ring

lemma sqrt_int {b : ℝ} (hb : 0 ≤ b) : IntervalIntegrable (fun x => (2 * √x)⁻¹) volume 0 b :=
  intervalIntegral.intervalIntegrable_deriv_of_nonneg continuous_sqrt.continuousOn
    (fun x hx => by rw [min_eq_left hb] at hx; simpa only [one_div] using hasDerivAt_sqrt hx.1.ne') fun x _ => by positivity

def q3 (A N x : ℝ) : ℝ := 1 + 2 * (2 + A) * x + (A ^ 2 - 4 * N ^ 2) * x ^ 2

theorem av_three {b : ℝ} (b0 : 0 < b) (A0 : 0 < 2 + A) (Y0 : ∀ u ∈ Icc (0 : ℝ) 1, 0 < Yh A N u) (qb : 0 < q3 A N b) :
    Av (ph3 A N ((A + 1 / b) / 2)) (2 * π * ∫ x in 0..b, 1 / √(q3 A N x) * (2 * √x)⁻¹) ∧
    Av (th (ph3 A N ((A + 1 / b) / 2))) (π * ((∫ x in 0..b, (2 + A + (A ^ 2 - 4 * N ^ 2) * x) / √(q3 A N x) * (2 * √x)⁻¹)
      - (2 + A + (A ^ 2 - 4 * N ^ 2) * b) * (√b / √(q3 A N b))) / (1 + A + N ^ 2) - 2 * π * ∫ x in 0..b, 1 / √(q3 A N x) * (2 * √x)⁻¹) := by
  have Y1 : 0 < 1 + A + N ^ 2 := by simpa [Yh] using Y0 1 (by simp)
  have q0 : ∀ x ∈ Icc 0 b, 0 < q3 A N x := fun x hx => by
    --> x : ℝ;  hx : x ∈ Icc 0 b  ⊢ 0 < q3 A N x
    rcases hx.1.eq_or_lt with rfl | x0
    --> hx : 0 ∈ Icc 0 b  ⊢ 0 < q3 A N 0
    · simp [q3]
    --> x0 : 0 < x
    have := sub_nonneg.2 hx.2
    --> this : 0 ≤ b - x
    rw [show q3 A N x = (x ^ 2 * q3 A N b + (b - x) * (b + x + 2 * (2 + A) * x * b)) / b ^ 2 by unfold q3; field_simp; ring]; /-> ⊢ 0 < (x ^ 2 * q3 A N b + (b - x) * (b + x + 2 * (2 + A) * x * b)) / b ^ 2 -/ positivity
  have cq : Continuous (q3 A N) := by unfold q3; /-> ⊢ Continuous fun x => 1 + 2 * (2 + A) * x + (A ^ 2 - 4 * N ^ 2) * x ^ 2 -/ fun_prop
  have int : ∀ g : ℝ → ℝ, ContinuousOn g (Icc 0 b) → IntervalIntegrable (fun x => g x / √(q3 A N x) * (2 * √x)⁻¹) volume 0 b := fun g hg =>
    (sqrt_int b0.le).continuousOn_mul (by rw [uIcc_of_le b0.le]; /-> g : ℝ → ℝ;  hg : ContinuousOn g (Icc 0 b)  ⊢ ContinuousOn (fun x => g x / √(q3 A N x)) (Icc 0 b) -/ exact hg.div (by fun_prop) fun x hx => (sqrt_pos.2 (q0 x hx)).ne')
  have cr : ContinuousOn (fun x => (4 * x - q3 A N x) / q3 A N x) (Icc 0 b) := .div (by fun_prop) (by fun_prop) fun x hx => (q0 x hx).ne'
  obtain ⟨D, eD⟩ : ∃ D : ℝ → ℝ → ℝ, D = fun x u => 4 * x * (1 - u ^ 2) + q3 A N x * u ^ 2 := ⟨_, rfl⟩
  have D0 : ∀ x ∈ Icc 0 b, ∀ u ∈ Ioo (0 : ℝ) 1, 0 < D x u := fun x hx u hu => by
    --> x : ℝ;  hx : x ∈ Icc 0 b;  u : ℝ;  hu : u ∈ Ioo 0 1  ⊢ 0 < D x u
    have := q0 x hx; have := hx.1; have := hu.1; have : 0 < 1 - u ^ 2 := by nlinarith [hu.2]
    rw [eD]; /-> ⊢ 0 < (fun x u => 4 * x * (1 - u ^ 2) + q3 A N x * u ^ 2) x u -/ positivity
  obtain ⟨a1, a2⟩ := av_pair (A := A) (N := N) b0.le (F := ph3 A N ((A + 1 / b) / 2)) (f := fun x u => 4 / D x u)
    (f1 := fun x u => (4 * x - q3 A N x) / q3 A N x * (8 * q3 A N x * u ^ 2 / D x u ^ 2))
    (f0 := fun x u => 4 / D x u + |(4 * x - q3 A N x) / q3 A N x| * (8 * q3 A N x * u ^ 2 / D x u ^ 2))
    (v := fun x => 2 * π * (1 / √(q3 A N x) * (2 * √x)⁻¹)) (v1 := fun x => 2 * π * ((4 * x - q3 A N x) / q3 A N x / √(q3 A N x) * (2 * √x)⁻¹))
    (by rw [eD]; fun_prop) (by rw [eD]; fun_prop) ((int _ (cr.abs.const_add 1)).const_mul (2 * π))
    (fun x hx => by
      --> x : ℝ;  hx : x ∈ Ioo 0 b  ⊢ (long)
      have x0 := hx.1; have q := q0 x (Ioo_subset_Icc_self hx); have D0 := D0 x (Ioo_subset_Icc_self hx)
      --> x0 : 0 < x;  q : 0 < q3 A N x;  D0 : ∀ u ∈ Ioo 0 1, 0 < D x u  ⊢ (long)
      have cs := av_cs (A := 4 * x) (C := q3 A N x) (R := 4 * √x * √(q3 A N x)) (by positivity) q (by positivity)
      --> cs : ∀ (α β : ℝ), Av (fun u => (α * (1 - u ^ 2) + β * u ^ 2) / ((q3 A N x * u ^ 2 - 4 * x * (1 - u ^ 2)) ^ 2 + (4 * √x * √(q3 A N x)) ^ 2 * (1 - u ^ 2) * u ^ 2)) (π / 2 * (α / (4 * x) + β / q3 A N x) / (4 * √x * √(q3 A N x)))
      --> ⊢ (long)
      have e : ∀ u, (q3 A N x * u ^ 2 - 4 * x * (1 - u ^ 2)) ^ 2 + (4 * √x * √(q3 A N x)) ^ 2 * (1 - u ^ 2) * u ^ 2 = D x u ^ 2 := fun u => by
        --> u : ℝ
        --> ⊢ (q3 A N x * u ^ 2 - 4 * x * (1 - u ^ 2)) ^ 2 + (4 * √x * √(q3 A N x)) ^ 2 * (1 - u ^ 2) * u ^ 2 = D x u ^ 2
        rw [mul_pow, mul_pow, sq_sqrt x0.le, sq_sqrt q.le, eD]; /-> ⊢ … + 4 ^ 2 * x * q3 A N x * (1 - u ^ 2) * u ^ 2 = (fun x u => 4 * x * (1 - u ^ 2) + q3 A N x * u ^ 2) x u ^ 2 -/ ring
      simp only [e] at cs
      --> cs : ∀ (α β : ℝ), Av (fun u => (α * (1 - u ^ 2) + β * u ^ 2) / D x u ^ 2) …  ⊢ (long)
      have c1 : Av (fun u => 4 / D x u) (2 * π * (1 / √(q3 A N x) * (2 * √x)⁻¹)) := (cs (16 * x) (4 * q3 A N x)).congr
        (fun u hu => by have := D0 u hu; field_simp; rw [eD]; ring) (by field_simp; /-> ⊢ 16 + 4 ^ 2 = 2 * 4 ^ 2 -/ ring)
      have c2 : Av (fun u => 8 * q3 A N x * u ^ 2 / D x u ^ 2) (2 * π * (1 / √(q3 A N x) * (2 * √x)⁻¹)) := (cs 0 (8 * q3 A N x)).congr
        (by simp) (by field_simp; /-> ⊢ 0 + 4 * x * 8 = 2 * 4 ^ 2 * x -/ ring)
      refine ⟨c1, (c2.mul _).congr (fun _ _ => rfl) (by ring), (c1.add c2 _).congr (fun _ _ => rfl) (by ring), fun u hu => ?_⟩
      --> u : ℝ;  hu : u ∈ Ioo 0 1
      --> ⊢ |4 / D x u| ≤ 4 / D x u + |(4 * x - q3 A N x) / q3 A N x| * (8 * q3 A N x * u ^ 2 / D x u ^ 2) ∧ |(4 * x - q3 A N x) / q3 A N x * (8 * q3 A N x * u ^ 2 / D x u ^ 2)| ≤ 4 / D x u + |(4 * x - q3 A N x) / q3 A N x| * (8 * q3 A N x * u ^ 2 / D x u ^ 2)
      have := D0 u hu
      --> this : 0 < D x u
      rw [abs_mul, abs_of_nonneg (a := 4 / _) (by positivity), abs_of_nonneg (a := 8 * _ * _ / _) (by positivity)]
      --> ⊢ 4 / D x u ≤ … ∧ … ≤ 4 / D x u + |(4 * x - q3 A N x) / q3 A N x| * (8 * q3 A N x * u ^ 2 / D x u ^ 2)
      exact ⟨le_add_of_nonneg_right (by positivity), le_add_of_nonneg_left (by positivity)⟩)
    (fun u hu => by
      --> u : ℝ;  hu : u ∈ Ioo 0 1
      --> ⊢ 0 < Yh A N u ∧ ∃ Φ ρ, (∀ x ∈ Icc 0 b, ContinuousAt Φ x ∧ ContinuousAt ρ x) ∧ (∀ x ∈ Ioo 0 b, HasDerivAt Φ (4 / D x u) x ∧ HasDerivAt ρ (Yh A N u * ((4 * x - q3 A N x) / q3 A N x * (8 * q3 A N x * u ^ 2 / D x u ^ 2)) + Wh A N u * (4 / D x u)) x) ∧ ph3 A N ((A + 1 / b) / 2) u = Φ b - Φ 0 ∧ Src A N (ph3 A N ((A + 1 / b) / 2)) (ρ b - ρ 0) u
      have Y := Y0 u (Ioo_subset_Icc_self hu); have u0 := hu.1
      --> Y : 0 < Yh A N u;  u0 : 0 < u
      have y0 := sqrt_pos.2 Y
      --> y0 : 0 < √(Yh A N u)
      have e : ∀ x, (2 * x + (A * x + 1) * u ^ 2) ^ 2 - (2 * x * √(Yh A N u)) ^ 2 = u ^ 2 * D x u := fun x => by
        --> x : ℝ  ⊢ (2 * x + (A * x + 1) * u ^ 2) ^ 2 - (2 * x * √(Yh A N u)) ^ 2 = u ^ 2 * D x u
        rw [mul_pow (2 * x), sq_sqrt Y.le, eD]; unfold Yh q3; /-> ⊢ (2 * x + (A * x + 1) * u ^ 2) ^ 2 - (2 * x) ^ 2 * (1 + A * u ^ 2 + N ^ 2 * u ^ 4) = u ^ 2 * (fun x u => 4 * x * (1 - u ^ 2) + (1 + 2 * (2 + A) * x + (A ^ 2 - 4 * N ^ 2) * x ^ 2) * u ^ 2) x u -/ ring
      have d : ∀ x ∈ Icc 0 b, HasDerivAt (fun x => (log (2 * x + (A * x + 1) * u ^ 2 + 2 * x * √(Yh A N u)) -
          log (2 * x + (A * x + 1) * u ^ 2 - 2 * x * √(Yh A N u))) / √(Yh A N u)) (4 / D x u) x ∧
          HasDerivAt (fun x => -4 * x * (2 + (A * (A * x + 1) - 4 * N ^ 2 * x) * u ^ 2) / D x u)
            (Yh A N u * ((4 * x - q3 A N x) / q3 A N x * (8 * q3 A N x * u ^ 2 / D x u ^ 2)) + Wh A N u * (4 / D x u)) x := fun x hx => by
        --> x : ℝ;  hx : x ∈ Icc 0 b
        --> ⊢ HasDerivAt (fun x => (log (2 * x + (A * x + 1) * u ^ 2 + 2 * x * √(Yh A N u)) - log (2 * x + (A * x + 1) * u ^ 2 - 2 * x * √(Yh A N u))) / √(Yh A N u)) (4 / D x u) x ∧ HasDerivAt (fun x => -4 * x * (2 + (A * (A * x + 1) - 4 * N ^ 2 * x) * u ^ 2) / D x u) … x
        have := D0 x hx u hu; have := q0 x hx
        --> this✝ : 0 < D x u;  this : 0 < q3 A N x
        constructor
        --> ⊢ HasDerivAt (fun x => (log (2 * x + (A * x + 1) * u ^ 2 + 2 * x * √(Yh A N u)) - log (2 * x + (A * x + 1) * u ^ 2 - 2 * x * √(Yh A N u))) / √(Yh A N u)) (4 / D x u) x
        · refine ((log_ratio (p := fun x => 2 * x + (A * x + 1) * u ^ 2) (q := fun x => 2 * x * √(Yh A N u)) (p' := 2 + A * u ^ 2) (q' := 2 * √(Yh A N u))
            (by diff) (by diff) (by rw [e]; positivity)).div_const _).congr_deriv ?_
          --> ⊢ 2 * ((2 * x + (A * x + 1) * u ^ 2) * (2 * √(Yh A N u)) - (2 + A * u ^ 2) * (2 * x * √(Yh A N u))) / ((2 * x + (A * x + 1) * u ^ 2) ^ 2 - (2 * x * √(Yh A N u)) ^ 2) / √(Yh A N u) = 4 / D x u
          rw [e]; field_simp; /-> ⊢ 2 ^ 2 * (2 * x + (x * A + 1) * u ^ 2 - x * (2 + A * u ^ 2)) = u ^ 2 * 4 -/ ring
        --> ⊢ HasDerivAt (fun x => -4 * x * (2 + (A * (A * x + 1) - 4 * N ^ 2 * x) * u ^ 2) / D x u) (Yh A N u * ((4 * x - q3 A N x) / q3 A N x * (8 * q3 A N x * u ^ 2 / D x u ^ 2)) + Wh A N u * (4 / D x u)) x
        · have dD : HasDerivAt (fun x => D x u) (4 + 2 * (A + (A ^ 2 - 4 * N ^ 2) * x) * u ^ 2) x := by simp only [eD, q3]; diff; /-> ⊢ 4 * (1 - u ^ 2) + (2 * (2 + A) + (A ^ 2 - 4 * N ^ 2) * (2 * x)) * u ^ 2 = 4 + … -/ ring
          diff; field_simp; simp only [eD, q3, Yh, Wh]; ring
      have Db := D0 b (right_mem_Icc.2 b0.le) u hu
      --> Db : 0 < D b u
      have e3 : den3 A N ((A + 1 / b) / 2) u = D b u / (4 * b ^ 2) := by simp only [eD, q3, den3]; field_simp; /-> ⊢ (2 ^ 2 * b * (A * b + 1 - A * b) + ((A * b + 1) ^ 2 - 2 ^ 2 * b ^ 2 * N ^ 2) * u ^ 2) * 4 = 2 ^ 2 * (b * 4 * (1 - u ^ 2) + u ^ 2 * (1 + 2 * b * (2 + A) + b ^ 2 * (A ^ 2 - N ^ 2 * 4))) -/ ring
      refine ⟨Y, _, _, fun x hx => ⟨(d x hx).1.continuousAt, (d x hx).2.continuousAt⟩, fun x hx => d x (Ioo_subset_Icc_self hx), ?_, ?_⟩
      --> ⊢ ph3 A N ((A + 1 / b) / 2) u = (log (2 * b + (A * b + 1) * u ^ 2 + 2 * b * √(Yh A N u)) - log (2 * b + (A * b + 1) * u ^ 2 - 2 * b * √(Yh A N u))) / √(Yh A N u) - (log (2 * 0 + (A * 0 + 1) * u ^ 2 + 2 * 0 * √(Yh A N u)) - log (2 * 0 + (A * 0 + 1) * u ^ 2 - 2 * 0 * √(Yh A N u))) / √(Yh A N u)
      · obtain ⟨n1, n2⟩ := pm_ne (p := 1 + (A + 1 / b) / 2 * u ^ 2) (q := √(Yh A N u)) (by rw [sq_sqrt Y.le, norm3, e3]; /-> ⊢ u ^ 2 * (D b u / (4 * b ^ 2)) ≠ 0 -/ positivity)
        --> n1 : 1 + (A + 1 / b) / 2 * u ^ 2 + √(Yh A N u) ≠ 0
        --> n2 : 1 + (A + 1 / b) / 2 * u ^ 2 - √(Yh A N u) ≠ 0
        rw [show 2 * b + (A * b + 1) * u ^ 2 = 2 * b * (1 + (A + 1 / b) / 2 * u ^ 2) by field_simp, ← mul_add, ← mul_sub,
          log_mul (by positivity) n1, log_mul (by positivity) n2]
        --> ⊢ ph3 A N ((A + 1 / b) / 2) u = (log (2 * b) + log (1 + (A + 1 / b) / 2 * u ^ 2 + √(Yh A N u)) - (log (2 * b) + log (1 + (A + 1 / b) / 2 * u ^ 2 - √(Yh A N u)))) / √(Yh A N u) - …
        simp [ph3, LL]
      --> ⊢ Src A N (ph3 A N ((A + 1 / b) / 2)) (-4 * b * (2 + (A * (A * b + 1) - 4 * N ^ 2 * b) * u ^ 2) / D b u - -4 * 0 * (2 + (A * (A * 0 + 1) - 4 * N ^ 2 * 0) * u ^ 2) / D 0 u) u
      · convert src3 u0.ne' Y (c := (A + 1 / b) / 2) (by rw [e3]; positivity) using 1
        --> ⊢ … - … = rho3 A N ((A + 1 / b) / 2) u
        rw [rho3, e3, mul_zero, zero_mul, zero_div]; field_simp; /-> ⊢ -(4 * b * (2 + (A * (b * A + 1) - 4 * b * N ^ 2) * u ^ 2)) - D b u * 0 = -(4 * b * (2 * (b * A + 1 - b * A) + u ^ 2 * (A * (b * A + 1) - b * 2 ^ 2 * N ^ 2))) -/ ring)
  --> a1 : Av (ph3 A N ((A + 1 / b) / 2)) (∫ (x : ℝ) in 0..b, 2 * π * (1 / √(q3 A N x) * (2 * √x)⁻¹))
  --> a2 : Av (th (ph3 A N ((A + 1 / b) / 2))) (∫ (x : ℝ) in 0..b, 2 * π * ((4 * x - q3 A N x) / q3 A N x / √(q3 A N x) * (2 * √x)⁻¹))
  rw [intervalIntegral.integral_const_mul] at a1 a2
  --> a1 : Av (ph3 A N ((A + 1 / b) / 2)) (2 * π * ∫ (x : ℝ) in 0..b, 1 / √(q3 A N x) * (2 * √x)⁻¹)
  --> a2 : Av (th (ph3 A N ((A + 1 / b) / 2))) (2 * π * ∫ (x : ℝ) in 0..b, … * (2 * √x)⁻¹)
  refine ⟨a1, a2.congr (fun _ _ => rfl) ?_⟩
  --> ⊢ 2 * π * ∫ (x : ℝ) in 0..b, (4 * x - q3 A N x) / q3 A N x / √(q3 A N x) * (2 * √x)⁻¹ = … - …
  have i0 := int (fun _ => 1) continuousOn_const
  --> i0 : IntervalIntegrable (fun x => 1 / √(q3 A N x) * (2 * √x)⁻¹) volume 0 b
  have i1 := int (fun x => 2 + A + (A ^ 2 - 4 * N ^ 2) * x) (by fun_prop)
  --> i1 : IntervalIntegrable (fun x => (2 + A + (A ^ 2 - 4 * N ^ 2) * x) / √(q3 A N x) * (2 * √x)⁻¹) volume 0 b
  have i2 := ((int _ cr).add i0).const_mul (2 * (1 + A + N ^ 2))
  --> i2 : IntervalIntegrable (fun x => 2 * (1 + A + N ^ 2) * ((4 * x - q3 A N x) / q3 A N x / √(q3 A N x) * (2 * √x)⁻¹ + 1 / √(q3 A N x) * (2 * √x)⁻¹)) volume 0 b
  have := intervalIntegral.integral_eq_sub_of_hasDerivAt_of_le (f := fun x => (2 + A + (A ^ 2 - 4 * N ^ 2) * x) * (√x / √(q3 A N x))) b0.le
    (.mul (by fun_prop) (.div (by fun_prop) (by fun_prop) fun x hx => (sqrt_pos.2 (q0 x hx)).ne')) (fun x hx => ?_) (i1.sub i2)
  --> this : ∫ (y : ℝ) in 0..b, (2 + A + (A ^ 2 - 4 * N ^ 2) * y) / √(q3 A N y) * (2 * √y)⁻¹ - 2 * (1 + A + N ^ 2) * ((4 * y - q3 A N y) / q3 A N y / √(q3 A N y) * (2 * √y)⁻¹ + 1 / √(q3 A N y) * (2 * √y)⁻¹) = (2 + A + (A ^ 2 - 4 * N ^ 2) * b) * (√b / √(q3 A N b)) - (2 + A + (A ^ 2 - 4 * N ^ 2) * 0) * (√0 / √(q3 A N 0))
  · rw [intervalIntegral.integral_sub i1 i2, intervalIntegral.integral_const_mul, intervalIntegral.integral_add (int _ cr) i0,
      sqrt_zero, zero_div, mul_zero (_ + _), sub_zero] at this
    --> this : (∫ (x : ℝ) in 0..b, (2 + A + (A ^ 2 - 4 * N ^ 2) * x) / √(q3 A N x) * (2 * √x)⁻¹) - 2 * (1 + A + N ^ 2) * ((∫ (x : ℝ) in 0..b, (4 * x - q3 A N x) / q3 A N x / √(q3 A N x) * (2 * √x)⁻¹) + ∫ (x : ℝ) in 0..b, 1 / √(q3 A N x) * (2 * √x)⁻¹) = …
    rw [← this, eq_sub_iff_add_eq, eq_div_iff Y1.ne']; /-> ⊢ ((2 * π * …) + …) * (1 + A + N ^ 2) = π * ((∫ (x : ℝ) in 0..b, (2 + A + (A ^ 2 - 4 * N ^ 2) * x) / √(q3 A N x) * (2 * √x)⁻¹) - ((∫ (x : ℝ) in 0..b, (2 + A + (A ^ 2 - 4 * N ^ 2) * x) / √(q3 A N x) * (2 * √x)⁻¹) - 2 * (1 + A + N ^ 2) * ((∫ (x : ℝ) in 0..b, (4 * x - q3 A N x) / q3 A N x / √(q3 A N x) * (2 * √x)⁻¹) + ∫ (x : ℝ) in 0..b, 1 / √(q3 A N x) * (2 * √x)⁻¹))) -/ ring
  --> x : ℝ;  hx : x ∈ Ioo 0 b
  --> ⊢ HasDerivAt (fun x => (2 + A + (A ^ 2 - 4 * N ^ 2) * x) * (√x / √(q3 A N x))) (… - 2 * (1 + A + N ^ 2) * ((4 * x - q3 A N x) / q3 A N x / √(q3 A N x) * (2 * √x)⁻¹ + 1 / √(q3 A N x) * (2 * √x)⁻¹)) x
  · have x0 := hx.1; have q := q0 x (Ioo_subset_Icc_self hx)
    --> x0 : 0 < x;  q : 0 < q3 A N x
    have dq : HasDerivAt (q3 A N) (2 * (2 + A + (A ^ 2 - 4 * N ^ 2) * x)) x := by unfold q3; diff; /-> ⊢ 2 * (2 + A) + (A ^ 2 - 4 * N ^ 2) * (2 * x) = 2 * (2 + A + (A ^ 2 - 4 * N ^ 2) * x) -/ ring
    diff; field_simp; simp only [sq_sqrt x0.le, sq_sqrt q.le]; unfold q3; ring

lemma arc_int {y : ℝ} (y0 : 0 < y) : IntervalIntegrable (fun x => (2 * √(1 - y ^ 2 * x ^ 2))⁻¹) volume 0 y⁻¹ ∧
    ∫ x in 0..y⁻¹, (2 * √(1 - y ^ 2 * x ^ 2))⁻¹ = π / (4 * y) := by
  have b0 := (inv_pos.2 y0).le
  --> b0 : 0 ≤ y⁻¹
  have d : ∀ x ∈ Ioo 0 y⁻¹, HasDerivAt (fun x => arcsin (y * x) / (2 * y)) (2 * √(1 - y ^ 2 * x ^ 2))⁻¹ x := fun x hx => by
    --> x : ℝ;  hx : x ∈ Ioo 0 y⁻¹
    --> ⊢ HasDerivAt (fun x => arcsin (y * x) / (2 * y)) (2 * √(1 - y ^ 2 * x ^ 2))⁻¹ x
    refine (((hasDerivAt_arcsin (by nlinarith [hx.1]) ((lt_inv_mul_iff₀ y0).1 (by simpa using hx.2)).ne).comp x
      ((hasDerivAt_id' x).const_mul y)).div_const _).congr_deriv ?_
    --> ⊢ 1 / √(1 - (y * x) ^ 2) * (y * 1) / (2 * y) = (2 * √(1 - y ^ 2 * x ^ 2))⁻¹
    rw [mul_pow]; /-> ⊢ 1 / √(1 - y ^ 2 * x ^ 2) * (y * 1) / (2 * y) = (2 * √(1 - y ^ 2 * x ^ 2))⁻¹ -/ field_simp
  have i := intervalIntegral.intervalIntegrable_deriv_of_nonneg (a := 0) (b := y⁻¹) (g := fun x => arcsin (y * x) / (2 * y))
    (g' := fun x => (2 * √(1 - y ^ 2 * x ^ 2))⁻¹) (by fun_prop) (by rwa [min_eq_left b0, max_eq_right b0]) fun x _ => by positivity
  --> i : IntervalIntegrable (fun x => (2 * √(1 - y ^ 2 * x ^ 2))⁻¹) volume 0 y⁻¹
  refine ⟨i, ?_⟩
  --> ⊢ ∫ (x : ℝ) in 0..y⁻¹, (2 * √(1 - y ^ 2 * x ^ 2))⁻¹ = π / (4 * y)
  rw [intervalIntegral.integral_eq_sub_of_hasDerivAt_of_le b0 (by fun_prop) d i]; simp [y0.ne']; /-> ⊢ π / 2 / (2 * y) = π / (4 * y) -/ ring

def q4 (N x : ℝ) : ℝ := (1 - (1 + N) * x) * (1 + (1 - N) * x)
def Qd (N x u : ℝ) : ℝ := x ^ 2 * (1 + N * u ^ 2) ^ 2 + (1 - (1 + N) ^ 2 * x ^ 2) * u ^ 2

lemma P4_pos (N0 : 0 < 1 + N) (hu : u ∈ Icc (0 : ℝ) 1) : 0 < 1 + N * u ^ 2 ∧ u ^ 2 ≤ 1 := by
  have : u ^ 2 ≤ 1 := by nlinarith [hu.1, hu.2]
  refine ⟨?_, this⟩
  --> ⊢ 0 < 1 + N * u ^ 2
  rcases le_total 0 N with h | h
  --> h : 0 ≤ N
  · positivity
  --> h : N ≤ 0
  · nlinarith

lemma av_Qd {x : ℝ} (N0 : 0 < 1 + N) (x0 : 0 < x) (x1 : 0 < 1 - (1 + N) * x) (x2 : 0 < 1 + (1 - N) * x) :
    (∀ α β, Av (fun u => (α + β * u ^ 2) / Qd N x u) (π / 2 * (α / x + (α + β)) / (√(1 + (1 + N) * x) * √(1 + (1 - N) * x)))) ∧
    Av (fun u => 2 * u ^ 2 * (-N * x ^ 2 * (1 + N * u ^ 2) ^ 2 - (1 - (1 + N) ^ 2 * x ^ 2)) / Qd N x u ^ 2)
      (π / 2 * (1 / x + (1 + N)) / (√(1 + (1 + N) * x) * √(1 + (1 - N) * x)) * (N * x + (1 - N ^ 2) * x ^ 2 - 1)) := by
  have r0 : 0 < 1 - (1 + N) ^ 2 * x ^ 2 := by nlinarith [mul_pos N0 x0]
  have Q0 : ∀ u, 0 < Qd N x u := fun u => by
    --> u : ℝ  ⊢ 0 < Qd N x u
    by_cases h : u = 0
    --> h : u = 0
    · simp [Qd, h, x0]
    --> h : ¬u = 0
    · unfold Qd; /-> ⊢ 0 < x ^ 2 * (1 + N * u ^ 2) ^ 2 + (1 - (1 + N) ^ 2 * x ^ 2) * u ^ 2 -/ positivity
  obtain ⟨R, eR⟩ : ∃ R : ℝ → ℝ, R = fun l => 2 * x ^ 2 + (1 - (1 + N ^ 2) * x ^ 2) * l ^ 2 + 2 * x * √(Qd N x l) := ⟨_, rfl⟩
  have cs : ∀ l, 0 < R l → ∀ α β, Av (fun u => (α + β * u ^ 2) / Qd N x (l * u)) (π / 2 * (α / x + (α + β) / √(Qd N x l)) / √(R l)) := fun l hl α β =>
    (av_cs x0 (sqrt_pos.2 (Q0 l)) (sqrt_pos.2 hl) α (α + β)).congr (fun u _ => by
      --> l : ℝ;  hl : 0 < R l;  α β u : ℝ;  x✝ : u ∈ Ioo 0 1
      --> ⊢ (α * (1 - u ^ 2) + (α + β) * u ^ 2) / ((√(Qd N x l) * u ^ 2 - x * (1 - u ^ 2)) ^ 2 + √(R l) ^ 2 * (1 - u ^ 2) * u ^ 2) = (α + β * u ^ 2) / Qd N x (l * u)
      congr 1
      --> ⊢ α * (1 - u ^ 2) + (α + β) * u ^ 2 = α + β * u ^ 2
      · ring
      --> ⊢ (√(Qd N x l) * u ^ 2 - x * (1 - u ^ 2)) ^ 2 + √(R l) ^ 2 * (1 - u ^ 2) * u ^ 2 = Qd N x (l * u)
      have := sq_sqrt (Q0 l).le
      --> this : √(Qd N x l) ^ 2 = Qd N x l
      rw [sq_sqrt hl.le, eR]; beta_reduce; generalize √(Qd N x l) = C at *; unfold Qd at *; linear_combination u ^ 4 * this) rfl
  have Q1 : Qd N x 1 = 1 := by unfold Qd; /-> ⊢ x ^ 2 * (1 + N * 1 ^ 2) ^ 2 + (1 - (1 + N) ^ 2 * x ^ 2) * 1 ^ 2 = 1 -/ ring
  have R1 : R 1 = (1 + (1 + N) * x) * (1 + (1 - N) * x) := by simp only [eR, Q1, sqrt_one]; /-> ⊢ 2 * x ^ 2 + (1 - (1 + N ^ 2) * x ^ 2) * 1 ^ 2 + 2 * x * 1 = (1 + (1 + N) * x) * (1 + (1 - N) * x) -/ ring
  have R0 : 0 < R 1 := by rw [R1]; /-> ⊢ 0 < (1 + (1 + N) * x) * (1 + (1 - N) * x) -/ positivity
  rw [← sqrt_mul (by positivity), ← R1]
  --> ⊢ (∀ (α β : ℝ), Av … (π / 2 * (α / x + (α + β)) / √(R 1))) ∧ Av … (π / 2 * (1 / x + (1 + N)) / √(R 1) * (N * x + (1 - N ^ 2) * x ^ 2 - 1))
  refine ⟨by simpa [Q1] using cs 1 R0, (Av.cont (.div (by fun_prop) (by unfold Qd; fun_prop) fun u _ => pow_ne_zero _ (Q0 u).ne')).congr (fun _ _ => rfl) ?_⟩
  --> ⊢ av ((fun x_1 => 2 * x_1 ^ 2 * (-N * x ^ 2 * (1 + N * x_1 ^ 2) ^ 2 - (1 - (1 + N) ^ 2 * x ^ 2))) / fun u => Qd N x u ^ 2) = π / 2 * (1 / x + (1 + N)) / √(R 1) * (N * x + (1 - N ^ 2) * x ^ 2 - 1)
  have an : ∀ z : ℝ × ℝ, AnalyticAt ℝ (fun z : ℝ × ℝ => (1 + N * z.1 ^ 2 * z.2 ^ 2) / Qd N x (z.1 * z.2)) z := fun z =>
    ContDiffAt.analyticAt (.div (by fun_prop) (by unfold Qd; fun_prop) (Q0 _).ne')
  have d := (av_deriv (f := fun _ => 1) isOpen_univ (fun z _ => an z) (mem_univ 1) av_one.1).congr_of_eventuallyEq
    (f₁ := fun l => π / 2 * (1 / x + (1 + N * l ^ 2) / √(Qd N x l)) / √(R l))
    (mem_of_superset ((isOpen_lt continuous_const (g := R) (by rw [eR]; unfold Qd; fun_prop)).mem_nhds R0) fun l hl => by
      --> l : ℝ;  hl : l ∈ {b | 0 < R b}
      --> ⊢ l ∈ {x_1 | (fun x_2 => (fun l => π / 2 * (1 / x + (1 + N * l ^ 2) / √(Qd N x l)) / √(R l)) x_2 = (fun s => av fun u => 1 * ((1 + N * (s, u).1 ^ 2 * (s, u).2 ^ 2) / Qd N x ((s, u).1 * (s, u).2))) x_2) x_1}
      simpa only [one_mul, mem_ofPred_eq] using (cs l hl 1 (N * l ^ 2)).2.symm)
  --> d : HasDerivAt (fun l => π / 2 * (1 / x + (1 + N * l ^ 2) / √(Qd N x l)) / √(R l)) (av fun u => 1 * pd (1, 0) (fun z => (1 + N * z.1 ^ 2 * z.2 ^ 2) / Qd N x (z.1 * z.2)) (1, u)) 1
  refine (av_congr fun u _ => ?_).trans (d.unique ?_)
  --> u : ℝ;  x✝ : u ∈ Ioo 0 1
  --> ⊢ … u = 1 * pd (1, 0) (fun z => (1 + N * z.1 ^ 2 * z.2 ^ 2) / Qd N x (z.1 * z.2)) (1, u)
  · rw [one_mul]; refine HasDerivAt.unique ?_ (an_s (an (1, u)))
    --> ⊢ HasDerivAt (fun s => (1 + N * (s, u).1 ^ 2 * (s, u).2 ^ 2) / Qd N x ((s, u).1 * (s, u).2)) (… u) 1
    have := (Q0 (1 * u)).ne'
    --> this : Qd N x (1 * u) ≠ 0
    unfold Qd at this ⊢; dsimp only; diff; congr 1; /-> this : x ^ 2 * (1 + N * (1 * u) ^ 2) ^ 2 + (1 - (1 + N) ^ 2 * x ^ 2) * (1 * u) ^ 2 ≠ 0  ⊢ N * 2 * u ^ 2 * (x ^ 2 * (1 + N * u ^ 2) ^ 2 + (1 - (1 + N) ^ 2 * x ^ 2) * u ^ 2) - (1 + N * 1 ^ 2 * u ^ 2) * (x ^ 2 * (2 * (1 + N * u ^ 2) * (N * (2 * u * u))) + (1 - (1 + N) ^ 2 * x ^ 2) * (2 * u * u)) = … u -/ ring
  --> ⊢ HasDerivAt (fun l => π / 2 * (1 / x + (1 + N * l ^ 2) / √(Qd N x l)) / √(R l)) (π / 2 * (1 / x + (1 + N)) / √(R 1) * (N * x + (1 - N ^ 2) * x ^ 2 - 1)) 1
  · have dQ : HasDerivAt (Qd N x) (2 * (1 + (N ^ 2 - 1) * x ^ 2)) 1 := by unfold Qd; diff; /-> ⊢ x ^ 2 * (2 * (1 + N * 1 ^ 2) * (N * 2)) + (1 - (1 + N) ^ 2 * x ^ 2) * 2 = 2 * (1 + (N ^ 2 - 1) * x ^ 2) -/ ring
    have := Q0 1
    --> this : 0 < Qd N x 1
    have dR : HasDerivAt R (2 * R 1 * (1 - x)) 1 := by rw [R1, eR]; diff; simp only [Q1, sqrt_one]; /-> ⊢ (1 - (1 + N ^ 2) * x ^ 2) * 2 + 2 * x * (2 * (1 + (N ^ 2 - 1) * x ^ 2) / (2 * 1)) = 2 * ((1 + (1 + N) * x) * (1 + (1 - N) * x)) * (1 - x) -/ ring
    clear d; diff; simp only [Q1, sqrt_one]
    --> ⊢ (π / 2 * ((N * 2 * 1 - (1 + N * 1 ^ 2) * (2 * (1 + (N ^ 2 - 1) * x ^ 2) / (2 * 1))) / 1 ^ 2) * √(R 1) - π / 2 * (1 / x + (1 + N * 1 ^ 2) / 1) * (2 * R 1 * (1 - x) / (2 * √(R 1)))) / √(R 1) ^ 2 = π / 2 * (1 / x + (1 + N)) / √(R 1) * (N * x + (1 - N ^ 2) * x ^ 2 - 1)
    have r2 := sq_sqrt R0.le; have r0 := sqrt_pos.2 R0
    --> r2 : √(R 1) ^ 2 = R 1;  r0 : 0 < √(R 1)
    generalize √(R 1) = r at *; rw [← r2]; field_simp; /-> r : ℝ;  r2 : r ^ 2 = R 1;  r0 : 0 < r  ⊢ x * (2 * N - (1 + N) * (1 + (N ^ 2 - 1) * x ^ 2)) - (1 + (1 + N) * x) * (1 - x) = (1 + (1 + N) * x) * (x * (N + x * (1 - N ^ 2)) - 1) -/ ring

theorem av_four {y : ℝ} (y0 : 0 < y) (ey : y ^ 2 = 1 + A + N ^ 2) (N0 : 0 < 1 + N) (δ0 : 0 < A - 2 * N) :
    Av (ph3 A N N) (2 * π * ∫ x in 0..y⁻¹, 1 / √(q4 N x) * (2 * √(1 - y ^ 2 * x ^ 2))⁻¹) ∧
    Av (th (ph3 A N N)) (2 * π * (∫ x in 0..y⁻¹, (N * x + (1 - N ^ 2) * x ^ 2) / √(q4 N x) * (2 * √(1 - y ^ 2 * x ^ 2))⁻¹)
      - 2 * π * ∫ x in 0..y⁻¹, 1 / √(q4 N x) * (2 * √(1 - y ^ 2 * x ^ 2))⁻¹) := by
  have b0 := inv_pos.2 y0
  --> b0 : 0 < y⁻¹
  have yN : 1 + N < y := lt_of_pow_lt_pow_left₀ 2 y0.le (by linarith)
  have pos : ∀ x ∈ Icc 0 y⁻¹, 0 < 1 - (1 + N) * x ∧ 0 < 1 + (1 - N) * x ∧ 0 < 1 + (1 + N) * x ∧ 0 < 1 - (1 + N) ^ 2 * x ^ 2 := fun x hx => by
    --> x : ℝ;  hx : x ∈ Icc 0 y⁻¹
    --> ⊢ 0 < 1 - (1 + N) * x ∧ 0 < 1 + (1 - N) * x ∧ 0 < 1 + (1 + N) * x ∧ 0 < 1 - (1 + N) ^ 2 * x ^ 2
    have : (1 + N) * x < 1 := (mul_le_mul_of_nonneg_left hx.2 N0.le).trans_lt (by rwa [mul_inv_lt_iff₀ y0, one_mul])
    have := mul_nonneg N0.le hx.1
    --> this : 0 ≤ (1 + N) * x
    refine ⟨by linarith, by linarith [hx.1], by linarith, by nlinarith⟩
  have int : ∀ g : ℝ → ℝ, ContinuousOn g (Icc 0 y⁻¹) → IntervalIntegrable (fun x => g x / √(q4 N x) * (2 * √(1 - y ^ 2 * x ^ 2))⁻¹) volume 0 y⁻¹ := fun g hg =>
    (arc_int y0).1.continuousOn_mul (by
      --> g : ℝ → ℝ;  hg : ContinuousOn g (Icc 0 y⁻¹)  ⊢ ContinuousOn (fun x => g x / √(q4 N x)) (uIcc 0 y⁻¹)
      rw [uIcc_of_le b0.le]; /-> ⊢ ContinuousOn (fun x => g x / √(q4 N x)) (Icc 0 y⁻¹) -/ exact hg.div (by unfold q4; fun_prop) fun x hx => (sqrt_pos.2 (mul_pos (pos x hx).1 (pos x hx).2.1)).ne')
  have hpos : ∀ x ∈ Ioo 0 y⁻¹, 0 < 1 - y ^ 2 * x ^ 2 := fun x hx => by
    --> x : ℝ;  hx : x ∈ Ioo 0 y⁻¹  ⊢ 0 < 1 - y ^ 2 * x ^ 2
    have : y * x < 1 := (lt_inv_mul_iff₀ y0).1 (by simpa using hx.2)
    nlinarith [mul_pos y0 hx.1]
  have Q0 : ∀ x ∈ Icc 0 y⁻¹, ∀ u ∈ Ioo (0 : ℝ) 1, 0 < Qd N x u := fun x hx u hu => by
    --> x : ℝ;  hx : x ∈ Icc 0 y⁻¹;  u : ℝ;  hu : u ∈ Ioo 0 1  ⊢ 0 < Qd N x u
    have := (pos x hx).2.2.2; have := hu.1; unfold Qd; /-> this✝ : 0 < 1 - (1 + N) ^ 2 * x ^ 2;  this : 0 < u  ⊢ 0 < x ^ 2 * (1 + N * u ^ 2) ^ 2 + (1 - (1 + N) ^ 2 * x ^ 2) * u ^ 2 -/ positivity
  obtain ⟨a1, a2⟩ := av_pair (A := A) (N := N) b0.le (F := ph3 A N N)
    (f := fun x u => 2 * x / (√(1 - y ^ 2 * x ^ 2) * √(1 - (1 + N) ^ 2 * x ^ 2)) * ((1 + N * u ^ 2) / Qd N x u))
    (f1 := fun x u => 2 * x / (√(1 - y ^ 2 * x ^ 2) * √(1 - (1 + N) ^ 2 * x ^ 2)) * (2 * u ^ 2 * (-N * x ^ 2 * (1 + N * u ^ 2) ^ 2 - (1 - (1 + N) ^ 2 * x ^ 2)) / Qd N x u ^ 2))
    (f0 := fun x u => 2 * x / (√(1 - y ^ 2 * x ^ 2) * √(1 - (1 + N) ^ 2 * x ^ 2)) * ((2 * (|N| + 1) + 0 * u ^ 2) / Qd N x u))
    (v := fun x => 2 * π * (1 / √(q4 N x) * (2 * √(1 - y ^ 2 * x ^ 2))⁻¹))
    (v1 := fun x => 2 * π * ((N * x + (1 - N ^ 2) * x ^ 2) / √(q4 N x) * (2 * √(1 - y ^ 2 * x ^ 2))⁻¹ - 1 / √(q4 N x) * (2 * √(1 - y ^ 2 * x ^ 2))⁻¹))
    (by unfold Qd; fun_prop) (by unfold Qd; /-> ⊢ Measurable (Function.uncurry fun x u => 2 * x / (√(1 - y ^ 2 * x ^ 2) * √(1 - (1 + N) ^ 2 * x ^ 2)) * (2 * u ^ 2 * (-N * x ^ 2 * (1 + N * u ^ 2) ^ 2 - (1 - (1 + N) ^ 2 * x ^ 2)) / (x ^ 2 * (1 + N * u ^ 2) ^ 2 + (1 - (1 + N) ^ 2 * x ^ 2) * u ^ 2) ^ 2)) -/ fun_prop)
    (int (fun x => 4 * π * (|N| + 1) * (1 + x) / (1 + (1 + N) * x)) (.div (by fun_prop) (by fun_prop) fun x hx => (pos x hx).2.2.1.ne'))
    (fun x hx => by
      --> x : ℝ;  hx : x ∈ Ioo 0 y⁻¹  ⊢ (long)
      have x0 := hx.1; have h0 := hpos x hx
      --> x0 : 0 < x;  h0 : 0 < 1 - y ^ 2 * x ^ 2  ⊢ (long)
      obtain ⟨p1, p2, p3, p4⟩ := pos x (Ioo_subset_Icc_self hx)
      --> p1 : 0 < 1 - (1 + N) * x;  p2 : 0 < 1 + (1 - N) * x;  p3 : 0 < 1 + (1 + N) * x
      --> p4 : 0 < 1 - (1 + N) ^ 2 * x ^ 2  ⊢ (long)
      obtain ⟨c1, c2⟩ := av_Qd N0 x0 p1 p2
      --> c1 : ∀ (α β : ℝ), Av (fun u => (α + β * u ^ 2) / Qd N x u) (π / 2 * (α / x + (α + β)) / (√(1 + (1 + N) * x) * √(1 + (1 - N) * x)))
      --> c2 : Av (fun u => 2 * u ^ 2 * (-N * x ^ 2 * (1 + N * u ^ 2) ^ 2 - (1 - (1 + N) ^ 2 * x ^ 2)) / Qd N x u ^ 2) (π / 2 * (1 / x + (1 + N)) / (√(1 + (1 + N) * x) * √(1 + (1 - N) * x)) * (N * x + (1 - N ^ 2) * x ^ 2 - 1))
      --> ⊢ (long)
      have e : ∀ T, 2 * x / (√(1 - y ^ 2 * x ^ 2) * √(1 - (1 + N) ^ 2 * x ^ 2)) * (T / (√(1 + (1 + N) * x) * √(1 + (1 - N) * x))) =
          4 * x * T / (1 + (1 + N) * x) / √(q4 N x) * (2 * √(1 - y ^ 2 * x ^ 2))⁻¹ := fun T => by
        --> T : ℝ
        --> ⊢ 2 * x / (√(1 - y ^ 2 * x ^ 2) * √(1 - (1 + N) ^ 2 * x ^ 2)) * (T / (√(1 + (1 + N) * x) * √(1 + (1 - N) * x))) = 4 * x * T / (1 + (1 + N) * x) / √(q4 N x) * (2 * √(1 - y ^ 2 * x ^ 2))⁻¹
        rw [show 1 - (1 + N) ^ 2 * x ^ 2 = (1 - (1 + N) * x) * (1 + (1 + N) * x) by ring, q4, sqrt_mul p1.le, sqrt_mul p1.le]
        --> ⊢ 2 * x / (√(1 - y ^ 2 * x ^ 2) * (√(1 - (1 + N) * x) * √(1 + (1 + N) * x))) * … = 4 * x * T / (1 + (1 + N) * x) / (√(1 - (1 + N) * x) * √(1 + (1 - N) * x)) * (2 * √(1 - y ^ 2 * x ^ 2))⁻¹
        conv_rhs => rw [← mul_self_sqrt p3.le]
        --> ⊢ … = 4 * x * T / (√(1 + (1 + N) * x) * √(1 + (1 + N) * x)) / … * (2 * √(1 - y ^ 2 * x ^ 2))⁻¹
        simp only [div_eq_mul_inv, mul_inv]; /-> ⊢ 2 * x * ((√(1 - y ^ 2 * x ^ 2))⁻¹ * ((√(1 - (1 + N) * x))⁻¹ * (√(1 + (1 + N) * x))⁻¹)) * (T * ((√(1 + (1 + N) * x))⁻¹ * (√(1 + (1 - N) * x))⁻¹)) = 4 * x * T * ((√(1 + (1 + N) * x))⁻¹ * (√(1 + (1 + N) * x))⁻¹) * ((√(1 - (1 + N) * x))⁻¹ * (√(1 + (1 - N) * x))⁻¹) * (2⁻¹ * (√(1 - y ^ 2 * x ^ 2))⁻¹) -/ ring
      have e1 : 4 * x * (π / 2 * (1 / x + (1 + N))) / (1 + (1 + N) * x) = 2 * π := by rw [div_eq_iff p3.ne']; field_simp; /-> ⊢ 4 = 2 ^ 2 -/ ring
      refine ⟨((c1 _ _).mul _).congr (fun _ _ => rfl) (by rw [e, e1]; ring), (c2.mul _).congr (fun _ _ => rfl) (by rw [← mul_assoc, e, e1]; /-> ⊢ 2 * π / √(q4 N x) * (2 * √(1 - y ^ 2 * x ^ 2))⁻¹ * (N * x + (1 - N ^ 2) * x ^ 2 - 1) = 2 * π * (… - …) -/ ring),
        ((c1 _ _).mul _).congr (fun _ _ => rfl) (by rw [e]; congr 3; field_simp; ring), fun u hu => ?_⟩
      --> u : ℝ;  hu : u ∈ Ioo 0 1  ⊢ (long)
      have Q := Q0 x (Ioo_subset_Icc_self hx) u hu
      --> Q : 0 < Qd N x u  ⊢ (long)
      obtain ⟨P, u1⟩ := P4_pos N0 (Ioo_subset_Icc_self hu)
      --> P : 0 < 1 + N * u ^ 2;  u1 : u ^ 2 ≤ 1  ⊢ (long)
      simp only [abs_mul (_ / _), abs_of_nonneg (show 0 ≤ 2 * x / (√(1 - y ^ 2 * x ^ 2) * √(1 - (1 + N) ^ 2 * x ^ 2)) by positivity), zero_mul, add_zero]
      constructor <;> gcongr _ * ?_
      --> ⊢ |(1 + N * u ^ 2) / Qd N x u| ≤ 2 * (|N| + 1) / Qd N x u
      · rw [abs_of_pos (div_pos P Q)]; gcongr; /-> ⊢ 1 + N * u ^ 2 ≤ 2 * (|N| + 1) -/ nlinarith [le_abs_self N, abs_nonneg N, sq_nonneg u]
      --> ⊢ |2 * u ^ 2 * (-N * x ^ 2 * (1 + N * u ^ 2) ^ 2 - (1 - (1 + N) ^ 2 * x ^ 2)) / Qd N x u ^ 2| ≤ 2 * (|N| + 1) / Qd N x u
      · rw [abs_div, abs_of_pos (pow_pos Q 2), div_le_iff₀ (pow_pos Q 2), sq (Qd _ _ _), ← mul_assoc, div_mul_cancel₀ _ Q.ne', Qd, mul_assoc (-N)]
        --> ⊢ |2 * u ^ 2 * (-N * (x ^ 2 * (1 + N * u ^ 2) ^ 2) - (1 - (1 + N) ^ 2 * x ^ 2))| ≤ 2 * (|N| + 1) * (x ^ 2 * (1 + N * u ^ 2) ^ 2 + (1 - (1 + N) ^ 2 * x ^ 2) * u ^ 2)
        have t : 0 ≤ x ^ 2 * (1 + N * u ^ 2) ^ 2 := by positivity
        generalize x ^ 2 * (1 + N * u ^ 2) ^ 2 = T at t; generalize 1 - (1 + N) ^ 2 * x ^ 2 = r at p4
        --> T : ℝ;  t : 0 ≤ T;  r : ℝ;  p4 : 0 < r
        --> ⊢ |2 * u ^ 2 * (-N * T - r)| ≤ 2 * (|N| + 1) * (T + r * u ^ 2)
        rw [abs_mul, abs_of_nonneg (by positivity)]
        --> ⊢ 2 * u ^ 2 * |-N * T - r| ≤ 2 * (|N| + 1) * (T + r * u ^ 2)
        refine (mul_le_mul_of_nonneg_left (abs_sub _ _) (by positivity)).trans ?_
        --> ⊢ 2 * u ^ 2 * (|-N * T| + |r|) ≤ 2 * (|N| + 1) * (T + r * u ^ 2)
        rw [abs_mul, abs_neg, abs_of_nonneg t, abs_of_pos p4]
        --> ⊢ 2 * u ^ 2 * (|N| * T + r) ≤ 2 * (|N| + 1) * (T + r * u ^ 2)
        have : 0 ≤ |N| * (r * u ^ 2) := by positivity
        nlinarith only [mul_le_mul_of_nonneg_left u1 (mul_nonneg (abs_nonneg N) t), t, this])
    (fun u hu => by
      --> u : ℝ;  hu : u ∈ Ioo 0 1  ⊢ (long)
      have u0 := hu.1
      --> u0 : 0 < u  ⊢ (long)
      have eY : Yh A N u = (1 + N * u ^ 2) ^ 2 + (A - 2 * N) * u ^ 2 := by unfold Yh; /-> ⊢ 1 + A * u ^ 2 + N ^ 2 * u ^ 4 = (1 + N * u ^ 2) ^ 2 + (A - 2 * N) * u ^ 2 -/ ring
      have Y : 0 < Yh A N u := by rw [eY]; /-> ⊢ 0 < (1 + N * u ^ 2) ^ 2 + (A - 2 * N) * u ^ 2 -/ positivity
      have eA : A = y ^ 2 - 1 - N ^ 2 := by linarith
      have e : ∀ x ∈ Icc 0 y⁻¹, (√(1 - y ^ 2 * x ^ 2) * (1 + N * u ^ 2)) ^ 2 - (√(1 - (1 + N) ^ 2 * x ^ 2) * √(Yh A N u)) ^ 2 = -((A - 2 * N) * Qd N x u) := fun x hx => by
        --> x : ℝ;  hx : x ∈ Icc 0 y⁻¹
        --> ⊢ (√(1 - y ^ 2 * x ^ 2) * (1 + N * u ^ 2)) ^ 2 - (√(1 - (1 + N) ^ 2 * x ^ 2) * √(Yh A N u)) ^ 2 = -((A - 2 * N) * Qd N x u)
        have : y * x ≤ 1 := (le_inv_mul_iff₀ y0).1 (by simpa using hx.2)
        rw [mul_pow, mul_pow, sq_sqrt Y.le, sq_sqrt (pos x hx).2.2.2.le, sq_sqrt (by nlinarith [mul_nonneg y0.le hx.1]), eY, eA, Qd]; /-> ⊢ (1 - y ^ 2 * x ^ 2) * (1 + N * u ^ 2) ^ 2 - (1 - (1 + N) ^ 2 * x ^ 2) * ((1 + N * u ^ 2) ^ 2 + (y ^ 2 - 1 - N ^ 2 - 2 * N) * u ^ 2) = -((y ^ 2 - 1 - N ^ 2 - 2 * N) * (x ^ 2 * (1 + N * u ^ 2) ^ 2 + (1 - (1 + N) ^ 2 * x ^ 2) * u ^ 2)) -/ ring
      have ne := fun x hx => (e x hx).trans_ne (neg_ne_zero.2 (mul_pos δ0 (Q0 x hx u hu)).ne')
      --> ne : ∀ x ∈ Icc 0 y⁻¹, (√(1 - y ^ 2 * x ^ 2) * (1 + N * u ^ 2)) ^ 2 - (√(1 - (1 + N) ^ 2 * x ^ 2) * √(Yh A N u)) ^ 2 ≠ 0
      --> ⊢ (long)
      refine ⟨Y, fun x => (log (√(1 - y ^ 2 * x ^ 2) * (1 + N * u ^ 2) + √(1 - (1 + N) ^ 2 * x ^ 2) * √(Yh A N u)) -
          log (√(1 - y ^ 2 * x ^ 2) * (1 + N * u ^ 2) - √(1 - (1 + N) ^ 2 * x ^ 2) * √(Yh A N u))) / -√(Yh A N u),
        fun x => 2 * u ^ 2 * (1 - N * u ^ 2) * (√(1 - y ^ 2 * x ^ 2) * √(1 - (1 + N) ^ 2 * x ^ 2)) / Qd N x u, fun x hx => ?_, fun x hx => ?_, ?_, ?_⟩
      --> x : ℝ;  hx : x ∈ Icc 0 y⁻¹
      --> ⊢ ContinuousAt (fun x => (log (√(1 - y ^ 2 * x ^ 2) * (1 + N * u ^ 2) + √(1 - (1 + N) ^ 2 * x ^ 2) * √(Yh A N u)) - log (√(1 - y ^ 2 * x ^ 2) * (1 + N * u ^ 2) - √(1 - (1 + N) ^ 2 * x ^ 2) * √(Yh A N u))) / -√(Yh A N u)) x ∧ ContinuousAt (fun x => 2 * u ^ 2 * (1 - N * u ^ 2) * (√(1 - y ^ 2 * x ^ 2) * √(1 - (1 + N) ^ 2 * x ^ 2)) / Qd N x u) x
      · obtain ⟨n1, n2⟩ := pm_ne (ne x hx)
        --> n1 : √(1 - y ^ 2 * x ^ 2) * (1 + N * u ^ 2) + √(1 - (1 + N) ^ 2 * x ^ 2) * √(Yh A N u) ≠ 0
        --> n2 : √(1 - y ^ 2 * x ^ 2) * (1 + N * u ^ 2) - √(1 - (1 + N) ^ 2 * x ^ 2) * √(Yh A N u) ≠ 0
        exact ⟨by fun_prop (disch := assumption), .div (by fun_prop) (by unfold Qd; fun_prop) (Q0 x hx u hu).ne'⟩
      --> x : ℝ;  hx : x ∈ Ioo 0 y⁻¹  ⊢ (long)
      · have hx' := Ioo_subset_Icc_self hx
        --> hx' : x ∈ Icc 0 y⁻¹  ⊢ (long)
        have h0 := hpos x hx; have r0 := (pos x hx').2.2.2; have Q := Q0 x hx' u hu
        --> h0 : 0 < 1 - y ^ 2 * x ^ 2;  r0 : 0 < 1 - (1 + N) ^ 2 * x ^ 2;  Q : 0 < Qd N x u  ⊢ (long)
        have dt : HasDerivAt (fun x => √(1 - y ^ 2 * x ^ 2)) (-y ^ 2 * x / √(1 - y ^ 2 * x ^ 2)) x := by diff; /-> ⊢ -(y ^ 2 * (2 * x)) / (2 * √(1 - y ^ 2 * x ^ 2)) = -y ^ 2 * x / √(1 - y ^ 2 * x ^ 2) -/ ring
        have dr : HasDerivAt (fun x => √(1 - (1 + N) ^ 2 * x ^ 2)) (-(1 + N) ^ 2 * x / √(1 - (1 + N) ^ 2 * x ^ 2)) x := by diff; /-> ⊢ -((1 + N) ^ 2 * (2 * x)) / (2 * √(1 - (1 + N) ^ 2 * x ^ 2)) = -(1 + N) ^ 2 * x / √(1 - (1 + N) ^ 2 * x ^ 2) -/ ring
        have dQ : HasDerivAt (fun x => Qd N x u) (2 * x * ((1 + N * u ^ 2) ^ 2 - (1 + N) ^ 2 * u ^ 2)) x := by unfold Qd; diff; /-> ⊢ 2 * x * (1 + N * u ^ 2) ^ 2 + -((1 + N) ^ 2 * (2 * x)) * u ^ 2 = 2 * x * … -/ ring
        have t2 := sq_sqrt h0.le; have r2 := sq_sqrt r0.le; have t0 := sqrt_pos.2 h0; have r1 := sqrt_pos.2 r0
        --> t2 : √(1 - y ^ 2 * x ^ 2) ^ 2 = 1 - y ^ 2 * x ^ 2
        --> r2 : √(1 - (1 + N) ^ 2 * x ^ 2) ^ 2 = 1 - (1 + N) ^ 2 * x ^ 2;  t0 : 0 < √(1 - y ^ 2 * x ^ 2)
        --> r1 : 0 < √(1 - (1 + N) ^ 2 * x ^ 2)  ⊢ (long)
        refine ⟨((log_ratio (dt.mul_const _) (dr.mul_const _) (ne x hx')).div_const _).congr_deriv ?_, (((dt.fun_mul dr).const_mul _).fun_div dQ Q.ne').congr_deriv ?_⟩
        --> ⊢ 2 * (√(1 - y ^ 2 * x ^ 2) * (1 + N * u ^ 2) * (-(1 + N) ^ 2 * x / √(1 - (1 + N) ^ 2 * x ^ 2) * √(Yh A N u)) - -y ^ 2 * x / √(1 - y ^ 2 * x ^ 2) * (1 + N * u ^ 2) * (√(1 - (1 + N) ^ 2 * x ^ 2) * √(Yh A N u))) / ((√(1 - y ^ 2 * x ^ 2) * (1 + N * u ^ 2)) ^ 2 - (√(1 - (1 + N) ^ 2 * x ^ 2) * √(Yh A N u)) ^ 2) / -√(Yh A N u) = 2 * x / (√(1 - y ^ 2 * x ^ 2) * √(1 - (1 + N) ^ 2 * x ^ 2)) * ((1 + N * u ^ 2) / Qd N x u)
        · rw [e x hx']; generalize √(1 - y ^ 2 * x ^ 2) = t at t2 t0; generalize √(1 - (1 + N) ^ 2 * x ^ 2) = r at r2 r1
          --> t : ℝ;  t2 : t ^ 2 = 1 - y ^ 2 * x ^ 2;  t0 : 0 < t;  r : ℝ;  r2 : r ^ 2 = 1 - (1 + N) ^ 2 * x ^ 2
          --> r1 : 0 < r
          --> ⊢ 2 * (t * (1 + N * u ^ 2) * (-(1 + N) ^ 2 * x / r * √(Yh A N u)) - -y ^ 2 * x / t * (1 + N * u ^ 2) * (r * √(Yh A N u))) / -((A - 2 * N) * Qd N x u) / -√(Yh A N u) = 2 * x / (t * r) * ((1 + N * u ^ 2) / Qd N x u)
          field_simp; rw [t2, r2, eA]; /-> ⊢ (1 + N * u ^ 2) * x * (-((1 - y ^ 2 * x ^ 2) * (1 + N) ^ 2) - -((1 - (1 + N) ^ 2 * x ^ 2) * y ^ 2)) = (1 + N * u ^ 2) * x * (y ^ 2 - 1 - N ^ 2 - 2 * N) -/ ring
        · generalize √(1 - y ^ 2 * x ^ 2) = t at t2 t0; generalize √(1 - (1 + N) ^ 2 * x ^ 2) = r at r2 r1
          --> t : ℝ;  t2 : t ^ 2 = 1 - y ^ 2 * x ^ 2;  t0 : 0 < t;  r : ℝ;  r2 : r ^ 2 = 1 - (1 + N) ^ 2 * x ^ 2
          --> r1 : 0 < r
          --> ⊢ (2 * u ^ 2 * (1 - N * u ^ 2) * (-y ^ 2 * x / t * r + t * (-(1 + N) ^ 2 * x / r)) * Qd N x u - 2 * u ^ 2 * (1 - N * u ^ 2) * (t * r) * (2 * x * ((1 + N * u ^ 2) ^ 2 - (1 + N) ^ 2 * u ^ 2))) / Qd N x u ^ 2 = Yh A N u * (2 * x / (t * r) * (2 * u ^ 2 * (-N * x ^ 2 * (1 + N * u ^ 2) ^ 2 - (1 - (1 + N) ^ 2 * x ^ 2)) / Qd N x u ^ 2)) + Wh A N u * (2 * x / (t * r) * ((1 + N * u ^ 2) / Qd N x u))
          field_simp; simp only [t2, r2, eA, Qd, Yh, Wh]; ring
      · simp [y0.ne', ph3, LL, div_neg]
      --> ⊢ Src A N (ph3 A N N) ((fun x => 2 * u ^ 2 * (1 - N * u ^ 2) * (√(1 - y ^ 2 * x ^ 2) * √(1 - (1 + N) ^ 2 * x ^ 2)) / Qd N x u) y⁻¹ - (fun x => 2 * u ^ 2 * (1 - N * u ^ 2) * (√(1 - y ^ 2 * x ^ 2) * √(1 - (1 + N) ^ 2 * x ^ 2)) / Qd N x u) 0) u
      · have e3 : den3 A N N u = -(A - 2 * N) := by unfold den3; /-> ⊢ 2 * N - A + (N ^ 2 - N ^ 2) * u ^ 2 = -(A - 2 * N) -/ ring
        convert src3 u0.ne' Y (c := N) (by rw [e3]; linarith) using 1
        --> ⊢ … - … = rho3 A N N u
        rw [rho3, e3, eq_div_iff (by linarith)]; simp [y0.ne', Qd]; field_simp; /-> ⊢ (1 - u ^ 2 * N) * (2 * N - A) = 2 * N - A + u ^ 2 * N * (A - 2 * N) -/ ring)
  --> a1 : Av (ph3 A N N) (∫ (x : ℝ) in 0..y⁻¹, 2 * π * (1 / √(q4 N x) * (2 * √(1 - y ^ 2 * x ^ 2))⁻¹))
  --> a2 : Av (th (ph3 A N N)) (∫ (x : ℝ) in 0..y⁻¹, 2 * π * ((N * x + (1 - N ^ 2) * x ^ 2) / √(q4 N x) * (2 * √(1 - y ^ 2 * x ^ 2))⁻¹ - 1 / √(q4 N x) * (2 * √(1 - y ^ 2 * x ^ 2))⁻¹))
  rw [intervalIntegral.integral_const_mul] at a1 a2
  --> a1 : Av (ph3 A N N) (2 * π * ∫ (x : ℝ) in 0..y⁻¹, 1 / √(q4 N x) * (2 * √(1 - y ^ 2 * x ^ 2))⁻¹)
  --> a2 : Av (th (ph3 A N N)) (2 * π * ∫ (x : ℝ) in 0..y⁻¹, … - …)
  rw [intervalIntegral.integral_sub (int _ (by fun_prop)) (int _ continuousOn_const), mul_sub] at a2
  --> a2 : Av (th (ph3 A N N)) ((2 * π * ∫ (x : ℝ) in 0..y⁻¹, …) - 2 * π * ∫ (x : ℝ) in 0..y⁻¹, …)
  exact ⟨a1, a2⟩

end Hy
end
end

section

/-! ## Splitting the quantization integral, and its dependence on the parameters -/
noncomputable section
namespace Hy
open MeasureTheory Filter Topology Set Real

structure Nm (m n γ : ℝ) : Prop where
  m0 : 0 ≤ m
  m1 : m < 1
  n1 : -1 < n
  p : 0 < γ + m + n
  q : 0 < γ - m - n

def AA (m n γ : ℝ) : ℝ := γ ^ 2 - m ^ 2 - n ^ 2
def Pm (m n γ u : ℝ) : ℝ := (1 + m * u) * (1 + n * u) + γ * u
def phm (m n γ u : ℝ) : ℝ := LL (Pm m n γ u) (Yh (AA m n γ) (m * n) u)
def rhom (m n γ u : ℝ) : ℝ := m * n * u ^ 2 - 1 + γ * u * (1 / (1 + m * u) + 1 / (1 + n * u) - 1)
def Θ (m : ℝ) : ℝ := av fun u => 1 / (1 + m * u)
def Ξ (m : ℝ) : ℝ := av fun u => u / (1 + m * u) ^ 2

variable {m n γ u : ℝ}

lemma lin_pos (h : -1 < m) (hu : u ∈ Icc (0 : ℝ) 1) : 0 < 1 + m * u := by
  rcases le_total 0 m with h | h <;> nlinarith [hu.1, hu.2]
lemma Nm.m2 (h : Nm m n γ) : -1 < m := by linarith [h.m0]
lemma Nm.g0 (h : Nm m n γ) : 0 < γ := by linarith [h.p, h.q]
lemma Nm.N0 (h : Nm m n γ) : 0 < 1 + m * n := mul_comm n m ▸ lin_pos h.n1 ⟨h.m0, h.m1.le⟩
lemma Nm.d0 (h : Nm m n γ) : 0 < AA m n γ - 2 * (m * n) := (mul_pos h.p h.q).trans_eq (by unfold AA; /-> ⊢ (γ + m + n) * (γ - m - n) = γ ^ 2 - m ^ 2 - n ^ 2 - 2 * (m * n) -/ ring)
lemma Nm.Y0 (h : Nm m n γ) (hu : u ∈ Icc (0 : ℝ) 1) : 0 < Yh (AA m n γ) (m * n) u := by
  have := h.d0; have := (P4_pos h.N0 hu).1
  --> this✝ : 0 < AA m n γ - 2 * (m * n);  this : 0 < 1 + m * n * u ^ 2
  exact lt_of_lt_of_eq (b := (1 + m * n * u ^ 2) ^ 2 + (AA m n γ - 2 * (m * n)) * u ^ 2) (by positivity) (by unfold Yh; /-> ⊢ (1 + m * n * u ^ 2) ^ 2 + (AA m n γ - 2 * (m * n)) * u ^ 2 = 1 + AA m n γ * u ^ 2 + (m * n) ^ 2 * u ^ 4 -/ ring)
lemma normm : Pm m n γ u ^ 2 - Yh (AA m n γ) (m * n) u = u * (2 * (γ + m + n) * (1 + m * u) * (1 + n * u)) := by unfold Pm Yh AA; /-> ⊢ ((1 + m * u) * (1 + n * u) + γ * u) ^ 2 - (1 + (γ ^ 2 - m ^ 2 - n ^ 2) * u ^ 2 + (m * n) ^ 2 * u ^ 4) = … -/ ring

lemma Nm.src (h : Nm m n γ) (hu : u ∈ Ioc (0 : ℝ) 1) : Src (AA m n γ) (m * n) (phm m n γ) (rhom m n γ u) u := by
  have u0 := hu.1; replace hu := Ioc_subset_Icc_self hu
  --> u0 : 0 < u;  hu : u ∈ Icc 0 1
  have l1 := lin_pos h.m2 hu; have l2 := lin_pos h.n1 hu; have := h.p
  --> l1 : 0 < 1 + m * u;  l2 : 0 < 1 + n * u;  this : 0 < γ + m + n
  exact LL_src (P := Pm m n γ) (P' := γ + m + n + 2 * m * n * u) (by unfold Pm; diff; ring) u0.ne' (h.Y0 hu) (by rw [normm]; /-> ⊢ u * (2 * (γ + m + n) * (1 + m * u) * (1 + n * u)) ≠ 0 -/ positivity)
    (by rw [normm, rhom]; field_simp; unfold Pm Yh Wh AA; /-> ⊢ u * ((m * n * u ^ 2 - 1) * (1 + m * u) * (1 + n * u) + u * γ * (1 + n * u + (1 + m * u) - (1 + m * u) * (1 + n * u))) * (γ + m + n) = ((1 + m * u) * (1 + n * u) + γ * u) * ((γ ^ 2 - m ^ 2 - n ^ 2) * u ^ 2 + 2 * (m * n) ^ 2 * u ^ 4) - u * (γ + m + n + m * n * u * 2) * (1 + (γ ^ 2 - m ^ 2 - n ^ 2) * u ^ 2 + (m * n) ^ 2 * u ^ 4) -/ ring)

lemma theta_av (h : -1 < m) : Av (fun u => 1 / (1 + m * u)) (Θ m) ∧ Av (fun u => u / (1 + m * u) ^ 2) (Ξ m) :=
  ⟨.cont (.div (by fun_prop) (by fun_prop) fun _ hu => (lin_pos h hu).ne'), .cont (.div (by fun_prop) (by fun_prop) fun _ hu => pow_ne_zero _ (lin_pos h hu).ne')⟩

lemma theta_rel (h : -1 < m) : (1 - m ^ 2) * Ξ m = 1 - m * Θ m := by
  have := (((theta_av h).1.mul m).add (theta_av h).2 (1 - m ^ 2)).ibp (G := fun u => -1 / (1 + m * u))
    (.div (by fun_prop) (by fun_prop) fun _ hu => (lin_pos h hu).ne') fun u hu => by
      --> u : ℝ;  hu : u ∈ Ioo 0 1
      --> ⊢ ∃ G', HasDerivAt (fun u => -1 / (1 + m * u)) G' u ∧ m * (1 / (1 + m * u)) + (1 - m ^ 2) * (u / (1 + m * u) ^ 2) = (1 - u ^ 2) * G' - u * (-1 / (1 + m * u))
      have := lin_pos h (Ioo_subset_Icc_self hu)
      --> this : 0 < 1 + m * u
      exact ⟨m / (1 + m * u) ^ 2, by diff; ring, by field_simp; /-> ⊢ m * (1 + m * u) + u * (1 - m ^ 2) = m * (1 - u ^ 2) - -(u * (1 + m * u)) -/ ring⟩
  --> this : m * Θ m + (1 - m ^ 2) * Ξ m = -(-1 / (1 + m * 0))
  simp at this; /-> this : m * Θ m + (1 - m ^ 2) * Ξ m = 1 -/ linarith

lemma theta_deriv (h : -1 < m) : HasDerivAt Θ (-Ξ m) m := by
  have an : ∀ z ∈ Ioi (-1 : ℝ) ×ˢ Icc (0 : ℝ) 1, AnalyticAt ℝ (fun z : ℝ × ℝ => 1 / (1 + z.1 * z.2)) z := fun z hz =>
    ContDiffAt.analyticAt (.div (by fun_prop) (by fun_prop) (lin_pos hz.1 hz.2).ne')
  have := av_deriv (f := fun _ => 1) isOpen_Ioi an h av_one.1
  --> this : HasDerivAt (fun s => av fun u => 1 * (1 / (1 + (s, u).1 * (s, u).2))) (av fun u => 1 * pd (1, 0) (fun z => 1 / (1 + z.1 * z.2)) (m, u)) m
  simp only [one_mul] at this
  --> this : HasDerivAt (fun s => av fun u => 1 / (1 + s * u)) (av fun u => …) m
  refine this.congr_deriv (((theta_av h).2.mul (-1)).congr (fun u hu => ?_) (by simp)).2
  --> u : ℝ;  hu : u ∈ Ioo 0 1
  --> ⊢ -1 * (u / (1 + m * u) ^ 2) = pd (1, 0) (fun z => 1 / (1 + z.1 * z.2)) (m, u)
  refine HasDerivAt.unique ?_ (an_s (an (m, u) ⟨h, Ioo_subset_Icc_self hu⟩))
  --> ⊢ HasDerivAt (fun s => 1 / (1 + (s, u).1 * (s, u).2)) (-1 * (u / (1 + m * u) ^ 2)) m
  have := lin_pos h (Ioo_subset_Icc_self hu)
  --> this : 0 < 1 + m * u
  dsimp only; diff; /-> ⊢ -u / (1 + m * u) ^ 2 = -1 * (u / (1 + m * u) ^ 2) -/ ring

lemma av_den {α β z : ℝ} (α0 : 0 < α) (z0 : 0 < z) (e : β = α * (z ^ 2 - 1)) : (∀ u ∈ Ioo (0 : ℝ) 1, 0 < α + β * u ^ 2) ∧
    Av (fun u => 1 / (α + β * u ^ 2)) (π / (2 * α * z)) ∧ Av (fun u => u ^ 2 / (α + β * u ^ 2) ^ 2) (π / (4 * α ^ 2 * z ^ 3)) := by
  have p : ∀ u ∈ Ioo (0 : ℝ) 1, 0 < α + β * u ^ 2 := fun u hu =>
    (mul_pos α0 (P4_pos (N := z ^ 2 - 1) (by simp [z0]) (Ioo_subset_Icc_self hu)).1).trans_eq (by rw [e]; /-> u : ℝ;  hu : u ∈ Ioo 0 1  ⊢ α * (1 + (z ^ 2 - 1) * u ^ 2) = α + α * (z ^ 2 - 1) * u ^ 2 -/ ring)
  have cs := av_cs (A := α) (C := α * z ^ 2) (R := 2 * α * z) α0 (by positivity) (by positivity)
  --> cs : ∀ (α_1 β : ℝ), Av (fun u => (α_1 * (1 - u ^ 2) + β * u ^ 2) / ((α * z ^ 2 * u ^ 2 - α * (1 - u ^ 2)) ^ 2 + (2 * α * z) ^ 2 * (1 - u ^ 2) * u ^ 2)) (π / 2 * (α_1 / α + β / (α * z ^ 2)) / (2 * α * z))
  have : ∀ u, (α * z ^ 2 * u ^ 2 - α * (1 - u ^ 2)) ^ 2 + (2 * α * z) ^ 2 * (1 - u ^ 2) * u ^ 2 = (α + β * u ^ 2) ^ 2 := fun u => by rw [e]; /-> u : ℝ  ⊢ (α * z ^ 2 * u ^ 2 - α * (1 - u ^ 2)) ^ 2 + (2 * α * z) ^ 2 * (1 - u ^ 2) * u ^ 2 = (α + α * (z ^ 2 - 1) * u ^ 2) ^ 2 -/ ring
  simp only [this] at cs
  --> cs : ∀ (α_1 β_1 : ℝ), Av (fun u => (α_1 * (1 - u ^ 2) + β_1 * u ^ 2) / (α + β * u ^ 2) ^ 2) (π / 2 * (α_1 / α + β_1 / (α * z ^ 2)) / (2 * α * z))
  exact ⟨p, (cs α (α * z ^ 2)).congr (fun u hu => by have := p u hu; rw [div_eq_div_iff (by positivity) this.ne', e]; ring) (by field_simp; /-> ⊢ 1 + 1 = 2 -/ ring),
    (cs 0 1).congr (by simp) (by field_simp; /-> ⊢ (0 * z ^ 2 + 1) * 4 = 2 ^ 2 -/ ring)⟩

theorem flow {U : Set ℝ} {φ : ℝ × ℝ → ℝ} {s : ℝ} (H : Sm U φ) (hs : s ∈ U) {M N Γ C : ℝ → ℝ} {f : ℝ → ℝ → ℝ} {c r0 σ0 σ1 rt κ α z : ℝ}
    (ef : f = fun s u => ph3 (AA (M s) (N s) (Γ s)) (M s * N s) (C s) u - phm (M s) (N s) (Γ s) u)
    (e : ∀ s ∈ U, ∀ u ∈ Ioo (0 : ℝ) 1, φ (s, u) = f s u) (em : M s = m) (en : N s = n) (eγ : Γ s = γ) (ec : C s = c) (h : Nm m n γ)
    (α0 : 0 < α) (z0 : 0 < z) (eα : 2 * c - AA m n γ = α) (ez : c ^ 2 - (m * n) ^ 2 = α * (z ^ 2 - 1)) (er : rt = (n * σ0 + m * σ1) / γ)
    (dM : HasDerivAt M (rt * n + r0 * m - γ * σ0) s) (dN : HasDerivAt N (rt * m + r0 * n - γ * σ1) s)
    (dΓ : HasDerivAt Γ (r0 * γ - m * σ0 - n * σ1) s) (dC : HasDerivAt C (2 * c * r0 - 2 * (rt * (m * n)) - κ * α * z) s) :
    HasDerivAt (fun s => av (f s)) ((r0 + rt * (m * n)) * av (th (f s)) + rt * (m * n) * av (f s) + ((κ + rt / 2) * π - σ0 * Θ m - σ1 * Θ n)) s ∧
    HasDerivAt (fun s => av (th (f s))) ((r0 + rt * (m * n)) * ((((1 + c - z ^ 2) / z ^ 3 - m * n / 2) * π - γ * (Ξ m + Ξ n - 1)
      - (2 * AA m n γ + 4 * (m * n) ^ 2) * av (th (f s)) - (AA m n γ + 3 * (m * n) ^ 2) * av (f s)) / (1 + AA m n γ + (m * n) ^ 2))
      + rt * (m * n) * (3 * av (th (f s)) + 2 * av (f s)) + (κ * (1 / z ^ 2 - 1) * π + σ0 * m * Ξ m + σ1 * n * Ξ n)) s := by
  have et : ∀ s ∈ U, ∀ u ∈ Ioo (0 : ℝ) 1, th (fun u => φ (s, u)) u = th (f s) u := fun s hs u hu =>
    congrArg (u * ·) (EventuallyEq.deriv_eq (mem_of_superset (isOpen_Ioo.mem_nhds hu) (e s hs)))
  obtain ⟨D0, a1, a2⟩ := av_den α0 z0 ez
  --> D0 : ∀ u ∈ Ioo 0 1, 0 < α + (c ^ 2 - (m * n) ^ 2) * u ^ 2
  --> a1 : Av (fun u => 1 / (α + (c ^ 2 - (m * n) ^ 2) * u ^ 2)) (π / (2 * α * z))
  --> a2 : Av (fun u => u ^ 2 / (α + (c ^ 2 - (m * n) ^ 2) * u ^ 2) ^ 2) (π / (4 * α ^ 2 * z ^ 3))
  have eD : ∀ u, α + (c ^ 2 - (m * n) ^ 2) * u ^ 2 = den3 (AA m n γ) (m * n) c u := fun u => by rw [den3, eα]
  simp only [eD] at D0 a1 a2
  --> D0 : ∀ u ∈ Ioo 0 1, 0 < den3 (AA m n γ) (m * n) c u
  --> a1 : Av (fun u => 1 / den3 (AA m n γ) (m * n) c u) (π / (2 * α * z))
  --> a2 : Av (fun u => u ^ 2 / den3 (AA m n γ) (m * n) c u ^ 2) (π / (4 * α ^ 2 * z ^ 3))
  obtain ⟨t1, t2⟩ := theta_av h.m2; obtain ⟨t3, t4⟩ := theta_av h.n1
  --> t1 : Av (fun u => 1 / (1 + m * u)) (Θ m);  t2 : Av (fun u => u / (1 + m * u) ^ 2) (Ξ m)
  --> t3 : Av (fun u => 1 / (1 + n * u)) (Θ n);  t4 : Av (fun u => u / (1 + n * u) ^ 2) (Ξ n)
  have γ0 := h.g0; have ν0 := h.p
  --> γ0 : 0 < γ;  ν0 : 0 < γ + m + n
  have := H.picard_fuchs hs (A := AA m n γ) (N := m * n) (r0 := r0) (r1 := rt * (m * n))
    (ρ := fun u => rho3 (AA m n γ) (m * n) c u - rhom m n γ u)
    (S := fun u => 2 * κ * α * z / den3 (AA m n γ) (m * n) c u + rt - σ0 / (1 + m * u) - σ1 / (1 + n * u))
    (ρ' := fun u => 4 * α * (c ^ 2 - (m * n) ^ 2 - (AA m n γ * c - 2 * (m * n) ^ 2)) * u / den3 (AA m n γ) (m * n) c u ^ 2
      - 2 * m * n * u - γ * (1 / (1 + m * u) ^ 2 + 1 / (1 + n * u) ^ 2 - 1))
    (S' := fun u => -4 * κ * α * z * (c ^ 2 - (m * n) ^ 2) * u / den3 (AA m n γ) (m * n) c u ^ 2 + σ0 * m / (1 + m * u) ^ 2 + σ1 * n / (1 + n * u) ^ 2)
    (vS := (κ + rt / 2) * π - σ0 * Θ m - σ1 * Θ n) (vρ := ((1 + c - z ^ 2) / z ^ 3 - m * n / 2) * π - γ * (Ξ m + Ξ n - 1))
    (vT := κ * (1 / z ^ 2 - 1) * π + σ0 * m * Ξ m + σ1 * n * Ξ n)
    (by simpa [Yh] using (h.Y0 (u := 1) (by simp)).ne') (fun u hu => ?_)
    (((((a1.mul (2 * κ * α * z)).add av_one rt).add t1 (-σ0)).add t3 (-σ1)).congr (fun u _ => by ring) (by field_simp; /-> ⊢ π * (2 * κ + rt) + -(2 * σ0 * Θ m) + -(2 * σ1 * Θ n) = π * (2 * κ + rt) - 2 * σ0 * Θ m - 2 * σ1 * Θ n -/ ring))
    ((((((a2.mul (4 * α * (c ^ 2 - (m * n) ^ 2 - (AA m n γ * c - 2 * (m * n) ^ 2)))).add av_sq (-2 * m * n)).add t2 (-γ)).add t4 (-γ)).add av_id γ).congr
      (fun u _ => by ring) (by
        --> ⊢ 4 * α * (c ^ 2 - (m * n) ^ 2 - (AA m n γ * c - 2 * (m * n) ^ 2)) * (π / (4 * α ^ 2 * z ^ 3)) + -2 * m * n * (π / 4) + -γ * Ξ m + -γ * Ξ n + γ * 1 = …
        rw [show c ^ 2 - (m * n) ^ 2 - (AA m n γ * c - 2 * (m * n) ^ 2) = α * (1 + c - z ^ 2) by linear_combination c * eα - ez]; field_simp; /-> ⊢ 2 * (π * (4 * (1 + c - z ^ 2) + -(z ^ 3 * 2 * m * n)) + -(4 * z ^ 3 * γ * Ξ m) + -(4 * z ^ 3 * γ * Ξ n) + 4 * z ^ 3 * γ) = 4 * (π * ((1 + c - z ^ 2) * 2 - z ^ 3 * m * n) - z ^ 3 * 2 * γ * (Ξ m + Ξ n - 1)) -/ ring))
    ((((a2.mul (-4 * κ * α * z * (c ^ 2 - (m * n) ^ 2))).add t2 (σ0 * m)).add t4 (σ1 * n)).congr (fun u _ => by ring) (by rw [ez]; field_simp; /-> ⊢ -(κ * (z ^ 2 - 1) * π) + z ^ 2 * σ0 * m * Ξ m + z ^ 2 * σ1 * n * Ξ n = κ * π * (1 - z ^ 2) + z ^ 2 * σ0 * m * Ξ m + z ^ 2 * σ1 * n * Ξ n -/ ring))
    (av_congr (e s hs)).symm (av_congr (et s hs)).symm
  · exact ⟨this.1.congr_of_eventuallyEq (mem_of_superset (H.1.mem_nhds hs) fun s hs => (av_congr (e s hs)).symm),
      this.2.congr_of_eventuallyEq (mem_of_superset (H.1.mem_nhds hs) fun s hs => (av_congr (et s hs)).symm)⟩
  --> u : ℝ;  hu : u ∈ Ioo 0 1  ⊢ (long)
  have u0 := hu.1; have hu' := Ioo_subset_Icc_self hu
  --> u0 : 0 < u;  hu' : u ∈ Icc 0 1  ⊢ (long)
  have l1 := lin_pos h.m2 hu'; have l2 := lin_pos h.n1 hu'; have Y0 := h.Y0 hu'; have D := D0 u hu
  --> l1 : 0 < 1 + m * u;  l2 : 0 < 1 + n * u;  Y0 : 0 < Yh (AA m n γ) (m * n) u
  --> D : 0 < den3 (AA m n γ) (m * n) c u  ⊢ (long)
  have efs : f s = fun u => ph3 (AA m n γ) (m * n) c u - phm m n γ u := by simp only [ef, em, en, eγ, ec]
  have sr : Src (AA m n γ) (m * n) (f s) (rho3 (AA m n γ) (m * n) c u - rhom m n γ u) u := by
    rw [efs]; /-> ⊢ Src (AA m n γ) (m * n) (fun u => ph3 (AA m n γ) (m * n) c u - phm m n γ u) … u -/ exact (HasDerivAt.sub (src3 u0.ne' Y0 D.ne') (h.src (Ioo_subset_Ioc_self hu))).congr_deriv (by ring)
  have dD : HasDerivAt (den3 (AA m n γ) (m * n) c) ((c ^ 2 - (m * n) ^ 2) * (2 * u)) u := by unfold den3; /-> ⊢ HasDerivAt (fun u => 2 * c - AA m n γ + (c ^ 2 - (m * n) ^ 2) * u ^ 2) ((c ^ 2 - (m * n) ^ 2) * (2 * u)) u -/ diff
  rw [et s hs u hu, e s hs u hu, sr.th u0.ne']
  refine ⟨by rw [mul_div_cancel₀ _ Y0.ne']; ring, ?_, ?_, by diff; /-> ⊢ -(2 * κ * α * z * ((c ^ 2 - (m * n) ^ 2) * (2 * u))) / den3 (AA m n γ) (m * n) c u ^ 2 - -(σ0 * m) / (1 + m * u) ^ 2 - -(σ1 * n) / (1 + n * u) ^ 2 = -4 * κ * α * z * (c ^ 2 - (m * n) ^ 2) * u / den3 (AA m n γ) (m * n) c u ^ 2 + σ0 * m / (1 + m * u) ^ 2 + σ1 * n / (1 + n * u) ^ 2 -/ ring⟩
  --> ⊢ HasDerivAt (fun s => φ (s, u)) ((r0 + rt * (m * n) * u ^ 2) * ((rho3 (AA m n γ) (m * n) c u - rhom m n γ u - Wh (AA m n γ) (m * n) u * f s u) / Yh (AA m n γ) (m * n) u) + 2 * (rt * (m * n)) * u ^ 2 * f s u + (2 * κ * α * z / den3 (AA m n γ) (m * n) c u + rt - σ0 / (1 + m * u) - σ1 / (1 + n * u))) s
  · have dY : HasDerivAt (fun s => Yh (AA (M s) (N s) (Γ s)) (M s * N s) u)
        (2 * (r0 + rt * (m * n) * u ^ 2) * Wh (AA m n γ) (m * n) u - 4 * (rt * (m * n)) * u ^ 2 * Yh (AA m n γ) (m * n) u) s := by
      unfold Yh Wh AA; diff; simp only [em, en, eγ, er]; field_simp; ring
    have d3 := LL_deriv ((dC.mul_const (u ^ 2)).const_add 1) dY (by rwa [em, en, eγ]) (by rw [norm3, em, en, eγ, ec]; /-> ⊢ u ^ 2 * den3 (AA m n γ) (m * n) c u ≠ 0 -/ positivity)
    have dm := LL_deriv (P := fun s => Pm (M s) (N s) (Γ s) u) ((((dM.mul_const u).const_add 1).fun_mul ((dN.mul_const u).const_add 1)).fun_add (dΓ.mul_const u))
      dY (by rwa [em, en, eγ]) (by rw [normm, em, en, eγ]; positivity)
    refine ((d3.sub dm).congr_of_eventuallyEq (mem_of_superset (H.1.mem_nhds hs) fun s hs => (e s hs u hu).trans (by rw [ef]; rfl))).congr_deriv ?_
    simp only [em, en, eγ, ec, efs]
    rw [← ph3, ← phm, norm3, normm,
      div_eq_of_eq_mul (b := u ^ 2 * _) (c := (r0 + rt * (m * n) * u ^ 2) * rho3 (AA m n γ) (m * n) c u + Yh (AA m n γ) (m * n) u * (2 * κ * α * z / den3 (AA m n γ) (m * n) c u))
        (by positivity) (by unfold rho3; field_simp; unfold Yh Wh; ring),
      div_eq_of_eq_mul (b := u * _) (c := (r0 + rt * (m * n) * u ^ 2) * rhom m n γ u + Yh (AA m n γ) (m * n) u * (σ0 / (1 + m * u) + σ1 / (1 + n * u) - rt))
        (by positivity) (by rw [er, rhom]; field_simp; unfold Pm Yh Wh AA; ring)]
    generalize Yh (AA m n γ) (m * n) u = Y at Y0; generalize σ0 / (1 + m * u) = x1; generalize σ1 / (1 + n * u) = x2
    --> Y : ℝ;  Y0 : 0 < Y;  x1 x2 : ℝ  ⊢ (long)
    generalize 2 * κ * α * z / den3 (AA m n γ) (m * n) c u = x3
    --> x3 : ℝ  ⊢ (long)
    field_simp; ring
  --> ⊢ HasDerivAt (fun u => rho3 (AA m n γ) (m * n) c u - rhom m n γ u) (4 * α * (c ^ 2 - (m * n) ^ 2 - (AA m n γ * c - 2 * (m * n) ^ 2)) * u / den3 (AA m n γ) (m * n) c u ^ 2 - 2 * m * n * u - γ * (1 / (1 + m * u) ^ 2 + 1 / (1 + n * u) ^ 2 - 1)) u
  · unfold rho3 rhom; diff; rw [← eα]; field_simp; unfold den3; ring

/-- The part of `phm` without a logarithm at `u = 0`. -/
def ph0 (m n γ u : ℝ) : ℝ := (2 * log (Pm m n γ u + √(Yh (AA m n γ) (m * n) u)) - log (2 * (γ + m + n) * (1 + m * u) * (1 + n * u))
  - log (1 + m * n * u ^ 2 + √(Yh (AA m n γ) (m * n) u)) + log (AA m n γ - 2 * (m * n)) / 2) / √(Yh (AA m n γ) (m * n) u)
def ph0' (m n γ u : ℝ) : ℝ :=
  (γ * (1 / (1 + m * u) + 1 / (1 + n * u) - 1) - (AA m n γ * u + 2 * (m * n) ^ 2 * u ^ 3) * ph0 m n γ u) / Yh (AA m n γ) (m * n) u

lemma LL_eq {P Y : ℝ} (Y0 : 0 ≤ Y) (h : P ^ 2 - Y ≠ 0) : LL P Y = (2 * log (P + √Y) - log (P ^ 2 - Y)) / √Y := by
  obtain ⟨h1, h2⟩ := pm_ne (p := P) (q := √Y) (by rwa [sq_sqrt Y0])
  --> h1 : P + √Y ≠ 0;  h2 : P - √Y ≠ 0
  rw [show P ^ 2 - Y = (P + √Y) * (P - √Y) by rw [← sq_sub_sq, sq_sqrt Y0], log_mul h1 h2, LL]; /-> ⊢ (log (P + √Y) - log (P - √Y)) / √Y = (2 * log (P + √Y) - (log (P + √Y) + log (P - √Y))) / √Y -/ ring

lemma Nm.ph0_eq (h : Nm m n γ) (u0 : u ≠ 0) (l1 : 1 + m * u ≠ 0) (l2 : 1 + n * u ≠ 0) (Y0 : 0 < Yh (AA m n γ) (m * n) u) :
    ph0 m n γ u = phm m n γ u - ph3 (AA m n γ) (m * n) (m * n) u / 2 := by
  have := h.p; have d0 := h.d0
  --> this : 0 < γ + m + n;  d0 : 0 < AA m n γ - 2 * (m * n)
  have e : (1 + m * n * u ^ 2) ^ 2 - Yh (AA m n γ) (m * n) u = -(u ^ 2 * (AA m n γ - 2 * (m * n))) := by unfold Yh; /-> ⊢ (1 + m * n * u ^ 2) ^ 2 - (1 + AA m n γ * u ^ 2 + (m * n) ^ 2 * u ^ 4) = -(u ^ 2 * (AA m n γ - 2 * (m * n))) -/ ring
  rw [phm, ph3, LL_eq Y0.le (by rw [normm]; positivity), LL_eq Y0.le (by rw [e, neg_ne_zero]; positivity), normm, e, log_neg_eq_log,
    log_mul u0 (by positivity), log_mul (by positivity) d0.ne', log_pow, ph0]; push_cast; ring

lemma Nm.ph0_deriv (h : Nm m n γ) (hu : u ∈ Icc (0 : ℝ) 1) : HasDerivAt (ph0 m n γ) (ph0' m n γ u) u := by
  have l1 := lin_pos h.m2 hu; have l2 := lin_pos h.n1 hu; have Y0 := h.Y0 hu; have := h.p
  --> l1 : 0 < 1 + m * u;  l2 : 0 < 1 + n * u;  Y0 : 0 < Yh (AA m n γ) (m * n) u;  this : 0 < γ + m + n
  have dY := Yh_deriv (AA m n γ) (m * n) u
  --> dY : HasDerivAt (Yh (AA m n γ) (m * n)) (2 * AA m n γ * u + 4 * (m * n) ^ 2 * u ^ 3) u
  rcases hu.1.eq_or_lt with rfl | u0
  --> hu : 0 ∈ Icc 0 1;  l1 : 0 < 1 + m * 0;  l2 : 0 < 1 + n * 0;  Y0 : 0 < Yh (AA m n γ) (m * n) 0
  --> dY : HasDerivAt (Yh (AA m n γ) (m * n)) (2 * AA m n γ * 0 + 4 * (m * n) ^ 2 * 0 ^ 3) 0
  --> ⊢ HasDerivAt (ph0 m n γ) (ph0' m n γ 0) 0
  · have := (P4_pos h.N0 hu).1; have := h.g0
    --> this✝ : 0 < 1 + m * n * 0 ^ 2;  this : 0 < γ
    unfold ph0 Pm; diff; simp [ph0', Yh]; field_simp; /-> ⊢ 2 * (m + n + γ) - (m + n) * (1 + 1) = γ * (1 + 1) -/ ring
  --> u0 : 0 < u
  have e3 : den3 (AA m n γ) (m * n) (m * n) u = -(AA m n γ - 2 * (m * n)) := by unfold den3; /-> ⊢ 2 * (m * n) - AA m n γ + ((m * n) ^ 2 - (m * n) ^ 2) * u ^ 2 = -(AA m n γ - 2 * (m * n)) -/ ring
  have d0 := h.d0
  --> d0 : 0 < AA m n γ - 2 * (m * n)
  refine ((HasDerivAt.fun_sub (h.src ⟨u0, hu.2⟩) (HasDerivAt.div_const (src3 (c := m * n) u0.ne' Y0 (by rw [e3]; linarith)) 2)).congr_of_eventuallyEq ?_).congr_deriv ?_
  --> ⊢ ph0 m n γ =ᶠ[𝓝 u] fun i => phm m n γ i - ph3 (AA m n γ) (m * n) (m * n) i / 2
  · filter_upwards [eventually_ne_nhds u0.ne', (by fun_prop : ContinuousAt (fun u => 1 + m * u) u).eventually_ne l1.ne',
      (by fun_prop : ContinuousAt (fun u => 1 + n * u) u).eventually_ne l2.ne', dY.continuousAt.eventually (lt_mem_nhds Y0)] with u using h.ph0_eq
  --> ⊢ (rhom m n γ u - Wh (AA m n γ) (m * n) u * phm m n γ u) / Yh (AA m n γ) (m * n) u / u - (rho3 (AA m n γ) (m * n) (m * n) u - Wh (AA m n γ) (m * n) u * ph3 (AA m n γ) (m * n) (m * n) u) / Yh (AA m n γ) (m * n) u / u / 2 = ph0' m n γ u
  · rw [ph0', h.ph0_eq u0.ne' l1.ne' l2.ne' Y0, show rho3 (AA m n γ) (m * n) (m * n) u = 2 * (m * n * u ^ 2 - 1) by
      rw [rho3, e3, div_eq_iff (by linarith)]; ring, rhom, Wh]
    generalize 1 / (1 + m * u) + 1 / (1 + n * u) = x; field_simp; /-> x : ℝ  ⊢ 2 * (m * n * u ^ 2 - 1 + u * γ * (x - 1) - u ^ 2 * (AA m n γ + m ^ 2 * n ^ 2 * u ^ 2 * 2) * phm m n γ u) - ((m * n * u ^ 2 - 1) * 2 - u ^ 2 * (AA m n γ + m ^ 2 * n ^ 2 * u ^ 2 * 2) * ph3 (AA m n γ) (m * n) (m * n) u) = u * (γ * (x - 1) * 2 - u * (AA m n γ + m ^ 2 * n ^ 2 * u ^ 2 * 2) * (2 * phm m n γ u - ph3 (AA m n γ) (m * n) (m * n) u)) -/ ring

lemma Nm.av_m (h : Nm m n γ) {v w : ℝ} (h1 : Av (ph3 (AA m n γ) (m * n) (m * n)) v) (h2 : Av (th (ph3 (AA m n γ) (m * n) (m * n))) w) :
    Av (phm m n γ) (av (ph0 m n γ) + 1 / 2 * v) ∧
    Av (th (phm m n γ)) ((av fun u => u * ph0' m n γ u + ph0 m n γ u) + -1 * av (ph0 m n γ) + 1 / 2 * w) := by
  have c0 : ContinuousOn (ph0 m n γ) (Icc 0 1) := fun u hu => (h.ph0_deriv hu).continuousAt.continuousWithinAt
  have cl : ∀ {m : ℝ}, -1 < m → ContinuousOn (fun u => 1 / (1 + m * u)) (Icc 0 1) := fun h => .div (by fun_prop) (by fun_prop) fun _ hu => (lin_pos h hu).ne'
  have c1 : ContinuousOn (ph0' m n γ) (Icc 0 1) :=
    .div (.sub (.mul continuousOn_const (((cl h.m2).add (cl h.n1)).sub continuousOn_const)) (.mul (by fun_prop) c0)) (by unfold Yh; fun_prop) fun u hu => (h.Y0 hu).ne'
  have e : ∀ u ∈ Ioo (0 : ℝ) 1, phm m n γ u = ph0 m n γ u + 1 / 2 * ph3 (AA m n γ) (m * n) (m * n) u := fun u hu => by
    --> u : ℝ;  hu : u ∈ Ioo 0 1  ⊢ phm m n γ u = ph0 m n γ u + 1 / 2 * ph3 (AA m n γ) (m * n) (m * n) u
    have hu' := Ioo_subset_Icc_self hu
    --> hu' : u ∈ Icc 0 1
    rw [h.ph0_eq hu.1.ne' (lin_pos h.m2 hu').ne' (lin_pos h.n1 hu').ne' (h.Y0 hu')]; /-> ⊢ phm m n γ u = phm m n γ u - ph3 (AA m n γ) (m * n) (m * n) u / 2 + 1 / 2 * ph3 (AA m n γ) (m * n) (m * n) u -/ ring
  refine ⟨((Av.cont c0).add h1 _).congr (fun u hu => (e u hu).symm) rfl,
    (((Av.cont (f := fun u => u * ph0' m n γ u + ph0 m n γ u) ((continuousOn_id.mul c1).add c0)).add (Av.cont c0) _).add h2 _).congr (fun u hu => ?_) rfl⟩
  --> u : ℝ;  hu : u ∈ Ioo 0 1
  --> ⊢ u * ph0' m n γ u + ph0 m n γ u + -1 * ph0 m n γ u + 1 / 2 * th (ph3 (AA m n γ) (m * n) (m * n)) u = th (phm m n γ) u
  have hu' := Ioo_subset_Icc_self hu
  --> hu' : u ∈ Icc 0 1
  have d := HasDerivAt.differentiableAt (src3 (c := m * n) hu.1.ne' (h.Y0 hu') (by unfold den3; /-> ⊢ 2 * (m * n) - AA m n γ + ((m * n) ^ 2 - (m * n) ^ 2) * u ^ 2 ≠ 0 -/ linarith [h.d0]))
  --> d : DifferentiableAt ℝ (ph3 (AA m n γ) (m * n) (m * n)) u
  rw [th, th, (((h.ph0_deriv hu').add (d.hasDerivAt.const_mul (1 / 2))).congr_of_eventuallyEq (mem_of_superset (isOpen_Ioo.mem_nhds hu) e)).deriv]; /-> ⊢ … + 1 / 2 * (u * deriv (ph3 (AA m n γ) (m * n) (m * n)) u) = u * (ph0' m n γ u + 1 / 2 * deriv (ph3 (AA m n γ) (m * n) (m * n)) u) -/ ring

lemma av_sub (f : ℝ → ℝ) : av f = ∫ x in 0..1, f ((1 - x) / (1 + x)) * (2 / (1 + x)) * (2 * √x)⁻¹ := by
  have := intervalIntegral.integral_comp_mul_deriv_of_deriv_nonneg (a := 0) (b := 1) (f := fun x => 2 * arctan √x)
    (f' := fun x => 2 / (1 + x) * (2 * √x)⁻¹) (g := fun θ => f (cos θ)) (by fun_prop)
    (fun x hx => by have x0 : 0 < x := by simpa using hx.1
                    --> x : ℝ;  hx : x ∈ Ioo (min 0 1) (max 0 1)
                    --> ⊢ HasDerivAt (fun x => 2 * arctan √x) (2 / (1 + x) * (2 * √x)⁻¹) x
                    diff; rw [sq_sqrt x0.le]; /-> ⊢ 2 * (1 / (1 + x) * (1 / (2 * √x))) = 2 / (1 + x) * (2 * √x)⁻¹ -/ ring)
    (fun x hx => by have x0 : 0 < x := by simpa using hx.1
                    --> x : ℝ;  hx : x ∈ Ioo (min 0 1) (max 0 1)  ⊢ 0 ≤ 2 / (1 + x) * (2 * √x)⁻¹
                    positivity)
  --> this : ∫ (x : ℝ) in 0..1, ((fun θ => f (cos θ)) ∘ fun x => 2 * arctan √x) x * (2 / (1 + x) * (2 * √x)⁻¹) = ∫ (u : ℝ) in 2 * arctan √0..2 * arctan √1, f (cos u)
  rw [sqrt_zero, arctan_zero, mul_zero, sqrt_one, arctan_one, show 2 * (π / 4) = π / 2 by ring] at this
  --> this : … = ∫ (u : ℝ) in 0..π / 2, f (cos u)
  refine this.symm.trans (intervalIntegral.integral_congr fun x hx => ?_)
  --> x : ℝ;  hx : x ∈ uIcc 0 1
  --> ⊢ ((fun θ => f (cos θ)) ∘ fun x => 2 * arctan √x) x * (2 / (1 + x) * (2 * √x)⁻¹) = …
  have x0 : 0 ≤ x := by simpa using hx.1
  simp only [Function.comp, cos_two_mul, cos_sq_arctan, sq_sqrt x0, mul_assoc]; congr 2; field_simp; /-> ⊢ 2 - (1 + x) = 1 - x -/ ring

def TT (r : ℝ) : ℝ := ∫ x in 0..1, 1 / (1 + r * x) * (2 * √x)⁻¹

lemma theta_TT (h : -1 < m) : Θ m = 2 / (1 + m) * TT ((1 - m) / (1 + m)) := by
  rw [Θ, av_sub, TT, ← intervalIntegral.integral_const_mul]
  --> ⊢ ∫ (x : ℝ) in 0..1, 1 / (1 + m * ((1 - x) / (1 + x))) * (2 / (1 + x)) * (2 * √x)⁻¹ = ∫ (x : ℝ) in 0..1, 2 / (1 + m) * (1 / (1 + (1 - m) / (1 + m) * x) * (2 * √x)⁻¹)
  refine intervalIntegral.integral_congr fun x hx => ?_
  --> x : ℝ;  hx : x ∈ uIcc 0 1
  --> ⊢ 1 / (1 + m * ((1 - x) / (1 + x))) * (2 / (1 + x)) * (2 * √x)⁻¹ = 2 / (1 + m) * (1 / (1 + (1 - m) / (1 + m) * x) * (2 * √x)⁻¹)
  have x0 : 0 ≤ x := by simpa using hx.1
  have : 0 < 1 + m := by linarith
  simp only [← mul_assoc]; congr 1
  --> ⊢ 1 / (1 + m * ((1 - x) / (1 + x))) * (2 / (1 + x)) = 2 / (1 + m) * (1 / (1 + (1 - m) / (1 + m) * x))
  rw [div_mul_div_comm, div_mul_div_comm]; congr 1
  --> ⊢ 1 * 2 = 2 * 1
  · ring
  --> ⊢ (1 + m * ((1 - x) / (1 + x))) * (1 + x) = (1 + m) * (1 + (1 - m) / (1 + m) * x)
  · field_simp; /-> ⊢ 1 + x + m * (1 - x) = 1 + m + x * (1 - m) -/ ring

lemma pi_TT : π = 4 * TT 1 := by
  have := theta_TT (m := 0) (by norm_num)
  --> this : Θ 0 = 2 / (1 + 0) * TT ((1 - 0) / (1 + 0))
  simp [Θ, av] at this; /-> this : π / 2 = 2 * TT 1 -/ linarith

lemma Nm.ph0_zero (h : Nm m n γ) : ph0 m n γ 0 = -((m + n) / γ) * TT (-((m + n) / γ) ^ 2) := by
  have g0 := h.g0; have p := h.p; have q := h.q
  --> g0 : 0 < γ;  p : 0 < γ + m + n;  q : 0 < γ - m - n
  have e1 : 1 + (m + n) / γ = (γ + m + n) / γ := by field_simp; /-> ⊢ γ + (m + n) = γ + m + n -/ ring
  have e2 : 1 - (m + n) / γ = (γ - m - n) / γ := by field_simp; /-> ⊢ γ - (m + n) = γ - m - n -/ ring
  generalize (m + n) / γ = t at *
  --> t : ℝ;  e1 : 1 + t = (γ + m + n) / γ;  e2 : 1 - t = (γ - m - n) / γ  ⊢ ph0 m n γ 0 = -t * TT (-t ^ 2)
  have t1 : -1 < -t ^ 2 := by nlinarith [mul_pos (e1 ▸ div_pos p g0) (e2 ▸ div_pos q g0)]
  have e : ∀ x ∈ Icc (0 : ℝ) 1, 1 ^ 2 - (t * √x) ^ 2 = 1 + -t ^ 2 * x := fun x hx => by rw [mul_pow, sq_sqrt hx.1]; /-> x : ℝ;  hx : x ∈ Icc 0 1  ⊢ 1 ^ 2 - t ^ 2 * x = 1 + -t ^ 2 * x -/ ring
  have ne := fun x hx => (e x hx).trans_ne (lin_pos t1 hx).ne'
  --> ne : ∀ x ∈ Icc 0 1, 1 ^ 2 - (t * √x) ^ 2 ≠ 0
  have i : IntervalIntegrable (fun x => 1 / (1 + -t ^ 2 * x) * (2 * √x)⁻¹) volume 0 1 := (sqrt_int zero_le_one).continuousOn_mul
    (.div (by fun_prop) (by fun_prop) fun x hx => (lin_pos t1 (by simpa using hx)).ne')
  rw [TT, neg_mul, ← intervalIntegral.integral_const_mul,
    intervalIntegral.integral_eq_sub_of_hasDerivAt_of_le (f := fun x => (log (1 + t * √x) - log (1 - t * √x)) / 2) zero_le_one
    (.div_const (.sub (.log (by fun_prop) fun x hx => (pm_ne (ne x hx)).1) (.log (by fun_prop) fun x hx => (pm_ne (ne x hx)).2)) _)
    (fun x hx => ((log_ratio (hasDerivAt_const x 1) ((hasDerivAt_sqrt hx.1.ne').const_mul t) (ne x (Ioo_subset_Icc_self hx))).div_const 2).congr_deriv
      (by rw [e x (Ioo_subset_Icc_self hx)]; ring)) (i.const_mul t), ph0, show AA m n γ - 2 * (m * n) = (γ + m + n) * (γ - m - n) by unfold AA; /-> ⊢ γ ^ 2 - m ^ 2 - n ^ 2 - 2 * (m * n) = (γ + m + n) * (γ - m - n) -/ ring]
  --> ⊢ (2 * log (Pm m n γ 0 + √(Yh (AA m n γ) (m * n) 0)) - log (2 * (γ + m + n) * (1 + m * 0) * (1 + n * 0)) - log (1 + m * n * 0 ^ 2 + √(Yh (AA m n γ) (m * n) 0)) + log ((γ + m + n) * (γ - m - n)) / 2) / √(Yh (AA m n γ) (m * n) 0) = -((log (1 + t * √1) - log (1 - t * √1)) / 2 - (log (1 + t * √0) - log (1 - t * √0)) / 2)
  simp [Pm, Yh, e1, e2, log_div, log_mul, p.ne', q.ne', g0.ne', one_add_one_eq_two]; /-> ⊢ 2 * log 2 - (log 2 + log (γ + m + n)) - log 2 + (log (γ + m + n) + log (γ - m - n)) / 2 = -((log (γ + m + n) - log (γ - m - n)) / 2) -/ ring

/-! ### The physical parameters -/

def mm (b p : ℝ) : ℝ := m0 b p / kk b p
def nn (b p g : ℝ) : ℝ := (g ^ 2 - kk b p) / kk b p
def gg (b p g : ℝ) : ℝ := gam b p g / kk b p
def nu (b p g : ℝ) : ℝ := gam b p g + m0 b p + (g ^ 2 - kk b p)
def cc (b p g : ℝ) : ℝ := mm b p * nn b p g + nu b p g * (kk b p - Q0 b p g / e1 b p g ^ 2) / kk b p ^ 2
def alu (b p g : ℝ) : ℝ := nu b p g * L1 b p g ^ 2 / e1 b p g ^ 4
def zz (b p g : ℝ) : ℝ := L0 b p g / (kk b p * L1 b p g)
def phn (b p g u : ℝ) : ℝ := ph3 (AA (mm b p) (nn b p g) (gg b p g)) (mm b p * nn b p g) (cc b p g) u - phm (mm b p) (nn b p g) (gg b p g) u

variable {b p g : ℝ}

lemma Reg.nu0 (h : Reg b p g) : 0 < nu b p g := by
  have := h.b0; have := h.g0; unfold nu gam Hy.m0 kk; /-> this✝ : 0 < b;  this : 0 < g  ⊢ 0 < 2 * (p + b) * g + (p ^ 2 - b ^ 2) / 2 + (g ^ 2 - (p ^ 2 + b ^ 2) / 2) -/ nlinarith [h.lo, h.bp]

lemma Reg.nm (h : Reg b p g) : Nm (mm b p) (nn b p g) (gg b p g) := by
  have k0 := h.k0; have g0 := h.g0; have b0 := h.b0
  --> k0 : 0 < kk b p;  g0 : 0 < g;  b0 : 0 < b
  refine ⟨div_nonneg h.m0.1 k0.le, (div_lt_one k0).2 h.m0.2, (lt_div_iff₀ k0).2 (by nlinarith), (div_pos h.nu0 k0).trans_eq (by unfold nu mm nn gg; ring), ?_⟩
  --> ⊢ 0 < gg b p g - mm b p - nn b p g
  rw [mm, nn, gg, ← sub_div, ← sub_div]; refine div_pos ?_ k0
  --> ⊢ 0 < gam b p g - Hy.m0 b p - (g ^ 2 - kk b p)
  unfold gam Hy.m0 kk; /-> ⊢ 0 < 2 * (p + b) * g - (p ^ 2 - b ^ 2) / 2 - (g ^ 2 - (p ^ 2 + b ^ 2) / 2) -/ nlinarith [h.hi, h.bp]

lemma Reg.alpha (h : Reg b p g) : 0 < alu b p g ∧ 0 < zz b p g ∧ 2 * cc b p g - AA (mm b p) (nn b p g) (gg b p g) = alu b p g / kk b p ^ 2 ∧
    cc b p g ^ 2 - (mm b p * nn b p g) ^ 2 = alu b p g / kk b p ^ 2 * (zz b p g ^ 2 - 1) := by
  have k0 := h.k0; have := h.nu0
  --> k0 : 0 < kk b p;  this : 0 < nu b p g
  obtain ⟨e, l0, l1, -⟩ := h.pos
  --> e : 0 < e1 b p g;  l0 : 0 < L0 b p g;  l1 : 0 < L1 b p g
  refine ⟨by unfold alu; positivity, by unfold zz; positivity, ?_, ?_⟩ <;> simp only [cc, AA, mm, nn, gg, alu, zz] <;> field_simp <;>
    simp only [nu, gam, Hy.m0, kk, Q0, e1, L0, L1] <;> ring

lemma Reg.phi_eq (h : Reg b p g) (hu : u ∈ Ioo (0 : ℝ) 1) : kk b p ^ 2 * phi b p g u = phn b p g u := by
  have k0 := h.k0; have ν0 := h.nu0; have e0 := h.pos.1; have u0 := hu.1; have hu' := Ioo_subset_Icc_self hu
  --> k0 : 0 < kk b p;  ν0 : 0 < nu b p g;  e0 : 0 < e1 b p g;  u0 : 0 < u;  hu' : u ∈ Icc 0 1
  have Y0 := h.nm.Y0 hu'; have N0 := h.Nh_pos hu'
  --> Y0 : 0 < Yh (AA (mm b p) (nn b p g) (gg b p g)) (mm b p * nn b p g) u;  N0 : 0 < Nh b p g u
  have eD : Dh b p g u = (kk b p ^ 2) ^ 2 * Yh (AA (mm b p) (nn b p g) (gg b p g)) (mm b p * nn b p g) u := by
    unfold Dh Yh AA mm nn gg; field_simp; /-> ⊢ (kk b p ^ 2 - Hy.m0 b p ^ 2 * u ^ 2) * (kk b p ^ 2 - u ^ 2 * (kk b p - g ^ 2) ^ 2) + kk b p ^ 2 * u ^ 2 * gam b p g ^ 2 = kk b p ^ 2 * (kk b p ^ 2 + u ^ 2 * (gam b p g ^ 2 - Hy.m0 b p ^ 2 - (g ^ 2 - kk b p) ^ 2)) + Hy.m0 b p ^ 2 * u ^ 4 * (g ^ 2 - kk b p) ^ 2 -/ ring
  have eP : Ph b p g u = 2 * e1 b p g ^ 2 * kk b p * N1 b p u * N2 b p g u - Qh b p g u * (N1 b p u * N2 b p g u + gam b p g * kk b p * u) := by
    unfold Ph Qh N1 N2 P0 P1 P2 Q0 e1 gam Hy.m0 kk; ring
  have key : ∀ y, y ^ 2 = Yh (AA (mm b p) (nn b p g) (gg b p g)) (mm b p * nn b p g) u → Ph b p g u + Qh b p g u * (kk b p ^ 2 * y) =
      e1 b p g ^ 2 * kk b p ^ 4 / (nu b p g * u) * ((1 + cc b p g * u ^ 2 + y) * (Pm (mm b p) (nn b p g) (gg b p g) u - y)) := fun y hy => by
    --> y : ℝ;  hy : y ^ 2 = Yh (AA (mm b p) (nn b p g) (gg b p g)) (mm b p * nn b p g) u
    --> ⊢ Ph b p g u + Qh b p g u * (kk b p ^ 2 * y) = e1 b p g ^ 2 * kk b p ^ 4 / (nu b p g * u) * ((1 + cc b p g * u ^ 2 + y) * (Pm (mm b p) (nn b p g) (gg b p g) u - y))
    rw [show ∀ A B : ℝ, (A + y) * (B - y) = A * B - y ^ 2 + y * (B - A) from fun _ _ => by ring, hy, eP]
    --> ⊢ 2 * e1 b p g ^ 2 * kk b p * N1 b p u * N2 b p g u - Qh b p g u * (N1 b p u * N2 b p g u + gam b p g * kk b p * u) + Qh b p g u * (kk b p ^ 2 * y) = … * ((1 + cc b p g * u ^ 2) * Pm (mm b p) (nn b p g) (gg b p g) u - Yh (AA (mm b p) (nn b p g) (gg b p g)) (mm b p * nn b p g) u + y * (Pm (mm b p) (nn b p g) (gg b p g) u - (1 + cc b p g * u ^ 2)))
    simp only [Qh, N1, N2, cc, Pm, Yh, AA, mm, nn, gg]; field_simp; unfold nu; ring
  have y2 := sq_sqrt Y0.le
  --> y2 : √(Yh (AA (mm b p) (nn b p g) (gg b p g)) (mm b p * nn b p g) u) ^ 2 = Yh (AA (mm b p) (nn b p g) (gg b p g)) (mm b p * nn b p g) u
  have k1 := key _ y2; have k2 := key _ ((neg_sq _).trans y2)
  --> k1 : Ph b p g u + Qh b p g u * (kk b p ^ 2 * √(Yh (AA (mm b p) (nn b p g) (gg b p g)) (mm b p * nn b p g) u)) = e1 b p g ^ 2 * kk b p ^ 4 / (nu b p g * u) * ((1 + cc b p g * u ^ 2 + √(Yh (AA (mm b p) (nn b p g) (gg b p g)) (mm b p * nn b p g) u)) * (Pm (mm b p) (nn b p g) (gg b p g) u - √(Yh (AA (mm b p) (nn b p g) (gg b p g)) (mm b p * nn b p g) u)))
  --> k2 : Ph b p g u + Qh b p g u * (kk b p ^ 2 * -√(Yh (AA (mm b p) (nn b p g) (gg b p g)) (mm b p * nn b p g) u)) = e1 b p g ^ 2 * kk b p ^ 4 / (nu b p g * u) * ((1 + cc b p g * u ^ 2 + -√(Yh (AA (mm b p) (nn b p g) (gg b p g)) (mm b p * nn b p g) u)) * (Pm (mm b p) (nn b p g) (gg b p g) u - -√(Yh (AA (mm b p) (nn b p g) (gg b p g)) (mm b p * nn b p g) u)))
  have ni := norm_id b p g u
  --> ni : Ph b p g u ^ 2 - Qh b p g u ^ 2 * Dh b p g u = u * Nh b p g u
  rw [phi, lh, sub_sub, add_comm (log _), ← log_mul u0.ne' N0.ne', eD, sqrt_mul (by positivity), sqrt_sq (by positivity), phn, ph3, phm, LL, LL]
  rw [eD, ← y2] at ni
  --> ni : Ph b p g u ^ 2 - Qh b p g u ^ 2 * ((kk b p ^ 2) ^ 2 * √(Yh (AA (mm b p) (nn b p g) (gg b p g)) (mm b p * nn b p g) u) ^ 2) = u * Nh b p g u
  --> ⊢ (long)
  generalize √(Yh (AA (mm b p) (nn b p g) (gg b p g)) (mm b p * nn b p g) u) = y at *
  --> y : ℝ;  y2 : y ^ 2 = Yh (AA (mm b p) (nn b p g) (gg b p g)) (mm b p * nn b p g) u
  --> k1 : Ph b p g u + Qh b p g u * (kk b p ^ 2 * y) = … * ((1 + cc b p g * u ^ 2 + y) * (Pm (mm b p) (nn b p g) (gg b p g) u - y))
  --> k2 : Ph b p g u + Qh b p g u * (kk b p ^ 2 * -y) = … * ((1 + cc b p g * u ^ 2 + -y) * (Pm (mm b p) (nn b p g) (gg b p g) u - -y))
  --> ni : Ph b p g u ^ 2 - Qh b p g u ^ 2 * ((kk b p ^ 2) ^ 2 * y ^ 2) = u * Nh b p g u
  --> ⊢ kk b p ^ 2 * ((2 * log (Ph b p g u + Qh b p g u * (kk b p ^ 2 * y)) - log (u * Nh b p g u)) / (kk b p ^ 2 * y)) = (log (1 + cc b p g * u ^ 2 + y) - log (1 + cc b p g * u ^ 2 - y)) / y - (log (Pm (mm b p) (nn b p g) (gg b p g) u + y) - log (Pm (mm b p) (nn b p g) (gg b p g) u - y)) / y
  have e : u * Nh b p g u = (Ph b p g u + Qh b p g u * (kk b p ^ 2 * y)) * (Ph b p g u + Qh b p g u * (kk b p ^ 2 * -y)) := by rw [← ni]; /-> ⊢ Ph b p g u ^ 2 - Qh b p g u ^ 2 * ((kk b p ^ 2) ^ 2 * y ^ 2) = … -/ ring
  have ne := (mul_pos u0 N0).ne'
  --> ne : u * Nh b p g u ≠ 0
  rw [e, k1, k2, sub_neg_eq_add, ← sub_eq_add_neg] at ne ⊢
  --> ne : e1 b p g ^ 2 * kk b p ^ 4 / (nu b p g * u) * ((1 + cc b p g * u ^ 2 + y) * (Pm (mm b p) (nn b p g) (gg b p g) u - y)) * (e1 b p g ^ 2 * kk b p ^ 4 / (nu b p g * u) * ((1 + cc b p g * u ^ 2 - y) * (Pm (mm b p) (nn b p g) (gg b p g) u + y))) ≠ 0
  --> ⊢ (long)
  obtain ⟨n1, n2⟩ := mul_ne_zero_iff.1 ne
  --> n1 : e1 b p g ^ 2 * kk b p ^ 4 / (nu b p g * u) * ((1 + cc b p g * u ^ 2 + y) * (Pm (mm b p) (nn b p g) (gg b p g) u - y)) ≠ 0
  --> n2 : e1 b p g ^ 2 * kk b p ^ 4 / (nu b p g * u) * ((1 + cc b p g * u ^ 2 - y) * (Pm (mm b p) (nn b p g) (gg b p g) u + y)) ≠ 0
  --> ⊢ (long)
  obtain ⟨n3, n4⟩ := mul_ne_zero_iff.1 n1
  --> n3 : e1 b p g ^ 2 * kk b p ^ 4 / (nu b p g * u) ≠ 0
  --> n4 : (1 + cc b p g * u ^ 2 + y) * (Pm (mm b p) (nn b p g) (gg b p g) u - y) ≠ 0  ⊢ (long)
  have n5 := right_ne_zero_of_mul n2
  --> n5 : (1 + cc b p g * u ^ 2 - y) * (Pm (mm b p) (nn b p g) (gg b p g) u + y) ≠ 0  ⊢ (long)
  rw [log_mul n1 n2, log_mul n3 n4, log_mul n3 n5, log_mul (left_ne_zero_of_mul n4) (right_ne_zero_of_mul n4), log_mul (left_ne_zero_of_mul n5) (right_ne_zero_of_mul n5),
    ← mul_div_assoc, mul_div_mul_left _ _ (by positivity)]; ring

lemma Reg.FF_eq (h : Reg b p g) : kk b p ^ 2 * FF b p g = av (phn b p g) := by
  rw [← av_congr fun u => h.phi_eq, av, intervalIntegral.integral_const_mul, FF]

lemma Reg.ground' (h : Reg b p g) (hbp : b < p) (h0 : av (phn b p g) = 0) {l : ℝ} (l0 : 0 < l) :
    Ground (l * ((p + b) / 2)) (l * g) (-(l ^ 2 * kk b p) / 2) := by
  have H : Reg (l * b) (l * p) (l * g) := ⟨mul_pos l0 h.b0, by nlinarith, by nlinarith [h.lo], by nlinarith [h.hi]⟩
  have k : kk (l * b) (l * p) = l ^ 2 * kk b p := by unfold kk; /-> ⊢ ((l * p) ^ 2 + (l * b) ^ 2) / 2 = l ^ 2 * ((p ^ 2 + b ^ 2) / 2) -/ ring
  have e : Hy.m0 (l * b) (l * p) = l ^ 2 * Hy.m0 b p ∧ gam (l * b) (l * p) (l * g) = l ^ 2 * gam b p g ∧ e1 (l * b) (l * p) (l * g) = l ^ 2 * e1 b p g ∧
    Q0 (l * b) (l * p) (l * g) = l ^ 6 * Q0 b p g := by unfold Hy.m0 gam e1 Q0; refine ⟨?_, ?_, ?_, ?_⟩ <;> ring
  have k0 := h.k0; have e0 := h.pos.1
  --> k0 : 0 < kk b p;  e0 : 0 < e1 b p g
  have e : mm (l * b) (l * p) = mm b p ∧ nn (l * b) (l * p) (l * g) = nn b p g ∧ gg (l * b) (l * p) (l * g) = gg b p g ∧ cc (l * b) (l * p) (l * g) = cc b p g := by
    simp only [cc, mm, nn, gg, nu, e, k]; refine ⟨?_, ?_, ?_, ?_⟩ <;> field_simp
  have := H.ground (by gcongr) (mul_left_cancel₀ (pow_ne_zero 2 H.k0.ne') (by rw [H.FF_eq, mul_zero, ← h0]; unfold phn; /-> ⊢ (av fun u => ph3 (AA (mm (l * b) (l * p)) (nn (l * b) (l * p) (l * g)) (gg (l * b) (l * p) (l * g))) (mm (l * b) (l * p) * nn (l * b) (l * p) (l * g)) (cc (l * b) (l * p) (l * g)) u - phm (mm (l * b) (l * p)) (nn (l * b) (l * p) (l * g)) (gg (l * b) (l * p) (l * g)) u) = av fun u => ph3 (AA (mm b p) (nn b p g) (gg b p g)) (mm b p * nn b p g) (cc b p g) u - phm (mm b p) (nn b p g) (gg b p g) u -/ simp only [e]))
  --> this : Ground ((l * p + l * b) / 2) (l * g) (-kk (l * b) (l * p) / 2)
  rwa [k, ← mul_add, mul_div_assoc] at this

lemma sm_phi {U : Set ℝ} (o : IsOpen U) {b p g : ℝ → ℝ} (cb : ContDiff ℝ ⊤ b) (cp : ContDiff ℝ ⊤ p) (cg : ContDiff ℝ ⊤ g)
    (h : ∀ s ∈ U, Reg (b s) (p s) (g s)) : Sm U fun z => kk (b z.1) (p z.1) ^ 2 * phi (b z.1) (p z.1) (g z.1) z.2 := by
  refine ⟨o, fun z => kk (b z.1) (p z.1) ^ 2 / √(Dh (b z.1) (p z.1) (g z.1) z.2) * lh (b z.1) (p z.1) (g z.1) z.2,
    fun z => -(kk (b z.1) (p z.1) ^ 2 / √(Dh (b z.1) (p z.1) (g z.1) z.2)), fun z ⟨hs, hu⟩ => ?_⟩
  --> z : ℝ × ℝ;  x✝ : z ∈ U ×ˢ Icc 0 1;  hs : z.1 ∈ U;  hu : z.2 ∈ Icc 0 1  ⊢ (long)
  replace h := h _ hs
  --> h : Reg (b z.1) (p z.1) (g z.1)  ⊢ (long)
  have d : ContDiffAt ℝ ⊤ (fun z : ℝ × ℝ => √(Dh (b z.1) (p z.1) (g z.1) z.2)) z := .sqrt (by unfold Dh gam m0 kk; fun_prop) (h.D_pos hu).ne'
  have d2 := ContDiffAt.div (f := fun z : ℝ × ℝ => kk (b z.1) (p z.1) ^ 2) (by unfold kk; fun_prop) d (sqrt_pos.2 (h.D_pos hu)).ne'
  --> d2 : ContDiffAt ℝ ⊤ ((fun z => kk (b z.1) (p z.1) ^ 2) / fun z => √(Dh (b z.1) (p z.1) (g z.1) z.2)) z
  --> ⊢ (long)
  refine ⟨ContDiffAt.analyticAt (d2.mul ?_), d2.neg.analyticAt, fun _ => .of_forall fun z => by simp only [phi]; ring⟩
  --> ⊢ ContDiffAt ℝ ⊤ (fun z => lh (b z.1) (p z.1) (g z.1) z.2) z
  exact .sub (.mul contDiffAt_const (.log (.add (by unfold Ph P0 P1 P2 e1 kk; fun_prop) (.mul (by unfold Qh Q0 e1 kk; fun_prop) d)) (h.PQ_pos hu).ne'))
    (.log (by unfold Nh N1 N2 N3 L0 L1 m0 kk; fun_prop) (h.Nh_pos hu).ne')

lemma phn_cont {U : Set ℝ} (o : IsOpen U) {b p g : ℝ → ℝ} (cb : ContDiff ℝ ⊤ b) (cp : ContDiff ℝ ⊤ p) (cg : ContDiff ℝ ⊤ g)
    (h : ∀ s ∈ U, Reg (b s) (p s) (g s)) : ContinuousOn (fun s => av (phn (b s) (p s) (g s))) U :=
  ContinuousOn.congr (fun _ hs => ((sm_phi o cb cp cg h).deriv hs).continuousAt.continuousWithinAt) fun s hs => (av_congr fun _ => (h s hs).phi_eq).symm

end Hy
end
end

section

/-! ## Summing a holonomic series by binary splitting, in a form that the kernel runs quickly -/
namespace Hy

/-- A list of signed numbers. -/
inductive SL | nil | pos (m : ℕ) (t : SL) | neg (m : ℕ) (t : SL)
/-- A list of differences. -/
inductive DL | nil | cons (p n : ℕ) (t : DL)
compile_inductive% SL
compile_inductive% DL

def addP' (x : ℕ) (k : DL → DL) : DL → DL | .nil => .cons x 0 (k .nil) | .cons p n t => .cons (p + x) n (k t)
def addN' (x : ℕ) (k : DL → DL) : DL → DL | .nil => .cons 0 x (k .nil) | .cons p n t => .cons p (n + x) (k t)
@[implemented_by addP'] def addP (x : ℕ) (k : DL → DL) : DL → DL :=
  DL.rec (.cons x (nat_lit 0) (k .nil)) fun p n t _ => .cons (Nat.add p x) n (k t)
@[implemented_by addN'] def addN (x : ℕ) (k : DL → DL) : DL → DL :=
  DL.rec (.cons (nat_lit 0) x (k .nil)) fun p n t _ => .cons p (Nat.add n x) (k t)
def axP (a : ℕ) : SL → DL → DL :=
  SL.rec (fun d => d) (fun m _ => addP (Nat.mul a m)) (fun m _ => addN (Nat.mul a m))
def axN (a : ℕ) : SL → DL → DL :=
  SL.rec (fun d => d) (fun m _ => addN (Nat.mul a m)) (fun m _ => addP (Nat.mul a m))
def lin' : SL → List SL → DL
  | .pos m t, b :: B => axP m b (lin' t B) | .neg m t, b :: B => axN m b (lin' t B) | _, _ => .nil
@[implemented_by lin'] def lin : SL → List SL → DL :=
  SL.rec (fun _ => .nil) (fun m _ ih => List.rec .nil fun b B _ => axP m b (ih B))
    (fun m _ ih => List.rec .nil fun b B _ => axN m b (ih B))
def nrm : DL → SL :=
  DL.rec .nil fun p n _ ih => Bool.rec (.pos (Nat.sub p n) ih) (.neg (Nat.sub n p) ih) (Nat.ble p n)
def SL.smul (a : ℕ) : SL → SL := SL.rec .nil (fun m _ => .pos (Nat.mul a m)) (fun m _ => .neg (Nat.mul a m))
def SL.norm : SL → ℕ := SL.rec (nat_lit 0) (fun m _ ih => Nat.add m ih) (fun m _ ih => Nat.add m ih)
def mmul (A B : List SL) : List SL := List.rec [] (fun a _ ih => nrm (lin a B) :: ih) A
def mnorm : List SL → ℕ := List.rec 0 fun a _ ih => Bool.rec a.norm ih (Nat.ble a.norm ih)
def toSL : List ℤ → SL | [] => .nil | .ofNat m :: t => .pos m (toSL t) | .negSucc m :: t => .neg (m + 1) (toSL t)
def SL.toList : SL → List ℤ | .nil => [] | .pos m t => m :: t.toList | .neg m t => -m :: t.toList
def dot2' : SL → SL → ℕ → ℕ → ℤ
  | .pos a s, .pos b t, p, n | .neg a s, .neg b t, p, n => dot2' s t (p + a * b) n
  | .pos a s, .neg b t, p, n | .neg a s, .pos b t, p, n => dot2' s t p (n + a * b)
  | _, _, p, n => Int.subNatNat p n
@[implemented_by dot2'] def dot2 : SL → SL → ℕ → ℕ → ℤ :=
  SL.rec (fun _ => Int.subNatNat)
    (fun a _ k => SL.rec Int.subNatNat (fun b t _ p => k t (Nat.add p (Nat.mul a b))) fun b t _ p n => k t p (Nat.add n (Nat.mul a b)))
    (fun a _ k => SL.rec Int.subNatNat (fun b t _ p n => k t p (Nat.add n (Nat.mul a b))) fun b t _ p => k t (Nat.add p (Nat.mul a b)))
lemma dot2_def (r z p n) : dot2 r z p n = dot2' r z p n := by
  induction r generalizing z p n with
  --> ⊢ dot2 SL.nil z p n = dot2' SL.nil z p n
  | nil => rfl
  | pos m t ih | neg m t ih => cases z; exacts [rfl, ih _ _ _, ih _ _ _]

section Ring
variable {R : Type} [CommRing R]

def SL.dot : SL → (ℕ → R) → R
  | .nil, _ => 0 | .pos m t, z => m * z 0 + t.dot (fun i => z (i + 1)) | .neg m t, z => -m * z 0 + t.dot (fun i => z (i + 1))
def DL.dot : DL → (ℕ → R) → R | .nil, _ => 0 | .cons p n t, z => (p - n) * z 0 + t.dot (fun i => z (i + 1))
def act (A : List SL) (z : ℕ → R) (i : ℕ) : R := (A.getD i .nil).dot z

lemma ax_dot (a : ℕ) (r : SL) (d : DL) (z : ℕ → R) :
    (axP a r d).dot z = a * r.dot z + d.dot z ∧ (axN a r d).dot z = -a * r.dot z + d.dot z := by
  induction r generalizing d z with
  --> ⊢ (axP a SL.nil d).dot z = ↑a * SL.nil.dot z + d.dot z ∧ (axN a SL.nil d).dot z = -↑a * SL.nil.dot z + d.dot z
  | nil => simp [axP, axN, SL.dot]
  | pos m t ih | neg m t ih =>
    have e : (∀ x k d, addP x k d = addP' x k d) ∧ ∀ x k d, addN x k d = addN' x k d := by constructor <;> intro x k d <;> cases d <;> rfl
    have e2 : axP a (.pos m t) = addP (a * m) (axP a t) ∧ axP a (.neg m t) = addN (a * m) (axP a t) ∧
      axN a (.pos m t) = addN (a * m) (axN a t) ∧ axN a (.neg m t) = addP (a * m) (axN a t) := ⟨rfl, rfl, rfl, rfl⟩
    cases d <;> simp only [e, e2, addP', addN', DL.dot, SL.dot, ih] <;> push_cast <;> constructor <;> ring

lemma SL.dot_zero (r : SL) : r.dot (fun _ => (0 : R)) = 0 := by induction r <;> simp_all [SL.dot]
lemma SL.dot_add (r : SL) (z w : ℕ → R) : r.dot (fun i => z i + w i) = r.dot z + r.dot w := by
  induction r generalizing z w <;> simp_all [SL.dot] <;> ring
lemma SL.dot_mul (r : SL) (c : R) (z : ℕ → R) : r.dot (fun i => c * z i) = c * r.dot z := by
  induction r generalizing z <;> simp_all [SL.dot] <;> ring
lemma act_add (A) (z w : ℕ → R) (i) : act A (fun i => z i + w i) i = act A z i + act A w i := SL.dot_add _ _ _
lemma act_mul (A) (c : R) (z : ℕ → R) (i) : act A (fun i => c * z i) i = c * act A z i := SL.dot_mul _ _ _
lemma act_sub (A) (z w : ℕ → R) (i) : act A (fun i => z i - w i) i = act A z i - act A w i := by
  rw [eq_sub_iff_add_eq, ← act_add]; /-> ⊢ act A (fun i => z i - w i + w i) i = act A z i -/ simp
@[simp] lemma act_nil (z : ℕ → R) : act [] z = fun _ => 0 := by ext; /-> x✝ : ℕ  ⊢ act [] z x✝ = 0 -/ simp [act, SL.dot]
@[simp] lemma act_zero (a A) (z : ℕ → R) : act (a :: A) z 0 = a.dot z := rfl
@[simp] lemma act_succ (a A) (z : ℕ → R) (i) : act (a :: A) z (i + 1) = act A z i := rfl

lemma lin_dot (r : SL) (B : List SL) (z : ℕ → R) : (lin r B).dot z = r.dot (act B z) := by
  induction r generalizing B with
  --> ⊢ (lin SL.nil B).dot z = SL.nil.dot (act B z)
  | nil => rfl
  --> m : ℕ;  t : SL;  ih : ∀ (B : List SL), (lin t B).dot z = t.dot (act B z)
  --> ⊢ (lin (SL.pos m t) B).dot z = (SL.pos m t).dot (act B z)
  | pos m t ih => cases B with
    --> ⊢ (lin (SL.pos m t) []).dot z = (SL.pos m t).dot (act [] z)
    | nil => rw [act_nil, SL.dot_zero]; /-> ⊢ (lin (SL.pos m t) []).dot z = 0 -/ rfl
    --> b : SL  ⊢ (lin (SL.pos m t) (b :: B)).dot z = (SL.pos m t).dot (act (b :: B) z)
    | cons b B => exact (ax_dot m b (lin t B) z).1.trans (by rw [ih]; /-> ⊢ ↑m * b.dot z + t.dot (act B z) = (SL.pos m t).dot (act (b :: B) z) -/ rfl)
  --> m : ℕ;  t : SL;  ih : ∀ (B : List SL), (lin t B).dot z = t.dot (act B z)
  --> ⊢ (lin (SL.neg m t) B).dot z = (SL.neg m t).dot (act B z)
  | neg m t ih => cases B with
    --> ⊢ (lin (SL.neg m t) []).dot z = (SL.neg m t).dot (act [] z)
    | nil => rw [act_nil, SL.dot_zero]; /-> ⊢ (lin (SL.neg m t) []).dot z = 0 -/ rfl
    --> b : SL  ⊢ (lin (SL.neg m t) (b :: B)).dot z = (SL.neg m t).dot (act (b :: B) z)
    | cons b B => exact (ax_dot m b (lin t B) z).2.trans (by rw [ih]; /-> ⊢ -↑m * b.dot z + t.dot (act B z) = (SL.neg m t).dot (act (b :: B) z) -/ rfl)

lemma nrm_dot (d : DL) (z : ℕ → R) : (nrm d).dot z = d.dot z := by
  induction d generalizing z with
  --> ⊢ (nrm DL.nil).dot z = DL.nil.dot z
  | nil => rfl
  | cons p n t ih =>
    --> p n : ℕ;  t : DL;  ih : ∀ (z : ℕ → R), (nrm t).dot z = t.dot z
    --> ⊢ (nrm (DL.cons p n t)).dot z = (DL.cons p n t).dot z
    change SL.dot (Bool.rec (.pos (p - n) (nrm t)) (.neg (n - p) (nrm t)) (Nat.ble p n)) z = _
    --> ⊢ (Bool.rec (SL.pos (p - n) (nrm t)) (SL.neg (n - p) (nrm t)) (p.ble n)).dot z = (DL.cons p n t).dot z
    cases h : Nat.ble p n
    --> h : p.ble n = false
    --> ⊢ (Bool.rec (SL.pos (p - n) (nrm t)) (SL.neg (n - p) (nrm t)) false).dot z = (DL.cons p n t).dot z
    · have : n ≤ p := by rw [← Bool.not_eq_true, Nat.ble_eq] at h; /-> h : ¬p ≤ n -/ omega
      simp [SL.dot, DL.dot, ih, this]
    --> h : p.ble n = true
    --> ⊢ (Bool.rec (SL.pos (p - n) (nrm t)) (SL.neg (n - p) (nrm t)) true).dot z = (DL.cons p n t).dot z
    · simp [SL.dot, DL.dot, ih, Nat.le_of_ble_eq_true h]

lemma smul_dot (a : ℕ) (r : SL) (z : ℕ → R) : (r.smul a).dot z = a * r.dot z := by
  induction r generalizing z <;> simp_all [SL.smul, SL.dot] <;> ring

lemma act_mmul (A B : List SL) (z : ℕ → R) : act (mmul A B) z = act A (act B z) := by
  ext i
  --> i : ℕ  ⊢ act (mmul A B) z i = act A (act B z) i
  induction A generalizing i with
  --> ⊢ act (mmul [] B) z i = act [] (act B z) i
  | nil => simp [mmul]
  --> a : SL;  ih : ∀ (i : ℕ), act (mmul A B) z i = act A (act B z) i
  --> ⊢ act (mmul (a :: A) B) z i = act (a :: A) (act B z) i
  | cons a A ih => cases i with
    --> ⊢ act (mmul (a :: A) B) z 0 = act (a :: A) (act B z) 0
    | zero => exact (nrm_dot _ _).trans (lin_dot _ _ _)
    --> ⊢ act (mmul (a :: A) B) z (i + 1) = act (a :: A) (act B z) (i + 1)
    | succ i => exact ih i

lemma act_cast (A : List SL) (z : ℕ → ℤ) (i) : ((act A z i : ℤ) : R) = act A (fun j => (z j : R)) i := by
  unfold act; generalize A.getD i .nil = r
  --> r : SL  ⊢ ↑(r.dot z) = r.dot fun j => ↑(z j)
  induction r generalizing z <;> simp_all [SL.dot]
end Ring

/-- `a A + b B P`. -/
def madd (a b : ℕ) (P : List SL) : List SL → List SL → List SL
  | x :: A, y :: B => nrm (axP a x (lin (y.smul b) P)) :: madd a b P A B
  | _, _ => []
def mlin (b : ℕ) : List SL → List SL → List SL
  | x :: A, y :: B => nrm (axP 1 x (axP b y .nil)) :: mlin b A B
  | _, _ => []

lemma madd_len (a b P) {A B : List SL} (h : A.length = B.length) : (madd a b P A B).length = A.length := by
  induction A generalizing B <;> cases B <;> simp_all [madd]
lemma act_madd {R : Type} [CommRing R] (a b P) {A B : List SL} (h : A.length = B.length) (z : ℕ → R) (i) :
    act (madd a b P A B) z i = a * act A z i + b * act B (act P z) i := by
  induction A generalizing B i <;> cases B <;> cases i <;> simp_all [madd, nrm_dot, ax_dot, lin_dot, smul_dot]
lemma act_mlin {R : Type} [CommRing R] (b) {A B : List SL} (h : A.length = B.length) (z : ℕ → R) (i) :
    act (mlin b A B) z i = act A z i + b * act B z i := by
  induction A generalizing B i <;> cases B <;> cases i <;> simp_all [mlin, nrm_dot, ax_dot, DL.dot]

lemma act_le (A : List SL) {z : ℕ → ℝ} {c : ℝ} (h : ∀ j, |z j| ≤ c) (i) : |act A z i| ≤ mnorm A * c := by
  have c0 := (abs_nonneg _).trans (h 0)
  --> c0 : 0 ≤ c
  have h1 : ∀ r : SL, |r.dot z| ≤ r.norm * c := fun r => by
    --> r : SL  ⊢ |r.dot z| ≤ ↑r.norm * c
    induction r generalizing z with
    --> ⊢ |SL.nil.dot z| ≤ ↑SL.nil.norm * c
    | nil => simp [SL.dot, SL.norm]
    | pos m t ih | neg m t ih =>
      change _ ≤ ((m + t.norm : ℕ) : ℝ) * c
      rw [SL.dot, Nat.cast_add, add_mul]
      refine (abs_add_le _ _).trans (add_le_add ?_ (ih fun j => h _))
      simp only [abs_mul, abs_neg, Nat.abs_cast]; gcongr; exact h 0
  refine (h1 _).trans ?_
  --> ⊢ ↑(A.getD i SL.nil).norm * c ≤ ↑(mnorm A) * c
  gcongr
  --> ⊢ (A.getD i SL.nil).norm ≤ mnorm A
  induction A generalizing i with
  --> ⊢ ([].getD i SL.nil).norm ≤ mnorm []
  | nil => exact le_rfl
  | cons a A ih =>
    --> a : SL;  ih : ∀ (i : ℕ), (A.getD i SL.nil).norm ≤ mnorm A
    --> ⊢ ((a :: A).getD i SL.nil).norm ≤ mnorm (a :: A)
    have : mnorm (a :: A) = max a.norm (mnorm A) := by
      change (Bool.rec a.norm (mnorm A) (Nat.ble a.norm (mnorm A)) : ℕ) = _
      --> ⊢ Bool.rec a.norm (mnorm A) (a.norm.ble (mnorm A)) = max a.norm (mnorm A)
      cases h : Nat.ble a.norm (mnorm A)
      --> h : a.norm.ble (mnorm A) = false  ⊢ Bool.rec a.norm (mnorm A) false = max a.norm (mnorm A)
      · rw [← Bool.not_eq_true, Nat.ble_eq] at h; simp; /-> h : ¬a.norm ≤ mnorm A  ⊢ mnorm A ≤ a.norm -/ omega
      --> h : a.norm.ble (mnorm A) = true  ⊢ Bool.rec a.norm (mnorm A) true = max a.norm (mnorm A)
      · simpa using h
    rw [this]; cases i
    --> ⊢ ((a :: A).getD 0 SL.nil).norm ≤ max a.norm (mnorm A)
    exacts [le_max_left _ _, le_max_of_le_right (ih _)]

def vec (l : List ℤ) (i : ℕ) : ℝ := l.getD i 0

lemma dot2_eq (r : SL) (l : List ℤ) (p n : ℕ) : (dot2 r (toSL l) p n : ℝ) = r.dot (vec l) + p - n := by
  rw [dot2_def]
  --> ⊢ ↑(dot2' r (toSL l) p n) = r.dot (vec l) + ↑p - ↑n
  induction l generalizing r p n with
  --> ⊢ ↑(dot2' r (toSL []) p n) = r.dot (vec []) + ↑p - ↑n
  | nil => rw [show vec [] = fun _ => 0 by ext; simp [vec], SL.dot_zero]; /-> ⊢ ↑(dot2' r (toSL []) p n) = 0 + ↑p - ↑n -/ cases r <;> simp [toSL, dot2']
  | cons a l ih =>
    --> a : ℤ;  ih : ∀ (r : SL) (p n : ℕ), ↑(dot2' r (toSL l) p n) = r.dot (vec l) + ↑p - ↑n
    --> ⊢ ↑(dot2' r (toSL (a :: l)) p n) = r.dot (vec (a :: l)) + ↑p - ↑n
    have e : (fun i => vec (a :: l) (i + 1)) = vec l := rfl
    cases r <;> cases a <;> simp only [toSL, dot2', SL.dot, ih, e] <;> simp [vec] <;> ring

/-- The recurrence `d td (n+1) z(n+1) = tn (U + n V) z(n)`, and the sums of `Ce z(n)` (even `n`) and `Co z(n)` (odd `n`). -/
structure Sys where
  (U V Ce Co : List SL) (d tn td : ℕ)

def Sys.ok (s : Sys) : Prop := s.U.length = s.V.length ∧ s.Co.length = s.Ce.length ∧ 0 < s.d ∧ 0 < s.td
instance (s : Sys) : Decidable s.ok := by unfold Sys.ok; /-> ⊢ Decidable (s.U.length = s.V.length ∧ s.Co.length = s.Ce.length ∧ 0 < s.d ∧ 0 < s.td) -/ infer_instance
def Sys.C (s : Sys) (n : ℕ) := if n % 2 = 0 then s.Ce else s.Co
noncomputable def Sys.z (s : Sys) (z0 : ℕ → ℝ) : ℕ → ℕ → ℝ
  | 0 => z0
  | n + 1 => fun i => s.tn * (act s.U (s.z z0 n) i + n * act s.V (s.z z0 n) i) / (s.d * s.td * (n + 1))
noncomputable def Sys.sum (s : Sys) (z0 : ℕ → ℝ) (n i : ℕ) : ℝ := ∑ m ∈ Finset.range n, act (s.C m) (s.z z0 m) i

structure Blk where
  (P S : List SL) (den tp : ℕ)

def Sys.one (s : Sys) (base i : ℕ) : Blk :=
  ⟨mlin (base + i) s.U s.V, (s.C i).map (SL.smul (s.d * s.td * (base + i + 1))), s.d * s.td * (base + i + 1), s.tn⟩
def comb : Blk → Blk → Blk
  | ⟨P1, S1, d1, t1⟩, ⟨P2, S2, d2, t2⟩ => ⟨mmul P2 P1, madd d2 t1 P1 S1 S2, Nat.mul d1 d2, Nat.mul t1 t2⟩
lemma comb_eq (a b : Blk) : comb a b = ⟨mmul b.P a.P, madd b.den a.tp a.P a.S b.S, a.den * b.den, a.tp * b.tp⟩ := rfl
def tree (leaf : ℕ → Blk) (K : ℕ) : ℕ → ℕ → Blk
  | 0, n => leaf n
  | d + 1, n => comb (tree leaf K d n) (tree leaf K d (n + K * 2 ^ d))

structure Good (s : Sys) (z0 : ℕ → ℝ) (b : Blk) (n k : ℕ) : Prop where
  len : b.S.length = s.Ce.length
  z : ∀ i, b.den * s.z z0 (n + k) i = b.tp * act b.P (s.z z0 n) i
  sum : ∀ i, b.den * (s.sum z0 (n + k) i - s.sum z0 n i) = act b.S (s.z z0 n) i

lemma act_smul {R : Type} [CommRing R] (a : ℕ) (A : List SL) (z : ℕ → R) (i) : act (A.map (SL.smul a)) z i = a * act A z i := by
  induction A generalizing i <;> cases i <;> simp_all [smul_dot]

variable {s : Sys} {z0 : ℕ → ℝ}

lemma one_len (h : s.ok) (base i) : (s.one base i).S.length = s.Ce.length := by
  simp only [Sys.one, Sys.C, List.length_map]; split_ifs; /-> h✝ : i % 2 = 0  ⊢ s.Ce.length = s.Ce.length -/ exacts [rfl, h.2.1]

lemma one_good (h : s.ok) {base : ℕ} (hb : 2 ∣ base) (i : ℕ) : Good s z0 (s.one base i) (base + i) 1 := by
  refine ⟨one_len h _ _, fun j => ?_, fun j => ?_⟩
  --> j : ℕ
  --> ⊢ ↑(s.one base i).den * s.z z0 (base + i + 1) j = ↑(s.one base i).tp * act (s.one base i).P (s.z z0 (base + i)) j
  · obtain ⟨h1, -, h3, h4⟩ := h
    --> h1 : s.U.length = s.V.length;  h3 : 0 < s.d;  h4 : 0 < s.td
    simp only [Sys.one, Sys.z, act_mlin _ h1]; push_cast; /-> ⊢ ↑s.d * ↑s.td * (↑base + ↑i + 1) * (↑s.tn * (act s.U (s.z z0 (base + i)) j + (↑base + ↑i) * act s.V (s.z z0 (base + i)) j) / (↑s.d * ↑s.td * (↑base + ↑i + 1))) = ↑s.tn * (act s.U (s.z z0 (base + i)) j + (↑base + ↑i) * act s.V (s.z z0 (base + i)) j) -/ field_simp
  --> j : ℕ
  --> ⊢ ↑(s.one base i).den * (s.sum z0 (base + i + 1) j - s.sum z0 (base + i) j) = act (s.one base i).S (s.z z0 (base + i)) j
  · simp only [Sys.one, Sys.sum, Finset.sum_range_succ, act_smul, add_sub_cancel_left, Sys.C, show (base + i) % 2 = i % 2 by omega]

lemma Good.comb {a b : Blk} {n k l : ℕ} (ha : Good s z0 a n k) (hb : Good s z0 b (n + k) l) : Good s z0 (comb a b) n (k + l) := by
  have e : ∀ A i, a.den * act A (s.z z0 (n + k)) i = a.tp * act A (act a.P (s.z z0 n)) i := fun A i => by
    --> A : List SL;  i : ℕ  ⊢ ↑a.den * act A (s.z z0 (n + k)) i = ↑a.tp * act A (act a.P (s.z z0 n)) i
    simp only [← act_mul A, ha.z]
  have l := ha.len.trans hb.len.symm
  --> hb : Good s z0 b (n + k) l✝;  l : a.S.length = b.S.length  ⊢ Good s z0 (Hy.comb a b) n (k + l✝)
  rw [comb_eq]
  --> ⊢ Good s z0 { P := mmul b.P a.P, S := madd b.den a.tp a.P a.S b.S, den := a.den * b.den, tp := a.tp * b.tp } n (k + l✝)
  refine ⟨(madd_len _ _ _ l).trans ha.len, fun i => ?_, fun i => ?_⟩
  --> i : ℕ
  --> ⊢ ↑….den * s.z z0 (n + (k + l✝)) i = ↑{ P := mmul b.P a.P, S := madd b.den a.tp a.P a.S b.S, den := a.den * b.den, tp := a.tp * b.tp }.tp * act { P := mmul b.P a.P, S := madd b.den a.tp a.P a.S b.S, den := a.den * b.den, tp := a.tp * b.tp }.P (s.z z0 n) i
  · simp only [act_mmul, Nat.cast_mul, ← add_assoc]; /-> ⊢ ↑a.den * ↑b.den * s.z z0 (n + k + l✝) i = ↑a.tp * ↑b.tp * act b.P (act a.P (s.z z0 n)) i -/ linear_combination a.den * hb.z i + b.tp * e b.P i
  --> i : ℕ
  --> ⊢ ↑….den * (s.sum z0 (n + (k + l✝)) i - s.sum z0 n i) = act { P := mmul b.P a.P, S := madd b.den a.tp a.P a.S b.S, den := a.den * b.den, tp := a.tp * b.tp }.S (s.z z0 n) i
  · simp only [act_madd _ _ _ l, Nat.cast_mul, ← add_assoc]; /-> ⊢ ↑a.den * ↑b.den * (s.sum z0 (n + k + l✝) i - s.sum z0 n i) = ↑b.den * act a.S (s.z z0 n) i + ↑a.tp * act b.S (act a.P (s.z z0 n)) i -/ linear_combination a.den * hb.sum i + b.den * ha.sum i + e b.S i

def LeafOK (s : Sys) (leaf : ℕ → Blk) (base K top : ℕ) : Prop := ∀ z0 n, K ∣ n → n ≤ top → Good s z0 (leaf n) (base + n) K

lemma tree_good {leaf base K top} (h : LeafOK s leaf base K top) (d n : ℕ) (h1 : K ∣ n) (h2 : n + K * 2 ^ d ≤ top) :
    Good s z0 (tree leaf K d n) (base + n) (K * 2 ^ d) := by
  induction d generalizing n with
  --> h2 : n + K * 2 ^ 0 ≤ top  ⊢ Good s z0 (tree leaf K 0 n) (base + n) (K * 2 ^ 0)
  | zero => simpa [tree] using h z0 n h1 (by omega)
  | succ d ih =>
    --> ih : ∀ (n : ℕ), K ∣ n → n + K * 2 ^ d ≤ top → Good s z0 (tree leaf K d n) (base + n) (K * 2 ^ d)
    --> h2 : n + K * 2 ^ (d + 1) ≤ top  ⊢ Good s z0 (tree leaf K (d + 1) n) (base + n) (K * 2 ^ (d + 1))
    rw [show K * 2 ^ (d + 1) = K * 2 ^ d + K * 2 ^ d by ring] at h2 ⊢
    --> h2 : n + (K * 2 ^ d + K * 2 ^ d) ≤ top
    --> ⊢ Good s z0 (tree leaf K (d + 1) n) (base + n) (K * 2 ^ d + K * 2 ^ d)
    exact (ih n h1 (by omega)).comb (by rw [add_assoc]; /-> ⊢ Good s z0 (tree leaf K d (n + K * 2 ^ d)) (base + (n + K * 2 ^ d)) (K * 2 ^ d) -/ exact ih _ (h1.add (dvd_mul_right _ _)) (by omega))

lemma leaf_one (s : Sys) (top : ℕ) (h : decide s.ok = true) : LeafOK s (s.one 0) 0 1 top :=
  fun _ n _ _ => one_good (of_decide_eq_true h) (dvd_zero _) n

/-! ### Many steps at once, as one packed polynomial in the index -/

def horner (n : ℕ) : List ℕ → ℕ := List.rec (nat_lit 0) fun c _ ih => Nat.add c (Nat.mul n ih)
@[simp] lemma horner_nil (n) : horner n [] = 0 := rfl
@[simp] lemma horner_cons (n c l) : horner n (c :: l) = c + n * horner n l := rfl

/-- Coefficients thirteen at a time, because a step of recursion costs the kernel more than arithmetic does. -/
inductive Wide | nil | one (c : ℕ) (t : Wide) | many (c0 c1 c2 c3 c4 c5 c6 c7 c8 c9 c10 c11 c12 : ℕ) (t : Wide)
compile_inductive% Wide
def toWide : List ℕ → Wide | c0 :: c1 :: c2 :: c3 :: c4 :: c5 :: c6 :: c7 :: c8 :: c9 :: c10 :: c11 :: c12 :: t => .many c0 c1 c2 c3 c4 c5 c6 c7 c8 c9 c10 c11 c12 (toWide t) | c :: t => .one c (toWide t) | [] => .nil
def hornerW (n : ℕ) : Wide → ℕ := Wide.rec (nat_lit 0) (fun c _ ih => Nat.add c (Nat.mul n ih)) fun c0 c1 c2 c3 c4 c5 c6 c7 c8 c9 c10 c11 c12 _ ih =>
  Nat.add c0 (Nat.mul n (Nat.add c1 (Nat.mul n (Nat.add c2 (Nat.mul n (Nat.add c3 (Nat.mul n (Nat.add c4 (Nat.mul n (Nat.add c5 (Nat.mul n (Nat.add c6 (Nat.mul n (Nat.add c7 (Nat.mul n (Nat.add c8 (Nat.mul n (Nat.add c9 (Nat.mul n (Nat.add c10 (Nat.mul n (Nat.add c11 (Nat.mul n (Nat.add c12 (Nat.mul n (ih))))))))))))))))))))))))))
lemma hornerW_eq (n l) : hornerW n (toWide l) = horner n l := by
  fun_induction toWide l with
  --> ⊢ hornerW n Wide.nil = horner n []
  | case3 => rfl
  | case1 _ _ _ _ _ _ _ _ _ _ _ _ _ _ ih | case2 _ _ _ ih => simp only [horner_cons, ← ih]; rfl

def slot (w X e : ℕ) : ℕ := (X >>> (w * e)) &&& (2 ^ w - 1)
lemma slot_horner (w n e : ℕ) (C : List ℕ) (h : ∀ f ≤ e, horner n (C.map (slot w · f)) < 2 ^ w) :
    slot w (horner n C) e = horner n (C.map (slot w · e)) := by
  have sp : ∀ C : List ℕ, horner n C = horner n (C.map (· % 2 ^ w)) + 2 ^ w * horner n (C.map (· / 2 ^ w)) := fun C => by
    --> h : ∀ f ≤ e, horner n (List.map (fun x => slot w x f) C✝) < 2 ^ w
    --> ⊢ horner n C = horner n (List.map (fun x => x % 2 ^ w) C) + 2 ^ w * horner n (List.map (fun x => x / 2 ^ w) C)
    induction C with
    --> h : ∀ f ≤ e, horner n (List.map (fun x => slot w x f) C) < 2 ^ w
    --> ⊢ horner n [] = horner n (List.map (fun x => x % 2 ^ w) []) + 2 ^ w * horner n (List.map (fun x => x / 2 ^ w) [])
    | nil => simp
    --> c : ℕ
    --> ih : horner n C = horner n (List.map (fun x => x % 2 ^ w) C) + 2 ^ w * horner n (List.map (fun x => x / 2 ^ w) C)
    --> ⊢ horner n (c :: C) = horner n (List.map (fun x => x % 2 ^ w) (c :: C)) + 2 ^ w * horner n (List.map (fun x => x / 2 ^ w) (c :: C))
    | cons c C ih => simp only [List.map_cons, horner_cons]; rw [ih]; /-> ⊢ c + n * (horner n (List.map (fun x => x % 2 ^ w) C) + 2 ^ w * horner n (List.map (fun x => x / 2 ^ w) C)) = c % 2 ^ w + n * horner n (List.map (fun x => x % 2 ^ w) C) + 2 ^ w * (c / 2 ^ w + n * horner n (List.map (fun x => x / 2 ^ w) C)) -/ nlinarith [Nat.mod_add_div c (2 ^ w)]
  have s0 : ∀ X, slot w X 0 = X % 2 ^ w := by simp [slot]
  have s1 : ∀ X e, slot w X (e + 1) = slot w (X / 2 ^ w) e := fun X e => by
    --> h : ∀ f ≤ e✝, horner n (List.map (fun x => slot w x f) C) < 2 ^ w;  X : ℕ
    --> ⊢ slot w X (e + 1) = slot w (X / 2 ^ w) e
    rw [slot, slot, ← Nat.shiftRight_eq_div_pow, ← Nat.shiftRight_add]; congr 2; /-> ⊢ w * (e + 1) = w + w * e -/ ring
  induction e generalizing C with
  | zero =>
    --> h : ∀ f ≤ 0, horner n (List.map (fun x => slot w x f) C) < 2 ^ w
    --> ⊢ slot w (horner n C) 0 = horner n (List.map (fun x => slot w x 0) C)
    have := h 0 le_rfl
    --> this : horner n (List.map (fun x => slot w x 0) C) < 2 ^ w
    simp only [s0] at this ⊢
    --> this : horner n (List.map (fun x => x % 2 ^ w) C) < 2 ^ w
    --> ⊢ horner n C % 2 ^ w = horner n (List.map (fun x => x % 2 ^ w) C)
    rw [sp C, Nat.add_mul_mod_self_left, Nat.mod_eq_of_lt this]
  | succ e ih =>
    --> ih : ∀ (C : List ℕ), (∀ f ≤ e, horner n (List.map (fun x => slot w x f) C) < 2 ^ w) → slot w (horner n C) e = horner n (List.map (fun x => slot w x e) C)
    --> h : ∀ f ≤ e + 1, horner n (List.map (fun x => slot w x f) C) < 2 ^ w
    --> ⊢ slot w (horner n C) (e + 1) = horner n (List.map (fun x => slot w x (e + 1)) C)
    have := h 0 (by omega)
    --> this : horner n (List.map (fun x => slot w x 0) C) < 2 ^ w
    simp only [s0] at this
    --> this : horner n (List.map (fun x => x % 2 ^ w) C) < 2 ^ w
    rw [s1, sp C, Nat.add_mul_div_left _ _ (by positivity), Nat.div_eq_of_lt this, zero_add, ih]
    --> ⊢ horner n (List.map (fun x => slot w x e) (List.map (fun x => x / 2 ^ w) C)) = …
    · simp [s1, Function.comp_def]
    --> ⊢ ∀ f ≤ e, horner n (List.map (fun x => slot w x f) (List.map (fun x => x / 2 ^ w) C)) < 2 ^ w
    · intro f hf; /-> f : ℕ;  hf : f ≤ e -/ simpa [s1, Function.comp_def] using h (f + 1) (by omega)

lemma horner_mono {n m : ℕ} (h : n ≤ m) (C) : horner n C ≤ horner m C := by
  induction C <;> simp; /-> tail_ih✝ : horner n tail✝ ≤ horner m tail✝  ⊢ n * horner n tail✝ ≤ m * horner m tail✝ -/ gcongr
lemma horner_congr {R : Type} [CommRing R] {n m : ℕ} (h : (n : R) = m) (C) : (horner n C : R) = horner m C := by
  induction C <;> simp_all

/-- An entry is slot `e`, of width `w`, in the value of the polynomial `C`, minus `c` times a common offset. -/
structure Ent where
  (w e c : ℕ) (C : List ℕ)
compile_inductive% Ent
def sgn (p n : ℕ) (t : SL) : SL := Bool.rec (.pos (Nat.sub p n) t) (.neg (Nat.sub n p) t) (Nat.ble p n)
def slot2 (w e X : ℕ) : ℕ := Nat.shiftRight (Nat.land X (Nat.sub (Nat.shiftLeft (nat_lit 1) (Nat.add (Nat.mul w e) w)) (nat_lit 1))) (Nat.mul w e)
lemma slot2_eq (w e X : ℕ) : slot2 w e X = slot w X e := by
  change (X &&& (1 <<< (w * e + w) - 1)) >>> (w * e) = _
  --> ⊢ (X &&& 1 <<< (w * e + w) - 1) >>> (w * e) = slot w X e
  exact Nat.eq_of_testBit_eq fun i => by simp [slot, Nat.one_shiftLeft]
def build (f : ℕ → ℕ → List ℕ → ℕ) (O : ℕ) : List (List Ent) → List SL :=
  List.rec [] fun r _ => List.cons (List.rec .nil (Ent.rec fun w e c C _ => sgn (f w e C) (Nat.mul c O)) r)
def mkRow (f : ℕ → ℕ → List ℕ → ℕ) (O : ℕ) : List Ent → DL | [] => .nil | x :: l => .cons (f x.w x.e x.C) (x.c * O) (mkRow f O l)
lemma build_eq (f O sh) : build f O sh = sh.map fun r => nrm (mkRow f O r) := by
  induction sh with
  --> ⊢ build f O [] = List.map (fun r => nrm (mkRow f O r)) []
  | nil => rfl
  | cons a l ih =>
    --> a : List Ent;  l : List (List Ent);  ih : build f O l = List.map (fun r => nrm (mkRow f O r)) l
    --> ⊢ build f O (a :: l) = List.map (fun r => nrm (mkRow f O r)) (a :: l)
    refine congrArg₂ List.cons ?_ ih
    --> ⊢ List.rec SL.nil (fun t => Ent.rec (motive := fun x => List Ent → SL → SL) (fun w e c C x => sgn (f w e C) (c.mul O)) t) a = (fun r => nrm (mkRow f O r)) a
    induction a with
    --> ⊢ List.rec SL.nil … [] = (fun r => nrm (mkRow f O r)) []
    | nil => rfl
    --> x : Ent
    --> ih : List.rec SL.nil (fun t => Ent.rec (motive := fun x => List Ent → SL → SL) (fun w e c C x => sgn (f w e C) (c.mul O)) t) a = (fun r => nrm (mkRow f O r)) a
    --> ⊢ List.rec SL.nil … (x :: a) = (fun r => nrm (mkRow f O r)) (x :: a)
    | cons x a ih => exact congrArg (sgn _ _) ih

structure Pack where
  (depth W top gf c B : ℕ) (D : List ℕ) (shP shS : List (List Ent))

def Pack.blk (p : Pack) (s : Sys) (f : ℕ → ℕ → List ℕ → ℕ) (n : ℕ) : Blk :=
  ⟨build f (horner n p.D) p.shP, build f (horner n p.D) p.shS, Nat.mul p.c (horner n p.D), Nat.pow s.tn (2 ^ p.depth)⟩
def Pack.leaf (p : Pack) (s : Sys) (n : ℕ) : Blk := p.blk s (fun w e C => slot2 w e (hornerW n (toWide C))) n
def digits (w e : ℕ) : List ℕ → List ℕ := List.rec [] fun X _ => List.cons (slot2 w e X)
lemma digits_eq (w e C) : digits w e C = C.map (slot w · e) := by
  induction C with
  --> ⊢ digits w e [] = List.map (fun x => slot w x e) []
  | nil => rfl
  --> a : ℕ;  l : List ℕ;  ih : digits w e l = List.map (fun x => slot w x e) l
  --> ⊢ digits w e (a :: l) = List.map (fun x => slot w x e) (a :: l)
  | cons a l ih => exact congrArg₂ List.cons (slot2_eq _ _ _) ih
def kron (W : ℕ) : List ℕ → ℕ := List.rec (nat_lit 0) fun c _ ih => Nat.add c (Nat.shiftLeft ih W)
lemma kron_eq (W C) : kron W C = horner (2 ^ W) C := by
  induction C with
  --> ⊢ kron W [] = horner (2 ^ W) []
  | nil => rfl
  --> a : ℕ;  l : List ℕ;  ih : kron W l = horner (2 ^ W) l  ⊢ kron W (a :: l) = horner (2 ^ W) (a :: l)
  | cons a l ih => change a + kron W l <<< W = _; rw [ih, Nat.shiftLeft_eq, mul_comm]; /-> ⊢ a + 2 ^ W * horner (2 ^ W) l = horner (2 ^ W) (a :: l) -/ rfl

def Sys.bound (s : Sys) (top : ℕ) : ℕ :=
  (s.tn + 1) * (mnorm s.U + top * mnorm s.V) + s.d * s.td * (top + 1) * (mnorm s.Ce + mnorm s.Co + 1)
def meq (A B : List SL) : Prop := A.map SL.toList = B.map SL.toList
instance (A B) : Decidable (meq A B) := by unfold meq; /-> ⊢ Decidable (List.map SL.toList A = List.map SL.toList B) -/ infer_instance

def fit (top w : ℕ) (C : List ℕ) : ℕ → Bool := Nat.rec true fun e ih => Nat.blt (horner top (digits w e C)) (2 ^ w) && ih
def Ent.fits (top : ℕ) : Ent → Bool | ⟨w, e, _, C⟩ => fit top w C (Nat.add e (nat_lit 1))
lemma fit_ok {top w C n} (h : fit top w C n = true) : ∀ e < n, horner top (C.map (slot w · e)) < 2 ^ w := by
  induction n with
  --> h : fit top w C 0 = true  ⊢ ∀ e < 0, horner top (List.map (fun x => slot w x e) C) < 2 ^ w
  | zero => simp
  | succ n ih =>
    --> ih : fit top w C n = true → ∀ e < n, horner top (List.map (fun x => slot w x e) C) < 2 ^ w
    --> h : fit top w C (n + 1) = true  ⊢ ∀ e < n + 1, horner top (List.map (fun x => slot w x e) C) < 2 ^ w
    obtain ⟨h1, h2⟩ := Bool.and_eq_true_iff.1 h
    --> h1 : (horner top (digits w n C)).blt (2 ^ w) = true
    --> h2 : Nat.rec true (fun e ih => (horner top (digits w e C)).blt (2 ^ w) && ih) n = true
    exact Nat.forall_lt_succ_right.2 ⟨ih h2, by simpa [digits_eq] using h1⟩

def Pack.check (p : Pack) (s : Sys) : Bool :=
  let T := tree (s.one (2 ^ p.W)) 1 p.depth 0
  let B := p.blk s (fun w e C => kron p.W (digits w e C)) (2 ^ p.W)
  decide (s.ok ∧ 0 < p.depth ∧ 0 < p.gf ∧ p.c * horner p.top p.D ≤ p.B ∧
    (∀ r ∈ p.shP ++ p.shS, ∀ x ∈ r, (2 ^ x.w ≤ p.B ∧ x.c * horner p.top p.D ≤ p.B) ∧ x.fits p.top = true) ∧
    (2 * s.bound (p.top + 2 ^ p.depth)) ^ 2 ^ p.depth + p.gf * p.B + p.top < 2 ^ p.W) &&
  decide (T.den = p.gf * B.den ∧ meq T.P (B.P.map (SL.smul p.gf)) ∧ meq T.S (B.S.map (SL.smul p.gf)))

lemma meq.act {R : Type} [CommRing R] {A B : List SL} (h : meq A B) (z : ℕ → R) (i) : act A z i = act B z i := by
  let f : List ℤ → (ℕ → R) → R := fun l => List.rec (fun _ => 0) (fun a _ ih z => a * z 0 + ih (fun i => z (i + 1))) l
  have e : ∀ (r : SL) (z : ℕ → R), r.dot z = f r.toList z := fun r => by
    --> r : SL  ⊢ ∀ (z : ℕ → R), r.dot z = f r.toList z
    induction r <;> simp_all [SL.dot, SL.toList, f]
  simp only [Hy.act, e]
  --> ⊢ f (A.getD i SL.nil).toList z = f (B.getD i SL.nil).toList z
  rw [← List.getD_map A _ SL.toList, ← List.getD_map B _ SL.toList, h]

lemma tree_len (h : s.ok) (base d i) : (tree (s.one base) 1 d i).S.length = s.Ce.length ∧ (tree (s.one base) 1 d i).tp = s.tn ^ 2 ^ d := by
  induction d generalizing i with
  --> ⊢ (tree (s.one base) 1 0 i).S.length = s.Ce.length ∧ (tree (s.one base) 1 0 i).tp = s.tn ^ 2 ^ 0
  | zero => exact ⟨one_len h _ _, by simp [tree, Sys.one]⟩
  --> ih : ∀ (i : ℕ), (tree (s.one base) 1 d i).S.length = s.Ce.length ∧ (tree (s.one base) 1 d i).tp = s.tn ^ 2 ^ d
  --> ⊢ (tree (s.one base) 1 (d + 1) i).S.length = s.Ce.length ∧ (tree (s.one base) 1 (d + 1) i).tp = s.tn ^ 2 ^ (d + 1)
  | succ d ih => simp only [tree, comb_eq]; rw [madd_len _ _ _ (by simp only [ih])]; simp only [ih, true_and]; /-> ⊢ s.tn ^ 2 ^ d * s.tn ^ 2 ^ d = s.tn ^ 2 ^ (d + 1) -/ ring

lemma tree_congr {R : Type} [CommRing R] (h : s.ok) {n m : ℕ} (e : (n : R) = m) (d i : ℕ) :
    ((tree (s.one n) 1 d i).den : R) = (tree (s.one m) 1 d i).den ∧ ∀ z : ℕ → R,
    act (tree (s.one n) 1 d i).P z = act (tree (s.one m) 1 d i).P z ∧ act (tree (s.one n) 1 d i).S z = act (tree (s.one m) 1 d i).S z := by
  induction d generalizing i with
  --> ⊢ ↑(tree (s.one n) 1 0 i).den = ↑(tree (s.one m) 1 0 i).den ∧ ∀ (z : ℕ → R), act (tree (s.one n) 1 0 i).P z = act (tree (s.one m) 1 0 i).P z ∧ act (tree (s.one n) 1 0 i).S z = act (tree (s.one m) 1 0 i).S z
  | zero => simp [tree, Sys.one, funext_iff, act_mlin _ h.1, act_smul, e]
  | succ d ih =>
    --> ih : ∀ (i : ℕ), ↑(tree (s.one n) 1 d i).den = ↑(tree (s.one m) 1 d i).den ∧ ∀ (z : ℕ → R), act (tree (s.one n) 1 d i).P z = act (tree (s.one m) 1 d i).P z ∧ act (tree (s.one n) 1 d i).S z = act (tree (s.one m) 1 d i).S z
    --> ⊢ ↑(tree (s.one n) 1 (d + 1) i).den = ↑(tree (s.one m) 1 (d + 1) i).den ∧ ∀ (z : ℕ → R), act (tree (s.one n) 1 (d + 1) i).P z = act (tree (s.one m) 1 (d + 1) i).P z ∧ act (tree (s.one n) 1 (d + 1) i).S z = act (tree (s.one m) 1 (d + 1) i).S z
    simp only [tree, comb_eq]
    refine ⟨by simp only [Nat.cast_mul, ih], fun z => ⟨by simp only [act_mmul, ih], funext fun j => ?_⟩⟩
    --> z : ℕ → R;  j : ℕ
    --> ⊢ act (madd (tree (s.one n) 1 d (i + 1 * 2 ^ d)).den (tree (s.one n) 1 d i).tp (tree (s.one n) 1 d i).P (tree (s.one n) 1 d i).S (tree (s.one n) 1 d (i + 1 * 2 ^ d)).S) z j = act (madd (tree (s.one m) 1 d (i + 1 * 2 ^ d)).den (tree (s.one m) 1 d i).tp (tree (s.one m) 1 d i).P (tree (s.one m) 1 d i).S (tree (s.one m) 1 d (i + 1 * 2 ^ d)).S) z j
    rw [act_madd _ _ _ (by simp only [tree_len h]), act_madd _ _ _ (by simp only [tree_len h])]
    --> ⊢ ↑… * act (tree (s.one n) 1 d i).S z j + ↑(tree (s.one n) 1 d i).tp * act … (act (tree (s.one n) 1 d i).P z) j = ↑… * act (tree (s.one m) 1 d i).S z j + ↑(tree (s.one m) 1 d i).tp * act … (act (tree (s.one m) 1 d i).P z) j
    simp only [ih, tree_len h]

lemma tree_bound (h : s.ok) {n top : ℕ} (d i : ℕ) (hi : n + i + 2 ^ d ≤ top) : ∃ β : ℝ, 2 * β = (2 * s.bound top) ^ 2 ^ d ∧
    (tree (s.one n) 1 d i).den ≤ β ∧ ∀ (z : ℕ → ℝ) (c : ℝ), (∀ j, |z j| ≤ c) → ∀ j, |act (tree (s.one n) 1 d i).P z j| ≤ β * c ∧
    |(tree (s.one n) 1 d i).tp * act (tree (s.one n) 1 d i).P z j| ≤ β * c ∧ |act (tree (s.one n) 1 d i).S z j| ≤ β * c := by
  induction d generalizing i with
  | zero =>
    --> hi : n + i + 2 ^ 0 ≤ top
    --> ⊢ ∃ β, 2 * β = (2 * ↑(s.bound top)) ^ 2 ^ 0 ∧ ↑(tree (s.one n) 1 0 i).den ≤ β ∧ ∀ (z : ℕ → ℝ) (c : ℝ), (∀ (j : ℕ), |z j| ≤ c) → ∀ (j : ℕ), |act (tree (s.one n) 1 0 i).P z j| ≤ β * c ∧ |↑(tree (s.one n) 1 0 i).tp * act (tree (s.one n) 1 0 i).P z j| ≤ β * c ∧ |act (tree (s.one n) 1 0 i).S z j| ≤ β * c
    have hi : n + i ≤ top := by omega
    refine ⟨s.bound top, by simp, Nat.cast_le.2 (le_add_left (le_mul_of_le_of_one_le (by simp only [tree, Sys.one]; gcongr) (by omega))), fun z c hz j => ?_⟩
    --> z : ℕ → ℝ;  c : ℝ;  hz : ∀ (j : ℕ), |z j| ≤ c;  j : ℕ
    --> ⊢ |act (tree (s.one n) 1 0 i).P z j| ≤ ↑(s.bound top) * c ∧ … ≤ ↑(s.bound top) * c ∧ |act (tree (s.one n) 1 0 i).S z j| ≤ ↑(s.bound top) * c
    have c0 := (abs_nonneg _).trans (hz 0)
    --> c0 : 0 ≤ c
    have b : |act (mlin (n + i) s.U s.V) z j| ≤ (mnorm s.U + top * mnorm s.V : ℕ) * c := by
      rw [act_mlin _ h.1, Nat.cast_add (mnorm _), add_mul, Nat.cast_mul, mul_assoc]
      --> ⊢ |act s.U z j + ↑(n + i) * act s.V z j| ≤ ↑(mnorm s.U) * c + ↑top * (↑(mnorm s.V) * c)
      refine (abs_add_le _ _).trans (add_le_add (act_le _ hz _) ?_)
      --> ⊢ |↑(n + i) * act s.V z j| ≤ ↑top * (↑(mnorm s.V) * c)
      rw [abs_mul, Nat.abs_cast]; gcongr; /-> ⊢ |act s.V z j| ≤ ↑(mnorm s.V) * c -/ exact act_le _ hz _
    simp only [tree, Sys.one, act_smul, abs_mul, Nat.abs_cast]
    --> ⊢ |act (mlin (n + i) s.U s.V) z j| ≤ ↑(s.bound top) * c ∧ ↑s.tn * |act (mlin (n + i) s.U s.V) z j| ≤ ↑(s.bound top) * c ∧ ↑(s.d * s.td * (n + i + 1)) * |act (s.C i) z j| ≤ ↑(s.bound top) * c
    refine ⟨b.trans ?_, (mul_le_mul_of_nonneg_left b (Nat.cast_nonneg _)).trans ?_, (mul_le_mul_of_nonneg_left (act_le _ hz _) (Nat.cast_nonneg _)).trans ?_⟩
    --> ⊢ ↑(mnorm s.U + top * mnorm s.V) * c ≤ ↑(s.bound top) * c
    · gcongr; /-> ⊢ mnorm s.U + top * mnorm s.V ≤ s.bound top -/ exact le_add_right (Nat.le_mul_of_pos_left _ (by omega))
    --> ⊢ ↑s.tn * (↑(mnorm s.U + top * mnorm s.V) * c) ≤ ↑(s.bound top) * c
    · rw [← mul_assoc, ← Nat.cast_mul]; gcongr; /-> ⊢ s.tn * (mnorm s.U + top * mnorm s.V) ≤ s.bound top -/ exact le_add_right (Nat.mul_le_mul_right _ (by omega))
    --> ⊢ ↑(s.d * s.td * (n + i + 1)) * (↑(mnorm (s.C i)) * c) ≤ ↑(s.bound top) * c
    · rw [← mul_assoc, ← Nat.cast_mul]; gcongr; refine le_add_left ?_; gcongr; unfold Sys.C; /-> ⊢ mnorm (if i % 2 = 0 then s.Ce else s.Co) ≤ mnorm s.Ce + mnorm s.Co + 1 -/ split_ifs <;> omega
  | succ d ih =>
    --> ih : ∀ (i : ℕ), n + i + 2 ^ d ≤ top → ∃ β, 2 * β = (2 * ↑(s.bound top)) ^ 2 ^ d ∧ ↑(tree (s.one n) 1 d i).den ≤ β ∧ ∀ (z : ℕ → ℝ) (c : ℝ), (∀ (j : ℕ), |z j| ≤ c) → ∀ (j : ℕ), |act (tree (s.one n) 1 d i).P z j| ≤ β * c ∧ |↑(tree (s.one n) 1 d i).tp * act (tree (s.one n) 1 d i).P z j| ≤ β * c ∧ |act (tree (s.one n) 1 d i).S z j| ≤ β * c
    --> hi : n + i + 2 ^ (d + 1) ≤ top
    --> ⊢ ∃ β, 2 * β = (2 * ↑(s.bound top)) ^ 2 ^ (d + 1) ∧ ↑(tree (s.one n) 1 (d + 1) i).den ≤ β ∧ ∀ (z : ℕ → ℝ) (c : ℝ), (∀ (j : ℕ), |z j| ≤ c) → ∀ (j : ℕ), |act (tree (s.one n) 1 (d + 1) i).P z j| ≤ β * c ∧ |↑(tree (s.one n) 1 (d + 1) i).tp * act (tree (s.one n) 1 (d + 1) i).P z j| ≤ β * c ∧ |act (tree (s.one n) 1 (d + 1) i).S z j| ≤ β * c
    obtain ⟨β, e, d1, b1⟩ := ih i (le_trans (by gcongr <;> omega) hi)
    --> β : ℝ;  e : 2 * β = (2 * ↑(s.bound top)) ^ 2 ^ d;  d1 : ↑(tree (s.one n) 1 d i).den ≤ β
    --> b1 : ∀ (z : ℕ → ℝ) (c : ℝ), (∀ (j : ℕ), |z j| ≤ c) → ∀ (j : ℕ), |act (tree (s.one n) 1 d i).P z j| ≤ β * c ∧ |↑(tree (s.one n) 1 d i).tp * act (tree (s.one n) 1 d i).P z j| ≤ β * c ∧ |act (tree (s.one n) 1 d i).S z j| ≤ β * c
    obtain ⟨β', e', d2, b2⟩ := ih (i + 1 * 2 ^ d) (by omega)
    --> β' : ℝ;  e' : 2 * β' = (2 * ↑(s.bound top)) ^ 2 ^ d
    --> d2 : ↑(tree (s.one n) 1 d (i + 1 * 2 ^ d)).den ≤ β'
    --> b2 : ∀ (z : ℕ → ℝ) (c : ℝ), (∀ (j : ℕ), |z j| ≤ c) → ∀ (j : ℕ), |act (tree (s.one n) 1 d (i + 1 * 2 ^ d)).P z j| ≤ β' * c ∧ |↑(tree (s.one n) 1 d (i + 1 * 2 ^ d)).tp * act (tree (s.one n) 1 d (i + 1 * 2 ^ d)).P z j| ≤ β' * c ∧ |act (tree (s.one n) 1 d (i + 1 * 2 ^ d)).S z j| ≤ β' * c
    obtain rfl : β = β' := by linarith
    have l := (tree_len h n d i).1.trans (tree_len h n d (i + 1 * 2 ^ d)).1.symm
    --> l : (tree (s.one n) 1 d i).S.length = (tree (s.one n) 1 d (i + 1 * 2 ^ d)).S.length
    simp only [tree, comb_eq]
    generalize tree (s.one n) 1 d i = A at *
    --> A : Blk;  d1 : ↑A.den ≤ β
    --> b1 : ∀ (z : ℕ → ℝ) (c : ℝ), (∀ (j : ℕ), |z j| ≤ c) → ∀ (j : ℕ), |act A.P z j| ≤ β * c ∧ |↑A.tp * act A.P z j| ≤ β * c ∧ |act A.S z j| ≤ β * c
    --> l : A.S.length = (tree (s.one n) 1 d (i + 1 * 2 ^ d)).S.length  ⊢ (long)
    generalize tree (s.one n) 1 d (i + 1 * 2 ^ d) = B at *
    --> B : Blk;  d2 : ↑B.den ≤ β
    --> b2 : ∀ (z : ℕ → ℝ) (c : ℝ), (∀ (j : ℕ), |z j| ≤ c) → ∀ (j : ℕ), |act B.P z j| ≤ β * c ∧ |↑B.tp * act B.P z j| ≤ β * c ∧ |act B.S z j| ≤ β * c
    --> l : A.S.length = B.S.length
    --> ⊢ ∃ β, … ∧ ↑(A.den * B.den) ≤ β ∧ ∀ (z : ℕ → ℝ) (c : ℝ), (∀ (j : ℕ), |z j| ≤ c) → ∀ (j : ℕ), |act (mmul B.P A.P) z j| ≤ β * c ∧ |↑(A.tp * B.tp) * act (mmul B.P A.P) z j| ≤ β * c ∧ |act (madd B.den A.tp A.P A.S B.S) z j| ≤ β * c
    have β0 : 0 ≤ β := (Nat.cast_nonneg _).trans d1
    refine ⟨2 * (β * β), by rw [pow_succ 2, pow_mul, ← e]; ring, ?_, fun z c hz j => ?_⟩
    --> ⊢ ↑(A.den * B.den) ≤ 2 * (β * β)
    · push_cast; /-> ⊢ ↑A.den * ↑B.den ≤ 2 * (β * β) -/ nlinarith [mul_le_mul d1 d2 (Nat.cast_nonneg _) β0]
    --> z : ℕ → ℝ;  c : ℝ;  hz : ∀ (j : ℕ), |z j| ≤ c;  j : ℕ
    --> ⊢ |act (mmul B.P A.P) z j| ≤ 2 * (β * β) * c ∧ … ≤ 2 * (β * β) * c ∧ … ≤ 2 * (β * β) * c
    have c0 := (abs_nonneg _).trans (hz 0)
    --> c0 : 0 ≤ c
    have p : 0 ≤ β * (β * c) := by positivity
    have x1 := (b2 _ _ (fun j => (b1 z c hz j).1) j).1
    --> x1 : |act B.P (act A.P z) j| ≤ β * (β * c)
    have x2 := (b2 _ _ (fun j => (b1 z c hz j).2.1) j).2
    --> x2 : |↑B.tp * act B.P (fun j => ↑A.tp * act A.P z j) j| ≤ β * (β * c) ∧ |act B.S (fun j => ↑A.tp * act A.P z j) j| ≤ β * (β * c)
    simp only [act_mul] at x2
    --> x2 : |↑B.tp * (↑A.tp * act B.P (act A.P z) j)| ≤ β * (β * c) ∧ |↑A.tp * act B.S (act A.P z) j| ≤ β * (β * c)
    rw [act_mmul, act_madd _ _ _ l, Nat.cast_mul, mul_comm (A.tp : ℝ) B.tp, mul_assoc (B.tp : ℝ)]
    --> ⊢ |act B.P (act A.P z) j| ≤ 2 * (β * β) * c ∧ |↑B.tp * (↑A.tp * act B.P (act A.P z) j)| ≤ 2 * (β * β) * c ∧ |↑B.den * act A.S z j + ↑A.tp * act B.S (act A.P z) j| ≤ 2 * (β * β) * c
    refine ⟨by linarith, by linarith, (abs_add_le _ _).trans ?_⟩
    --> ⊢ |↑B.den * act A.S z j| + |↑A.tp * act B.S (act A.P z) j| ≤ 2 * (β * β) * c
    rw [abs_mul, Nat.abs_cast]
    --> ⊢ ↑B.den * |act A.S z j| + |↑A.tp * act B.S (act A.P z) j| ≤ 2 * (β * β) * c
    linarith [mul_le_mul d2 (b1 z c hz j).2.2 (abs_nonneg _) β0]

lemma dot_basis (r : SL) : ∃ N, ∀ M ≥ N, ∀ z : ℕ → ℝ, r.dot z = ∑ j ∈ Finset.range M, r.dot (fun i => if i = j then (1 : ℝ) else 0) * z j := by
  induction r with
  --> ⊢ ∃ N, ∀ M ≥ N, ∀ (z : ℕ → ℝ), SL.nil.dot z = ∑ j ∈ Finset.range M, (SL.nil.dot fun i => if i = j then 1 else 0) * z j
  | nil => simp [SL.dot]
  | pos m t ih | neg m t ih =>
    obtain ⟨N, h⟩ := ih
    refine ⟨N + 1, fun M hM z => ?_⟩
    obtain ⟨M, rfl⟩ : ∃ K, M = K + 1 := ⟨M - 1, by omega⟩
    rw [Finset.sum_range_succ', SL.dot, h M (by omega)]; simp [SL.dot, SL.dot_zero, add_comm]

lemma build_entry (sh : List (List Ent)) (i j : ℕ) : (∀ f O, act (build f O sh) (fun i => if i = j then (1 : ℤ) else 0) i = 0) ∨
    ∃ r ∈ sh, ∃ x ∈ r, ∀ f O, act (build f O sh) (fun i => if i = j then (1 : ℤ) else 0) i = f x.w x.e x.C - (x.c * O : ℕ) := by
  have key : ∀ (l : List Ent) (j : ℕ), (∀ f O, (mkRow f O l).dot (fun i => if i = j then (1 : ℤ) else 0) = 0) ∨
      ∃ x ∈ l, ∀ f O, (mkRow f O l).dot (fun i => if i = j then (1 : ℤ) else 0) = f x.w x.e x.C - (x.c * O : ℕ) := fun l => by
    --> l : List Ent
    --> ⊢ ∀ (j : ℕ), (∀ (f : ℕ → ℕ → List ℕ → ℕ) (O : ℕ), ((mkRow f O l).dot fun i => if i = j then 1 else 0) = 0) ∨ ∃ x ∈ l, ∀ (f : ℕ → ℕ → List ℕ → ℕ) (O : ℕ), ((mkRow f O l).dot fun i => if i = j then 1 else 0) = ↑(f x.w x.e x.C) - ↑(x.c * O)
    induction l with
    --> ⊢ ∀ (j : ℕ), (∀ (f : ℕ → ℕ → List ℕ → ℕ) (O : ℕ), ((mkRow f O []).dot fun i => if i = j then 1 else 0) = 0) ∨ ∃ x ∈ [], ∀ (f : ℕ → ℕ → List ℕ → ℕ) (O : ℕ), ((mkRow f O []).dot fun i => if i = j then 1 else 0) = ↑(f x.w x.e x.C) - ↑(x.c * O)
    | nil => exact fun _ => .inl fun _ _ => rfl
    | cons a l ih =>
      --> a : Ent
      --> ih : ∀ (j : ℕ), (∀ (f : ℕ → ℕ → List ℕ → ℕ) (O : ℕ), ((mkRow f O l).dot fun i => if i = j then 1 else 0) = 0) ∨ ∃ x ∈ l, ∀ (f : ℕ → ℕ → List ℕ → ℕ) (O : ℕ), ((mkRow f O l).dot fun i => if i = j then 1 else 0) = ↑(f x.w x.e x.C) - ↑(x.c * O)
      --> ⊢ ∀ (j : ℕ), (∀ (f : ℕ → ℕ → List ℕ → ℕ) (O : ℕ), ((mkRow f O (a :: l)).dot fun i => if i = j then 1 else 0) = 0) ∨ ∃ x ∈ a :: l, ∀ (f : ℕ → ℕ → List ℕ → ℕ) (O : ℕ), ((mkRow f O (a :: l)).dot fun i => if i = j then 1 else 0) = ↑(f x.w x.e x.C) - ↑(x.c * O)
      rintro (_ | j)
      --> ⊢ (∀ (f : ℕ → ℕ → List ℕ → ℕ) (O : ℕ), ((mkRow f O (a :: l)).dot fun i => if i = 0 then 1 else 0) = 0) ∨ ∃ x ∈ a :: l, ∀ (f : ℕ → ℕ → List ℕ → ℕ) (O : ℕ), ((mkRow f O (a :: l)).dot fun i => if i = 0 then 1 else 0) = ↑(f x.w x.e x.C) - ↑(x.c * O)
      · exact .inr ⟨a, by simp, fun f O => by rw [mkRow, DL.dot]; /-> f : ℕ → ℕ → List ℕ → ℕ;  O : ℕ  ⊢ (((↑(f a.w a.e a.C) - ↑(a.c * O)) * if 0 = 0 then 1 else 0) + (mkRow f O l).dot fun i => if i + 1 = 0 then 1 else 0) = ↑(f a.w a.e a.C) - ↑(a.c * O) -/ simp [← nrm_dot, SL.dot_zero]⟩
      --> ⊢ (∀ (f : ℕ → ℕ → List ℕ → ℕ) (O : ℕ), ((mkRow f O (a :: l)).dot fun i => if i = j + 1 then 1 else 0) = 0) ∨ ∃ x ∈ a :: l, ∀ (f : ℕ → ℕ → List ℕ → ℕ) (O : ℕ), ((mkRow f O (a :: l)).dot fun i => if i = j + 1 then 1 else 0) = ↑(f x.w x.e x.C) - ↑(x.c * O)
      · rcases ih j with h | ⟨x, hx, h⟩
        --> h : ∀ (f : ℕ → ℕ → List ℕ → ℕ) (O : ℕ), ((mkRow f O l).dot fun i => if i = j then 1 else 0) = 0
        exacts [.inl (by simpa [mkRow, DL.dot] using h), .inr ⟨x, by simp [hx], by simpa [mkRow, DL.dot] using h⟩]
  simp only [build_eq]
  --> ⊢ (∀ (f : ℕ → ℕ → List ℕ → ℕ) (O : ℕ), act (List.map (fun r => nrm (mkRow f O r)) sh) (fun i => if i = j then 1 else 0) i = 0) ∨ ∃ r ∈ sh, ∃ x ∈ r, ∀ (f : ℕ → ℕ → List ℕ → ℕ) (O : ℕ), act (List.map (fun r => nrm (mkRow f O r)) sh) (fun i => if i = j then 1 else 0) i = ↑(f x.w x.e x.C) - ↑(x.c * O)
  by_cases hi : i < sh.length
  --> hi : i < sh.length
  · rcases key sh[i] j with h | ⟨x, hx, h⟩
    --> h : ∀ (f : ℕ → ℕ → List ℕ → ℕ) (O : ℕ), ((mkRow f O sh[i]).dot fun i => if i = j then 1 else 0) = 0
    exacts [.inl (by simp [act, hi, nrm_dot, h]), .inr ⟨sh[i], by simp, x, hx, by simp [act, hi, nrm_dot, h]⟩]
  --> hi : ¬i < sh.length
  · left; /-> ⊢ ∀ (f : ℕ → ℕ → List ℕ → ℕ) (O : ℕ), … -/ simp [act, hi, SL.dot]

theorem leaf_pack (p : Pack) (s : Sys) (h : p.check s = true) : LeafOK s (p.leaf s) 0 (2 ^ p.depth) p.top := by
  simp only [Pack.check, Bool.and_eq_true, decide_eq_true_eq, kron_eq, digits_eq, List.mem_range] at h
  obtain ⟨⟨ok, dp, g0, hB, sh, hW⟩, eD, eP, eS⟩ := h
  --> ok : s.ok;  dp : 0 < p.depth;  g0 : 0 < p.gf;  hB : p.c * horner p.top p.D ≤ p.B
  --> sh : ∀ r ∈ p.shP ++ p.shS, ∀ x ∈ r, (2 ^ x.w ≤ p.B ∧ x.c * horner p.top p.D ≤ p.B) ∧ Ent.fits p.top x = true
  --> hW : (2 * s.bound (p.top + 2 ^ p.depth)) ^ 2 ^ p.depth + p.gf * p.B + p.top < 2 ^ p.W
  --> eD : (tree (s.one (2 ^ p.W)) 1 p.depth 0).den = p.gf * (p.blk s (fun w e C => horner (2 ^ p.W) (List.map (fun x => slot w x e) C)) (2 ^ p.W)).den
  --> eP : meq (tree (s.one (2 ^ p.W)) 1 p.depth 0).P (List.map (SL.smul p.gf) (p.blk s (fun w e C => horner (2 ^ p.W) (List.map (fun x => slot w x e) C)) (2 ^ p.W)).P)
  --> eS : meq (tree (s.one (2 ^ p.W)) 1 p.depth 0).S (List.map (SL.smul p.gf) (p.blk s (fun w e C => horner (2 ^ p.W) (List.map (fun x => slot w x e) C)) (2 ^ p.W)).S)
  intro z0 n dv hn
  --> z0 : ℕ → ℝ;  n : ℕ;  dv : 2 ^ p.depth ∣ n;  hn : n ≤ p.top
  --> ⊢ Good s z0 (p.leaf s n) (0 + n) (2 ^ p.depth)
  have G : Good s z0 _ _ _ := tree_good (leaf := s.one n) (base := n) (K := 1) (top := 2 ^ p.depth)
    (fun _ i _ _ => one_good ok ((dvd_pow_self 2 dp.ne').trans dv) i) p.depth 0 (by simp) (by simp)
  --> G : Good s z0 (tree (s.one n) 1 p.depth 0) (n + 0) (1 * 2 ^ p.depth)
  obtain ⟨M, hM⟩ : ∃ M, 2 ^ p.W = M + n := ⟨2 ^ p.W - n, by omega⟩
  have cg : (n : ZMod M) = (2 ^ p.W : ℕ) := by rw [hM]; /-> ⊢ ↑n = ↑(M + n) -/ simp
  obtain ⟨c1, c2⟩ := tree_congr ok cg p.depth 0
  --> c1 : ↑(tree (s.one n) 1 p.depth 0).den = ↑(tree (s.one (2 ^ p.W)) 1 p.depth 0).den
  --> c2 : ∀ (z : ℕ → ZMod M), act (tree (s.one n) 1 p.depth 0).P z = act (tree (s.one (2 ^ p.W)) 1 p.depth 0).P z ∧ act (tree (s.one n) 1 p.depth 0).S z = act (tree (s.one (2 ^ p.W)) 1 p.depth 0).S z
  obtain ⟨β, eβ, b1, b2⟩ := tree_bound ok (n := n) (top := p.top + 2 ^ p.depth) p.depth 0 (by omega)
  --> β : ℝ;  eβ : 2 * β = (2 * ↑(s.bound (p.top + 2 ^ p.depth))) ^ 2 ^ p.depth
  --> b1 : ↑(tree (s.one n) 1 p.depth 0).den ≤ β
  --> b2 : ∀ (z : ℕ → ℝ) (c : ℝ), (∀ (j : ℕ), |z j| ≤ c) → ∀ (j : ℕ), |act (tree (s.one n) 1 p.depth 0).P z j| ≤ β * c ∧ |↑(tree (s.one n) 1 p.depth 0).tp * act (tree (s.one n) 1 p.depth 0).P z j| ≤ β * c ∧ |act (tree (s.one n) 1 p.depth 0).S z j| ≤ β * c
  have tp := (tree_len ok n p.depth 0).2
  --> tp : (tree (s.one n) 1 p.depth 0).tp = s.tn ^ 2 ^ p.depth
  have hD := horner_mono hn p.D
  --> hD : horner n p.D ≤ horner p.top p.D
  generalize tree (s.one n) 1 p.depth 0 = T at *
  --> T : Blk;  G : Good s z0 T (n + 0) (1 * 2 ^ p.depth)
  --> c1 : ↑T.den = ↑(tree (s.one (2 ^ p.W)) 1 p.depth 0).den
  --> c2 : ∀ (z : ℕ → ZMod M), act T.P z = … ∧ act T.S z = …;  b1 : ↑T.den ≤ β
  --> b2 : ∀ (z : ℕ → ℝ) (c : ℝ), (∀ (j : ℕ), |z j| ≤ c) → ∀ (j : ℕ), |act T.P z j| ≤ β * c ∧ |↑T.tp * act T.P z j| ≤ β * c ∧ |act T.S z j| ≤ β * c
  --> tp : T.tp = s.tn ^ 2 ^ p.depth
  have fin : ∀ x y : ℤ, (x : ZMod M) = p.gf * y → |(x : ℝ)| ≤ β → |y| ≤ p.B → x = p.gf * y := by
    intro x y e hx hy
    --> x y : ℤ;  e : ↑x = ↑p.gf * ↑y;  hx : |↑x| ≤ β;  hy : |y| ≤ ↑p.B
    have hx' : |x| ≤ (2 * s.bound (p.top + 2 ^ p.depth)) ^ 2 ^ p.depth := by
      have : |(x : ℝ)| ≤ 2 * β := by linarith [abs_nonneg (x : ℝ)]
      rw [eβ] at this; /-> this : |↑x| ≤ (2 * ↑(s.bound (p.top + 2 ^ p.depth))) ^ 2 ^ p.depth -/ exact_mod_cast this
    refine sub_eq_zero.1 (Int.eq_zero_of_abs_lt_dvd ((ZMod.intCast_zmod_eq_zero_iff_dvd _ M).1 (by simp [e])) ((abs_sub _ _).trans_lt ?_))
    --> ⊢ |x| + |↑p.gf * y| < ↑M
    rw [abs_mul, Nat.abs_cast]
    --> ⊢ |x| + ↑p.gf * |y| < ↑M
    have := mul_le_mul_of_nonneg_left hy (Int.natCast_nonneg p.gf)
    --> this : ↑p.gf * |y| ≤ ↑p.gf * ↑p.B
    rw [hM] at hW
    --> hW : (2 * s.bound (p.top + 2 ^ p.depth)) ^ 2 ^ p.depth + p.gf * p.B + p.top < M + n
    zify at hW hn this; /-> hW : (2 * ↑(s.bound (p.top + 2 ^ p.depth))) ^ 2 ^ p.depth + ↑p.gf * ↑p.B + ↑p.top < ↑M + ↑n;  hn : ↑n ≤ ↑p.top -/ linarith
  have key : ∀ (A A' : List SL) (l : List (List Ent)), (∀ r ∈ l, r ∈ p.shP ++ p.shS) → (∀ z : ℕ → ZMod M, act A z = act A' z) →
      (∀ z : ℕ → ℝ, (∀ j, |z j| ≤ 1) → ∀ j, |act A z j| ≤ β * 1) →
      meq A' ((build (fun w e C => horner (2 ^ p.W) (C.map (slot w · e))) (horner (2 ^ p.W) p.D) l).map (SL.smul p.gf)) →
      ∀ (z : ℕ → ℝ) i, act A z i = p.gf * act (build (fun w e C => slot2 w e (horner n C)) (horner n p.D) l) z i := by
    intro A A' l hl c b e z i
    --> A A' : List SL;  l : List (List Ent);  hl : ∀ r ∈ l, r ∈ p.shP ++ p.shS
    --> c : ∀ (z : ℕ → ZMod M), act A z = act A' z
    --> b : ∀ (z : ℕ → ℝ), (∀ (j : ℕ), |z j| ≤ 1) → ∀ (j : ℕ), |act A z j| ≤ β * 1
    --> e : meq A' (List.map (SL.smul p.gf) (build (fun w e C => horner (2 ^ p.W) (List.map (fun x => slot w x e) C)) (horner (2 ^ p.W) p.D) l))
    --> z : ℕ → ℝ;  i : ℕ
    have ent : ∀ j, act A (fun i => if i = j then (1 : ℤ) else 0) i =
        p.gf * act (build (fun w e C => slot2 w e (horner n C)) (horner n p.D) l) (fun i => if i = j then (1 : ℤ) else 0) i := fun j => by
      --> j : ℕ
      --> ⊢ act A (fun i => if i = j then 1 else 0) i = ↑p.gf * act … (fun i => if i = j then 1 else 0) i
      have x1 := act_cast (R := ZMod M) A (fun i => if i = j then (1 : ℤ) else 0) i
      --> x1 : ↑(act A (fun i => if i = j then 1 else 0) i) = act A (fun j_1 => ↑(if j_1 = j then 1 else 0)) i
      rw [c, e.act, act_smul, ← act_cast] at x1
      --> x1 : … = ↑p.gf * ↑(act (build (fun w e C => horner (2 ^ p.W) (List.map (fun x => slot w x e) C)) (horner (2 ^ p.W) p.D) l) (fun j_1 => if j_1 = j then 1 else 0) i)
      have x2 := b (fun i => ((if i = j then (1 : ℤ) else 0 : ℤ) : ℝ)) (fun i => by split_ifs <;> simp) i
      --> x2 : |act A (fun i => ↑(if i = j then 1 else 0)) i| ≤ β * 1
      rw [← act_cast, mul_one] at x2
      --> x2 : |↑(act A (fun i => if i = j then 1 else 0) i)| ≤ β
      rcases build_entry l i j with h | ⟨r, hr, x, hx, h⟩ <;> rw [h] at x1 ⊢
      --> x1 : ↑(act A (fun i => if i = j then 1 else 0) i) = ↑p.gf * ↑0
      --> h : ∀ (f : ℕ → ℕ → List ℕ → ℕ) (O : ℕ), act (build f O l) (fun i => if i = j then 1 else 0) i = 0
      --> ⊢ act A (fun i => if i = j then 1 else 0) i = ↑p.gf * 0
      · exact fin _ _ x1 x2 (Int.natCast_nonneg _)
      --> r : List Ent;  hr : r ∈ l;  x : Ent
      --> x1 : … = ↑p.gf * ↑(↑(horner (2 ^ p.W) (List.map (fun x_1 => slot x.w x_1 x.e) x.C)) - ↑(x.c * horner (2 ^ p.W) p.D))
      --> hx : x ∈ r
      --> h : ∀ (f : ℕ → ℕ → List ℕ → ℕ) (O : ℕ), act (build f O l) (fun i => if i = j then 1 else 0) i = ↑(f x.w x.e x.C) - ↑(x.c * O)
      --> ⊢ act A (fun i => if i = j then 1 else 0) i = ↑p.gf * (↑(slot2 x.w x.e (horner n x.C)) - ↑(x.c * horner n p.D))
      obtain ⟨s1, s2⟩ := sh r (hl r hr) x hx
      --> s1 : 2 ^ x.w ≤ p.B ∧ x.c * horner p.top p.D ≤ p.B;  s2 : Ent.fits p.top x = true
      have lt := fun f (hf : f ≤ x.e) => (horner_mono hn _).trans_lt (fit_ok (top := p.top) (w := x.w) (C := x.C) (n := x.e + 1) s2 f (Nat.lt_succ_of_le hf))
      --> lt : ∀ f ≤ x.e, horner n (List.map (fun x_1 => slot x.w x_1 f) x.C) < 2 ^ x.w
      rw [slot2_eq, slot_horner _ _ _ _ lt]
      --> ⊢ … = ↑p.gf * (↑(horner n (List.map (fun x_1 => slot x.w x_1 x.e) x.C)) - ↑(x.c * horner n p.D))
      refine fin _ _ (by rw [x1]; simp only [Int.cast_sub, Int.cast_natCast, Nat.cast_mul, Int.cast_mul, horner_congr cg]) x2 ?_
      --> ⊢ |↑(horner n (List.map (fun x_1 => slot x.w x_1 x.e) x.C)) - ↑(x.c * horner n p.D)| ≤ ↑p.B
      have := lt _ le_rfl
      --> this : horner n (List.map (fun x_1 => slot x.w x_1 x.e) x.C) < 2 ^ x.w
      have := Nat.mul_le_mul_left x.c hD
      --> this : x.c * horner n p.D ≤ x.c * horner p.top p.D
      rw [abs_le]; /-> ⊢ -↑p.B ≤ … ∧ ↑(horner n (List.map (fun x_1 => slot x.w x_1 x.e) x.C)) - ↑(x.c * horner n p.D) ≤ ↑p.B -/ omega
    obtain ⟨N1, h1⟩ := dot_basis (A.getD i .nil)
    --> N1 : ℕ
    --> h1 : ∀ M ≥ N1, ∀ (z : ℕ → ℝ), (A.getD i SL.nil).dot z = ∑ j ∈ Finset.range M, ((A.getD i SL.nil).dot fun i => if i = j then 1 else 0) * z j
    obtain ⟨N2, h2⟩ := dot_basis ((build (fun w e C => slot2 w e (horner n C)) (horner n p.D) l).getD i .nil)
    --> N2 : ℕ
    --> h2 : ∀ M ≥ N2, ∀ (z : ℕ → ℝ), ((build (fun w e C => slot2 w e (horner n C)) (horner n p.D) l).getD i SL.nil).dot z = ∑ j ∈ Finset.range M, (((build (fun w e C => slot2 w e (horner n C)) (horner n p.D) l).getD i SL.nil).dot fun i => if i = j then 1 else 0) * z j
    rw [act, act, h1 (N1 + N2) (by omega), h2 (N1 + N2) (by omega), Finset.mul_sum]
    --> ⊢ ∑ j ∈ Finset.range (N1 + N2), ((A.getD i SL.nil).dot fun i => if i = j then 1 else 0) * z j = ∑ i_1 ∈ Finset.range (N1 + N2), ↑p.gf * (((….getD i SL.nil).dot fun i => if i = i_1 then 1 else 0) * z i_1)
    refine Finset.sum_congr rfl fun j _ => ?_
    --> j : ℕ;  x✝ : j ∈ Finset.range (N1 + N2)  ⊢ … = ↑p.gf * ((… fun i => if i = j then 1 else 0) * z j)
    have := congrArg (Int.cast (R := ℝ)) (ent j)
    --> this : ↑(act A (fun i => if i = j then 1 else 0) i) = ↑(↑p.gf * act (build (fun w e C => slot2 w e (horner n C)) (horner n p.D) l) (fun i => if i = j then 1 else 0) i)
    rw [Int.cast_mul, act_cast, act_cast] at this
    --> this : act A (fun j_1 => ↑(if j_1 = j then 1 else 0)) i = ↑↑p.gf * act … (fun j_1 => ↑(if j_1 = j then 1 else 0)) i
    rw [← mul_assoc]; congr 1; /-> ⊢ … = ↑p.gf * … fun i => if i = j then 1 else 0 -/ simpa [act] using this
  have kP := key T.P _ p.shP (by simp +contextual) (fun z => (c2 z).1) (fun z h j => (b2 z 1 h j).1) eP
  --> kP : ∀ (z : ℕ → ℝ) (i : ℕ), act T.P z i = ↑p.gf * act (build (fun w e C => slot2 w e (horner n C)) (horner n p.D) p.shP) z i
  have kS := key T.S _ p.shS (by simp +contextual) (fun z => (c2 z).2) (fun z h j => (b2 z 1 h j).2.2) eS
  --> kS : ∀ (z : ℕ → ℝ) (i : ℕ), act T.S z i = ↑p.gf * act (build (fun w e C => slot2 w e (horner n C)) (horner n p.D) p.shS) z i
  have kD : T.den = p.gf * (p.c * horner n p.D) := by
    exact_mod_cast fin T.den (p.c * horner n p.D : ℕ) (by rw [Int.cast_natCast, Int.cast_natCast, c1, eD]; /-> ⊢ ↑(p.gf * (p.blk s (fun w e C => horner (2 ^ p.W) (List.map (fun x => slot w x e) C)) (2 ^ p.W)).den) = ↑p.gf * ↑(p.c * horner n p.D) -/ simp only [Pack.blk, Nat.mul_eq, Nat.cast_mul, horner_congr cg])
      (by simpa using b1) (by rw [Nat.abs_cast, Nat.cast_le]; /-> ⊢ p.c * horner n p.D ≤ p.B -/ exact (Nat.mul_le_mul_left _ hD).trans hB)
  have g1 : (p.gf : ℝ) ≠ 0 := by positivity
  rw [add_zero, one_mul] at G
  --> G : Good s z0 T n (2 ^ p.depth)
  rw [zero_add]
  --> ⊢ Good s z0 (p.leaf s n) n (2 ^ p.depth)
  refine ⟨?_, fun i => mul_left_cancel₀ g1 ?_, fun i => mul_left_cancel₀ g1 ?_⟩
  --> ⊢ (p.leaf s n).S.length = s.Ce.length
  · have := congrArg List.length eS
    --> this : (List.map SL.toList (tree (s.one (2 ^ p.W)) 1 p.depth 0).S).length = (List.map SL.toList (List.map (SL.smul p.gf) (p.blk s (fun w e C => horner (2 ^ p.W) (List.map (fun x => slot w x e) C)) (2 ^ p.W)).S)).length
    simpa [Pack.leaf, Pack.blk, build_eq, tree_len ok] using this.symm
  --> i : ℕ
  --> ⊢ ↑p.gf * (↑(p.leaf s n).den * s.z z0 (n + 2 ^ p.depth) i) = ↑p.gf * (↑(p.leaf s n).tp * act (p.leaf s n).P (s.z z0 n) i)
  · have := G.z i; rw [kP, kD, tp, Nat.cast_mul] at this
    --> this : ↑p.gf * ↑(p.c * horner n p.D) * s.z z0 (n + 2 ^ p.depth) i = ↑(s.tn ^ 2 ^ p.depth) * (↑p.gf * act (build (fun w e C => slot2 w e (horner n C)) (horner n p.D) p.shP) (s.z z0 n) i)
    simp only [Pack.leaf, hornerW_eq, Pack.blk, Nat.mul_eq, Nat.pow_eq]; /-> ⊢ ↑p.gf * (↑(p.c * horner n p.D) * s.z z0 (n + 2 ^ p.depth) i) = ↑p.gf * (↑(s.tn ^ 2 ^ p.depth) * act (build (fun w e C => slot2 w e (horner n C)) (horner n p.D) p.shP) (s.z z0 n) i) -/ linear_combination this
  --> i : ℕ
  --> ⊢ ↑p.gf * (↑(p.leaf s n).den * (s.sum z0 (n + 2 ^ p.depth) i - s.sum z0 n i)) = ↑p.gf * act (p.leaf s n).S (s.z z0 n) i
  · have := G.sum i; rw [kS, kD, Nat.cast_mul] at this
    --> this : ↑p.gf * ↑(p.c * horner n p.D) * (s.sum z0 (n + 2 ^ p.depth) i - s.sum z0 n i) = ↑p.gf * act (build (fun w e C => slot2 w e (horner n C)) (horner n p.D) p.shS) (s.z z0 n) i
    simp only [Pack.leaf, hornerW_eq, Pack.blk, Nat.mul_eq, Nat.pow_eq]; /-> ⊢ ↑p.gf * (↑(p.c * horner n p.D) * …) = ↑p.gf * act (build (fun w e C => slot2 w e (horner n C)) (horner n p.D) p.shS) (s.z z0 n) i -/ linear_combination this

/-! ### Applying the blocks to a vector of balls -/

structure St where
  (z s : List ℤ) (r : ℕ)

def At (s : Sys) (z0 : ℕ → ℝ) (n : ℕ) (st : St) : Prop :=
  ∀ i, |s.z z0 n i - vec st.z i| ≤ st.r ∧ |s.sum z0 n i - vec st.s i| ≤ st.r

lemma at_zero (s z0) : At s (vec z0) 0 ⟨z0, [], 0⟩ := fun i => by simp [Sys.z, Sys.sum, vec]

/-- The state inside a chunk, up to a common factor that `c` keeps track of. -/
structure In where
  (z s : List ℤ) (c : ℤ) (rz rs : ℕ)

def sumStep (den sh : ℕ) (z : SL) : List SL → List ℤ → List ℤ
  | [], _ => []
  | r :: S, l => ((den * l.headD 0 + dot2 r z 0 0) >>> sh) :: sumStep den sh z S l.tail

def app (sh : ℕ) : Blk → In → In
  | ⟨P, S, den, tp⟩, ⟨z, s, c, rz, rs⟩ =>
    ⟨P.map fun r => (tp * dot2 r (toSL z) 0 0) >>> sh, sumStep den sh (toSL z) S s, (den * c) >>> sh,
      (tp * rz * mnorm P) >>> sh + 2, (den * rs + mnorm S * rz) >>> sh + 2⟩

def InOK (s : Sys) (z0 : ℕ → ℝ) (L n0 n : ℕ) (x : In) : Prop := ∃ Λ : ℝ, |Λ * 2 ^ L - x.c| ≤ x.rs ∧
  ∀ i, |Λ * s.z z0 n i - vec x.z i| ≤ x.rz ∧ |Λ * (s.sum z0 n i - s.sum z0 n0 i) - vec x.s i| ≤ x.rs

lemma shift_ball {x : ℝ} {m : ℤ} {r : ℕ} (sh : ℕ) (h : |x - m| ≤ r) : |x / 2 ^ sh - (m >>> sh : ℤ)| ≤ (r >>> sh + 2 : ℕ) := by
  have p : (0 : ℝ) < 2 ^ sh := by positivity
  have a1 : ((m >>> sh : ℤ) : ℝ) * 2 ^ sh ≤ m := by
    rw [Int.shiftRight_eq_div_pow]; /-> ⊢ ↑(m / ↑(2 ^ sh)) * 2 ^ sh ≤ ↑m -/ exact_mod_cast Int.ediv_mul_le m (b := (2 ^ sh : ℕ)) (by positivity)
  have a2 : (m : ℝ) < ((m >>> sh : ℤ) + 1) * 2 ^ sh := by
    rw [Int.shiftRight_eq_div_pow]; /-> ⊢ ↑m < (↑(m / ↑(2 ^ sh)) + 1) * 2 ^ sh -/ exact_mod_cast Int.lt_ediv_add_one_mul_self m (b := (2 ^ sh : ℕ)) (by positivity)
  have a3 : (r : ℝ) < 2 ^ sh * ((r >>> sh : ℕ) + 1) := by
    rw [Nat.shiftRight_eq_div_pow]; /-> ⊢ ↑r < 2 ^ sh * (↑(r / 2 ^ sh) + 1) -/ exact_mod_cast Nat.lt_mul_div_succ r (b := 2 ^ sh) (by positivity)
  generalize m >>> sh = q at *; generalize r >>> sh = t at *
  --> q : ℤ;  a1 : ↑q * 2 ^ sh ≤ ↑m;  a2 : ↑m < (↑q + 1) * 2 ^ sh;  t : ℕ;  a3 : ↑r < 2 ^ sh * (↑t + 1)
  --> ⊢ |x / 2 ^ sh - ↑q| ≤ ↑(t + 2)
  rw [div_sub' p.ne', abs_div, abs_of_pos p, div_le_iff₀ p, abs_le]
  --> ⊢ -(↑(t + 2) * 2 ^ sh) ≤ x - 2 ^ sh * ↑q ∧ x - 2 ^ sh * ↑q ≤ ↑(t + 2) * 2 ^ sh
  rw [abs_le] at h; push_cast; /-> h : -↑r ≤ x - ↑m ∧ x - ↑m ≤ ↑r  ⊢ -((↑t + 2) * 2 ^ sh) ≤ x - 2 ^ sh * ↑q ∧ x - 2 ^ sh * ↑q ≤ (↑t + 2) * 2 ^ sh -/ constructor <;> linarith

lemma sumStep_get (den sh z) (S : List SL) (l : List ℤ) (i : ℕ) : (sumStep den sh z S l).getD i 0 =
    if i < S.length then (den * l.getD i 0 + dot2 (S.getD i .nil) z 0 0) >>> sh else 0 := by
  induction S generalizing l i <;> cases l <;> cases i <;> simp_all [sumStep]

lemma InOK.app {L n0 n k sh : ℕ} {x : In} {b : Blk} (ok : s.ok) (h : InOK s z0 L n0 n x) (G : Good s z0 b n k) :
    InOK s z0 L n0 (n + k) (app sh b x) := by
  obtain ⟨Λ, hc, h⟩ := h
  --> Λ : ℝ;  hc : |Λ * 2 ^ L - ↑x.c| ≤ ↑x.rs
  --> h : ∀ (i : ℕ), |Λ * s.z z0 n i - vec x.z i| ≤ ↑x.rz ∧ |Λ * (s.sum z0 n i - s.sum z0 n0 i) - vec x.s i| ≤ ↑x.rs
  obtain ⟨P, S, den, tp⟩ := b; obtain ⟨z, σ, c, rz, rs⟩ := x
  --> P S : List SL;  den tp : ℕ;  G : Good s z0 { P := P, S := S, den := den, tp := tp } n k;  z σ : List ℤ
  --> c : ℤ;  rz rs : ℕ
  --> hc : |Λ * 2 ^ L - ↑{ z := z, s := σ, c := c, rz := rz, rs := rs }.c| ≤ ↑{ z := z, s := σ, c := c, rz := rz, rs := rs }.rs
  --> h : ∀ (i : ℕ), |Λ * s.z z0 n i - vec { z := z, s := σ, c := c, rz := rz, rs := rs }.z i| ≤ ↑{ z := z, s := σ, c := c, rz := rz, rs := rs }.rz ∧ |Λ * (s.sum z0 n i - s.sum z0 n0 i) - vec { z := z, s := σ, c := c, rz := rz, rs := rs }.s i| ≤ ↑{ z := z, s := σ, c := c, rz := rz, rs := rs }.rs
  --> ⊢ InOK s z0 L n0 (n + k) (Hy.app sh { P := P, S := S, den := den, tp := tp } { z := z, s := σ, c := c, rz := rz, rs := rs })
  obtain ⟨len, gz, gs⟩ := G
  --> len : { P := P, S := S, den := den, tp := tp }.S.length = s.Ce.length
  --> gz : ∀ (i : ℕ), ↑{ P := P, S := S, den := den, tp := tp }.den * s.z z0 (n + k) i = ↑{ P := P, S := S, den := den, tp := tp }.tp * act { P := P, S := S, den := den, tp := tp }.P (s.z z0 n) i
  --> gs : ∀ (i : ℕ), ↑{ P := P, S := S, den := den, tp := tp }.den * (s.sum z0 (n + k) i - s.sum z0 n i) = act { P := P, S := S, den := den, tp := tp }.S (s.z z0 n) i
  simp only [Hy.app] at *
  --> hc : |Λ * 2 ^ L - ↑c| ≤ ↑rs
  --> h : ∀ (i : ℕ), |Λ * s.z z0 n i - vec z i| ≤ ↑rz ∧ |Λ * (s.sum z0 n i - s.sum z0 n0 i) - vec σ i| ≤ ↑rs
  --> len : S.length = s.Ce.length;  gz : ∀ (i : ℕ), ↑den * s.z z0 (n + k) i = ↑tp * act P (s.z z0 n) i
  --> gs : ∀ (i : ℕ), ↑den * (s.sum z0 (n + k) i - s.sum z0 n i) = act S (s.z z0 n) i
  --> ⊢ InOK s z0 L n0 (n + k) { z := List.map (fun r => (↑tp * dot2 r (toSL z) 0 0) >>> sh) P, s := sumStep den sh (toSL z) S σ, c := (↑den * c) >>> sh, rz := (tp * rz * mnorm P) >>> sh + 2, rs := (den * rs + mnorm S * rz) >>> sh + 2 }
  have e : ∀ A i, |Λ * act A (s.z z0 n) i - dot2 (A.getD i .nil) (toSL z) 0 0| ≤ mnorm A * rz := fun A i => by
    --> A : List SL;  i : ℕ
    --> ⊢ |Λ * act A (s.z z0 n) i - ↑(dot2 (A.getD i SL.nil) (toSL z) 0 0)| ≤ ↑(mnorm A) * ↑rz
    have := act_le A (fun j => (h j).1) i
    --> this : |act A (fun j => Λ * s.z z0 n j - vec z j) i| ≤ ↑(mnorm A) * ↑rz
    rw [act_sub, act_mul] at this; /-> this : |Λ * act A (s.z z0 n) i - act A (vec z) i| ≤ ↑(mnorm A) * ↑rz -/ simpa [dot2_eq, act] using this
  have sc : ∀ (d : ℕ) {x r : ℝ}, |x| ≤ r → |d * x| ≤ d * r := fun d x r h => by rw [abs_mul, Nat.abs_cast]; /-> d : ℕ;  x r : ℝ;  h : |x| ≤ r  ⊢ ↑d * |x| ≤ ↑d * r -/ gcongr
  refine ⟨Λ * den / 2 ^ sh, ?_, fun i => ⟨?_, ?_⟩⟩ <;> rw [div_mul_eq_mul_div]
  --> ⊢ |Λ * ↑den * 2 ^ L / 2 ^ sh - ↑….c| ≤ ↑{ z := List.map (fun r => (↑tp * dot2 r (toSL z) 0 0) >>> sh) P, s := sumStep den sh (toSL z) S σ, c := (↑den * c) >>> sh, rz := (tp * rz * mnorm P) >>> sh + 2, rs := (den * rs + mnorm S * rz) >>> sh + 2 }.rs
  · refine shift_ball sh ?_
    --> ⊢ |Λ * ↑den * 2 ^ L - ↑(↑den * c)| ≤ ↑(den * rs + mnorm S * rz)
    push_cast; /-> ⊢ |Λ * ↑den * 2 ^ L - ↑den * ↑c| ≤ ↑den * ↑rs + ↑(mnorm S) * ↑rz -/ exact le_add_of_le_of_nonneg (le_trans (by apply le_of_eq; congr 1; ring) (sc den hc)) (by positivity)
  --> i : ℕ
  --> ⊢ |Λ * ↑den * s.z z0 (n + k) i / 2 ^ sh - vec ….z i| ≤ ↑{ z := List.map (fun r => (↑tp * dot2 r (toSL z) 0 0) >>> sh) P, s := sumStep den sh (toSL z) S σ, c := (↑den * c) >>> sh, rz := (tp * rz * mnorm P) >>> sh + 2, rs := (den * rs + mnorm S * rz) >>> sh + 2 }.rz
  · rw [vec, show (P.map fun r => (tp * dot2 r (toSL z) 0 0) >>> sh).getD i 0 = (tp * dot2 (P.getD i .nil) (toSL z) 0 0) >>> sh by
      by_cases hi : i < P.length <;> simp [hi, dot2_def, dot2', show Int.subNatNat 0 0 = 0 from rfl]]
    --> ⊢ |… - ↑((↑tp * dot2 (P.getD i SL.nil) (toSL z) 0 0) >>> sh)| ≤ …
    refine shift_ball sh ?_
    --> ⊢ |Λ * ↑den * s.z z0 (n + k) i - ↑(↑tp * dot2 (P.getD i SL.nil) (toSL z) 0 0)| ≤ ↑(tp * rz * mnorm P)
    rw [mul_assoc, gz]; push_cast
    --> ⊢ |Λ * (↑tp * act P (s.z z0 n) i) - ↑tp * ↑(dot2 (P.getD i SL.nil) (toSL z) 0 0)| ≤ ↑tp * ↑rz * ↑(mnorm P)
    exact le_trans (by apply le_of_eq; congr 1; ring) ((sc tp (e P i)).trans_eq (by ring))
  --> i : ℕ
  --> ⊢ |Λ * ↑den * (s.sum z0 (n + k) i - s.sum z0 n0 i) / 2 ^ sh - vec ….s i| ≤ ↑{ z := List.map (fun r => (↑tp * dot2 r (toSL z) 0 0) >>> sh) P, s := sumStep den sh (toSL z) S σ, c := (↑den * c) >>> sh, rz := (tp * rz * mnorm P) >>> sh + 2, rs := (den * rs + mnorm S * rz) >>> sh + 2 }.rs
  · rw [vec, sumStep_get]; split_ifs with hi
    --> hi : i < S.length  ⊢ |… - ↑((↑den * σ.getD i 0 + dot2 (S.getD i SL.nil) (toSL z) 0 0) >>> sh)| ≤ …
    · refine shift_ball sh ?_
      --> ⊢ |… - ↑…| ≤ ↑(den * rs + mnorm S * rz)
      push_cast; refine le_trans (le_of_eq ?_) ((abs_add_le _ _).trans (add_le_add (sc den (h i).2) (e S i)))
      --> ⊢ |… - (↑den * ↑(σ.getD i 0) + ↑(dot2 (S.getD i SL.nil) (toSL z) 0 0))| = |↑den * (Λ * (s.sum z0 n i - s.sum z0 n0 i) - vec σ i) + (Λ * act S (s.z z0 n) i - ↑(dot2 (S.getD i SL.nil) (toSL z) 0 0))|
      rw [← gs, vec]; congr 1; /-> ⊢ … = ↑den * (Λ * (s.sum z0 n i - s.sum z0 n0 i) - ↑(σ.getD i 0)) + (Λ * (↑den * (s.sum z0 (n + k) i - s.sum z0 n i)) - …) -/ ring
    --> hi : ¬i < S.length  ⊢ |… - ↑0| ≤ …
    · have : ∀ n, s.sum z0 n i = 0 := fun n => Finset.sum_eq_zero fun m _ => by
        --> h : ∀ (i : ℕ), |Λ * s.z z0 n✝ i - vec z i| ≤ ↑rz ∧ |Λ * (s.sum z0 n✝ i - s.sum z0 n0 i) - vec σ i| ≤ ↑rs
        --> gz : ∀ (i : ℕ), ↑den * s.z z0 (n✝ + k) i = ↑tp * act P (s.z z0 n✝) i
        --> gs : ∀ (i : ℕ), ↑den * (s.sum z0 (n✝ + k) i - s.sum z0 n✝ i) = act S (s.z z0 n✝) i
        --> e : ∀ (A : List SL) (i : ℕ), |Λ * act A (s.z z0 n✝) i - ↑(dot2 (A.getD i SL.nil) (toSL z) 0 0)| ≤ ↑(mnorm A) * ↑rz
        --> m : ℕ;  x✝ : m ∈ Finset.range n  ⊢ act (s.C m) (s.z z0 m) i = 0
        rw [act, List.getD_eq_default]; /-> ⊢ SL.nil.dot (s.z z0 m) = 0 -/ rfl
        --> ⊢ (s.C m).length ≤ i
        have := ok.2.1; unfold Sys.C; /-> this : s.Co.length = s.Ce.length  ⊢ (if m % 2 = 0 then s.Ce else s.Co).length ≤ i -/ split_ifs <;> omega
      simp [this]; /-> ⊢ 0 ≤ ↑((den * rs + mnorm S * rz) >>> sh) + 2 -/ positivity

noncomputable def ready : List ℤ → Bool :=
  List.rec true fun x _ k => Bool.rec false k (Int.rec (Nat.ble (nat_lit 0)) (Nat.ble (nat_lit 0)) x)

/-- The test `ready` is always true. It only makes the kernel evaluate the state. -/
noncomputable def runBlocks (leaf : ℕ → Blk) (K d : ℕ) (k : In → Bool) : List ℕ → ℕ → In → Bool
  | [], _, x => k x
  | sh :: l, n, x => ready x.z && (ready x.s && (ready [x.c, x.rz, x.rs, n] && runBlocks leaf K d k l (n + K * 2 ^ d) (app sh (tree leaf K d n) x)))

lemma runBlocks_ok {leaf K top d L n0 k} (ok : s.ok) (hl : LeafOK s leaf 0 K top) (l : List ℕ) (n : ℕ) (x : In) (h1 : K ∣ n)
    (h2 : n + l.length * (K * 2 ^ d) ≤ top) (h : InOK s z0 L n0 n x) (c : runBlocks leaf K d k l n x = true) :
    ∃ y, InOK s z0 L n0 (n + l.length * (K * 2 ^ d)) y ∧ k y = true := by
  induction l generalizing n x with
  --> h2 : n + [].length * (K * 2 ^ d) ≤ top;  c : runBlocks leaf K d k [] n x = true
  --> ⊢ ∃ y, InOK s z0 L n0 (n + [].length * (K * 2 ^ d)) y ∧ k y = true
  | nil => exact ⟨x, by simpa using h, c⟩
  | cons sh l ih =>
    --> sh : ℕ
    --> ih : ∀ (n : ℕ) (x : In), K ∣ n → n + l.length * (K * 2 ^ d) ≤ top → InOK s z0 L n0 n x → runBlocks leaf K d k l n x = true → ∃ y, InOK s z0 L n0 (n + l.length * (K * 2 ^ d)) y ∧ k y = true
    --> h2 : n + (sh :: l).length * (K * 2 ^ d) ≤ top;  c : runBlocks leaf K d k (sh :: l) n x = true
    --> ⊢ ∃ y, InOK s z0 L n0 (n + (sh :: l).length * (K * 2 ^ d)) y ∧ k y = true
    simp only [runBlocks, Bool.and_eq_true] at c
    --> c : ready x.z = true ∧ ready x.s = true ∧ ready [x.c, ↑x.rz, ↑x.rs, ↑n] = true ∧ runBlocks leaf K d k l (n + K * 2 ^ d) (app sh (tree leaf K d n) x) = true
    rw [show n + (sh :: l).length * (K * 2 ^ d) = n + K * 2 ^ d + l.length * (K * 2 ^ d) by rw [List.length_cons]; ring] at h2 ⊢
    --> h2 : n + K * 2 ^ d + l.length * (K * 2 ^ d) ≤ top
    --> ⊢ ∃ y, InOK s z0 L n0 (n + K * 2 ^ d + l.length * (K * 2 ^ d)) y ∧ k y = true
    exact ih _ _ (h1.add (dvd_mul_right _ _)) h2 (h.app ok (by simpa using tree_good hl d n h1 (by omega))) c.2.2.2

def quot (L : ℕ) (c x q : ℤ) : Prop := (q * c - x * (1 <<< L : ℕ)).natAbs ≤ c ∧ q.natAbs < 1 <<< L
instance (L c x q) : Decidable (quot L c x q) := by unfold quot; /-> ⊢ Decidable (↑(q * c - x * ↑(1 <<< L)).natAbs ≤ c ∧ q.natAbs < 1 <<< L) -/ infer_instance

def finish (L : ℕ) (a b : St) (y : In) : Bool := decide (((1 <<< L + y.rs : ℕ) : ℤ) ≤ y.c ∧ a.r + y.rz + 2 * y.rs + 1 ≤ b.r ∧
  ∀ i ∈ List.range (max (max y.z.length b.z.length) (max y.s.length (max a.s.length b.s.length))),
    quot L y.c (y.z.getD i 0) (b.z.getD i 0) ∧ quot L y.c (y.s.getD i 0) (b.s.getD i 0 - a.s.getD i 0))

lemma finish_ok {L n n' : ℕ} {a b : St} {y : In} (h : At s z0 n a) (H : InOK s z0 L n n' y) (c : finish L a b y = true) : At s z0 n' b := by
  obtain ⟨Λ, hc, hy⟩ := H
  --> Λ : ℝ;  hc : |Λ * 2 ^ L - ↑y.c| ≤ ↑y.rs
  --> hy : ∀ (i : ℕ), |Λ * s.z z0 n' i - vec y.z i| ≤ ↑y.rz ∧ |Λ * (s.sum z0 n' i - s.sum z0 n i) - vec y.s i| ≤ ↑y.rs
  unfold finish at c
  --> c : decide (↑(1 <<< L + y.rs) ≤ y.c ∧ a.r + y.rz + 2 * y.rs + 1 ≤ b.r ∧ ∀ i ∈ List.range (max (max y.z.length b.z.length) (max y.s.length (max a.s.length b.s.length))), quot L y.c (y.z.getD i 0) (b.z.getD i 0) ∧ quot L y.c (y.s.getD i 0) (b.s.getD i 0 - a.s.getD i 0)) = true
  simp only [decide_eq_true_eq, Nat.one_shiftLeft, List.mem_range] at c
  --> c : ↑(2 ^ L + y.rs) ≤ y.c ∧ a.r + y.rz + 2 * y.rs + 1 ≤ b.r ∧ ∀ i < max (max y.z.length b.z.length) …, …
  obtain ⟨c1, c2, c3⟩ := c
  --> c1 : ↑(2 ^ L + y.rs) ≤ y.c;  c2 : a.r + y.rz + 2 * y.rs + 1 ≤ b.r
  --> c3 : ∀ i < max (max y.z.length b.z.length) (max y.s.length (max a.s.length b.s.length)), quot L y.c (y.z.getD i 0) (b.z.getD i 0) ∧ quot L y.c (y.s.getD i 0) (b.s.getD i 0 - a.s.getD i 0)
  have c0 : 0 ≤ y.c := (Int.natCast_nonneg _).trans c1
  have p : (0 : ℝ) < 2 ^ L := by positivity
  rify at c1 c2
  --> c1 : 2 ^ L + ↑y.rs ≤ ↑y.c;  c2 : ↑a.r + ↑y.rz + 2 * ↑y.rs + 1 ≤ ↑b.r
  have Λ1 : 1 ≤ Λ := le_of_mul_le_mul_right (by linarith [(abs_le.1 hc).1]) p
  have key : ∀ {z r : ℝ} {x q : ℤ}, quot L y.c x q → |Λ * z - x| ≤ r → |z - q| ≤ r + y.rs + 1 := by
    rintro z r x q ⟨q1, q2⟩ hz
    --> z r : ℝ;  x q : ℤ;  q1 : ↑(q * y.c - x * ↑(1 <<< L)).natAbs ≤ y.c;  q2 : q.natAbs < 1 <<< L
    --> hz : |Λ * z - ↑x| ≤ r
    rw [Nat.one_shiftLeft] at q1 q2
    --> q1 : ↑(q * y.c - x * ↑(2 ^ L)).natAbs ≤ y.c;  q2 : q.natAbs < 2 ^ L
    rw [← Nat.add_one_le_iff] at q2
    --> q2 : q.natAbs + 1 ≤ 2 ^ L
    zify at q1 q2; rify at q1 q2
    --> q1 : |↑q * ↑y.c - ↑x * 2 ^ L| ≤ ↑y.c;  q2 : |↑q| + 1 ≤ 2 ^ L
    have r0 := (abs_nonneg _).trans hz
    --> r0 : 0 ≤ r
    have s0 : (0 : ℝ) ≤ y.rs := Nat.cast_nonneg _
    have t1 : |q * (Λ * 2 ^ L - y.c)| ≤ (2 ^ L - 1) * y.rs := by rw [abs_mul]; /-> ⊢ |↑q| * |Λ * 2 ^ L - ↑y.c| ≤ (2 ^ L - 1) * ↑y.rs -/ gcongr <;> linarith [abs_nonneg (q : ℝ)]
    have t2 : |(Λ * z - x) * 2 ^ L| ≤ r * 2 ^ L := by rw [abs_mul, abs_of_pos p]; /-> ⊢ |Λ * z - ↑x| * 2 ^ L ≤ r * 2 ^ L -/ gcongr
    have t3 : 0 ≤ (Λ - 1) * (2 ^ L * (r + y.rs)) := mul_nonneg (by linarith) (by positivity)
    rw [abs_le] at t1 t2 q1 hc ⊢
    --> hc : -↑y.rs ≤ Λ * 2 ^ L - ↑y.c ∧ Λ * 2 ^ L - ↑y.c ≤ ↑y.rs
    --> q1 : -↑y.c ≤ ↑q * ↑y.c - ↑x * 2 ^ L ∧ ↑q * ↑y.c - ↑x * 2 ^ L ≤ ↑y.c
    --> t1 : -((2 ^ L - 1) * ↑y.rs) ≤ ↑q * (Λ * 2 ^ L - ↑y.c) ∧ ↑q * (Λ * 2 ^ L - ↑y.c) ≤ (2 ^ L - 1) * ↑y.rs
    --> t2 : -(r * 2 ^ L) ≤ (Λ * z - ↑x) * 2 ^ L ∧ (Λ * z - ↑x) * 2 ^ L ≤ r * 2 ^ L
    --> ⊢ -(r + ↑y.rs + 1) ≤ z - ↑q ∧ z - ↑q ≤ r + ↑y.rs + 1
    constructor <;> refine le_of_mul_le_mul_right ?_ (by positivity : 0 < Λ * 2 ^ L) <;> linarith
  intro i
  --> i : ℕ  ⊢ |s.z z0 n' i - vec b.z i| ≤ ↑b.r ∧ |s.sum z0 n' i - vec b.s i| ≤ ↑b.r
  have : quot L y.c (y.z.getD i 0) (b.z.getD i 0) ∧ quot L y.c (y.s.getD i 0) (b.s.getD i 0 - a.s.getD i 0) := by
    refine (Nat.lt_or_ge _ _).elim (c3 i) fun hi => ?_
    --> hi : i ≥ max (max y.z.length b.z.length) (max y.s.length (max a.s.length b.s.length))
    simp only [ge_iff_le, max_le_iff] at hi
    --> hi : (y.z.length ≤ i ∧ b.z.length ≤ i) ∧ y.s.length ≤ i ∧ a.s.length ≤ i ∧ b.s.length ≤ i
    simp [quot, hi, c0, Nat.one_shiftLeft]
  have k1 := key this.1 (hy i).1
  --> k1 : |s.z z0 n' i - ↑(b.z.getD i 0)| ≤ ↑y.rz + ↑y.rs + 1
  have k2 := abs_le.1 (key this.2 (hy i).2)
  --> k2 : -(↑y.rs + ↑y.rs + 1) ≤ s.sum z0 n' i - s.sum z0 n i - ↑(b.s.getD i 0 - a.s.getD i 0) ∧ s.sum z0 n' i - s.sum z0 n i - ↑(b.s.getD i 0 - a.s.getD i 0) ≤ ↑y.rs + ↑y.rs + 1
  have k3 := abs_le.1 (h i).2
  --> k3 : -↑a.r ≤ s.sum z0 n i - vec a.s i ∧ s.sum z0 n i - vec a.s i ≤ ↑a.r
  have := y.rs.cast_nonneg (α := ℝ); have := y.rz.cast_nonneg (α := ℝ); have := a.r.cast_nonneg (α := ℝ)
  --> this✝¹ : 0 ≤ ↑y.rs;  this✝ : 0 ≤ ↑y.rz;  this : 0 ≤ ↑a.r
  simp only [vec, Int.cast_sub] at k2 k3 ⊢
  --> k3 : -↑a.r ≤ s.sum z0 n i - ↑(a.s.getD i 0) ∧ s.sum z0 n i - ↑(a.s.getD i 0) ≤ ↑a.r
  --> k2 : -(↑y.rs + ↑y.rs + 1) ≤ s.sum z0 n' i - s.sum z0 n i - (↑(b.s.getD i 0) - ↑(a.s.getD i 0)) ∧ s.sum z0 n' i - s.sum z0 n i - (↑(b.s.getD i 0) - ↑(a.s.getD i 0)) ≤ ↑y.rs + ↑y.rs + 1
  --> ⊢ |s.z z0 n' i - ↑(b.z.getD i 0)| ≤ ↑b.r ∧ |s.sum z0 n' i - ↑(b.s.getD i 0)| ≤ ↑b.r
  exact ⟨by linarith, abs_le.2 ⟨by linarith, by linarith⟩⟩

noncomputable def chunkCheck (s : Sys) (leaf : ℕ → Blk) (K top d L : ℕ) (l : List ℕ) (n n' : ℕ) (a b : St) : Bool :=
  decide (s.ok ∧ K ∣ n ∧ n' = n + l.length * (K * 2 ^ d) ∧ n' ≤ top) && runBlocks leaf K d (finish L a b) l n ⟨a.z, [], (1 <<< L : ℕ), a.r, 0⟩

theorem chunk_ok (s : Sys) (z0 : ℕ → ℝ) (leaf : ℕ → Blk) (K top d L : ℕ) (l : List ℕ) (n n' : ℕ) (a b : St)
    (hl : LeafOK s leaf 0 K top) (h : At s z0 n a) (c : chunkCheck s leaf K top d L l n n' a b = true) : At s z0 n' b := by
  rw [chunkCheck, Bool.and_eq_true, decide_eq_true_eq] at c
  --> c : (s.ok ∧ K ∣ n ∧ n' = n + l.length * (K * 2 ^ d) ∧ n' ≤ top) ∧ runBlocks leaf K d (finish L a b) l n { z := a.z, s := [], c := ↑(1 <<< L), rz := a.r, rs := 0 } = true
  obtain ⟨⟨ok, h1, rfl, h2⟩, c⟩ := c
  --> c : runBlocks leaf K d (finish L a b) l n { z := a.z, s := [], c := ↑(1 <<< L), rz := a.r, rs := 0 } = true
  --> ok : s.ok;  h1 : K ∣ n;  h2 : n + l.length * (K * 2 ^ d) ≤ top
  --> ⊢ At s z0 (n + l.length * (K * 2 ^ d)) b
  obtain ⟨y, H, c⟩ := runBlocks_ok (z0 := z0) (L := L) (n0 := n) ok hl l n _ h1 h2
    ⟨1, by simp [Nat.one_shiftLeft], fun i => ⟨by simpa using (h i).1, by simp [vec]⟩⟩ c
  --> y : In;  H : InOK s z0 L n (n + l.length * (K * 2 ^ d)) y;  c : finish L a b y = true
  exact finish_ok h H c

end Hy
end

section

/-! ## Rigorous Taylor steps for linear differential equations and their integrals -/
namespace Hy
open Set MeasureTheory

abbrev Poly := List ℤ
noncomputable def pev : Poly → ℝ → ℝ | [], _ => 0 | a :: p, x => a + x * pev p x
def padd : Poly → Poly → Poly | [], q => q | p, [] => p | a :: p, b :: q => (a + b) :: padd p q
def psc (c : ℤ) (p : Poly) : Poly := p.map (c * ·)
def pmul : Poly → Poly → Poly | [], _ => [] | _, [] => [] | a :: p, q => padd (psc a q) (0 :: pmul p q)
def pabs (X : ℕ) : Poly → ℕ | [] => 0 | a :: p => a.natAbs + X * pabs X p

@[simp] lemma pev_add (p q x) : pev (padd p q) x = pev p x + pev q x := by
  induction p generalizing q <;> cases q <;> simp_all [padd, pev]; /-> head✝¹ : ℤ;  tail✝¹ : List ℤ;  tail_ih✝ : ∀ (q : Poly), pev (padd tail✝¹ q) x = pev tail✝¹ x + pev q x;  head✝ : ℤ;  tail✝ : List ℤ  ⊢ ↑head✝¹ + ↑head✝ + x * (pev tail✝¹ x + pev tail✝ x) = ↑head✝¹ + x * pev tail✝¹ x + (↑head✝ + x * pev tail✝ x) -/ ring
@[simp] lemma pev_sc (c p x) : pev (psc c p) x = c * pev p x := by
  induction p <;> simp_all [psc, pev]; /-> tail✝ : List ℤ;  tail_ih✝ : pev (List.map (fun x => c * x) tail✝) x = ↑c * pev tail✝ x  ⊢ ↑c * ↑head✝ + x * (↑c * pev tail✝ x) = ↑c * (↑head✝ + x * pev tail✝ x) -/ ring
@[simp] lemma pev_mul (p q x) : pev (pmul p q) x = pev p x * pev q x := by
  induction p <;> cases q <;> simp_all [pmul, pev]; /-> head✝¹ : ℤ;  tail✝¹ : List ℤ;  head✝ : ℤ;  tail✝ : List ℤ;  tail_ih✝ : pev (pmul tail✝¹ (head✝ :: tail✝)) x = pev tail✝¹ x * (↑head✝ + x * pev tail✝ x)  ⊢ ↑head✝¹ * (↑head✝ + x * pev tail✝ x) + x * (pev tail✝¹ x * (↑head✝ + x * pev tail✝ x)) = (↑head✝¹ + x * pev tail✝¹ x) * (↑head✝ + x * pev tail✝ x) -/ ring
lemma pev_cont (p : Poly) : Continuous (pev p) := by
  induction p with
  --> ⊢ Continuous (pev [])
  | nil => exact continuous_const
  --> a : ℤ;  p : List ℤ;  ih : Continuous (pev p)  ⊢ Continuous (pev (a :: p))
  | cons a p ih => exact continuous_const.add (continuous_id.mul ih)
lemma pev_le {X : ℕ} {x : ℝ} (h : |x| ≤ X) (p) : |pev p x| ≤ pabs X p := by
  induction p with
  --> ⊢ |pev [] x| ≤ ↑(pabs X [])
  | nil => simp [pev, pabs]
  --> a : ℤ;  p : List ℤ;  ih : |pev p x| ≤ ↑(pabs X p)  ⊢ |pev (a :: p) x| ≤ ↑(pabs X (a :: p))
  | cons a p ih => simp only [pev, pabs]; push_cast [Nat.cast_natAbs]; refine (abs_add_le _ _).trans ?_; rw [abs_mul]; /-> ⊢ |↑a| + |x| * |pev p x| ≤ |↑a| + ↑X * ↑(pabs X p) -/ gcongr

def mob (lo hi q : ℤ) : Poly → Poly × Poly
  | [] => ([], [1])
  | a :: p => match mob lo hi q p with | (r, w) => (padd (psc a (pmul [q, q] w)) (pmul [lo, hi] r), pmul [q, q] w)
def nonneg (lo hi q : ℤ) (p : Poly) : Bool := (mob lo hi q p).1.all (0 ≤ ·)

lemma nonneg_ok {lo hi q : ℤ} {p : Poly} (h : nonneg lo hi q p = true) (hq : 0 < q) {x : ℝ} (h1 : lo ≤ q * x) (h2 : q * x < hi) : 0 ≤ pev p x := by
  obtain ⟨y, y0, e⟩ : ∃ y : ℝ, 0 ≤ y ∧ lo + y * hi = x * (q + y * q) :=
    ⟨(q * x - lo) / (hi - q * x), div_nonneg (by linarith) (by linarith), by have := sub_pos.2 h2; field_simp; /-> this : 0 < ↑hi - ↑q * x  ⊢ ↑lo * (↑hi - ↑q * x) + (↑q * x - ↑lo) * ↑hi = ↑q * x * (↑hi - ↑q * x + (↑q * x - ↑lo)) -/ ring⟩
  have k : ∀ p, 0 < pev (mob lo hi q p).2 y ∧ pev (mob lo hi q p).1 y = pev (mob lo hi q p).2 y * pev p x := fun p => by
    --> h : nonneg lo hi q p✝ = true
    --> ⊢ 0 < pev (mob lo hi q p).2 y ∧ pev (mob lo hi q p).1 y = pev (mob lo hi q p).2 y * pev p x
    induction p with
    --> h : nonneg lo hi q p = true
    --> ⊢ 0 < pev (mob lo hi q []).2 y ∧ pev (mob lo hi q []).1 y = pev (mob lo hi q []).2 y * pev [] x
    | nil => simp [mob, pev]
    | cons a p ih =>
      --> a : ℤ;  p : List ℤ
      --> ih : 0 < pev (mob lo hi q p).2 y ∧ pev (mob lo hi q p).1 y = pev (mob lo hi q p).2 y * pev p x
      --> ⊢ 0 < pev (mob lo hi q (a :: p)).2 y ∧ pev (mob lo hi q (a :: p)).1 y = pev (mob lo hi q (a :: p)).2 y * pev (a :: p) x
      have := ih.1
      --> this : 0 < pev (mob lo hi q p).2 y
      simp only [mob, pev_mul, pev_add, pev_sc, pev, ih.2, mul_zero, add_zero, e]
      --> ⊢ 0 < (↑q + y * ↑q) * pev (mob lo hi q p).2 y ∧ ↑a * ((↑q + y * ↑q) * pev (mob lo hi q p).2 y) + x * (↑q + y * ↑q) * (pev (mob lo hi q p).2 y * pev p x) = (↑q + y * ↑q) * pev (mob lo hi q p).2 y * (↑a + x * pev p x)
      exact ⟨by positivity, by ring⟩
  have n : ∀ r : Poly, r.all (0 ≤ ·) = true → 0 ≤ pev r y := fun r => by
    --> r : Poly  ⊢ (List.all r fun x => decide (0 ≤ x)) = true → 0 ≤ pev r y
    induction r with
    --> ⊢ ([].all fun x => decide (0 ≤ x)) = true → 0 ≤ pev [] y
    | nil => simp [pev]
    --> a : ℤ;  r : List ℤ;  ih : (r.all fun x => decide (0 ≤ x)) = true → 0 ≤ pev r y
    --> ⊢ ((a :: r).all fun x => decide (0 ≤ x)) = true → 0 ≤ pev (a :: r) y
    | cons a r ih => intro h; rw [List.all_cons, Bool.and_eq_true, decide_eq_true_eq] at h; have := ih h.2; have := h.1; rw [pev]; /-> h : 0 ≤ a ∧ (r.all fun x => decide (0 ≤ x)) = true;  this✝ : 0 ≤ pev r y;  this : 0 ≤ a  ⊢ 0 ≤ ↑a + y * pev r y -/ positivity
  exact nonneg_of_mul_nonneg_right ((k p).2 ▸ n _ h) (k p).1

/-- A linear form with polynomial coefficients. -/
abbrev Form := List Poly
noncomputable def fev : Form → ℝ → (ℕ → ℝ) → ℝ | [], _, _ => 0 | p :: f, x, v => pev p x * v 0 + fev f x fun i => v (i + 1)
def fadd : Form → Form → Form | [], q => q | p, [] => p | a :: p, b :: q => padd a b :: fadd p q
def fsc : Poly → Form → Form | [], _ => [] | c, f => f.map (pmul · c)
def fcomb (rows : ℕ → Form) : Form → ℕ → Form | [], _ => [] | c :: f, i => fadd (fsc c (rows i)) (fcomb rows f (i + 1))
def funit (p : Poly) : ℕ → Form | 0 => [p] | j + 1 => [] :: funit p j
def ofSL (p : Poly) (r : SL) : Form := r.toList.map fun v => if v = 0 then [] else psc v p
def fzero (f : Form) : Bool := f.all (·.all (· == 0))
def fabs (X : ℕ) : Form → ℕ | [] => 0 | p :: f => pabs X p + fabs X f

@[simp] lemma fev_add (f g x v) : fev (fadd f g) x v = fev f x v + fev g x v := by
  induction f generalizing g v <;> cases g <;> simp_all [fadd, fev]; /-> head✝¹ : Poly;  tail✝¹ : List Poly;  tail_ih✝ : ∀ (g : Form) (v : ℕ → ℝ), fev (fadd tail✝¹ g) x v = fev tail✝¹ x v + fev g x v;  head✝ : Poly;  tail✝ : List Poly  ⊢ (pev head✝¹ x + pev head✝ x) * v 0 + ((fev tail✝¹ x fun i => v (i + 1)) + fev tail✝ x fun i => v (i + 1)) = (pev head✝¹ x * v 0 + fev tail✝¹ x fun i => v (i + 1)) + (pev head✝ x * v 0 + fev tail✝ x fun i => v (i + 1)) -/ ring
@[simp] lemma fev_sc (c f x v) : fev (fsc c f) x v = pev c x * fev f x v := by
  cases c
  --> ⊢ fev (fsc [] f) x v = pev [] x * fev f x v
  · simp [fsc, fev, pev]
  --> head✝ : ℤ;  tail✝ : List ℤ  ⊢ fev (fsc (head✝ :: tail✝) f) x v = pev (head✝ :: tail✝) x * fev f x v
  · induction f generalizing v <;> simp_all [fsc, fev]; /-> tail✝ : List Poly;  tail_ih✝ : ∀ (v : ℕ → ℝ), fev (List.map (fun x => pmul x (head✝¹ :: tail✝¹)) tail✝) x v = pev (head✝¹ :: tail✝¹) x * fev tail✝ x v  ⊢ (pev head✝ x * pev (head✝¹ :: tail✝¹) x * v 0 + pev (head✝¹ :: tail✝¹) x * fev tail✝ x fun i => v (i + 1)) = pev (head✝¹ :: tail✝¹) x * (pev head✝ x * v 0 + fev tail✝ x fun i => v (i + 1)) -/ ring
@[simp] lemma fev_comb (rows f i x v) : fev (fcomb rows f i) x v = fev f x fun j => fev (rows (j + i)) x v := by
  induction f generalizing i <;> simp_all [fcomb, fev, add_assoc, add_comm 1]
@[simp] lemma fev_unit (p j x v) : fev (funit p j) x v = pev p x * v j := by
  induction j generalizing v <;> simp_all [funit, fev, pev]
@[simp] lemma fev_ofSL (p r x v) : fev (ofSL p r) x v = pev p x * r.dot v := by
  have e : ∀ v : ℤ, pev (if v = 0 then [] else psc v p) x = v * pev p x := fun v => by split_ifs <;> simp_all [pev]
  induction r generalizing v <;> simp_all only [ofSL, SL.toList, List.map, fev, SL.dot] <;> push_cast <;> ring
lemma fzero_ok {f : Form} (h : fzero f = true) (x v) : fev f x v = 0 := by
  have e : ∀ p : Poly, (∀ a ∈ p, a = 0) → pev p x = 0 := fun p => by
    --> p : Poly  ⊢ (∀ a ∈ p, a = 0) → pev p x = 0
    induction p with
    --> ⊢ (∀ a ∈ [], a = 0) → pev [] x = 0
    | nil => simp [pev]
    --> a : ℤ;  p : List ℤ;  ih : (∀ a ∈ p, a = 0) → pev p x = 0
    --> ⊢ (∀ a_1 ∈ a :: p, a_1 = 0) → pev (a :: p) x = 0
    | cons a p ih => intro h; rw [List.forall_mem_cons] at h; /-> h : a = 0 ∧ ∀ x ∈ p, x = 0 -/ simp [pev, h.1, ih h.2]
  induction f generalizing v with
  --> h : fzero [] = true  ⊢ fev [] x v = 0
  | nil => rfl
  --> p : Poly;  f : List Poly;  ih : fzero f = true → ∀ (v : ℕ → ℝ), fev f x v = 0
  --> h : fzero (p :: f) = true  ⊢ fev (p :: f) x v = 0
  | cons p f ih => rw [fzero, List.all_cons, Bool.and_eq_true] at h; rw [fev, ih h.2, e p (by simpa using h.1)]; /-> h : (List.all p fun x => x == 0) = true ∧ (f.all fun x => List.all x fun x => x == 0) = true  ⊢ 0 * v 0 + 0 = 0 -/ simp
lemma fev_le {X : ℕ} {x c : ℝ} (h : |x| ≤ X) (f) {v : ℕ → ℝ} (hv : ∀ i, |v i| ≤ c) : |fev f x v| ≤ fabs X f * c := by
  induction f generalizing v with
  --> ⊢ |fev [] x v| ≤ ↑(fabs X []) * c
  | nil => simp [fev, fabs]
  | cons a p ih =>
    --> a : Poly;  p : List Poly;  ih : ∀ {v : ℕ → ℝ}, (∀ (i : ℕ), |v i| ≤ c) → |fev p x v| ≤ ↑(fabs X p) * c
    --> ⊢ |fev (a :: p) x v| ≤ ↑(fabs X (a :: p)) * c
    rw [fev, fabs, Nat.cast_add, add_mul]; refine (abs_add_le _ _).trans ?_; rw [abs_mul]; gcongr
    --> ⊢ |pev a x| ≤ ↑(pabs X a)
    exacts [pev_le h _, hv _, ih fun _ => hv _]
lemma fev_le' {x c : ℝ} (c0 : 0 ≤ c) (f : Form) {m : ℕ} (hm : f.length ≤ m) {v : ℕ → ℝ} (hv : ∀ j < m, |pev (f.getD j []) x * v j| ≤ c) :
    |fev f x v| ≤ m * c := by
  induction f generalizing v m with
  --> hm : [].length ≤ m;  hv : ∀ j < m, |pev ([].getD j []) x * v j| ≤ c  ⊢ |fev [] x v| ≤ ↑m * c
  | nil => simp [fev]; /-> ⊢ 0 ≤ ↑m * c -/ positivity
  | cons a p ih =>
    --> a : Poly;  p : List Poly
    --> ih : ∀ {m : ℕ}, p.length ≤ m → ∀ {v : ℕ → ℝ}, (∀ j < m, |pev (p.getD j []) x * v j| ≤ c) → |fev p x v| ≤ ↑m * c
    --> hm : (a :: p).length ≤ m;  hv : ∀ j < m, |pev ((a :: p).getD j []) x * v j| ≤ c
    --> ⊢ |fev (a :: p) x v| ≤ ↑m * c
    obtain _ | m := m
    --> hm : (a :: p).length ≤ 0;  hv : ∀ j < 0, |pev ((a :: p).getD j []) x * v j| ≤ c
    --> ⊢ |fev (a :: p) x v| ≤ ↑0 * c
    · simp at hm
    --> hm : (a :: p).length ≤ m + 1;  hv : ∀ j < m + 1, |pev ((a :: p).getD j []) x * v j| ≤ c
    --> ⊢ |fev (a :: p) x v| ≤ ↑(m + 1) * c
    rw [fev, Nat.cast_succ, add_mul, one_mul, add_comm]
    --> ⊢ |(fev p x fun i => v (i + 1)) + pev a x * v 0| ≤ ↑m * c + c
    exact (abs_add_le _ _).trans (add_le_add (ih (by simpa using hm) fun j hj => hv (j + 1) (by omega)) (hv 0 (by omega)))

/-- Rows `i < m` say `D i Y i' = M i Y`. The next `q` rows are integrands `M i Y / (2 D i √h)`. -/
structure Prob where
  (m q : ℕ) (D : List Poly) (M : List Form) (h0 h1 h2 : ℤ)
deriving DecidableEq

noncomputable section
def Prob.d (p : Prob) (i : ℕ) (x : ℝ) : ℝ := pev (p.D.getD i []) x
def Prob.rhs (p : Prob) (Y : ℕ → ℝ → ℝ) (i : ℕ) (x : ℝ) : ℝ := fev (p.M.getD i []) x (Y · x) / p.d i x
def Prob.h (p : Prob) (x : ℝ) : ℝ := p.h0 + p.h1 * x + p.h2 * x ^ 2
def Prob.w (p : Prob) (x : ℝ) : ℝ := (2 * √(p.h x))⁻¹
def Prob.Sol (p : Prob) (S : Set ℝ) (Y : ℕ → ℝ → ℝ) : Prop :=
  ∀ x ∈ S, (∀ i < p.m + p.q, 0 < p.d i x) → ∀ i < p.m, HasDerivAt (Y i) (p.rhs Y i x) x
structure Prob.Wt (p : Prob) : Prop where
  int : IntervalIntegrable p.w volume 0 1
  le : ∫ x in 0..1, p.w x ≤ 1
  h : ∀ x ∈ Icc (0 : ℝ) 1, p.h x ≤ 1
  zero : ∃ r, ∀ x, 0 ≤ x → p.h x = 0 → x = r
end

/-- A point `xn / xd`, with balls for the solution and for its antiderivatives divided by `√h`. -/
structure Nd where
  (xn : ℤ) (xd : ℕ) (y p : List ℤ) (r : ℕ)
noncomputable def Nd.x (A : Nd) : ℝ := A.xn / A.xd

def Trans (p : Prob) (A B : Nd) : Prop := A.x ≤ B.x ∧ ∀ Y, p.Sol (Icc A.x B.x) Y → (∀ i < p.m, |Y i A.x - vec A.y i| ≤ A.r) →
  (∀ i < B.y.length, |Y i B.x - vec B.y i| ≤ B.r) ∧ (p.Wt → 0 ≤ A.x → B.x ≤ 1 → ∀ i < p.q,
    IntervalIntegrable (fun x => p.rhs Y (p.m + i) x * p.w x) volume A.x B.x ∧
    |(∫ x in A.x..B.x, p.rhs Y (p.m + i) x * p.w x) - (√(p.h B.x) * vec B.p i - √(p.h A.x) * vec A.p i)| ≤ B.r - A.r)

theorem trans_comp (p : Prob) (A B C : Nd) (h1 : Trans p A B) (h2 : Trans p B C) (h : Nat.ble p.m B.y.length = true) : Trans p A C := by
  refine ⟨h1.1.trans h2.1, fun Y hY h0 => ?_⟩
  --> Y : ℕ → ℝ → ℝ;  hY : p.Sol (Icc A.x C.x) Y;  h0 : ∀ i < p.m, |Y i A.x - vec A.y i| ≤ ↑A.r
  --> ⊢ (∀ i < C.y.length, |Y i C.x - vec C.y i| ≤ ↑C.r) ∧ (p.Wt → 0 ≤ A.x → C.x ≤ 1 → ∀ i < p.q, IntervalIntegrable (fun x => p.rhs Y (p.m + i) x * p.w x) volume A.x C.x ∧ |(∫ (x : ℝ) in A.x..C.x, p.rhs Y (p.m + i) x * p.w x) - (√(p.h C.x) * vec C.p i - √(p.h A.x) * vec A.p i)| ≤ ↑C.r - ↑A.r)
  obtain ⟨a1, a2⟩ := h1.2 Y (fun x hx => hY x ⟨hx.1, hx.2.trans h2.1⟩) h0
  --> a1 : ∀ i < B.y.length, |Y i B.x - vec B.y i| ≤ ↑B.r
  --> a2 : p.Wt → 0 ≤ A.x → B.x ≤ 1 → ∀ i < p.q, IntervalIntegrable (fun x => p.rhs Y (p.m + i) x * p.w x) volume A.x B.x ∧ |(∫ (x : ℝ) in A.x..B.x, p.rhs Y (p.m + i) x * p.w x) - (√(p.h B.x) * vec B.p i - √(p.h A.x) * vec A.p i)| ≤ ↑B.r - ↑A.r
  obtain ⟨b1, b2⟩ := h2.2 Y (fun x hx => hY x ⟨h1.1.trans hx.1, hx.2⟩) fun i hi => a1 i (hi.trans_le (Nat.le_of_ble_eq_true h))
  --> b1 : ∀ i < C.y.length, |Y i C.x - vec C.y i| ≤ ↑C.r
  --> b2 : p.Wt → 0 ≤ B.x → C.x ≤ 1 → ∀ i < p.q, IntervalIntegrable (fun x => p.rhs Y (p.m + i) x * p.w x) volume B.x C.x ∧ |(∫ (x : ℝ) in B.x..C.x, p.rhs Y (p.m + i) x * p.w x) - (√(p.h C.x) * vec C.p i - √(p.h B.x) * vec B.p i)| ≤ ↑C.r - ↑B.r
  refine ⟨b1, fun w x0 x1 i hi => ?_⟩
  --> w : p.Wt;  x0 : 0 ≤ A.x;  x1 : C.x ≤ 1;  i : ℕ;  hi : i < p.q
  --> ⊢ IntervalIntegrable (fun x => p.rhs Y (p.m + i) x * p.w x) volume A.x C.x ∧ |(∫ (x : ℝ) in A.x..C.x, p.rhs Y (p.m + i) x * p.w x) - (√(p.h C.x) * vec C.p i - √(p.h A.x) * vec A.p i)| ≤ ↑C.r - ↑A.r
  obtain ⟨i1, e1⟩ := a2 w x0 (h2.1.trans x1) i hi
  --> i1 : IntervalIntegrable (fun x => p.rhs Y (p.m + i) x * p.w x) volume A.x B.x
  --> e1 : |(∫ (x : ℝ) in A.x..B.x, p.rhs Y (p.m + i) x * p.w x) - (√(p.h B.x) * vec B.p i - √(p.h A.x) * vec A.p i)| ≤ ↑B.r - ↑A.r
  obtain ⟨i2, e2⟩ := b2 w (x0.trans h1.1) x1 i hi
  --> i2 : IntervalIntegrable (fun x => p.rhs Y (p.m + i) x * p.w x) volume B.x C.x
  --> e2 : |(∫ (x : ℝ) in B.x..C.x, p.rhs Y (p.m + i) x * p.w x) - (√(p.h C.x) * vec C.p i - √(p.h B.x) * vec B.p i)| ≤ ↑C.r - ↑B.r
  refine ⟨i1.trans i2, ?_⟩
  --> ⊢ |(∫ (x : ℝ) in A.x..C.x, p.rhs Y (p.m + i) x * p.w x) - (√(p.h C.x) * vec C.p i - √(p.h A.x) * vec A.p i)| ≤ ↑C.r - ↑A.r
  rw [← intervalIntegral.integral_add_adjacent_intervals i1 i2]
  --> ⊢ |((∫ (x : ℝ) in A.x..B.x, p.rhs Y (p.m + i) x * p.w x) + ∫ (x : ℝ) in B.x..C.x, p.rhs Y (p.m + i) x * p.w x) - …| ≤ ↑C.r - ↑A.r
  rw [abs_le] at *; constructor <;> linarith

def St.tail (st : St) : ℕ := st.r + pabs 1 st.z

lemma series {s : Sys} {z0 N st} (ok : s.ok) (h : At s z0 N st) : ∃ Z Z' : ℕ → ℝ → ℝ, (∀ j t, HasDerivAt (Z j) (Z' j t) t) ∧
    (∀ j, Z j 0 = z0 j) ∧ ∀ t, |t| ≤ 1 → ∀ j, |Z j t - ∑ n ∈ Finset.range N, t ^ n * s.z z0 n j| ≤ st.tail ∧
    (∃ e, |e| ≤ (mnorm s.U + N * mnorm s.V : ℝ) * st.tail ∧ s.d * s.td * Z' j t = s.tn * (act s.U (Z · t) j + t * act s.V (Z' · t) j - e)) ∧
    (z0 j = 0 → (∀ z : ℕ → ℝ, act s.U z j = act s.V z j) →
      ∃ e, |e| ≤ (mnorm s.V : ℝ) * st.tail ∧ s.d * s.td * Z j t = s.tn * (t * act s.V (Z · t) j - e)) := by
  have tl : ∀ j, |s.z z0 N j| ≤ st.tail := fun j => by
    --> j : ℕ  ⊢ |s.z z0 N j| ≤ ↑st.tail
    have : ∀ (l : List ℤ) j, (l.getD j 0).natAbs ≤ pabs 1 l := fun l => by
      --> l : List ℤ  ⊢ ∀ (j : ℕ), (l.getD j 0).natAbs ≤ pabs 1 l
      induction l with
      --> ⊢ ∀ (j : ℕ), ([].getD j 0).natAbs ≤ pabs 1 []
      | nil => simp
      --> a : ℤ;  ih : ∀ (j : ℕ), (l.getD j 0).natAbs ≤ pabs 1 l
      --> ⊢ ∀ (j : ℕ), ((a :: l).getD j 0).natAbs ≤ pabs 1 (a :: l)
      | cons a l ih => rintro (_ | j) <;> simp only [pabs, one_mul]; /-> ⊢ ((a :: l).getD 0 0).natAbs ≤ a.natAbs + pabs 1 l -/ exacts [le_add_right le_rfl, le_add_left (ih j)]
    have := (Nat.cast_le (α := ℝ)).2 (this st.z j)
    --> this : ↑(st.z.getD j 0).natAbs ≤ ↑(pabs 1 st.z)
    rw [Nat.cast_natAbs, Int.cast_abs, ← vec] at this
    --> this : |vec st.z j| ≤ ↑(pabs 1 st.z)
    rw [St.tail, Nat.cast_add]; /-> ⊢ |s.z z0 N j| ≤ ↑st.r + ↑(pabs 1 st.z) -/ linarith [(h j).1, abs_sub_abs_le_abs_sub (s.z z0 N j) (vec st.z j)]
  have rc : ∀ n j, s.d * s.td * (n + 1 : ℕ) * s.z z0 (n + 1) j = s.tn * (act s.U (s.z z0 n) j + n * act s.V (s.z z0 n) j) := fun n j => by
    --> n j : ℕ
    --> ⊢ ↑s.d * ↑s.td * ↑(n + 1) * s.z z0 (n + 1) j = ↑s.tn * (act s.U (s.z z0 n) j + ↑n * act s.V (s.z z0 n) j)
    obtain ⟨-, -, _, _⟩ := ok
    --> left✝ : 0 < s.d;  right✝ : 0 < s.td
    rw [Sys.z]; push_cast; /-> ⊢ ↑s.d * ↑s.td * (↑n + 1) * (… / (↑s.d * ↑s.td * (↑n + 1))) = ↑s.tn * (act s.U (s.z z0 n) j + ↑n * act s.V (s.z z0 n) j) -/ field_simp
  refine ⟨fun j t => ∑ n ∈ Finset.range (N + 1), t ^ n * s.z z0 n j, fun j t => ∑ n ∈ Finset.range (N + 1), (n * t ^ (n - 1)) * s.z z0 n j,
    fun j t => .fun_sum fun n _ => (hasDerivAt_pow n t).mul_const _, fun j => by simp [Finset.sum_range_succ', Sys.z], fun t ht j => ?_⟩
  --> t : ℝ;  ht : |t| ≤ 1;  j : ℕ  ⊢ (long)
  have b : ∀ (n : ℕ) (x : ℝ), |t ^ n * x| ≤ |x| := fun n x => by
    --> n : ℕ;  x : ℝ  ⊢ |t ^ n * x| ≤ |x|
    rw [abs_mul, abs_pow]; /-> ⊢ |t| ^ n * |x| ≤ |x| -/ exact mul_le_of_le_one_left (abs_nonneg _) (pow_le_one₀ (abs_nonneg _) ht)
  refine ⟨by simpa only [Finset.sum_range_succ, add_sub_cancel_left] using (b _ _).trans (tl j),
    ⟨t ^ N * (act s.U (s.z z0 N) j + N * act s.V (s.z z0 N) j), (b _ _).trans ((abs_add_le _ _).trans ?_), ?_⟩,
    fun h0 hU => ⟨t ^ (N + 1) * act s.V (s.z z0 N) j, (b _ _).trans (act_le _ tl _), ?_⟩⟩
  --> ⊢ |act s.U (s.z z0 N) j| + |↑N * act s.V (s.z z0 N) j| ≤ (↑(mnorm s.U) + ↑N * ↑(mnorm s.V)) * ↑st.tail
  · rw [add_mul, abs_mul, Nat.abs_cast, mul_assoc]; /-> ⊢ |act s.U (s.z z0 N) j| + ↑N * |act s.V (s.z z0 N) j| ≤ ↑(mnorm s.U) * ↑st.tail + ↑N * (↑(mnorm s.V) * ↑st.tail) -/ gcongr <;> exact act_le _ tl _
  --> ⊢ ↑s.d * ↑s.td * (fun j t => ∑ n ∈ Finset.range (N + 1), ↑n * t ^ (n - 1) * s.z z0 n j) j t = ↑s.tn * (act s.U (fun x => (fun j t => ∑ n ∈ Finset.range (N + 1), t ^ n * s.z z0 n j) x t) j + t * act s.V (fun x => (fun j t => ∑ n ∈ Finset.range (N + 1), ↑n * t ^ (n - 1) * s.z z0 n j) x t) j - t ^ N * (act s.U (s.z z0 N) j + ↑N * act s.V (s.z z0 N) j))
  · clear h tl
    induction N with
    --> ⊢ ↑s.d * ↑s.td * (fun j t => ∑ n ∈ Finset.range (0 + 1), ↑n * t ^ (n - 1) * s.z z0 n j) j t = ↑s.tn * (act s.U (fun x => (fun j t => ∑ n ∈ Finset.range (0 + 1), t ^ n * s.z z0 n j) x t) j + t * act s.V (fun x => (fun j t => ∑ n ∈ Finset.range (0 + 1), ↑n * t ^ (n - 1) * s.z z0 n j) x t) j - t ^ 0 * (act s.U (s.z z0 0) j + ↑0 * act s.V (s.z z0 0) j))
    | zero => simp [act, SL.dot_zero]
    | succ N ih =>
      --> ih : ↑s.d * ↑s.td * (fun j t => ∑ n ∈ Finset.range (N + 1), ↑n * t ^ (n - 1) * s.z z0 n j) j t = ↑s.tn * (act s.U (fun x => (fun j t => ∑ n ∈ Finset.range (N + 1), t ^ n * s.z z0 n j) x t) j + t * act s.V (fun x => (fun j t => ∑ n ∈ Finset.range (N + 1), ↑n * t ^ (n - 1) * s.z z0 n j) x t) j - t ^ N * (act s.U (s.z z0 N) j + ↑N * act s.V (s.z z0 N) j))
      --> ⊢ ↑s.d * ↑s.td * (fun j t => ∑ n ∈ Finset.range (N + 1 + 1), ↑n * t ^ (n - 1) * s.z z0 n j) j t = ↑s.tn * (act s.U (fun x => (fun j t => ∑ n ∈ Finset.range (N + 1 + 1), t ^ n * s.z z0 n j) x t) j + t * act s.V (fun x => (fun j t => ∑ n ∈ Finset.range (N + 1 + 1), ↑n * t ^ (n - 1) * s.z z0 n j) x t) j - t ^ (N + 1) * (act s.U (s.z z0 (N + 1)) j + ↑(N + 1) * act s.V (s.z z0 (N + 1)) j))
      simp only [Finset.sum_range_succ _ (N + 1), act_add, act_mul, Nat.add_sub_cancel] at ih ⊢
      --> ih : ↑s.d * ↑s.td * … = ↑s.tn * (act s.U (fun x => ∑ n ∈ Finset.range (N + 1), t ^ n * s.z z0 n x) j + t * act s.V (fun x => ∑ n ∈ Finset.range (N + 1), ↑n * t ^ (n - 1) * s.z z0 n x) j - …)
      --> ⊢ ↑s.d * ↑s.td * (∑ n ∈ Finset.range (N + 1), ↑n * t ^ (n - 1) * s.z z0 n j + ↑(N + 1) * t ^ N * s.z z0 (N + 1) j) = ↑s.tn * (act s.U (fun i => ∑ n ∈ Finset.range (N + 1), t ^ n * s.z z0 n i) j + t ^ (N + 1) * act s.U (s.z z0 (N + 1)) j + t * (act s.V (fun i => ∑ n ∈ Finset.range (N + 1), ↑n * t ^ (n - 1) * s.z z0 n i) j + ↑(N + 1) * t ^ N * act s.V (s.z z0 (N + 1)) j) - …)
      linear_combination ih + t ^ N * rc N j
  --> h0 : z0 j = 0;  hU : ∀ (z : ℕ → ℝ), act s.U z j = act s.V z j
  --> ⊢ ↑s.d * ↑s.td * (fun j t => ∑ n ∈ Finset.range (N + 1), t ^ n * s.z z0 n j) j t = ↑s.tn * (t * act s.V (fun x => (fun j t => ∑ n ∈ Finset.range (N + 1), t ^ n * s.z z0 n j) x t) j - t ^ (N + 1) * act s.V (s.z z0 N) j)
  · clear h tl
    induction N with
    --> ⊢ ↑s.d * ↑s.td * (fun j t => ∑ n ∈ Finset.range (0 + 1), t ^ n * s.z z0 n j) j t = ↑s.tn * (t * act s.V (fun x => (fun j t => ∑ n ∈ Finset.range (0 + 1), t ^ n * s.z z0 n j) x t) j - t ^ (0 + 1) * act s.V (s.z z0 0) j)
    | zero => simp [Sys.z, h0]
    | succ N ih =>
      --> ih : ↑s.d * ↑s.td * (fun j t => ∑ n ∈ Finset.range (N + 1), t ^ n * s.z z0 n j) j t = ↑s.tn * (t * act s.V (fun x => (fun j t => ∑ n ∈ Finset.range (N + 1), t ^ n * s.z z0 n j) x t) j - t ^ (N + 1) * act s.V (s.z z0 N) j)
      --> ⊢ ↑s.d * ↑s.td * (fun j t => ∑ n ∈ Finset.range (N + 1 + 1), t ^ n * s.z z0 n j) j t = ↑s.tn * (t * act s.V (fun x => (fun j t => ∑ n ∈ Finset.range (N + 1 + 1), t ^ n * s.z z0 n j) x t) j - t ^ (N + 1 + 1) * act s.V (s.z z0 (N + 1)) j)
      have := rc N j
      --> this : ↑s.d * ↑s.td * ↑(N + 1) * s.z z0 (N + 1) j = ↑s.tn * (act s.U (s.z z0 N) j + ↑N * act s.V (s.z z0 N) j)
      simp only [Finset.sum_range_succ _ (N + 1), act_add, act_mul, hU] at ih this ⊢
      --> ih : ↑s.d * ↑s.td * … = ↑s.tn * (t * act s.V (fun x => ∑ n ∈ Finset.range (N + 1), t ^ n * s.z z0 n x) j - t ^ (N + 1) * act s.V (s.z z0 N) j)
      --> this : ↑s.d * ↑s.td * ↑(N + 1) * s.z z0 (N + 1) j = ↑s.tn * (act s.V (s.z z0 N) j + ↑N * act s.V (s.z z0 N) j)
      --> ⊢ ↑s.d * ↑s.td * (∑ n ∈ Finset.range (N + 1), t ^ n * s.z z0 n j + t ^ (N + 1) * s.z z0 (N + 1) j) = ↑s.tn * (t * (act s.V (fun i => ∑ n ∈ Finset.range (N + 1), t ^ n * s.z z0 n i) j + t ^ (N + 1) * act s.V (s.z z0 (N + 1)) j) - …)
      apply mul_left_cancel₀ (Nat.cast_add_one_ne_zero N)
      --> ⊢ (↑N + 1) * (↑s.d * ↑s.td * …) = (↑N + 1) * (↑s.tn * …)
      push_cast at this
      --> this : ↑s.d * ↑s.td * (↑N + 1) * s.z z0 (N + 1) j = ↑s.tn * (act s.V (s.z z0 N) j + ↑N * act s.V (s.z z0 N) j)
      linear_combination (N + 1) * ih + t ^ (N + 1) * this

lemma gron {m : ℕ} {e e' : ℕ → ℝ → ℝ} {w : ℕ → ℝ} {lo hi K ε δ : ℝ} (w0 : ∀ i, 0 < w i) (K0 : 0 < K) (ε0 : 0 ≤ ε) (δ0 : 0 ≤ δ)
    (hd : ∀ x ∈ Icc lo hi, ∀ i < m, HasDerivAt (e i) (e' i x) x) (h0 : ∀ i < m, |e i lo| ≤ w i * δ)
    (hb : ∀ x ∈ Icc lo hi, ∀ B, 0 ≤ B → (∀ j < m, |e j x| ≤ w j * B) → ∀ i < m, |e' i x| ≤ w i * (K * B + ε)) :
    ∀ x ∈ Icc lo hi, ∀ i < m, |e i x| ≤ w i * ((δ + ε / K) * Real.exp (K * (hi - lo))) := by
  have nm : ∀ (v : ℕ → ℝ) {B : ℝ}, 0 ≤ B → (‖fun i : Fin m => v i / w i‖ ≤ B ↔ ∀ i < m, |v i| ≤ w i * B) := fun v B hB => by
    --> v : ℕ → ℝ;  B : ℝ;  hB : 0 ≤ B  ⊢ ‖fun i => v ↑i / w ↑i‖ ≤ B ↔ ∀ i < m, |v i| ≤ w i * B
    simp only [pi_norm_le_iff_of_nonneg hB, Fin.forall_iff, norm_div, Real.norm_eq_abs, abs_of_pos (w0 _), div_le_iff₀' (w0 _)]
  have d : ∀ x ∈ Icc lo hi, HasDerivAt (fun x (i : Fin m) => e i x / w i) (fun i : Fin m => e' i x / w i) x := fun x hx =>
    hasDerivAt_pi.2 fun i => (hd x hx i i.2).div_const _
  intro x hx
  --> x : ℝ;  hx : x ∈ Icc lo hi
  refine (nm (e · x) (by positivity)).1 ((norm_le_gronwallBound_of_norm_deriv_right_le (K := K) (ε := ε)
    (fun x hx => (d x hx).continuousAt.continuousWithinAt) (fun x hx => (d x (Ico_subset_Icc_self hx)).hasDerivWithinAt) ((nm (e · lo) δ0).2 h0)
    (fun x hx => (nm (e' · x) (by positivity)).2 (hb x (Ico_subset_Icc_self hx) _ (norm_nonneg _) ((nm (e · x) (norm_nonneg _)).1 le_rfl))) x hx).trans ?_)
  --> ⊢ gronwallBound δ K ε (x - lo) ≤ (δ + ε / K) * Real.exp (K * (hi - lo))
  rw [gronwallBound_of_K_ne_0 K0.ne', add_mul]
  --> ⊢ (fun x => δ * Real.exp (K * x) + ε / K * (Real.exp (K * x) - 1)) (x - lo) ≤ δ * Real.exp (K * (hi - lo)) + ε / K * Real.exp (K * (hi - lo))
  have : Real.exp (K * (x - lo)) ≤ Real.exp (K * (hi - lo)) := by gcongr; /-> ⊢ x ≤ hi -/ exact hx.2
  beta_reduce; gcongr δ * ?_ + _ * ?_; /-> ⊢ Real.exp (K * (x - lo)) - 1 ≤ Real.exp (K * (hi - lo)) -/ linarith

lemma Prob.Wt.quad {p : Prob} (W : p.Wt) {lo hi R : ℝ} (h0 : 0 ≤ lo) (h1 : lo ≤ hi) (h2 : hi ≤ 1) {f ψ ψ' : ℝ → ℝ}
    (cf : ContinuousOn f (Icc lo hi)) (hd : ∀ x, HasDerivAt ψ (ψ' x) x)
    (hb : ∀ x ∈ Icc lo hi, |f x - (2 * p.h x * ψ' x + (p.h1 + 2 * p.h2 * x) * ψ x)| ≤ R) :
    IntervalIntegrable (fun x => f x * p.w x) volume lo hi ∧
    |(∫ x in lo..hi, f x * p.w x) - (√(p.h hi) * ψ hi - √(p.h lo) * ψ lo)| ≤ R := by
  have iw : IntervalIntegrable p.w volume lo hi := W.int.mono_set (by rw [uIcc_of_le h1, uIcc_of_le zero_le_one]; /-> ⊢ Icc lo hi ⊆ Icc 0 1 -/ exact Icc_subset_Icc h0 h2)
  have w0 : ∀ x, 0 ≤ p.w x := fun x => by unfold Prob.w; /-> x : ℝ  ⊢ 0 ≤ (2 * √(p.h x))⁻¹ -/ positivity
  have R0 := (abs_nonneg _).trans (hb lo ⟨le_rfl, h1⟩)
  --> R0 : 0 ≤ R
  have i1 := iw.continuousOn_mul (g := f) (by rwa [uIcc_of_le h1])
  --> i1 : IntervalIntegrable (fun x => f x * p.w x) volume lo hi
  have cψ : Continuous ψ := continuous_iff_continuousAt.2 fun x => (hd x).continuousAt
  have mψ : Measurable ψ' := by rw [← funext fun x => (hd x).deriv]; /-> ⊢ Measurable (deriv ψ) -/ exact measurable_deriv _
  have b : ∀ x ∈ Ioc lo hi, ‖f x * p.w x - (2 * p.h x * ψ' x + (p.h1 + 2 * p.h2 * x) * ψ x) * p.w x‖ ≤ R * p.w x := fun x hx => by
    --> x : ℝ;  hx : x ∈ Ioc lo hi
    --> ⊢ ‖f x * p.w x - (2 * p.h x * ψ' x + (↑p.h1 + 2 * ↑p.h2 * x) * ψ x) * p.w x‖ ≤ R * p.w x
    rw [← sub_mul, norm_mul, Real.norm_of_nonneg (w0 x)]; /-> ⊢ ‖f x - (2 * p.h x * ψ' x + (↑p.h1 + 2 * ↑p.h2 * x) * ψ x)‖ * p.w x ≤ R * p.w x -/ exact mul_le_mul_of_nonneg_right (hb x (Ioc_subset_Icc_self hx)) (w0 x)
  have i2 : IntervalIntegrable (fun x => (2 * p.h x * ψ' x + (p.h1 + 2 * p.h2 * x) * ψ x) * p.w x) volume lo hi := by
    refine (i1.norm.add (iw.const_mul R)).mono_fun' (Measurable.aestronglyMeasurable (by unfold Prob.w Prob.h; fun_prop)) ?_
    --> ⊢ (fun x => ‖…‖) ≤ᵐ[volume.restrict (uIoc lo hi)] fun x => ‖f x * p.w x‖ + R * p.w x
    rw [uIoc_of_le h1]
    --> ⊢ … ≤ᵐ[volume.restrict (Ioc lo hi)] fun x => ‖f x * p.w x‖ + R * p.w x
    filter_upwards [ae_restrict_mem measurableSet_Ioc] with x hx
    --> x : ℝ;  hx : x ∈ Ioc lo hi
    --> ⊢ ‖(2 * p.h x * ψ' x + (↑p.h1 + 2 * ↑p.h2 * x) * ψ x) * p.w x‖ ≤ ‖f x * p.w x‖ + R * p.w x
    exact (norm_le_insert (f x * p.w x) _).trans (add_le_add le_rfl (b x hx))
  refine ⟨i1, ?_⟩
  --> ⊢ |(∫ (x : ℝ) in lo..hi, f x * p.w x) - (√(p.h hi) * ψ hi - √(p.h lo) * ψ lo)| ≤ R
  obtain ⟨r, hr⟩ := W.zero
  --> r : ℝ;  hr : ∀ (x : ℝ), 0 ≤ x → p.h x = 0 → x = r
  rw [← integral_eq_of_hasDerivAt_off_countable_of_le (fun x => √(p.h x) * ψ x) _ h1 (countable_singleton r) (by unfold Prob.h; fun_prop) (fun x hx => ?_) i2,
    ← intervalIntegral.integral_sub i1 i2, ← Real.norm_eq_abs]
  --> ⊢ ‖∫ (x : ℝ) in lo..hi, f x * p.w x - (2 * p.h x * ψ' x + (↑p.h1 + 2 * ↑p.h2 * x) * ψ x) * p.w x‖ ≤ R
  · refine (intervalIntegral.norm_integral_le_of_norm_le h1 (ae_of_all _ b) (iw.const_mul R)).trans ?_
    --> ⊢ ∫ (t : ℝ) in lo..hi, R * p.w t ≤ R
    rw [intervalIntegral.integral_const_mul]
    --> ⊢ R * ∫ (x : ℝ) in lo..hi, p.w x ≤ R
    exact mul_le_of_le_one_right R0 ((intervalIntegral.integral_mono_interval h0 h1 h2 (ae_of_all _ w0) W.int).trans W.le)
  --> x : ℝ;  hx : x ∈ Ioo lo hi \ {r}
  --> ⊢ HasDerivAt (fun x => √(p.h x) * ψ x) ((2 * p.h x * ψ' x + (↑p.h1 + 2 * ↑p.h2 * x) * ψ x) * p.w x) x
  · have dh : HasDerivAt p.h (p.h1 + 2 * p.h2 * x) x :=
      ((((hasDerivAt_id' x).const_mul _).const_add _).add ((hasDerivAt_pow 2 x).const_mul _)).congr_deriv (by simp; /-> ⊢ ↑p.h2 * (2 * x) = 2 * ↑p.h2 * x -/ ring)
    refine ((dh.sqrt fun e => hx.2 (hr x (h0.trans hx.1.1.le) e)).mul (hd x)).congr_deriv ?_
    --> ⊢ (↑p.h1 + 2 * ↑p.h2 * x) / (2 * √(p.h x)) * ψ x + √(p.h x) * ψ' x = … * p.w x
    unfold Prob.w; /-> ⊢ … = … * (2 * √(p.h x))⁻¹ -/ linear_combination -ψ' x * Real.div_sqrt (x := p.h x)

structure Step where
  (c : ℤ) (q : ℕ) (two : Bool) (ph : List ℕ) (out : List (ℕ × Bool)) (kap : List ℕ) (C G : List Form)
  (lo hi : ℤ) (den X : ℕ) (w : List ℕ) (Ln Ld Ke k2 : ℕ)

def unitSL (neg : Bool) : ℕ → SL | 0 => bif neg then .neg 1 .nil else .pos 1 .nil | j + 1 => .pos 0 (unitSL neg j)
lemma unitSL_dot (neg j) (z : ℕ → ℝ) : (unitSL neg j).dot z = (bif neg then -1 else 1) * z j := by
  induction j generalizing z <;> cases neg <;> simp_all [unitSL, SL.dot]

def Step.rowA (t : Step) (s : Sys) (i : ℕ) : Form := fadd (funit [t.q * s.d] i) (ofSL [t.c, -t.q] (s.V.getD i .nil))
def Step.rowG (t : Step) (s : Sys) (z0 : List ℤ) (i : ℕ) : Form :=
  if z0.getD i 0 = 0 ∧ meq [s.U.getD i .nil] [s.V.getD i .nil] then t.rowA s i else []
def Step.val (t : Step) (z0 : List ℤ) (st : St) (i : ℕ) (left : Bool) : Option ℤ :=
  if left && !t.two then some (z0.getD (t.ph.getD i 0) 0)
  else if (t.ph.getD i 0, left) ∈ t.out then some (st.s.getD (t.out.idxOf (t.ph.getD i 0, left)) 0) else none
def near (o : Option ℤ) (y : ℤ) (tol : ℕ) : Bool := o.any fun v => Nat.ble (v - y).natAbs tol
def Prob.dead (p : Prob) (A : Nd) : Bool := decide (p.h0 * A.xd * A.xd + p.h1 * A.xn * A.xd + p.h2 * A.xn * A.xn ≤ 0)
def Step.wt (t : Step) (i : ℕ) : ℕ := t.w.getD i 0 + 1
def Step.res (t : Step) (s : Sys) (N : ℕ) (st : St) : ℕ := t.q * (mnorm s.U + (N + t.X) * mnorm s.V) * st.tail
def Step.factor (t : Step) (p : Prob) : ℕ := 6 + t.k2 + (p.m * t.Ln + 1) * (t.w.sum + 1) * ((4 + t.k2 * t.Ld) * 3 ^ t.Ke)

def Step.row (t : Step) (p : Prob) (s : Sys) (z0 : List ℤ) (N : ℕ) (st : St) (tol a : ℕ) : Bool :=
  let D := p.D.getD a []; let M := p.M.getD a []; let C := t.C.getD a []; let G := t.G.getD a []; let k := t.kap.getD a 0
  decide (M.length ≤ p.m ∧ 0 < k ∧ (fabs t.X C + fabs t.X G) * t.res s N st ≤ k * tol) &&
  fzero (fadd (fcomb (t.rowA s) C 0) (funit (psc (-k) (if a < p.m then D else pmul [2 * p.h0, 2 * p.h1, 2 * p.h2] D)) (t.ph.getD a 0))) &&
  fzero (fadd (fadd (fcomb (t.rowG s z0) G 0) (fcomb (fun i => ofSL [-t.q] (s.U.getD i .nil)) C 0))
    (fadd (funit (psc (-k) (if a < p.m then [] else pmul [p.h1, 2 * p.h2] D)) (t.ph.getD a 0)) (fcomb (fun j => funit [k] (t.ph.getD j 0)) M 0))) &&
  nonneg t.lo t.hi t.den (padd [-1] (psc t.k2 D)) &&
  (List.range p.m).all fun j => (M.getD j []).isEmpty || [1, -1].all fun σ : ℤ =>
    nonneg t.lo t.hi t.den (padd (psc (t.Ln * t.wt a) D) (psc (σ * t.Ld * t.wt j) (M.getD j [])))

def stepCheck (p : Prob) (t : Step) (s : Sys) (z0 : List ℤ) (N : ℕ) (st : St) (tol : ℕ) (A B : Nd) : Bool :=
  decide (s.ok ∧ 0 < s.tn ∧ 0 < t.q ∧ 0 < A.xd ∧ 0 < B.xd ∧ 0 < t.den ∧ 0 < t.Ln ∧ 0 < t.Ld ∧ 0 < p.m) &&
  decide (meq s.Ce (t.out.map fun o => unitSL false o.1) ∧ meq s.Co (t.out.map fun o => unitSL o.2 o.1)) &&
  decide (A.xn * (t.q * s.td) = (t.c * s.td - (bif t.two then t.q * s.tn else 0)) * A.xd ∧ B.xn * (t.q * s.td) = (t.c * s.td + t.q * s.tn) * B.xd ∧
    t.lo * A.xd ≤ t.den * A.xn ∧ t.den * B.xn < t.hi * B.xd ∧ -(t.den * t.X) ≤ t.lo ∧ t.hi ≤ t.den * t.X ∧ s.tn ≤ t.X * s.td ∧
    p.m * t.Ln * (t.hi - t.lo) ≤ t.Ke * t.Ld * t.den) &&
  decide (A.r ≤ tol ∧ st.tail ≤ tol ∧ A.r + t.factor p * tol ≤ B.r ∧ B.y.length ≤ p.m) &&
  (List.range (p.m + p.q)).all (t.row p s z0 N st tol) &&
  (List.range p.m).all (fun i => near (t.val z0 st i true) (A.y.getD i 0) tol) &&
  (List.range B.y.length).all (fun i => near (t.val z0 st i false) (B.y.getD i 0) tol) &&
  (List.range p.q).all fun i => (p.dead A || near (t.val z0 st (p.m + i) true) (A.p.getD i 0) tol) &&
    (p.dead B || near (t.val z0 st (p.m + i) false) (B.p.getD i 0) tol)

set_option maxHeartbeats 1000000 in
theorem step_ok (p : Prob) (t : Step) (s : Sys) (z0 : List ℤ) (N : ℕ) (st : St) (tol : ℕ) (A B : Nd) {v0 : ℕ → ℝ} (h : At s v0 N st)
    (hv0 : ∀ i, t.two = false ∨ z0.getD i 0 = 0 → v0 i = vec z0 i)
    (c : stepCheck p t s z0 N st tol A B = true) : Trans p A B := by
  simp only [stepCheck, Bool.and_eq_true, decide_eq_true_eq, List.all_eq_true, List.mem_range, Bool.or_eq_true] at c
  obtain ⟨⟨⟨⟨⟨⟨⟨⟨ok, tn0, q0, A0, B0, den0, Ln0, Ld0, m0⟩, ce, co⟩, eA, eB, l1, l2, l3, l4, l5, l6⟩, r1, r2, r3, r4⟩, rows⟩, yA⟩, yB⟩, pAB⟩ := c
  --> pAB : ∀ x < p.q, (p.dead A = true ∨ near (t.val z0 st (p.m + x) true) (A.p.getD x 0) tol = true) ∧ (p.dead B = true ∨ near (t.val z0 st (p.m + x) false) (B.p.getD x 0) tol = true)
  --> yB : ∀ x < B.y.length, near (t.val z0 st x false) (B.y.getD x 0) tol = true
  --> yA : ∀ x < p.m, near (t.val z0 st x true) (A.y.getD x 0) tol = true
  --> rows : ∀ x < p.m + p.q, t.row p s z0 N st tol x = true;  ok : s.ok;  tn0 : 0 < s.tn;  q0 : 0 < t.q
  --> A0 : 0 < A.xd;  B0 : 0 < B.xd;  den0 : 0 < t.den;  Ln0 : 0 < t.Ln;  Ld0 : 0 < t.Ld;  m0 : 0 < p.m
  --> ce : meq s.Ce (List.map (fun o => unitSL false o.1) t.out)
  --> co : meq s.Co (List.map (fun o => unitSL o.2 o.1) t.out)
  --> eA : A.xn * (↑t.q * ↑s.td) = (t.c * ↑s.td - ↑(bif t.two then t.q * s.tn else 0)) * ↑A.xd
  --> eB : B.xn * (↑t.q * ↑s.td) = (t.c * ↑s.td + ↑t.q * ↑s.tn) * ↑B.xd;  l1 : t.lo * ↑A.xd ≤ ↑t.den * A.xn
  --> l2 : ↑t.den * B.xn < t.hi * ↑B.xd;  l3 : -(↑t.den * ↑t.X) ≤ t.lo;  l4 : t.hi ≤ ↑t.den * ↑t.X
  --> l5 : s.tn ≤ t.X * s.td;  l6 : ↑p.m * ↑t.Ln * (t.hi - t.lo) ≤ ↑t.Ke * ↑t.Ld * ↑t.den;  r1 : A.r ≤ tol
  --> r2 : st.tail ≤ tol;  r3 : A.r + t.factor p * tol ≤ B.r;  r4 : B.y.length ≤ p.m
  have td0 := ok.2.2.2
  --> td0 : 0 < s.td
  obtain ⟨Z, Z', dZ, Z0, hZ⟩ := series ok h
  --> Z Z' : ℕ → ℝ → ℝ;  dZ : ∀ (j : ℕ) (t : ℝ), HasDerivAt (Z j) (Z' j t) t;  Z0 : ∀ (j : ℕ), Z j 0 = v0 j
  --> hZ : ∀ (t : ℝ), |t| ≤ 1 → ∀ (j : ℕ), |Z j t - ∑ n ∈ Finset.range N, t ^ n * s.z v0 n j| ≤ ↑st.tail ∧ (∃ e, |e| ≤ (↑(mnorm s.U) + ↑N * ↑(mnorm s.V)) * ↑st.tail ∧ ↑s.d * ↑s.td * Z' j t = ↑s.tn * (act s.U (fun x => Z x t) j + t * act s.V (fun x => Z' x t) j - e)) ∧ (v0 j = 0 → (∀ (z : ℕ → ℝ), act s.U z j = act s.V z j) → ∃ e, |e| ≤ ↑(mnorm s.V) * ↑st.tail ∧ ↑s.d * ↑s.td * Z j t = ↑s.tn * (t * act s.V (fun x => Z x t) j - e))
  rify at l1 l2 l3 l4 l5 l6 r1 r2 r3
  --> l1 : ↑t.lo * ↑A.xd ≤ ↑t.den * ↑A.xn;  l2 : ↑t.den * ↑B.xn < ↑t.hi * ↑B.xd
  --> l3 : -(↑t.den * ↑t.X) ≤ ↑t.lo;  l4 : ↑t.hi ≤ ↑t.den * ↑t.X;  l5 : ↑s.tn ≤ ↑t.X * ↑s.td
  --> l6 : ↑p.m * ↑t.Ln * (↑t.hi - ↑t.lo) ≤ ↑t.Ke * ↑t.Ld * ↑t.den;  r1 : ↑A.r ≤ ↑tol;  r2 : ↑st.tail ≤ ↑tol
  --> r3 : ↑A.r + ↑(t.factor p) * ↑tol ≤ ↑B.r
  obtain ⟨τ, eτ⟩ : ∃ τ : ℝ → ℝ, τ = fun x : ℝ => (x - t.c / t.q) * (s.td / s.tn) := ⟨_, rfl⟩
  have mono : StrictMono τ := fun x y h => by rw [eτ]; beta_reduce; /-> x y : ℝ;  h : x < y  ⊢ (x - ↑t.c / ↑t.q) * (↑s.td / ↑s.tn) < (y - ↑t.c / ↑t.q) * (↑s.td / ↑s.tn) -/ gcongr
  have τA : τ A.x = bif t.two then -1 else 0 := by
    rify at eA
    --> eA : ↑A.xn * (↑t.q * ↑s.td) = (↑t.c * ↑s.td - ↑(bif t.two then t.q * s.tn else 0)) * ↑A.xd
    rw [eτ, Nd.x, (div_eq_div_iff (by positivity) (by positivity)).2 eA]
    --> ⊢ (fun x => (x - ↑t.c / ↑t.q) * (↑s.td / ↑s.tn)) ((↑t.c * ↑s.td - ↑(bif t.two then t.q * s.tn else 0)) / (↑t.q * ↑s.td)) = bif t.two then -1 else 0
    cases t.two <;> simp only [cond] <;> push_cast <;> field_simp <;> ring
  have τB : τ B.x = 1 := by rw [eτ, Nd.x]; rify at eB; field_simp; /-> eB : ↑B.xn * (↑t.q * ↑s.td) = (↑t.c * ↑s.td + ↑t.q * ↑s.tn) * ↑B.xd  ⊢ (↑B.xn * ↑t.q - ↑B.xd * ↑t.c) * ↑s.td = ↑B.xd * ↑t.q * ↑s.tn -/ linear_combination eB
  have τA' : -1 ≤ τ A.x ∧ τ A.x ≤ 1 := by rw [τA]; /-> ⊢ (-1 ≤ bif t.two then -1 else 0) ∧ (bif t.two then -1 else 0) ≤ 1 -/ cases t.two <;> simp
  have le : A.x ≤ B.x := mono.le_iff_le.1 (τB ▸ τA'.2)
  have rg : ∀ x ∈ Icc A.x B.x, |τ x| ≤ 1 ∧ t.lo ≤ t.den * x ∧ t.den * x < t.hi := fun x hx =>
    ⟨abs_le.2 ⟨τA'.1.trans (mono.monotone hx.1), τB ▸ mono.monotone hx.2⟩,
      le_trans (by rwa [Nd.x, ← mul_div_assoc, le_div_iff₀ (by positivity)]) (mul_le_mul_of_nonneg_left hx.1 (by positivity)),
      lt_of_le_of_lt (mul_le_mul_of_nonneg_left hx.2 (by positivity)) (by rwa [Nd.x, ← mul_div_assoc, div_lt_iff₀ (by positivity)])⟩
  have dX : ∀ j x, HasDerivAt (fun x => Z j (τ x)) (s.td / s.tn * Z' j (τ x)) x := fun j x => by
    --> j : ℕ;  x : ℝ  ⊢ HasDerivAt (fun x => Z j (τ x)) (↑s.td / ↑s.tn * Z' j (τ x)) x
    rw [eτ]; /-> ⊢ HasDerivAt (fun x => Z j ((fun x => (x - ↑t.c / ↑t.q) * (↑s.td / ↑s.tn)) x)) (↑s.td / ↑s.tn * Z' j ((fun x => (x - ↑t.c / ↑t.q) * (↑s.td / ↑s.tn)) x)) x -/ exact ((dZ j _).comp x (((hasDerivAt_id' x).sub_const _).mul_const _)).congr_deriv (by ring)
  have val : ∀ i left y, near (t.val z0 st i left) y tol = true → |Z (t.ph.getD i 0) (τ (bif left then A.x else B.x)) - y| ≤ 3 * tol := by
    intro i left y hn
    --> i : ℕ;  left : Bool;  y : ℤ;  hn : near (t.val z0 st i left) y tol = true
    obtain ⟨v, hv, hn⟩ := (Option.any_eq_true _ _).1 hn
    --> v : ℤ;  hv : t.val z0 st i left = some v;  hn : (v - y).natAbs.ble tol = true
    rw [Nat.ble_eq] at hn; zify at hn; rify at hn
    --> hn : |↑v - ↑y| ≤ ↑tol
    refine (abs_sub_le _ (v : ℝ) _).trans (le_trans (add_le_add (b := 2 * (tol : ℝ)) ?_ hn) (by linarith only))
    --> ⊢ |Z (t.ph.getD i 0) (τ (bif left then A.x else B.x)) - ↑v| ≤ 2 * ↑tol
    unfold Step.val at hv
    --> hv : (if (left && !t.two) = true then some (z0.getD (t.ph.getD i 0) 0) else if (t.ph.getD i 0, left) ∈ t.out then some (st.s.getD (List.idxOf (t.ph.getD i 0, left) t.out) 0) else none) = some v
    generalize t.ph.getD i 0 = j at hv
    --> j : ℕ
    --> hv : (if (left && !t.two) = true then some (z0.getD j 0) else if (j, left) ∈ t.out then some (st.s.getD (List.idxOf (j, left) t.out) 0) else none) = some v
    --> ⊢ |Z j (τ (bif left then A.x else B.x)) - ↑v| ≤ 2 * ↑tol
    split_ifs at hv with h1 h2 <;> obtain rfl := Option.some.inj hv
    --> h1 : (left && !t.two) = true;  hn : |↑(z0.getD j 0) - ↑y| ≤ ↑tol
    --> hv : some (z0.getD j 0) = some (z0.getD j 0)
    --> ⊢ |Z j (τ (bif left then A.x else B.x)) - ↑(z0.getD j 0)| ≤ 2 * ↑tol
    · simp only [Bool.and_eq_true, Bool.not_eq_true'] at h1
      --> h1 : left = true ∧ t.two = false
      simp [h1, τA, Z0, hv0 _ (.inl h1.2), vec]
    --> h1 : ¬(left && !t.two) = true;  h2 : (j, left) ∈ t.out
    --> hn : |↑(st.s.getD (List.idxOf (j, left) t.out) 0) - ↑y| ≤ ↑tol
    --> hv : some (st.s.getD (List.idxOf (j, left) t.out) 0) = some (st.s.getD (List.idxOf (j, left) t.out) 0)
    --> ⊢ |Z j (τ (bif left then A.x else B.x)) - ↑(st.s.getD (List.idxOf (j, left) t.out) 0)| ≤ 2 * ↑tol
    have e : τ (bif left then A.x else B.x) = bif left then -1 else 1 := by
      cases left
      --> hn✝ : near (t.val z0 st i false) y tol = true;  h1 : ¬(false && !t.two) = true
      --> h2 : (j, false) ∈ t.out;  hn : |↑(st.s.getD (List.idxOf (j, false) t.out) 0) - ↑y| ≤ ↑tol
      --> hv : some (st.s.getD (List.idxOf (j, false) t.out) 0) = some (st.s.getD (List.idxOf (j, false) t.out) 0)
      --> ⊢ τ (bif false then A.x else B.x) = bif false then -1 else 1
      · exact τB
      --> hn✝ : near (t.val z0 st i true) y tol = true;  h1 : ¬(true && !t.two) = true;  h2 : (j, true) ∈ t.out
      --> hn : |↑(st.s.getD (List.idxOf (j, true) t.out) 0) - ↑y| ≤ ↑tol
      --> hv : some (st.s.getD (List.idxOf (j, true) t.out) 0) = some (st.s.getD (List.idxOf (j, true) t.out) 0)
      --> ⊢ τ (bif true then A.x else B.x) = bif true then -1 else 1
      · simp at h1; /-> h1 : t.two = true -/ simp [τA, h1]
    have k1 := (hZ (bif left then -1 else 1) (by cases left <;> simp) j).1
    --> k1 : |Z j (bif left then -1 else 1) - ∑ n ∈ Finset.range N, (bif left then -1 else 1) ^ n * s.z v0 n j| ≤ ↑st.tail
    have k2 := (h (t.out.idxOf (j, left))).2
    --> k2 : |s.sum v0 N (List.idxOf (j, left) t.out) - vec st.s (List.idxOf (j, left) t.out)| ≤ ↑st.r
    rw [show s.sum v0 N (t.out.idxOf (j, left)) = ∑ n ∈ Finset.range N, (bif left then -1 else 1) ^ n * s.z v0 n j from
      Finset.sum_congr rfl fun n _ => by
        --> n : ℕ;  x✝ : n ∈ Finset.range N
        --> ⊢ act (s.C n) (s.z v0 n) (List.idxOf (j, left) t.out) = (bif left then -1 else 1) ^ n * s.z v0 n j
        unfold Sys.C; split_ifs with par
        --> par : n % 2 = 0
        --> ⊢ act s.Ce (s.z v0 n) (List.idxOf (j, left) t.out) = (bif left then -1 else 1) ^ n * s.z v0 n j
        · rw [ce.act]; /-> ⊢ act (List.map (fun o => unitSL false o.1) t.out) (s.z v0 n) (List.idxOf (j, left) t.out) = … -/ cases left <;> simp [act, h2, unitSL_dot, (Nat.even_iff.2 par).neg_one_pow]
        --> par : ¬n % 2 = 0
        --> ⊢ act s.Co (s.z v0 n) (List.idxOf (j, left) t.out) = (bif left then -1 else 1) ^ n * s.z v0 n j
        · rw [co.act]; cases left <;> simp [act, h2, unitSL_dot, (Nat.odd_iff.2 (Nat.mod_two_ne_zero.1 par)).neg_one_pow]] at k2
    --> k2 : |∑ n ∈ Finset.range N, (bif left then -1 else 1) ^ n * s.z v0 n j - …| ≤ ↑st.r
    rw [e]; refine (abs_sub_le _ _ _).trans ((add_le_add k1 k2).trans ?_)
    --> ⊢ ↑st.tail + ↑st.r ≤ 2 * ↑tol
    have : (st.r : ℝ) ≤ st.tail := Nat.cast_le.2 (Nat.le_add_right _ _)
    linarith only [this, r2]
  have w1 : ∀ i, (1 : ℝ) ≤ t.wt i := fun i => by simp [Step.wt]
  have w2 : ∀ i, (t.wt i : ℝ) ≤ t.w.sum + 1 := fun i => by
    --> i : ℕ  ⊢ ↑(t.wt i) ≤ ↑t.w.sum + 1
    norm_cast; unfold Step.wt; gcongr
    --> ⊢ t.w.getD i 0 ≤ t.w.sum
    by_cases hi : i < t.w.length <;> simp [hi, List.le_sum_of_mem]
  obtain ⟨K, eK⟩ : ∃ K : ℝ, K = p.m * t.Ln / t.Ld := ⟨_, rfl⟩
  have K0 : 0 < K := by rw [eK]; /-> ⊢ 0 < ↑p.m * ↑t.Ln / ↑t.Ld -/ positivity
  have row : ∀ x ∈ Icc A.x B.x, ∀ a < p.m + p.q, 0 < p.d a x ∧ ∀ (Y : ℕ → ℝ → ℝ) (E : ℝ), 0 ≤ E →
      (∀ j < p.m, |Y j x - Z (t.ph.getD j 0) (τ x)| ≤ t.wt j * E) →
      |p.rhs Y a x - if a < p.m then s.td / s.tn * Z' (t.ph.getD a 0) (τ x) else
        2 * p.h x * (s.td / s.tn * Z' (t.ph.getD a 0) (τ x)) + (p.h1 + 2 * p.h2 * x) * Z (t.ph.getD a 0) (τ x)| ≤ t.wt a * (K * E) + t.k2 * tol := by
    intro x hx a ha
    --> x : ℝ;  hx : x ∈ Icc A.x B.x;  a : ℕ;  ha : a < p.m + p.q
    obtain ⟨x1, x2, x3⟩ := rg x hx
    --> x1 : |τ x| ≤ 1;  x2 : ↑t.lo ≤ ↑t.den * x;  x3 : ↑t.den * x < ↑t.hi
    have dn : (0 : ℝ) < t.den := by positivity
    have xX : |x| ≤ t.X := abs_le.2 ⟨le_of_mul_le_mul_left (by linarith only [x2, l3]) dn, le_of_mul_le_mul_left (x3.le.trans l4) dn⟩
    have nn := fun {q : Poly} (h : nonneg t.lo t.hi t.den q = true) => nonneg_ok h (by positivity) (x := x) x2 x3
    --> nn : ∀ {q : Poly}, nonneg t.lo t.hi (↑t.den) q = true → 0 ≤ pev q x
    have := rows a ha
    --> this : t.row p s z0 N st tol a = true
    simp only [Step.row, Bool.and_eq_true, decide_eq_true_eq, List.all_eq_true, List.mem_range, Bool.or_eq_true] at this
    obtain ⟨⟨⟨⟨⟨len, k0, rs⟩, f1⟩, f2⟩, n1⟩, n2⟩ := this
    --> n2 : ∀ x < p.m, List.isEmpty (List.getD (p.M.getD a []) x []) = true ∨ ∀ x_1 ∈ [1, -1], nonneg t.lo t.hi (↑t.den) (padd (psc (↑t.Ln * ↑(t.wt a)) (p.D.getD a [])) (psc (x_1 * ↑t.Ld * ↑(t.wt x)) (List.getD (p.M.getD a []) x []))) = true
    --> n1 : nonneg t.lo t.hi (↑t.den) (padd [-1] (psc (↑t.k2) (p.D.getD a []))) = true
    --> f2 : fzero (fadd (fadd (fcomb (t.rowG s z0) (t.G.getD a []) 0) (fcomb (fun i => ofSL [-↑t.q] (s.U.getD i SL.nil)) (t.C.getD a []) 0)) (fadd (funit (psc (-↑(t.kap.getD a 0)) (if a < p.m then [] else pmul [p.h1, 2 * p.h2] (p.D.getD a []))) (t.ph.getD a 0)) (fcomb (fun j => funit [↑(t.kap.getD a 0)] (t.ph.getD j 0)) (p.M.getD a []) 0))) = true
    --> f1 : fzero (fadd (fcomb (t.rowA s) (t.C.getD a []) 0) (funit (psc (-↑(t.kap.getD a 0)) (if a < p.m then p.D.getD a [] else pmul [2 * p.h0, 2 * p.h1, 2 * p.h2] (p.D.getD a []))) (t.ph.getD a 0))) = true
    --> len : List.length (p.M.getD a []) ≤ p.m;  k0 : 0 < t.kap.getD a 0
    --> rs : (fabs t.X (t.C.getD a []) + fabs t.X (t.G.getD a [])) * t.res s N st ≤ t.kap.getD a 0 * tol
    have D1 : 1 ≤ t.k2 * p.d a x := by simpa [pev, Prob.d] using nn n1
    have D0 : 0 < p.d a x := pos_of_mul_pos_right (one_pos.trans_le D1) (Nat.cast_nonneg _)
    refine ⟨D0, fun Y E E0 hE => ?_⟩
    --> Y : ℕ → ℝ → ℝ;  E : ℝ;  E0 : 0 ≤ E;  hE : ∀ j < p.m, |Y j x - Z (t.ph.getD j 0) (τ x)| ≤ ↑(t.wt j) * E
    have eτx : t.q * x - t.c = τ x * t.q * s.tn / s.td := by rw [eτ]; /-> ⊢ ↑t.q * x - ↑t.c = (fun x => (x - ↑t.c / ↑t.q) * (↑s.td / ↑s.tn)) x * ↑t.q * ↑s.tn / ↑s.td -/ field_simp
    have eA : ∀ i v, fev (t.rowA s i) x v = t.q * s.d * v i - τ x * t.q * s.tn / s.td * act s.V v i := fun i v => by
      --> i : ℕ;  v : ℕ → ℝ
      --> ⊢ fev (t.rowA s i) x v = ↑t.q * ↑s.d * v i - τ x * ↑t.q * ↑s.tn / ↑s.td * act s.V v i
      simp only [Step.rowA, fev_add, fev_unit, fev_ofSL, pev, ← eτx, act]; push_cast; /-> ⊢ (↑t.q * ↑s.d + x * 0) * v i + (↑t.c + x * (-↑t.q + x * 0)) * (s.V.getD i SL.nil).dot v = ↑t.q * ↑s.d * v i - (↑t.q * x - ↑t.c) * (s.V.getD i SL.nil).dot v -/ ring
    have b1 := fev_le (c := t.res s N st) xX (t.C.getD a [])
      (v := fun i => fev (t.rowA s i) x (fun j => s.td / s.tn * Z' j (τ x)) + fev (ofSL [-t.q] (s.U.getD i .nil)) x (Z · (τ x))) fun i => by
      --> i : ℕ
      --> ⊢ |(fev (t.rowA s i) x fun j => ↑s.td / ↑s.tn * Z' j (τ x)) + fev (ofSL [-↑t.q] (s.U.getD i SL.nil)) x fun x_1 => Z x_1 (τ x)| ≤ ↑(t.res s N st)
      obtain ⟨e, e1, e2⟩ := (hZ _ x1 i).2.1
      --> e : ℝ;  e1 : |e| ≤ (↑(mnorm s.U) + ↑N * ↑(mnorm s.V)) * ↑st.tail
      --> e2 : ↑s.d * ↑s.td * Z' i (τ x) = ↑s.tn * (act s.U (fun x_1 => Z x_1 (τ x)) i + τ x * act s.V (fun x_1 => Z' x_1 (τ x)) i - e)
      refine le_trans (b := |t.q * -e|) (le_of_eq (congrArg _ ?_)) ?_
      --> ⊢ (… + …) = ↑t.q * -e
      · rw [eA, act_mul, fev_ofSL, ← act]; simp only [pev]; push_cast; field_simp; /-> ⊢ ↑t.q * (↑s.d * ↑s.td * Z' i (τ x) - ↑s.tn * τ x * act s.V (fun j => Z' j (τ x)) i) + ↑s.tn * (-↑t.q + x * 0) * act s.U (fun x_1 => Z x_1 (τ x)) i = -(↑t.q * ↑s.tn * e) -/ linear_combination t.q * e2
      --> ⊢ |↑t.q * -e| ≤ ↑(t.res s N st)
      · rw [abs_mul, abs_neg, Nat.abs_cast, Step.res]; push_cast; rw [mul_assoc]; gcongr; refine e1.trans ?_; gcongr; /-> ⊢ ↑N ≤ ↑N + ↑t.X -/ simp
    --> b1 : |fev (t.C.getD a []) x fun i => (fev (t.rowA s i) x fun j => ↑s.td / ↑s.tn * Z' j (τ x)) + fev (ofSL [-↑t.q] (s.U.getD i SL.nil)) x fun x_1 => Z x_1 (τ x)| ≤ ↑(fabs t.X (t.C.getD a [])) * ↑(t.res s N st)
    have b2 := fev_le (c := t.res s N st) xX (t.G.getD a []) (v := fun i => fev (t.rowG s z0 i) x (Z · (τ x))) fun i => by
      --> i : ℕ  ⊢ |fev (t.rowG s z0 i) x fun x_1 => Z x_1 (τ x)| ≤ ↑(t.res s N st)
      unfold Step.rowG; split_ifs with hi
      swap
      --> hi : ¬(z0.getD i 0 = 0 ∧ meq [s.U.getD i SL.nil] [s.V.getD i SL.nil])
      --> ⊢ |fev [] x fun x_1 => Z x_1 (τ x)| ≤ ↑(t.res s N st)
      · simp [fev]
      --> hi : z0.getD i 0 = 0 ∧ meq [s.U.getD i SL.nil] [s.V.getD i SL.nil]
      --> ⊢ |fev (t.rowA s i) x fun x_1 => Z x_1 (τ x)| ≤ ↑(t.res s N st)
      obtain ⟨e, e1, e2⟩ := (hZ _ x1 i).2.2 (by rw [hv0 _ (.inr hi.1), vec, hi.1, Int.cast_zero]) fun z => hi.2.act z 0
      --> e : ℝ;  e1 : |e| ≤ ↑(mnorm s.V) * ↑st.tail
      --> e2 : ↑s.d * ↑s.td * Z i (τ x) = ↑s.tn * (τ x * act s.V (fun x_1 => Z x_1 (τ x)) i - e)
      refine le_trans (b := |t.q * (s.tn / s.td * -e)|) (le_of_eq (congrArg _ ?_)) ?_
      --> ⊢ (fev (t.rowA s i) x fun x_1 => Z x_1 (τ x)) = ↑t.q * (↑s.tn / ↑s.td * -e)
      · rw [eA]; field_simp; /-> ⊢ ↑s.d * Z i (τ x) * ↑s.td - τ x * ↑s.tn * act s.V (fun x_1 => Z x_1 (τ x)) i = -(↑s.tn * e) -/ linear_combination e2
      --> ⊢ |↑t.q * (↑s.tn / ↑s.td * -e)| ≤ ↑(t.res s N st)
      · simp only [abs_mul, abs_neg, abs_div, Nat.abs_cast, Step.res]; push_cast; rw [mul_assoc (t.q : ℝ)]; gcongr _ * ?_
        --> ⊢ ↑s.tn / ↑s.td * |e| ≤ (↑(mnorm s.U) + (↑N + ↑t.X) * ↑(mnorm s.V)) * ↑st.tail
        refine (mul_le_mul ((div_le_iff₀ (by positivity)).2 l5) e1 (abs_nonneg _) (by positivity)).trans ?_
        --> ⊢ ↑t.X * (↑(mnorm s.V) * ↑st.tail) ≤ (↑(mnorm s.U) + (↑N + ↑t.X) * ↑(mnorm s.V)) * ↑st.tail
        rw [← sub_nonneg]; ring_nf; /-> ⊢ 0 ≤ ↑(mnorm s.U) * ↑st.tail + ↑N * ↑(mnorm s.V) * ↑st.tail -/ positivity
    --> b2 : |fev (t.G.getD a []) x fun i => fev (t.rowG s z0 i) x fun x_1 => Z x_1 (τ x)| ≤ ↑(fabs t.X (t.G.getD a [])) * ↑(t.res s N st)
    have lin : ∀ (f : Form) (v w : ℕ → ℝ), fev f x (fun i => v i + w i) = fev f x v + fev f x w := fun f => by
      --> f : Form  ⊢ ∀ (v w : ℕ → ℝ), (fev f x fun i => v i + w i) = fev f x v + fev f x w
      induction f with
      --> ⊢ ∀ (v w : ℕ → ℝ), (fev [] x fun i => v i + w i) = fev [] x v + fev [] x w
      | nil => simp [fev]
      --> ha : a✝ < p.m + p.q
      --> n2 : ∀ x < p.m, List.isEmpty (List.getD (p.M.getD a✝ []) x []) = true ∨ ∀ x_1 ∈ [1, -1], nonneg t.lo t.hi (↑t.den) (padd (psc (↑t.Ln * ↑(t.wt a✝)) (p.D.getD a✝ [])) (psc (x_1 * ↑t.Ld * ↑(t.wt x)) (List.getD (p.M.getD a✝ []) x []))) = true
      --> n1 : nonneg t.lo t.hi (↑t.den) (padd [-1] (psc (↑t.k2) (p.D.getD a✝ []))) = true
      --> f2 : fzero (fadd (fadd (fcomb (t.rowG s z0) (t.G.getD a✝ []) 0) (fcomb … (t.C.getD a✝ []) 0)) (fadd (funit (psc (-↑(t.kap.getD a✝ 0)) (if a✝ < p.m then [] else pmul [p.h1, 2 * p.h2] (p.D.getD a✝ []))) (t.ph.getD a✝ 0)) (fcomb (fun j => funit [↑(t.kap.getD a✝ 0)] (t.ph.getD j 0)) (p.M.getD a✝ []) 0))) = true
      --> f1 : fzero (fadd (fcomb (t.rowA s) (t.C.getD a✝ []) 0) (funit (psc (-↑(t.kap.getD a✝ 0)) (if a✝ < p.m then p.D.getD a✝ [] else pmul [2 * p.h0, 2 * p.h1, 2 * p.h2] (p.D.getD a✝ []))) (t.ph.getD a✝ 0))) = true
      --> len : List.length (p.M.getD a✝ []) ≤ p.m;  k0 : 0 < t.kap.getD a✝ 0
      --> rs : (fabs t.X (t.C.getD a✝ []) + fabs t.X (t.G.getD a✝ [])) * t.res s N st ≤ t.kap.getD a✝ 0 * tol
      --> D1 : 1 ≤ ↑t.k2 * p.d a✝ x;  D0 : 0 < p.d a✝ x
      --> b1 : |fev (t.C.getD a✝ []) x …| ≤ ↑(fabs t.X (t.C.getD a✝ [])) * ↑(t.res s N st)
      --> b2 : |fev (t.G.getD a✝ []) x …| ≤ ↑(fabs t.X (t.G.getD a✝ [])) * ↑(t.res s N st);  a : Poly
      --> f : List Poly;  ih : ∀ (v w : ℕ → ℝ), (fev f x fun i => v i + w i) = fev f x v + fev f x w
      --> ⊢ ∀ (v w : ℕ → ℝ), (fev (a :: f) x fun i => v i + w i) = fev (a :: f) x v + fev (a :: f) x w
      | cons a f ih => intro v w; simp only [fev, ih]; /-> v w : ℕ → ℝ  ⊢ pev a x * (v 0 + w 0) + ((fev f x fun i => v (i + 1)) + fev f x fun i => w (i + 1)) = (pev a x * v 0 + fev f x fun i => v (i + 1)) + (pev a x * w 0 + fev f x fun i => w (i + 1)) -/ ring
    have b3 := fev_le' (x := x) (c := t.Ln / t.Ld * t.wt a * p.d a x * E) (by positivity) _ len (v := fun j => Y j x - Z (t.ph.getD j 0) (τ x)) fun j hj => by
      --> j : ℕ;  hj : j < p.m
      --> ⊢ |pev (List.getD (p.M.getD a []) j []) x * (Y j x - Z (t.ph.getD j 0) (τ x))| ≤ ↑t.Ln / ↑t.Ld * ↑(t.wt a) * p.d a x * E
      rcases n2 j hj with e | e
      --> e : List.isEmpty (List.getD (p.M.getD a []) j []) = true
      · rw [List.isEmpty_iff.1 e, pev, zero_mul, abs_zero]; /-> ⊢ 0 ≤ ↑t.Ln / ↑t.Ld * ↑(t.wt a) * p.d a x * E -/ positivity
      --> e : ∀ x ∈ [1, -1], nonneg t.lo t.hi (↑t.den) (padd (psc (↑t.Ln * ↑(t.wt a)) (p.D.getD a [])) (psc (x * ↑t.Ld * ↑(t.wt j)) (List.getD (p.M.getD a []) j []))) = true
      have e1 := nn (e 1 (by simp)); have e2 := nn (e (-1) (by simp))
      --> e1 : 0 ≤ pev (padd (psc (↑t.Ln * ↑(t.wt a)) (p.D.getD a [])) (psc (1 * ↑t.Ld * ↑(t.wt j)) (List.getD (p.M.getD a []) j []))) x
      --> e2 : 0 ≤ pev (padd (psc (↑t.Ln * ↑(t.wt a)) (p.D.getD a [])) (psc (-1 * ↑t.Ld * ↑(t.wt j)) (List.getD (p.M.getD a []) j []))) x
      simp only [pev_add, pev_sc] at e1 e2; push_cast at e1 e2
      --> e1 : 0 ≤ ↑t.Ln * ↑(t.wt a) * pev (p.D.getD a []) x + 1 * ↑t.Ld * ↑(t.wt j) * pev (List.getD (p.M.getD a []) j []) x
      --> e2 : 0 ≤ ↑t.Ln * ↑(t.wt a) * pev (p.D.getD a []) x + -1 * ↑t.Ld * ↑(t.wt j) * pev (List.getD (p.M.getD a []) j []) x
      rw [abs_mul]; refine (mul_le_mul_of_nonneg_left (hE j hj) (abs_nonneg _)).trans ?_
      --> ⊢ |pev (List.getD (p.M.getD a []) j []) x| * (↑(t.wt j) * E) ≤ ↑t.Ln / ↑t.Ld * ↑(t.wt a) * p.d a x * E
      rw [← mul_assoc]; gcongr ?_ * _
      --> ⊢ |pev (List.getD (p.M.getD a []) j []) x| * ↑(t.wt j) ≤ ↑t.Ln / ↑t.Ld * ↑(t.wt a) * p.d a x
      rw [mul_assoc, div_mul_eq_mul_div, le_div_iff₀ (by positivity), Prob.d]
      --> ⊢ |pev (List.getD (p.M.getD a []) j []) x| * ↑(t.wt j) * ↑t.Ld ≤ ↑t.Ln * (↑(t.wt a) * pev (p.D.getD a []) x)
      rcases abs_choice (pev ((p.M.getD a []).getD j []) x) with h | h <;> rw [h] <;> linarith only [e1, e2]
    --> b3 : |fev (p.M.getD a []) x fun j => Y j x - Z (t.ph.getD j 0) (τ x)| ≤ ↑p.m * (↑t.Ln / ↑t.Ld * ↑(t.wt a) * p.d a x * E)
    replace f1 := fzero_ok f1 x (fun j => s.td / s.tn * Z' j (τ x))
    --> f1 : (fev … x fun j => ↑s.td / ↑s.tn * Z' j (τ x)) = 0
    replace f2 := fzero_ok f2 x (Z · (τ x))
    --> f2 : (fev … x fun x_1 => Z x_1 (τ x)) = 0
    have sc : ∀ (f : Form) (c : ℝ) (v : ℕ → ℝ), fev f x (fun i => c * v i) = c * fev f x v := fun f c => by
      --> f : Form;  c : ℝ  ⊢ ∀ (v : ℕ → ℝ), (fev f x fun i => c * v i) = c * fev f x v
      induction f with
      --> ⊢ ∀ (v : ℕ → ℝ), (fev [] x fun i => c * v i) = c * fev [] x v
      | nil => simp [fev]
      --> ha : a✝ < p.m + p.q
      --> n2 : ∀ x < p.m, List.isEmpty (List.getD (p.M.getD a✝ []) x []) = true ∨ ∀ x_1 ∈ [1, -1], nonneg t.lo t.hi (↑t.den) (padd (psc (↑t.Ln * ↑(t.wt a✝)) (p.D.getD a✝ [])) (psc (x_1 * ↑t.Ld * ↑(t.wt x)) (List.getD (p.M.getD a✝ []) x []))) = true
      --> n1 : nonneg t.lo t.hi (↑t.den) (padd [-1] (psc (↑t.k2) (p.D.getD a✝ []))) = true
      --> len : List.length (p.M.getD a✝ []) ≤ p.m;  k0 : 0 < t.kap.getD a✝ 0
      --> rs : (fabs t.X (t.C.getD a✝ []) + fabs t.X (t.G.getD a✝ [])) * t.res s N st ≤ t.kap.getD a✝ 0 * tol
      --> D1 : 1 ≤ ↑t.k2 * p.d a✝ x;  D0 : 0 < p.d a✝ x
      --> b1 : |fev (t.C.getD a✝ []) x …| ≤ ↑(fabs t.X (t.C.getD a✝ [])) * ↑(t.res s N st)
      --> b2 : |fev (t.G.getD a✝ []) x …| ≤ ↑(fabs t.X (t.G.getD a✝ [])) * ↑(t.res s N st)
      --> b3 : |fev (p.M.getD a✝ []) x …| ≤ ↑p.m * (↑t.Ln / ↑t.Ld * ↑(t.wt a✝) * p.d a✝ x * E)
      --> f1 : (fev (fadd (fcomb (t.rowA s) (t.C.getD a✝ []) 0) (funit (psc (-↑(t.kap.getD a✝ 0)) (if a✝ < p.m then p.D.getD a✝ [] else pmul [2 * p.h0, 2 * p.h1, 2 * p.h2] (p.D.getD a✝ []))) (t.ph.getD a✝ 0))) x fun j => ↑s.td / ↑s.tn * Z' j (τ x)) = 0
      --> f2 : (fev (fadd (fadd (fcomb (t.rowG s z0) (t.G.getD a✝ []) 0) (fcomb … (t.C.getD a✝ []) 0)) (fadd (funit (psc (-↑(t.kap.getD a✝ 0)) (if a✝ < p.m then [] else pmul [p.h1, 2 * p.h2] (p.D.getD a✝ []))) (t.ph.getD a✝ 0)) (fcomb (fun j => funit [↑(t.kap.getD a✝ 0)] (t.ph.getD j 0)) (p.M.getD a✝ []) 0))) x fun x_1 => Z x_1 (τ x)) = 0
      --> a : Poly;  f : List Poly;  ih : ∀ (v : ℕ → ℝ), (fev f x fun i => c * v i) = c * fev f x v
      --> ⊢ ∀ (v : ℕ → ℝ), (fev (a :: f) x fun i => c * v i) = c * fev (a :: f) x v
      | cons a f ih => intro v; simp only [fev, ih]; /-> v : ℕ → ℝ  ⊢ (pev a x * (c * v 0) + c * fev f x fun i => v (i + 1)) = c * (pev a x * v 0 + fev f x fun i => v (i + 1)) -/ ring
    simp only [fev_add, fev_comb, fev_unit, pev_sc, add_zero, sc (p.M.getD a [])] at f1 f2
    --> f1 : (fev (t.C.getD a []) x fun j => fev (t.rowA s j) x fun j => ↑s.td / ↑s.tn * Z' j (τ x)) + ↑(-↑(t.kap.getD a 0)) * pev … x * (↑s.td / ↑s.tn * Z' (t.ph.getD a 0) (τ x)) = 0
    --> f2 : ((fev (t.G.getD a []) x fun j => fev (t.rowG s z0 j) x fun x_1 => Z x_1 (τ x)) + fev (t.C.getD a []) x fun j => fev (ofSL [-↑t.q] (s.U.getD j SL.nil)) x fun x_1 => Z x_1 (τ x)) + (↑(-↑(t.kap.getD a 0)) * pev … x * Z (t.ph.getD a 0) (τ x) + pev [↑(t.kap.getD a 0)] x * fev (p.M.getD a []) x fun i => Z (t.ph.getD i 0) (τ x)) = 0
    have f3 := lin (p.M.getD a []) (fun j => Y j x - Z (t.ph.getD j 0) (τ x)) (fun j => Z (t.ph.getD j 0) (τ x))
    --> f3 : (fev (p.M.getD a []) x fun i => Y i x - Z (t.ph.getD i 0) (τ x) + Z (t.ph.getD i 0) (τ x)) = (fev (p.M.getD a []) x fun j => Y j x - Z (t.ph.getD j 0) (τ x)) + fev (p.M.getD a []) x fun j => Z (t.ph.getD j 0) (τ x)
    simp only [sub_add_cancel] at f3
    --> f3 : (fev (p.M.getD a []) x fun i => Y i x) = …
    rw [lin] at b1
    --> b1 : |(fev (t.C.getD a []) x fun i => fev (t.rowA s i) x fun j => ↑s.td / ↑s.tn * Z' j (τ x)) + fev (t.C.getD a []) x fun i => …| ≤ …
    rify at rs
    --> rs : (↑(fabs t.X (t.C.getD a [])) + ↑(fabs t.X (t.G.getD a []))) * ↑(t.res s N st) ≤ ↑(t.kap.getD a 0) * ↑tol
    have b4 := (abs_add_le _ _).trans ((add_le_add b1 b2).trans ((add_mul _ _ _).ge.trans rs))
    --> b4 : |((fev (t.C.getD a []) x fun i => fev (t.rowA s i) x fun j => ↑s.td / ↑s.tn * Z' j (τ x)) + fev (t.C.getD a []) x fun i => fev (ofSL [-↑t.q] (s.U.getD i SL.nil)) x fun x_1 => Z x_1 (τ x)) + fev (t.G.getD a []) x fun i => fev (t.rowG s z0 i) x fun x_1 => Z x_1 (τ x)| ≤ ↑(t.kap.getD a 0) * ↑tol
    have k0' : (0 : ℝ) < t.kap.getD a 0 := by positivity
    rw [← div_le_iff₀' k0', ← abs_of_pos k0', ← abs_div] at b4
    --> b4 : |(… + …) / ↑(t.kap.getD a 0)| ≤ ↑tol
    have b5 := (abs_sub _ _).trans (add_le_add b3 b4)
    --> b5 : |(fev (p.M.getD a []) x fun j => Y j x - Z (t.ph.getD j 0) (τ x)) - (((fev (t.C.getD a []) x fun i => fev (t.rowA s i) x fun j => ↑s.td / ↑s.tn * Z' j (τ x)) + fev (t.C.getD a []) x fun i => fev (ofSL [-↑t.q] (s.U.getD i SL.nil)) x fun x_1 => Z x_1 (τ x)) + fev (t.G.getD a []) x fun i => fev (t.rowG s z0 i) x fun x_1 => Z x_1 (τ x)) / ↑(t.kap.getD a 0)| ≤ ↑p.m * (↑t.Ln / ↑t.Ld * ↑(t.wt a) * p.d a x * E) + ↑tol
    refine le_of_mul_le_mul_left (le_trans (le_of_eq ?_) (b5.trans ?_)) D0
    --> ⊢ p.d a x * … = |(fev (p.M.getD a []) x fun j => Y j x - Z (t.ph.getD j 0) (τ x)) - (((fev (t.C.getD a []) x fun i => fev (t.rowA s i) x fun j => ↑s.td / ↑s.tn * Z' j (τ x)) + fev (t.C.getD a []) x fun i => fev (ofSL [-↑t.q] (s.U.getD i SL.nil)) x fun x_1 => Z x_1 (τ x)) + fev (t.G.getD a []) x fun i => fev (t.rowG s z0 i) x fun x_1 => Z x_1 (τ x)) / ↑(t.kap.getD a 0)|
    · rw [← abs_of_pos D0, ← abs_mul, mul_sub, Prob.rhs, mul_div_cancel₀ _ D0.ne', f3, add_sub_assoc, sub_eq_add_neg _ (_ / _), ← neg_div]
      --> ⊢ |… + ((fev (p.M.getD a []) x fun j => Z (t.ph.getD j 0) (τ x)) - p.d a x * if a < p.m then ↑s.td / ↑s.tn * Z' (t.ph.getD a 0) (τ x) else 2 * p.h x * (↑s.td / ↑s.tn * Z' (t.ph.getD a 0) (τ x)) + (↑p.h1 + 2 * ↑p.h2 * x) * Z (t.ph.getD a 0) (τ x))| = |(fev (p.M.getD a []) x fun j => Y j x - Z (t.ph.getD j 0) (τ x)) + -… / ↑(t.kap.getD a 0)|
      congr 2; rw [eq_div_iff k0'.ne', Prob.d, Prob.h]
      --> ⊢ (… - pev (p.D.getD a []) x * if a < p.m then … else 2 * (↑p.h0 + ↑p.h1 * x + ↑p.h2 * x ^ 2) * … + …) * ↑(t.kap.getD a 0) = …
      clear * - f1 f2
      split_ifs at f1 f2 ⊢ <;> simp only [pev_mul, pev] at f1 f2 <;> push_cast at f1 f2 <;> linear_combination f1 + f2
    --> ⊢ ↑p.m * (↑t.Ln / ↑t.Ld * ↑(t.wt a) * p.d a x * E) + ↑tol ≤ p.d a x * (↑(t.wt a) * (K * E) + ↑t.k2 * ↑tol)
    · rw [eK]; have := mul_le_mul_of_nonneg_left D1 (Nat.cast_nonneg tol); /-> this : ↑tol * 1 ≤ ↑tol * (↑t.k2 * p.d a x)  ⊢ … ≤ p.d a x * (↑(t.wt a) * (↑p.m * ↑t.Ln / ↑t.Ld * E) + ↑t.k2 * ↑tol) -/ linear_combination this
  refine ⟨le, fun Y hY h0 => ?_⟩
  --> Y : ℕ → ℝ → ℝ;  hY : p.Sol (Icc A.x B.x) Y;  h0 : ∀ i < p.m, |Y i A.x - vec A.y i| ≤ ↑A.r
  --> ⊢ (∀ i < B.y.length, |Y i B.x - vec B.y i| ≤ ↑B.r) ∧ (p.Wt → 0 ≤ A.x → B.x ≤ 1 → ∀ i < p.q, IntervalIntegrable (fun x => p.rhs Y (p.m + i) x * p.w x) volume A.x B.x ∧ |(∫ (x : ℝ) in A.x..B.x, p.rhs Y (p.m + i) x * p.w x) - (√(p.h B.x) * vec B.p i - √(p.h A.x) * vec A.p i)| ≤ ↑B.r - ↑A.r)
  have dY := fun x hx => hY x hx fun a ha => (row x hx a ha).1
  --> dY : ∀ x ∈ Icc A.x B.x, ∀ i < p.m, HasDerivAt (Y i) (p.rhs Y i x) x
  obtain ⟨E, eE⟩ : ∃ E : ℝ, E = (4 + t.k2 * t.Ld) * 3 ^ t.Ke * tol := ⟨_, rfl⟩
  have E0 : 0 ≤ E := by rw [eE]; /-> ⊢ 0 ≤ (4 + ↑t.k2 * ↑t.Ld) * 3 ^ t.Ke * ↑tol -/ positivity
  have tol0 : (0 : ℝ) ≤ tol := Nat.cast_nonneg _
  have err : ∀ x ∈ Icc A.x B.x, ∀ j < p.m, |Y j x - Z (t.ph.getD j 0) (τ x)| ≤ t.wt j * E := fun x hx j hj => by
    --> x : ℝ;  hx : x ∈ Icc A.x B.x;  j : ℕ;  hj : j < p.m
    --> ⊢ |Y j x - Z (t.ph.getD j 0) (τ x)| ≤ ↑(t.wt j) * E
    refine (gron (e := fun j x => Y j x - Z (t.ph.getD j 0) (τ x)) (w := fun i => t.wt i) (δ := 4 * tol) (ε := t.k2 * tol) (fun i => one_pos.trans_le (w1 i)) K0 (by positivity) (by positivity)
      (fun x hx i hi => (dY x hx i hi).sub (dX _ x)) (fun i hi => ?_) (fun x hx B B0 hB i hi => ?_) x hx j hj).trans ?_
    --> i : ℕ;  hi : i < p.m  ⊢ |Y i A.x - Z (t.ph.getD i 0) (τ A.x)| ≤ ↑(t.wt i) * (4 * ↑tol)
    · refine ((abs_sub_le _ _ _).trans (add_le_add (h0 i hi) ((abs_sub_comm _ _).trans_le (val _ _ _ (yA i hi))))).trans ?_
      --> ⊢ ↑A.r + 3 * ↑tol ≤ ↑(t.wt i) * (4 * ↑tol)
      nlinarith only [r1, w1 i, tol0]
    --> pAB : ∀ x < p.q, … ∧ (p.dead B✝ = true ∨ near (t.val z0 st (p.m + x) false) (B✝.p.getD x 0) tol = true)
    --> yB : ∀ x < B✝.y.length, near (t.val z0 st x false) (B✝.y.getD x 0) tol = true;  B0✝ : 0 < B✝.xd
    --> eB : B✝.xn * (↑t.q * ↑s.td) = (t.c * ↑s.td + ↑t.q * ↑s.tn) * ↑B✝.xd;  r4 : B✝.y.length ≤ p.m
    --> l2 : ↑t.den * ↑B✝.xn < ↑t.hi * ↑B✝.xd;  r3 : ↑A.r + ↑(t.factor p) * ↑tol ≤ ↑B✝.r;  τB : τ B✝.x = 1
    --> le : A.x ≤ B✝.x;  rg : ∀ x ∈ Icc A.x B✝.x, |τ x| ≤ 1 ∧ ↑t.lo ≤ ↑t.den * x ∧ ↑t.den * x < ↑t.hi
    --> val : ∀ (i : ℕ) (left : Bool) (y : ℤ), … → |Z (t.ph.getD i 0) (τ (bif left then A.x else B✝.x)) - ↑y| ≤ 3 * ↑tol
    --> row : ∀ x ∈ Icc A.x B✝.x, …;  hY : p.Sol (Icc A.x B✝.x) Y
    --> dY : ∀ x ∈ Icc A.x B✝.x, ∀ i < p.m, HasDerivAt (Y i) (p.rhs Y i x) x;  hx✝ : x✝ ∈ Icc A.x B✝.x
    --> hx : x ∈ Icc A.x B✝.x;  B : ℝ;  B0 : 0 ≤ B
    --> hB : ∀ j < p.m, |Y j x - Z (t.ph.getD j 0) (τ x)| ≤ ↑(t.wt j) * B;  i : ℕ;  hi : i < p.m
    --> ⊢ |p.rhs Y i x - ↑s.td / ↑s.tn * Z' (t.ph.getD i 0) (τ x)| ≤ ↑(t.wt i) * (K * B + ↑t.k2 * ↑tol)
    · have := (row x hx i (by omega)).2 Y B B0 hB
      --> this : |p.rhs Y i x - if i < p.m then ↑s.td / ↑s.tn * Z' (t.ph.getD i 0) (τ x) else 2 * p.h x * (↑s.td / ↑s.tn * Z' (t.ph.getD i 0) (τ x)) + (↑p.h1 + 2 * ↑p.h2 * x) * Z (t.ph.getD i 0) (τ x)| ≤ ↑(t.wt i) * (K * B) + ↑t.k2 * ↑tol
      rw [if_pos hi] at this; rw [mul_add]
      --> this : |p.rhs Y i x - ↑s.td / ↑s.tn * Z' (t.ph.getD i 0) (τ x)| ≤ ↑(t.wt i) * (K * B) + ↑t.k2 * ↑tol
      --> ⊢ |p.rhs Y i x - ↑s.td / ↑s.tn * Z' (t.ph.getD i 0) (τ x)| ≤ ↑(t.wt i) * (K * B) + ↑(t.wt i) * (↑t.k2 * ↑tol)
      exact this.trans (add_le_add le_rfl (le_mul_of_one_le_left (by positivity) (w1 i)))
    --> ⊢ ↑(t.wt j) * ((4 * ↑tol + ↑t.k2 * ↑tol / K) * Real.exp (K * (B.x - A.x))) ≤ ↑(t.wt j) * E
    · rw [eE, mul_right_comm _ _ (tol : ℝ), add_mul _ _ (tol : ℝ)]; gcongr _ * ((_ + ?_) * ?_)
      --> ⊢ ↑t.k2 * ↑tol / K ≤ ↑t.k2 * ↑t.Ld * ↑tol
      · rw [eK, div_div_eq_mul_div, mul_right_comm]; /-> ⊢ ↑t.k2 * ↑t.Ld * ↑tol / (↑p.m * ↑t.Ln) ≤ ↑t.k2 * ↑t.Ld * ↑tol -/ exact div_le_self (by positivity) (by exact_mod_cast Nat.mul_pos m0 Ln0)
      --> ⊢ Real.exp (K * (B.x - A.x)) ≤ 3 ^ t.Ke
      · refine le_trans ?_ (pow_le_pow_left₀ (Real.exp_pos 1).le Real.exp_one_lt_three.le _)
        --> ⊢ Real.exp (K * (B.x - A.x)) ≤ Real.exp 1 ^ t.Ke
        rw [Real.exp_one_pow, Real.exp_le_exp, eK, div_mul_eq_mul_div, div_le_iff₀ (by positivity)]
        --> ⊢ ↑p.m * ↑t.Ln * (B.x - A.x) ≤ ↑t.Ke * ↑t.Ld
        refine le_of_mul_le_mul_right (le_trans ?_ l6) (by positivity)
        --> ⊢ ↑p.m * ↑t.Ln * (B.x - A.x) * ↑t.den ≤ ↑p.m * ↑t.Ln * (↑t.hi - ↑t.lo)
        rw [mul_assoc (_ * _)]; gcongr
        --> ⊢ (B.x - A.x) * ↑t.den ≤ ↑t.hi - ↑t.lo
        linarith only [(rg _ (left_mem_Icc.2 le)).2.1, (rg _ (right_mem_Icc.2 le)).2.2]
  have tot : ∀ i, t.wt i * E + t.wt i * (K * E) + t.k2 * tol + 6 * tol ≤ B.r - A.r := fun i => by
    --> i : ℕ  ⊢ ↑(t.wt i) * E + ↑(t.wt i) * (K * E) + ↑t.k2 * ↑tol + 6 * ↑tol ≤ ↑B.r - ↑A.r
    have K1 : K ≤ p.m * t.Ln := eK ▸ div_le_self (by positivity) (by exact_mod_cast Ld0)
    refine le_trans ?_ (le_sub_iff_add_le'.2 r3)
    --> ⊢ ↑(t.wt i) * E + ↑(t.wt i) * (K * E) + ↑t.k2 * ↑tol + 6 * ↑tol ≤ ↑(t.factor p) * ↑tol
    have := w2 i
    --> this : ↑(t.wt i) ≤ ↑t.w.sum + 1
    calc _ ≤ (t.w.sum + 1) * E + (t.w.sum + 1) * (p.m * t.Ln * E) + t.k2 * tol + 6 * tol := by gcongr
      _ = _ := by rw [eE, Step.factor]; generalize t.w.sum = S; push_cast; /-> S : ℕ  ⊢ (↑S + 1) * ((4 + ↑t.k2 * ↑t.Ld) * 3 ^ t.Ke * ↑tol) + (↑S + 1) * (↑p.m * ↑t.Ln * ((4 + ↑t.k2 * ↑t.Ld) * 3 ^ t.Ke * ↑tol)) + ↑t.k2 * ↑tol + 6 * ↑tol = (6 + ↑t.k2 + (↑p.m * ↑t.Ln + 1) * (↑S + 1) * ((4 + ↑t.k2 * ↑t.Ld) * 3 ^ t.Ke)) * ↑tol -/ ring
  refine ⟨fun i hi => ?_, fun W x0 x1 i hi => ?_⟩
  --> i : ℕ;  hi : i < B.y.length  ⊢ |Y i B.x - vec B.y i| ≤ ↑B.r
  · refine ((abs_sub_le _ _ _).trans (add_le_add (err _ (right_mem_Icc.2 le) i (by omega)) (val _ _ _ (yB i hi)))).trans ?_
    --> ⊢ ↑(t.wt i) * E + 3 * ↑tol ≤ ↑B.r
    have : 0 ≤ t.wt i * (K * E) + t.k2 * tol + A.r := by positivity
    linarith only [tot i, this, tol0]
  --> W : p.Wt;  x0 : 0 ≤ A.x;  x1 : B.x ≤ 1;  i : ℕ;  hi : i < p.q
  --> ⊢ IntervalIntegrable (fun x => p.rhs Y (p.m + i) x * p.w x) volume A.x B.x ∧ |(∫ (x : ℝ) in A.x..B.x, p.rhs Y (p.m + i) x * p.w x) - (√(p.h B.x) * vec B.p i - √(p.h A.x) * vec A.p i)| ≤ ↑B.r - ↑A.r
  have cY : ∀ (f : Form) (Y : ℕ → ℝ → ℝ), (∀ j < f.length, ContinuousOn (Y j) (Icc A.x B.x)) → ContinuousOn (fun x => fev f x (Y · x)) (Icc A.x B.x) := fun f => by
    --> f : Form
    --> ⊢ ∀ (Y : ℕ → ℝ → ℝ), (∀ j < List.length f, ContinuousOn (Y j) (Icc A.x B.x)) → ContinuousOn (fun x => fev f x fun x_1 => Y x_1 x) (Icc A.x B.x)
    induction f with
    --> ⊢ ∀ (Y : ℕ → ℝ → ℝ), (∀ j < [].length, ContinuousOn (Y j) (Icc A.x B.x)) → ContinuousOn (fun x => fev [] x fun x_1 => Y x_1 x) (Icc A.x B.x)
    | nil => exact fun _ _ => continuousOn_const
    --> a : Poly;  f : List Poly
    --> ih : ∀ (Y : ℕ → ℝ → ℝ), (∀ j < f.length, ContinuousOn (Y j) (Icc A.x B.x)) → ContinuousOn (fun x => fev f x fun x_1 => Y x_1 x) (Icc A.x B.x)
    --> ⊢ ∀ (Y : ℕ → ℝ → ℝ), (∀ j < (a :: f).length, ContinuousOn (Y j) (Icc A.x B.x)) → ContinuousOn (fun x => fev (a :: f) x fun x_1 => Y x_1 x) (Icc A.x B.x)
    | cons a f ih => exact fun Y h => ((pev_cont a).continuousOn.mul (h 0 (by simp))).add (ih _ fun j hj => h _ (by simpa))
  have len : (p.M.getD (p.m + i) []).length ≤ p.m := by
    have := rows (p.m + i) (by omega)
    --> this : t.row p s z0 N st tol (p.m + i) = true
    simp only [Step.row, Bool.and_eq_true, decide_eq_true_eq] at this; exact this.1.1.1.1.1
  obtain ⟨i1, i2⟩ := W.quad x0 le x1 (f := p.rhs Y (p.m + i)) (R := t.wt (p.m + i) * (K * E) + t.k2 * tol)
    ((cY _ Y fun j hj x hx => (dY x hx j (hj.trans_le len)).continuousAt.continuousWithinAt).div (pev_cont _).continuousOn fun x hx => (row x hx _ (by omega)).1.ne')
    (dX (t.ph.getD (p.m + i) 0)) fun x hx => by
      --> x : ℝ;  hx : x ∈ Icc A.x B.x
      --> ⊢ |p.rhs Y (p.m + i) x - (2 * p.h x * (↑s.td / ↑s.tn * Z' (t.ph.getD (p.m + i) 0) (τ x)) + (↑p.h1 + 2 * ↑p.h2 * x) * Z (t.ph.getD (p.m + i) 0) (τ x))| ≤ ↑(t.wt (p.m + i)) * (K * E) + ↑t.k2 * ↑tol
      have := (row x hx (p.m + i) (by omega)).2 Y E E0 (err x hx)
      --> this : |p.rhs Y (p.m + i) x - if p.m + i < p.m then ↑s.td / ↑s.tn * Z' (t.ph.getD (p.m + i) 0) (τ x) else 2 * p.h x * (↑s.td / ↑s.tn * Z' (t.ph.getD (p.m + i) 0) (τ x)) + (↑p.h1 + 2 * ↑p.h2 * x) * Z (t.ph.getD (p.m + i) 0) (τ x)| ≤ ↑(t.wt (p.m + i)) * (K * E) + ↑t.k2 * ↑tol
      rwa [if_neg (by omega)] at this
  --> i1 : IntervalIntegrable (fun x => p.rhs Y (p.m + i) x * p.w x) volume A.x B.x
  --> i2 : |(∫ (x : ℝ) in A.x..B.x, p.rhs Y (p.m + i) x * p.w x) - (√(p.h B.x) * Z (t.ph.getD (p.m + i) 0) (τ B.x) - √(p.h A.x) * Z (t.ph.getD (p.m + i) 0) (τ A.x))| ≤ ↑(t.wt (p.m + i)) * (K * E) + ↑t.k2 * ↑tol
  have en : ∀ (C : Nd) (z y : ℝ), 0 < C.xd → C.x ∈ Icc (0 : ℝ) 1 → p.dead C = true ∨ |z - y| ≤ 3 * tol → |√(p.h C.x) * (z - y)| ≤ 3 * tol := by
    rintro C z y C0 hC (h | h)
    --> C : Nd;  z y : ℝ;  C0 : 0 < C.xd;  hC : C.x ∈ Icc 0 1;  h : p.dead C = true
    · rw [Prob.dead, decide_eq_true_eq] at h; rify at h
      --> h : ↑p.h0 * ↑C.xd * ↑C.xd + ↑p.h1 * ↑C.xn * ↑C.xd + ↑p.h2 * ↑C.xn * ↑C.xn ≤ 0
      rw [Real.sqrt_eq_zero_of_nonpos, zero_mul, abs_zero]
      --> ⊢ 0 ≤ 3 * ↑tol
      · positivity
      --> ⊢ p.h C.x ≤ 0
      · rw [Prob.h, Nd.x]; field_simp; /-> ⊢ ↑C.xd * (↑p.h0 * ↑C.xd + ↑p.h1 * ↑C.xn) + ↑C.xn ^ 2 * ↑p.h2 ≤ ↑C.xd ^ 2 * 0 -/ linarith only [h]
    --> C : Nd;  z y : ℝ;  C0 : 0 < C.xd;  hC : C.x ∈ Icc 0 1;  h : |z - y| ≤ 3 * ↑tol
    · rw [abs_mul, abs_of_nonneg (Real.sqrt_nonneg _)]; /-> ⊢ √(p.h C.x) * |z - y| ≤ 3 * ↑tol -/ exact (mul_le_of_le_one_left (abs_nonneg _) (Real.sqrt_le_one.2 (W.h _ hC))).trans h
  have e1 := abs_le.1 (en A _ _ A0 ⟨x0, le.trans x1⟩ ((pAB i hi).1.imp_right (val _ _ _)))
  --> e1 : -(3 * ↑tol) ≤ √(p.h A.x) * (Z (t.ph.getD (p.m + i) 0) (τ (bif true then A.x else B.x)) - ↑(A.p.getD i 0)) ∧ √(p.h A.x) * (Z (t.ph.getD (p.m + i) 0) (τ (bif true then A.x else B.x)) - ↑(A.p.getD i 0)) ≤ 3 * ↑tol
  have e2 := abs_le.1 (en B _ _ B0 ⟨x0.trans le, x1⟩ ((pAB i hi).2.imp_right (val _ _ _)))
  --> e2 : -(3 * ↑tol) ≤ √(p.h B.x) * (Z (t.ph.getD (p.m + i) 0) (τ (bif false then A.x else B.x)) - ↑(B.p.getD i 0)) ∧ √(p.h B.x) * (Z (t.ph.getD (p.m + i) 0) (τ (bif false then A.x else B.x)) - ↑(B.p.getD i 0)) ≤ 3 * ↑tol
  refine ⟨i1, ?_⟩
  --> ⊢ |(∫ (x : ℝ) in A.x..B.x, p.rhs Y (p.m + i) x * p.w x) - (√(p.h B.x) * vec B.p i - √(p.h A.x) * vec A.p i)| ≤ ↑B.r - ↑A.r
  have : 0 ≤ t.wt (p.m + i) * E := by positivity
  simp only [cond, vec] at e1 e2 ⊢
  --> e1 : -(3 * ↑tol) ≤ √(p.h A.x) * (Z (t.ph.getD (p.m + i) 0) (τ A.x) - ↑(A.p.getD i 0)) ∧ √(p.h A.x) * (Z (t.ph.getD (p.m + i) 0) (τ A.x) - ↑(A.p.getD i 0)) ≤ 3 * ↑tol
  --> e2 : -(3 * ↑tol) ≤ √(p.h B.x) * (Z (t.ph.getD (p.m + i) 0) (τ B.x) - ↑(B.p.getD i 0)) ∧ √(p.h B.x) * (Z (t.ph.getD (p.m + i) 0) (τ B.x) - ↑(B.p.getD i 0)) ≤ 3 * ↑tol
  --> ⊢ |… - (√(p.h B.x) * ↑(B.p.getD i 0) - √(p.h A.x) * ↑(A.p.getD i 0))| ≤ ↑B.r - ↑A.r
  rw [abs_le] at i2 ⊢
  --> i2 : -(↑(t.wt (p.m + i)) * (K * E) + ↑t.k2 * ↑tol) ≤ … ∧ (∫ (x : ℝ) in A.x..B.x, p.rhs Y (p.m + i) x * p.w x) - (√(p.h B.x) * Z (t.ph.getD (p.m + i) 0) (τ B.x) - √(p.h A.x) * Z (t.ph.getD (p.m + i) 0) (τ A.x)) ≤ …
  --> ⊢ -(↑B.r - ↑A.r) ≤ … ∧ (∫ (x : ℝ) in A.x..B.x, p.rhs Y (p.m + i) x * p.w x) - (√(p.h B.x) * ↑(B.p.getD i 0) - √(p.h A.x) * ↑(A.p.getD i 0)) ≤ ↑B.r - ↑A.r
  constructor <;> linarith only [e1.1, e1.2, e2.1, e2.2, i2.1, i2.2, tot (p.m + i), this]

end Hy
end

section

/-! ## A quicker way to apply packed blocks one at a time, with the error bounded in advance -/
namespace Hy

inductive ZL | nil | zero (t : ZL) | pos (m : ℕ) (t : ZL) | neg (m : ℕ) (t : ZL)
def ZL.toList : ZL → List ℤ | .nil => [] | .zero t => 0 :: t.toList | .pos m t => m :: t.toList | .neg m t => -m :: t.toList
def toZL : List ℤ → ZL | [] => .nil | x :: t => if x = 0 then .zero (toZL t) else if 0 < x then .pos x.natAbs (toZL t) else .neg x.natAbs (toZL t)
def wsum : List Ent → List ℕ → ℕ | [], _ => 0 | x :: r, ω => x.c * (ω.headD 0 + 1) + wsum r ω.tail

noncomputable section
def entry (n w e : ℕ) (C : List ℕ) : ℕ := slot2 w e (hornerW n (toWide C))
lemma ble_rec {α : Type} (x y : α) (a b : ℕ) : (Bool.rec x y (Nat.ble a b) : α) = if a ≤ b then y else x := by
  cases h : Nat.ble a b <;> simp [← Nat.ble_eq, h]

/-- The head of a list: a choice between two numbers by its sign, and its size. A zero spares the kernel a whole column. -/
structure Col where
  (f : ℕ → ℕ → ℕ) (m : ℕ) (t : ZL)
def ucol : ZL → Col := ZL.rec ⟨fun _ _ => nat_lit 0, nat_lit 0, .nil⟩ (fun t _ => ⟨fun _ _ => nat_lit 0, nat_lit 0, t⟩)
  (fun m t _ => ⟨fun x _ => x, m, t⟩) fun m t _ => ⟨fun _ x => x, m, t⟩
lemma ucol_tail (z : ZL) : (fun i => vec z.toList (i + 1)) = vec (ucol z).t.toList := by cases z <;> rfl

/-- `P - Q` is `p - q` plus the product of a row with `z`. The three lemmas below build this up as straight-line code. -/
def Rep (n O : ℕ) (r : List Ent) (z : ZL) (p q P Q : ℕ) : Prop :=
  (∀ x ∈ r, entry n x.w x.e x.C ≤ 2 * x.c * O) → (P : ℝ) - Q = (mkRow (entry n) O r).dot (vec z.toList) + p - q

lemma rep_nil (n O z p q) : Rep n O [] z p q p q := fun _ => by simp [mkRow, DL.dot]
lemma rep_skip (n O r z p q P Q) (h : Rep n O r (ucol z).t p q P Q) : Rep n O (⟨nat_lit 0, nat_lit 0, nat_lit 0, []⟩ :: r) z p q P Q := fun H => by
  --> ⊢ ↑P - ↑Q = (mkRow (entry n) O ({ w := 0, e := 0, c := 0, C := [] } :: r)).dot (vec z.toList) + ↑p - ↑q
  obtain ⟨h0, H⟩ := List.forall_mem_cons.1 H
  --> h0 : entry n { w := 0, e := 0, c := 0, C := [] }.w { w := 0, e := 0, c := 0, C := [] }.e { w := 0, e := 0, c := 0, C := [] }.C ≤ 2 * { w := 0, e := 0, c := 0, C := [] }.c * O
  --> H : ∀ x ∈ r, entry n x.w x.e x.C ≤ 2 * x.c * O
  replace h0 : entry n 0 0 [] ≤ 2 * 0 * O := h0
  rw [h H, mkRow, DL.dot, ucol_tail]; simp at h0; /-> h0 : entry n 0 0 [] = 0  ⊢ (mkRow (entry n) O r).dot (vec (ucol z).t.toList) + ↑p - ↑q = (↑(entry n { w := 0, e := 0, c := 0, C := [] }.w { w := 0, e := 0, c := 0, C := [] }.e { w := 0, e := 0, c := 0, C := [] }.C) - ↑({ w := 0, e := 0, c := 0, C := [] }.c * O)) * vec z.toList 0 + (mkRow (entry n) O r).dot (vec (ucol z).t.toList) + ↑p - ↑q -/ simp [h0]
lemma rep_cons (n O r z p q P Q w e c C d k) (ck : Nat.beq (Nat.add d c) k = true)
    (h : (fun a => Rep n O r (ucol z).t
      (Nat.add p ((ucol z).f (Nat.mul (Nat.add a (Nat.mul d O)) (ucol z).m) (Nat.mul (Nat.sub (Nat.mul (Nat.add k c) O) a) (ucol z).m)))
      (Nat.add q (Nat.mul (Nat.mul k O) (ucol z).m)) P Q)
      (Nat.shiftRight (Nat.land (hornerW n (toWide C)) (Nat.sub (Nat.shiftLeft (nat_lit 1) (Nat.add (Nat.mul w e) w)) (nat_lit 1))) (Nat.mul w e))) :
    Rep n O (⟨w, e, c, C⟩ :: r) z p q P Q := fun H => by
  --> ⊢ ↑P - ↑Q = (mkRow (entry n) O ({ w := w, e := e, c := c, C := C } :: r)).dot (vec z.toList) + ↑p - ↑q
  obtain ⟨h0, H⟩ := List.forall_mem_cons.1 H
  --> h0 : entry n { w := w, e := e, c := c, C := C }.w { w := w, e := e, c := c, C := C }.e { w := w, e := e, c := c, C := C }.C ≤ 2 * { w := w, e := e, c := c, C := C }.c * O
  --> H : ∀ x ∈ r, entry n x.w x.e x.C ≤ 2 * x.c * O
  obtain rfl : d + c = k := Nat.eq_of_beq_eq_true ck
  replace h : Rep n O r (ucol z).t (p + (ucol z).f ((entry n w e C + d * O) * (ucol z).m) (((d + c + c) * O - entry n w e C) * (ucol z).m))
    (q + (d + c) * O * (ucol z).m) P Q := h
  replace h0 : entry n w e C ≤ (d + c + c) * O := h0.trans (Nat.mul_le_mul_right _ (by dsimp only; /-> ⊢ 2 * c ≤ d + c + c -/ omega))
  rw [h H, mkRow, DL.dot, ucol_tail]
  generalize (mkRow (entry n) O r).dot (vec (ucol z).t.toList) = X
  --> X : ℝ
  --> ⊢ X + ↑(p + (ucol z).f ((entry n w e C + d * O) * (ucol z).m) (((d + c + c) * O - entry n w e C) * (ucol z).m)) - ↑(q + (d + c) * O * (ucol z).m) = (↑(entry n { w := w, e := e, c := c, C := C }.w { w := w, e := e, c := c, C := C }.e { w := w, e := e, c := c, C := C }.C) - ↑({ w := w, e := e, c := c, C := C }.c * O)) * vec z.toList 0 + X + ↑p - ↑q
  cases z <;> simp [ucol, ZL.toList, vec, h0] <;> ring

abbrev RowF := ℕ → ℕ → ZL → ℕ → ℕ → ℕ × ℕ
inductive Code : List RowF → List (List Ent) → Prop
  | nil : Code [] []
  | cons (f r F A) : (∀ n O z p q, Rep n O r z p q (f n O z p q).1 (f n O z p q).2) → Code F A → Code (f :: F) (r :: A)

def cell (f : ℕ → ZL → ZL) (tp sh m : ℕ) (t : ZL) : ZL :=
  (fun v => Bool.rec (f v t) (.zero t) (Nat.ble v (nat_lit 0))) (Nat.shiftRight (Bool.rec (Nat.mul tp m) m (Nat.beq tp (nat_lit 1))) sh)
def push (tp sh : ℕ) (t : ZL) : ℕ × ℕ → ZL :=
  Prod.rec fun p q => Bool.rec (cell .pos tp sh (Nat.sub p q) t) (cell .neg tp sh (Nat.sub q p) t) (Nat.ble p q)

lemma shift_nat (m sh : ℕ) : |(m : ℝ) / 2 ^ sh - (m >>> sh : ℕ)| ≤ 1 := by
  have := Nat.floor_div_eq_div (K := ℝ) m (2 ^ sh)
  --> this : ⌊↑m / ↑(2 ^ sh)⌋₊ = m / 2 ^ sh
  rw [Nat.shiftRight_eq_div_pow, ← this]; push_cast; /-> ⊢ |↑m / 2 ^ sh - ↑⌊↑m / 2 ^ sh⌋₊| ≤ 1 -/ exact Nat.abs_sub_floor_le (by positivity)

lemma push_eq (tp sh t) (x : ℕ × ℕ) : ∃ v : ℤ, (push tp sh t x).toList = v :: t.toList ∧ |tp * ((x.1 : ℝ) - x.2) / 2 ^ sh - v| ≤ 1 := by
  have c : ∀ m, (cell .pos tp sh m t).toList = (((tp * m) >>> sh : ℕ) : ℤ) :: t.toList ∧ (cell .neg tp sh m t).toList = -(((tp * m) >>> sh : ℕ) : ℤ) :: t.toList := fun m => by
    --> m : ℕ
    --> ⊢ (cell ZL.pos tp sh m t).toList = ↑((tp * m) >>> sh) :: t.toList ∧ (cell ZL.neg tp sh m t).toList = -↑((tp * m) >>> sh) :: t.toList
    have : (Bool.rec (Nat.mul tp m) m (Nat.beq tp (nat_lit 1)) : ℕ) = tp * m := by
      cases h : Nat.beq tp (nat_lit 1)
      --> h : tp.beq 1 = false  ⊢ Bool.rec (tp.mul m) m false = tp * m
      · rfl
      --> h : tp.beq 1 = true  ⊢ Bool.rec (tp.mul m) m true = tp * m
      · rw [Nat.eq_of_beq_eq_true h]; /-> ⊢ Bool.rec (Nat.mul 1 m) m true = 1 * m -/ exact (one_mul m).symm
    simp only [cell, ble_rec, this, Nat.shiftRight_eq]; generalize (tp * m) >>> sh = v
    --> v : ℕ
    --> ⊢ (if v ≤ 0 then t.zero else ZL.pos v t).toList = ↑v :: t.toList ∧ (if v ≤ 0 then t.zero else ZL.neg v t).toList = -↑v :: t.toList
    split_ifs with h
    --> h : v ≤ 0  ⊢ t.zero.toList = ↑v :: t.toList ∧ t.zero.toList = -↑v :: t.toList
    · obtain rfl : v = 0 := Nat.le_zero.1 h
      --> ⊢ t.zero.toList = ↑0 :: t.toList ∧ t.zero.toList = -↑0 :: t.toList
      exact ⟨rfl, rfl⟩
    --> h : ¬v ≤ 0  ⊢ (ZL.pos v t).toList = ↑v :: t.toList ∧ (ZL.neg v t).toList = -↑v :: t.toList
    · exact ⟨rfl, rfl⟩
  obtain ⟨p, q⟩ := x
  --> p q : ℕ
  --> ⊢ ∃ v, (push tp sh t (p, q)).toList = v :: t.toList ∧ |↑tp * (↑(p, q).1 - ↑(p, q).2) / 2 ^ sh - ↑v| ≤ 1
  simp only [push, ble_rec]; split_ifs with h
  --> h : p ≤ q
  --> ⊢ ∃ v, (cell ZL.neg tp sh (q.sub p) t).toList = v :: t.toList ∧ |↑tp * (↑p - ↑q) / 2 ^ sh - ↑v| ≤ 1
  · refine ⟨_, (c (q - p)).2, le_trans (le_of_eq ?_) (shift_nat (tp * (q - p)) sh)⟩
    --> ⊢ |↑tp * (↑p - ↑q) / 2 ^ sh - ↑(-↑((tp * (q - p)) >>> sh))| = |↑(tp * (q - p)) / 2 ^ sh - ↑((tp * (q - p)) >>> sh)|
    rw [← abs_neg, Int.cast_neg, Int.cast_natCast, Nat.cast_mul, Nat.cast_sub h]; congr 1; /-> ⊢ -(↑tp * (↑p - ↑q) / 2 ^ sh - -↑((tp * (q - p)) >>> sh)) = ↑tp * (↑q - ↑p) / 2 ^ sh - ↑((tp * (q - p)) >>> sh) -/ ring
  --> h : ¬p ≤ q
  --> ⊢ ∃ v, (cell ZL.pos tp sh (p.sub q) t).toList = v :: t.toList ∧ |↑tp * (↑p - ↑q) / 2 ^ sh - ↑v| ≤ 1
  · refine ⟨_, (c (p - q)).1, le_trans (le_of_eq ?_) (shift_nat (tp * (p - q)) sh)⟩
    --> ⊢ |↑tp * (↑p - ↑q) / 2 ^ sh - ↑↑((tp * (p - q)) >>> sh)| = |↑(tp * (p - q)) / 2 ^ sh - ↑((tp * (p - q)) >>> sh)|
    rw [Int.cast_natCast, Nat.cast_mul, Nat.cast_sub (le_of_not_ge h)]

/-- Rounds `tp (den σ + A z) / 2 ^ sh`. -/
def rows (n O tp den sh : ℕ) (z : ZL) : List RowF → ZL → ZL :=
  List.rec (fun _ => .nil) fun f _ k => ZL.rec (push tp sh (k .nil) (f n O z (nat_lit 0) (nat_lit 0)))
    (fun t _ => push tp sh (k t) (f n O z (nat_lit 0) (nat_lit 0)))
    (fun m t _ => push tp sh (k t) (f n O z (Nat.mul den m) (nat_lit 0)))
    (fun m t _ => push tp sh (k t) (f n O z (nat_lit 0) (Nat.mul den m)))

lemma rows_eq (n O tp den sh : ℕ) (z : ZL) {F A} (h : Code F A) (H : ∀ r ∈ A, ∀ x ∈ r, entry n x.w x.e x.C ≤ 2 * x.c * O) (σ : ZL) (i : ℕ) :
    |tp * (den * vec σ.toList i + act (build (entry n) O A) (vec z.toList) i) / 2 ^ sh - vec (rows n O tp den sh z F σ).toList i| ≤ 1 ∨
    A.length ≤ i ∧ vec (rows n O tp den sh z F σ).toList i = 0 := by
  rw [build_eq]
  --> ⊢ |↑tp * (↑den * vec σ.toList i + act (List.map (fun r => nrm (mkRow (entry n) O r)) A) (vec z.toList) i) / 2 ^ sh - …| ≤ 1 ∨ …
  induction h generalizing σ i with
  --> H : ∀ r ∈ [], ∀ x ∈ r, entry n x.w x.e x.C ≤ 2 * x.c * O
  --> ⊢ |↑tp * (↑den * vec σ.toList i + act (List.map … []) (vec z.toList) i) / 2 ^ sh - vec (rows n O tp den sh z [] σ).toList i| ≤ 1 ∨ [].length ≤ i ∧ vec (rows n O tp den sh z [] σ).toList i = 0
  | nil => right; /-> ⊢ [].length ≤ i ∧ vec (rows n O tp den sh z [] σ).toList i = 0 -/ simp [rows, ZL.toList, vec]
  | cons f r F A hf _ ih =>
    --> f : RowF;  r : List Ent
    --> hf : ∀ (n O : ℕ) (z : ZL) (p q : ℕ), Rep n O r z p q (f n O z p q).1 (f n O z p q).2
    --> ih : (∀ r ∈ A, ∀ x ∈ r, entry n x.w x.e x.C ≤ 2 * x.c * O) → ∀ (σ : ZL) (i : ℕ), |↑tp * (↑den * vec σ.toList i + act (List.map (fun r => nrm (mkRow (entry n) O r)) A) (vec z.toList) i) / 2 ^ sh - vec (rows n O tp den sh z F σ).toList i| ≤ 1 ∨ A.length ≤ i ∧ vec (rows n O tp den sh z F σ).toList i = 0
    --> H : ∀ r_1 ∈ r :: A, ∀ x ∈ r_1, entry n x.w x.e x.C ≤ 2 * x.c * O
    --> ⊢ |↑tp * (↑den * vec σ.toList i + act (List.map … (r :: A)) (vec z.toList) i) / 2 ^ sh - vec (rows n O tp den sh z (f :: F) σ).toList i| ≤ 1 ∨ (r :: A).length ≤ i ∧ vec (rows n O tp den sh z (f :: F) σ).toList i = 0
    obtain ⟨hr, H⟩ := List.forall_mem_cons.1 H
    --> hr : ∀ x ∈ r, entry n x.w x.e x.C ≤ 2 * x.c * O
    --> H : ∀ x ∈ A, ∀ x_1 ∈ x, entry n x_1.w x_1.e x_1.C ≤ 2 * x_1.c * O
    obtain ⟨t, p, q, e, h1, h2⟩ : ∃ t p q, rows n O tp den sh z (f :: F) σ = push tp sh (rows n O tp den sh z F t) (f n O z p q) ∧
        den * vec σ.toList 0 = p - q ∧ ∀ i, vec σ.toList (i + 1) = vec t.toList i := by
      cases σ with
      --> ⊢ ∃ t p q, rows n O tp den sh z (f :: F) ZL.nil = … ∧ ↑den * vec ZL.nil.toList 0 = ↑p - ↑q ∧ ∀ (i : ℕ), vec ZL.nil.toList (i + 1) = vec t.toList i
      | nil => exact ⟨.nil, 0, 0, rfl, by simp [vec, ZL.toList]⟩
      --> t : ZL
      --> ⊢ ∃ t_1 p q, rows n O tp den sh z (f :: F) t.zero = push tp sh (rows n O tp den sh z F t_1) (f n O z p q) ∧ ↑den * vec t.zero.toList 0 = ↑p - ↑q ∧ ∀ (i : ℕ), vec t.zero.toList (i + 1) = vec t_1.toList i
      | zero t => exact ⟨t, 0, 0, rfl, by simp [vec, ZL.toList]⟩
      --> m : ℕ;  t : ZL
      --> ⊢ ∃ t_1 p q, rows n O tp den sh z (f :: F) (ZL.pos m t) = push tp sh (rows n O tp den sh z F t_1) (f n O z p q) ∧ ↑den * vec (ZL.pos m t).toList 0 = ↑p - ↑q ∧ ∀ (i : ℕ), vec (ZL.pos m t).toList (i + 1) = vec t_1.toList i
      | pos m t => exact ⟨t, den * m, 0, rfl, by simp [vec, ZL.toList]⟩
      --> m : ℕ;  t : ZL
      --> ⊢ ∃ t_1 p q, rows n O tp den sh z (f :: F) (ZL.neg m t) = push tp sh (rows n O tp den sh z F t_1) (f n O z p q) ∧ ↑den * vec (ZL.neg m t).toList 0 = ↑p - ↑q ∧ ∀ (i : ℕ), vec (ZL.neg m t).toList (i + 1) = vec t_1.toList i
      | neg m t => exact ⟨t, 0, den * m, rfl, by simp [vec, ZL.toList]⟩
    obtain ⟨v, e1, e2⟩ := push_eq tp sh (rows n O tp den sh z F t) (f n O z p q)
    --> v : ℤ
    --> e1 : (push tp sh (rows n O tp den sh z F t) (f n O z p q)).toList = v :: (rows n O tp den sh z F t).toList
    --> e2 : |↑tp * (↑(f n O z p q).1 - ↑(f n O z p q).2) / 2 ^ sh - ↑v| ≤ 1
    rw [e, e1]
    --> ⊢ |… - vec (v :: (rows n O tp den sh z F t).toList) i| ≤ 1 ∨ (r :: A).length ≤ i ∧ vec (v :: (rows n O tp den sh z F t).toList) i = 0
    cases i with
    --> ⊢ |↑tp * (↑den * vec σ.toList 0 + act … (vec z.toList) 0) / 2 ^ sh - vec … 0| ≤ 1 ∨ (r :: A).length ≤ 0 ∧ vec … 0 = 0
    | zero => left; /-> ⊢ |↑tp * (↑den * vec σ.toList 0 + act (List.map (fun r => nrm (mkRow (entry n) O r)) (r :: A)) (vec z.toList) 0) / 2 ^ sh - vec (v :: (rows n O tp den sh z F t).toList) 0| ≤ 1 -/ rwa [h1, List.map_cons, act_zero, nrm_dot, add_comm, ← add_sub_assoc, ← hf _ _ _ _ _ hr]
    --> ⊢ |↑tp * (↑den * vec σ.toList (i + 1) + act … (vec z.toList) (i + 1)) / 2 ^ sh - vec … (i + 1)| ≤ 1 ∨ (r :: A).length ≤ i + 1 ∧ vec … (i + 1) = 0
    | succ i => rw [h2]; /-> ⊢ |↑tp * (↑den * vec t.toList i + …) / 2 ^ sh - …| ≤ 1 ∨ … -/ exact (ih H t i).imp id (And.imp_left Nat.succ_le_succ)

def below (c : ℕ) : List ℕ → List ℕ → Bool :=
  List.rec (fun _ => true) fun a _ k => List.rec false fun d D _ => Bool.rec false (k D) (Nat.ble a (Nat.mul c d))
lemma below_ok {c n : ℕ} {l D : List ℕ} (h : below c l D = true) : horner n l ≤ c * horner n D := by
  induction l generalizing D with
  --> h : below c [] D = true  ⊢ horner n [] ≤ c * horner n D
  | nil => simp
  --> a : ℕ;  ih : ∀ {D : List ℕ}, below c l D = true → horner n l ≤ c * horner n D
  --> h : below c (a :: l) D = true  ⊢ horner n (a :: l) ≤ c * horner n D
  | cons a l ih => cases D with
    --> h : below c (a :: l) [] = true  ⊢ horner n (a :: l) ≤ c * horner n []
    | nil => cases h
    | cons d D =>
      --> d : ℕ;  h : below c (a :: l) (d :: D) = true  ⊢ horner n (a :: l) ≤ c * horner n (d :: D)
      replace h := (ble_rec false (below c l D) a (c * d)).symm.trans h
      --> h : (if a ≤ c * d then below c l D else false) = true
      split_ifs at h with le
      --> le : a ≤ c * d;  h : below c l D = true
      simp only [horner_cons]; /-> ⊢ a + n * horner n l ≤ c * (d + n * horner n D) -/ nlinarith [ih h]

/-- Weights `ω + 1` for the errors, and bounds for the weighted norms of the blocks. -/
structure Norms where
  (ω : List ℕ) (cP cS : ℕ)
def normCheck (p : Pack) (w : Norms) : Bool :=
  (p.shP ++ p.shS).all (·.all fun | ⟨w, e, c, C⟩ => fit p.top w C (Nat.add e (nat_lit 1)) && below (Nat.mul (nat_lit 2) c) (digits w e C) p.D) &&
  decide ((∀ i ∈ List.range p.shP.length, wsum (p.shP.getD i []) w.ω ≤ w.cP * (w.ω.getD i 0 + 1)) ∧ ∀ r ∈ p.shS, wsum r w.ω ≤ w.cS)

lemma entry_le {p : Pack} {w : Norms} (h : normCheck p w = true) {n : ℕ} (hn : n ≤ p.top) :
    ∀ r ∈ p.shP ++ p.shS, ∀ x ∈ r, entry n x.w x.e x.C ≤ 2 * x.c * horner n p.D := fun r hr x hx => by
  --> ⊢ entry n x.w x.e x.C ≤ 2 * x.c * horner n p.D
  simp only [normCheck, Bool.and_eq_true, List.all_eq_true] at h
  --> h : (∀ x ∈ p.shP ++ p.shS, ∀ x_1 ∈ x, fit p.top x_1.w x_1.C (x_1.e.add 1) = true ∧ below (Nat.mul 2 x_1.c) (digits x_1.w x_1.e x_1.C) p.D = true) ∧ decide ((∀ i ∈ List.range p.shP.length, wsum (p.shP.getD i []) w.ω ≤ w.cP * (w.ω.getD i 0 + 1)) ∧ ∀ r ∈ p.shS, wsum r w.ω ≤ w.cS) = true
  obtain ⟨f, b⟩ := h.1 r hr x hx
  --> f : fit p.top x.w x.C (x.e.add 1) = true;  b : below (Nat.mul 2 x.c) (digits x.w x.e x.C) p.D = true
  have b : _ ≤ 2 * x.c * _ := below_ok (n := n) b
  --> b : horner n (digits x.w x.e x.C) ≤ 2 * x.c * horner n p.D
  rw [digits_eq, ← slot_horner _ _ _ _ fun e he => (horner_mono hn _).trans_lt (fit_ok f e (Nat.lt_succ_of_le he))] at b
  --> b : slot x.w (horner n x.C) x.e ≤ 2 * x.c * horner n p.D
  rwa [entry, slot2_eq, hornerW_eq]

lemma norm_ok {p : Pack} {w : Norms} (h : normCheck p w = true) {n : ℕ} (hn : n ≤ p.top) {z : ℕ → ℝ} {c : ℝ} (c0 : 0 ≤ c)
    (hz : ∀ j, |z j| ≤ (w.ω.getD j 0 + 1 : ℕ) * c) (i : ℕ) :
    |act (build (entry n) (horner n p.D) p.shP) z i| ≤ (w.cP * (w.ω.getD i 0 + 1) : ℕ) * (horner n p.D * c) ∧
    |act (build (entry n) (horner n p.D) p.shS) z i| ≤ w.cS * (horner n p.D * c) := by
  have h1 := entry_le h hn
  --> h1 : ∀ r ∈ p.shP ++ p.shS, ∀ x ∈ r, entry n x.w x.e x.C ≤ 2 * x.c * horner n p.D
  simp only [normCheck, Bool.and_eq_true, decide_eq_true_eq, List.mem_range] at h
  --> h : ((p.shP ++ p.shS).all fun x => x.all fun x => fit p.top x.w x.C (x.e.add 1) && below (Nat.mul 2 x.c) (digits x.w x.e x.C) p.D) = true ∧ (∀ i < p.shP.length, wsum (p.shP.getD i []) w.ω ≤ w.cP * (w.ω.getD i 0 + 1)) ∧ ∀ r ∈ p.shS, wsum r w.ω ≤ w.cS
  obtain ⟨-, h2, h3⟩ := h
  --> h2 : ∀ i < p.shP.length, wsum (p.shP.getD i []) w.ω ≤ w.cP * (w.ω.getD i 0 + 1)
  --> h3 : ∀ r ∈ p.shS, wsum r w.ω ≤ w.cS
  have key : ∀ r ∈ p.shP ++ p.shS, |(mkRow (entry n) (horner n p.D) r).dot z| ≤ wsum r w.ω * (horner n p.D * c) := fun r hr => by
    --> r : List Ent;  hr : r ∈ p.shP ++ p.shS
    --> ⊢ |(mkRow (entry n) (horner n p.D) r).dot z| ≤ ↑(wsum r w.ω) * (↑(horner n p.D) * c)
    replace hr := h1 r hr
    --> hr : ∀ x ∈ r, entry n x.w x.e x.C ≤ 2 * x.c * horner n p.D
    generalize w.ω = ω at hz
    --> ω : List ℕ;  hz : ∀ (j : ℕ), |z j| ≤ ↑(ω.getD j 0 + 1) * c
    --> ⊢ |(mkRow (entry n) (horner n p.D) r).dot z| ≤ ↑(wsum r ω) * (↑(horner n p.D) * c)
    induction r generalizing z ω with
    --> hr : ∀ x ∈ [], entry n x.w x.e x.C ≤ 2 * x.c * horner n p.D
    --> ⊢ |(mkRow (entry n) (horner n p.D) []).dot z| ≤ ↑(wsum [] ω) * (↑(horner n p.D) * c)
    | nil => simp [mkRow, DL.dot, wsum]
    | cons x r ih =>
      --> x : Ent
      --> ih : ∀ {z : ℕ → ℝ}, (∀ x ∈ r, entry n x.w x.e x.C ≤ 2 * x.c * horner n p.D) → ∀ (ω : List ℕ), (∀ (j : ℕ), |z j| ≤ ↑(ω.getD j 0 + 1) * c) → |(mkRow (entry n) (horner n p.D) r).dot z| ≤ ↑(wsum r ω) * (↑(horner n p.D) * c)
      --> hr : ∀ x_1 ∈ x :: r, entry n x_1.w x_1.e x_1.C ≤ 2 * x_1.c * horner n p.D
      --> ⊢ |(mkRow (entry n) (horner n p.D) (x :: r)).dot z| ≤ ↑(wsum (x :: r) ω) * (↑(horner n p.D) * c)
      obtain ⟨b, hr⟩ := List.forall_mem_cons.1 hr
      --> b : entry n x.w x.e x.C ≤ 2 * x.c * horner n p.D
      --> hr : ∀ x ∈ r, entry n x.w x.e x.C ≤ 2 * x.c * horner n p.D
      rw [mkRow, DL.dot, wsum, Nat.cast_add, add_mul, Nat.cast_mul x.c (_ + 1), mul_mul_mul_comm]
      --> ⊢ |(↑(entry n x.w x.e x.C) - ↑(x.c * horner n p.D)) * z 0 + (mkRow (entry n) (horner n p.D) r).dot fun i => z (i + 1)| ≤ ↑x.c * ↑(horner n p.D) * (↑(ω.headD 0 + 1) * c) + ↑(wsum r ω.tail) * (↑(horner n p.D) * c)
      refine (abs_add_le _ _).trans (add_le_add ?_ (ih hr _ fun j => by simpa using hz (j + 1)))
      --> ⊢ |(↑(entry n x.w x.e x.C) - ↑(x.c * horner n p.D)) * z 0| ≤ ↑x.c * ↑(horner n p.D) * (↑(ω.headD 0 + 1) * c)
      rw [abs_mul]; gcongr
      --> ⊢ |↑(entry n x.w x.e x.C) - ↑(x.c * horner n p.D)| ≤ ↑x.c * ↑(horner n p.D)
      · rw [abs_le]; rify at b; push_cast
        --> b : ↑(entry n x.w x.e x.C) ≤ 2 * ↑x.c * ↑(horner n p.D)
        --> ⊢ -(↑x.c * ↑(horner n p.D)) ≤ ↑(entry n x.w x.e x.C) - ↑x.c * ↑(horner n p.D) ∧ ↑(entry n x.w x.e x.C) - ↑x.c * ↑(horner n p.D) ≤ ↑x.c * ↑(horner n p.D)
        constructor <;> linarith [(entry n x.w x.e x.C).cast_nonneg (α := ℝ)]
      --> ⊢ |z 0| ≤ ↑(ω.headD 0 + 1) * c
      · cases ω <;> exact hz 0
  simp only [build_eq]; constructor
  --> ⊢ |act (List.map (fun r => nrm (mkRow (entry n) (horner n p.D) r)) p.shP) z i| ≤ …
  · by_cases hi : i < p.shP.length
    --> hi : i < p.shP.length
    · refine le_trans ?_ (mul_le_mul_of_nonneg_right (Nat.cast_le.2 (h2 i hi)) (by positivity))
      --> ⊢ … ≤ ↑(wsum (p.shP.getD i []) w.ω) * (↑(horner n p.D) * c)
      simpa [act, hi, nrm_dot] using key p.shP[i] (by simp)
    --> hi : ¬i < p.shP.length
    · simp [act, hi, SL.dot]; /-> ⊢ 0 ≤ ↑w.cP * (↑(w.ω[i]?.getD 0) + 1) * (↑(horner n p.D) * c) -/ positivity
  --> ⊢ |act (List.map (fun r => nrm (mkRow (entry n) (horner n p.D) r)) p.shS) z i| ≤ ↑w.cS * (↑(horner n p.D) * c)
  · by_cases hi : i < p.shS.length
    --> hi : i < p.shS.length
    · refine le_trans ?_ (mul_le_mul_of_nonneg_right (Nat.cast_le.2 (h3 p.shS[i] (by simp))) (by positivity))
      --> ⊢ … ≤ ↑(wsum p.shS[i] w.ω) * (↑(horner n p.D) * c)
      simpa [act, hi, nrm_dot] using key p.shS[i] (by simp)
    --> hi : ¬i < p.shS.length
    · simp [act, hi, SL.dot]; /-> ⊢ 0 ≤ ↑w.cS * (↑(horner n p.D) * c) -/ positivity

def force (k : Bool) : ZL → Bool := ZL.rec k (fun _ k => k) (fun _ _ k => k) fun _ _ k => k
lemma force_eq (k z) : force k z = k := by induction z <;> first | rfl | assumption

def fastRun (P S : List RowF) (D : Wide) (K cD tp cP cS : ℕ) (fin : ZL → ZL → ℕ → ℕ → ℕ → Bool) : List ℕ → ℕ → ZL → ZL → ℕ → ℕ → ℕ → Bool :=
  List.rec (fun _ => fin) fun sh _ k n z σ c rz rs => force (force (Bool.rec false
    (k (Nat.add n K) (rows n (hornerW n D) tp (nat_lit 0) sh z P .nil) (rows n (hornerW n D) (nat_lit 1) (Nat.mul cD (hornerW n D)) sh z S σ)
      (Nat.shiftRight (Nat.mul (Nat.mul cD (hornerW n D)) c) sh)
      (Nat.add (Nat.shiftRight (Nat.mul (Nat.mul tp cP) (Nat.mul (hornerW n D) rz)) sh) (nat_lit 2))
      (Nat.add (Nat.shiftRight (Nat.mul (hornerW n D) (Nat.add (Nat.mul cD rs) (Nat.mul cS rz))) sh) (nat_lit 2)))
    (Nat.ble (Nat.mul (nat_lit 0) (Nat.add rz rs)) c)) σ) z

def FastOK (s : Sys) (z0 : ℕ → ℝ) (ω : List ℕ) (L n0 n : ℕ) (z σ : ZL) (c rz rs : ℕ) : Prop := ∃ Λ : ℝ, |Λ * 2 ^ L - c| ≤ rs ∧
  ∀ i, |Λ * s.z z0 n i - vec z.toList i| ≤ (ω.getD i 0 + 1 : ℕ) * rz ∧ |Λ * (s.sum z0 n i - s.sum z0 n0 i) - vec σ.toList i| ≤ rs

lemma round_ball {x m v : ℝ} {r : ℕ} (sh w : ℕ) (h1 : |m / 2 ^ sh - v| ≤ 1) (h : |x - m| ≤ (w + 1 : ℕ) * r) : |x / 2 ^ sh - v| ≤ (w + 1 : ℕ) * (r >>> sh + 2 : ℕ) := by
  have h2 : |x / 2 ^ sh - m / 2 ^ sh| ≤ (w + 1 : ℕ) * ((r >>> sh : ℕ) + 1) := by
    rw [← sub_div, abs_div, abs_of_pos (a := 2 ^ sh) (by positivity)]
    --> ⊢ |x - m| / 2 ^ sh ≤ ↑(w + 1) * (↑(r >>> sh) + 1)
    refine (div_le_div_of_nonneg_right h (by positivity)).trans ?_
    --> ⊢ ↑(w + 1) * ↑r / 2 ^ sh ≤ ↑(w + 1) * (↑(r >>> sh) + 1)
    rw [mul_div_assoc]; gcongr; /-> ⊢ ↑r / 2 ^ sh ≤ ↑(r >>> sh) + 1 -/ linarith [(abs_le.1 (shift_nat r sh)).2]
  generalize r >>> sh = t at *; push_cast at *
  --> t : ℕ;  h : |x - m| ≤ (↑w + 1) * ↑r;  h2 : |x / 2 ^ sh - m / 2 ^ sh| ≤ (↑w + 1) * (↑t + 1)
  --> ⊢ |x / 2 ^ sh - v| ≤ (↑w + 1) * (↑t + 2)
  linarith [abs_sub_le (x / 2 ^ sh) (m / 2 ^ sh) v, w.cast_nonneg (α := ℝ)]

lemma fastRun_ok {s : Sys} {z0 p w K L n0 fin P S} (hP : Code P (Pack.shP p)) (hS : Code S p.shS) (ok : s.ok) (hl : LeafOK s (Pack.leaf p s) 0 K p.top) (hw : normCheck p w = true) (l : List ℕ) (n z σ c rz rs) (h1 : K ∣ n)
    (h2 : n + l.length * K ≤ p.top) (h : FastOK s z0 w.ω L n0 n z σ c rz rs)
    (ck : fastRun P S (toWide p.D) K p.c (Nat.pow s.tn (2 ^ p.depth)) w.cP w.cS fin l n z σ c rz rs = true) :
    ∃ z σ c rz rs, FastOK s z0 w.ω L n0 (n + l.length * K) z σ c rz rs ∧ fin z σ c rz rs = true := by
  induction l generalizing n z σ c rz rs with
  --> h2 : n + [].length * K ≤ p.top
  --> ck : fastRun P S (toWide p.D) K p.c (s.tn.pow (2 ^ p.depth)) w.cP w.cS fin [] n z σ c rz rs = true
  --> ⊢ ∃ z σ c rz rs, FastOK s z0 w.ω L n0 (n + [].length * K) z σ c rz rs ∧ fin z σ c rz rs = true
  | nil => exact ⟨z, σ, c, rz, rs, by simpa using h, ck⟩
  | cons sh l ih =>
    --> sh : ℕ
    --> ih : ∀ (n : ℕ) (z σ : ZL) (c rz rs : ℕ), K ∣ n → n + l.length * K ≤ p.top → FastOK s z0 w.ω L n0 n z σ c rz rs → fastRun P S (toWide p.D) K p.c (s.tn.pow (2 ^ p.depth)) w.cP w.cS fin l n z σ c rz rs = true → ∃ z σ c rz rs, FastOK s z0 w.ω L n0 (n + l.length * K) z σ c rz rs ∧ fin z σ c rz rs = true
    --> h2 : n + (sh :: l).length * K ≤ p.top
    --> ck : fastRun P S (toWide p.D) K p.c (s.tn.pow (2 ^ p.depth)) w.cP w.cS fin (sh :: l) n z σ c rz rs = true
    --> ⊢ ∃ z σ c rz rs, FastOK s z0 w.ω L n0 (n + (sh :: l).length * K) z σ c rz rs ∧ fin z σ c rz rs = true
    have hn : n ≤ p.top := by omega
    obtain ⟨len, gz, gs⟩ := hl z0 n h1 hn
    --> len : (p.leaf s n).S.length = s.Ce.length
    --> gz : ∀ (i : ℕ), ↑(p.leaf s n).den * s.z z0 (0 + n + K) i = ↑(p.leaf s n).tp * act (p.leaf s n).P (s.z z0 (0 + n)) i
    --> gs : ∀ (i : ℕ), ↑(p.leaf s n).den * (s.sum z0 (0 + n + K) i - s.sum z0 (0 + n) i) = act (p.leaf s n).S (s.z z0 (0 + n)) i
    rw [show Pack.leaf p s n = p.blk s (entry n) n from rfl] at len gz gs
    --> len : (p.blk s (entry n) n).S.length = s.Ce.length
    --> gz : ∀ (i : ℕ), ↑(p.blk s (entry n) n).den * s.z z0 (0 + n + K) i = ↑(p.blk s (entry n) n).tp * act (p.blk s (entry n) n).P (s.z z0 (0 + n)) i
    --> gs : ∀ (i : ℕ), ↑(p.blk s (entry n) n).den * … = act (p.blk s (entry n) n).S (s.z z0 (0 + n)) i
    simp only [Pack.blk, zero_add, Nat.mul_eq] at len gz gs
    --> len : (build (entry n) (horner n p.D) p.shS).length = s.Ce.length
    --> gz : ∀ (i : ℕ), ↑(p.c * horner n p.D) * s.z z0 (n + K) i = ↑(s.tn.pow (2 ^ p.depth)) * act (build (entry n) (horner n p.D) p.shP) (s.z z0 n) i
    --> gs : ∀ (i : ℕ), ↑(p.c * horner n p.D) * (s.sum z0 (n + K) i - s.sum z0 n i) = act (build (entry n) (horner n p.D) p.shS) (s.z z0 n) i
    generalize Nat.pow s.tn (2 ^ p.depth) = tp at *
    --> tp : ℕ
    --> ih : ∀ (n : ℕ) (z σ : ZL) (c rz rs : ℕ), K ∣ n → n + l.length * K ≤ p.top → FastOK s z0 w.ω L n0 n z σ c rz rs → fastRun P S (toWide p.D) K p.c tp w.cP w.cS fin l n z σ c rz rs = true → …
    --> ck : fastRun P S (toWide p.D) K p.c tp w.cP w.cS fin (sh :: l) n z σ c rz rs = true
    --> gz : ∀ (i : ℕ), … = ↑tp * …
    change force (force (Bool.rec false (fastRun P S (toWide p.D) K p.c tp w.cP w.cS fin l _ _ _ _ _ _) _) σ) z = true at ck
    simp only [force_eq, ble_rec, hornerW_eq, Nat.mul_eq, Nat.add_eq, Nat.shiftRight_eq] at ck
    --> ck : (if 0 * (rz + rs) ≤ c then fastRun P S (toWide p.D) K p.c tp w.cP w.cS fin l (n + K) (rows n (horner n p.D) tp 0 sh z P ZL.nil) (rows n (horner n p.D) 1 (p.c * horner n p.D) sh z S σ) ((p.c * horner n p.D * c) >>> sh) ((tp * w.cP * (horner n p.D * rz)) >>> sh + 2) ((horner n p.D * (p.c * rs + w.cS * rz)) >>> sh + 2) else false) = true
    split_ifs at ck
    --> h✝ : 0 * (rz + rs) ≤ c
    --> ck : fastRun P S (toWide p.D) K p.c tp w.cP w.cS fin l (n + K) (rows n (horner n p.D) tp 0 sh z P ZL.nil) (rows n (horner n p.D) 1 (p.c * horner n p.D) sh z S σ) ((p.c * horner n p.D * c) >>> sh) ((tp * w.cP * (horner n p.D * rz)) >>> sh + 2) ((horner n p.D * (p.c * rs + w.cS * rz)) >>> sh + 2) = true
    rw [show n + (sh :: l).length * K = n + K + l.length * K by rw [List.length_cons]; ring] at h2 ⊢
    --> h2 : n + K + l.length * K ≤ p.top
    --> ⊢ ∃ z σ c rz rs, FastOK s z0 w.ω L n0 (n + K + l.length * K) z σ c rz rs ∧ fin z σ c rz rs = true
    refine ih _ _ _ _ _ _ (h1.add dvd_rfl) h2 ?_ ck
    --> ⊢ FastOK s z0 w.ω L n0 (n + K) (rows n (horner n p.D) tp 0 sh z P ZL.nil) (rows n (horner n p.D) 1 (p.c * horner n p.D) sh z S σ) ((p.c * horner n p.D * c) >>> sh) ((tp * w.cP * (horner n p.D * rz)) >>> sh + 2) ((horner n p.D * (p.c * rs + w.cS * rz)) >>> sh + 2)
    obtain ⟨Λ, hc, h⟩ := h
    --> Λ : ℝ;  hc : |Λ * 2 ^ L - ↑c| ≤ ↑rs
    --> h : ∀ (i : ℕ), |Λ * s.z z0 n i - vec z.toList i| ≤ ↑(w.ω.getD i 0 + 1) * ↑rz ∧ |Λ * (s.sum z0 n i - s.sum z0 n0 i) - vec σ.toList i| ≤ ↑rs
    have e := norm_ok hw hn (Nat.cast_nonneg rz) fun j => (h j).1
    --> e : ∀ (i : ℕ), |act (build (entry n) (horner n p.D) p.shP) (fun j => Λ * s.z z0 n j - vec z.toList j) i| ≤ ↑(w.cP * (w.ω.getD i 0 + 1)) * (↑(horner n p.D) * ↑rz) ∧ |act (build (entry n) (horner n p.D) p.shS) (fun j => Λ * s.z z0 n j - vec z.toList j) i| ≤ ↑w.cS * (↑(horner n p.D) * ↑rz)
    simp only [act_sub, act_mul] at e
    --> e : ∀ (i : ℕ), |Λ * act … (s.z z0 n) i - act (build (entry n) (horner n p.D) p.shP) (vec z.toList) i| ≤ … ∧ |Λ * act … (s.z z0 n) i - act (build (entry n) (horner n p.D) p.shS) (vec z.toList) i| ≤ ↑w.cS * (↑(horner n p.D) * ↑rz)
    have le := List.forall_mem_append.1 (entry_le hw hn)
    --> le : (∀ x ∈ p.shP, ∀ x_2 ∈ x, entry n x_2.w x_2.e x_2.C ≤ 2 * x_2.c * horner n p.D) ∧ ∀ x ∈ p.shS, ∀ x_2 ∈ x, entry n x_2.w x_2.e x_2.C ≤ 2 * x_2.c * horner n p.D
    generalize horner n p.D = O at *
    --> O : ℕ;  len : (build (entry n) O p.shS).length = s.Ce.length
    --> gs : ∀ (i : ℕ), ↑(p.c * O) * (s.sum z0 (n + K) i - s.sum z0 n i) = act (build (entry n) O p.shS) (s.z z0 n) i
    --> gz : ∀ (i : ℕ), ↑(p.c * O) * s.z z0 (n + K) i = ↑tp * act (build (entry n) O p.shP) (s.z z0 n) i
    --> ck : fastRun P S (toWide p.D) K p.c tp w.cP w.cS fin l (n + K) (rows n O tp 0 sh z P ZL.nil) (rows n O 1 (p.c * O) sh z S σ) ((p.c * O * c) >>> sh) ((tp * w.cP * (O * rz)) >>> sh + 2) ((O * (p.c * rs + w.cS * rz)) >>> sh + 2) = true
    --> e : ∀ (i : ℕ), |Λ * act (build (entry n) O p.shP) (s.z z0 n) i - act (build (entry n) O p.shP) (vec z.toList) i| ≤ ↑(w.cP * (w.ω.getD i 0 + 1)) * (↑O * ↑rz) ∧ |Λ * act (build (entry n) O p.shS) (s.z z0 n) i - act (build (entry n) O p.shS) (vec z.toList) i| ≤ ↑w.cS * (↑O * ↑rz)
    --> le : (∀ x ∈ p.shP, ∀ x_2 ∈ x, entry n x_2.w x_2.e x_2.C ≤ 2 * x_2.c * O) ∧ ∀ x ∈ p.shS, ∀ x_2 ∈ x, entry n x_2.w x_2.e x_2.C ≤ 2 * x_2.c * O
    --> ⊢ FastOK s z0 w.ω L n0 (n + K) (rows n O tp 0 sh z P ZL.nil) (rows n O 1 (p.c * O) sh z S σ) ((p.c * O * c) >>> sh) ((tp * w.cP * (O * rz)) >>> sh + 2) ((O * (p.c * rs + w.cS * rz)) >>> sh + 2)
    have sc : ∀ (d : ℕ) {x r : ℝ}, |x| ≤ r → |d * x| ≤ d * r := fun d x r h => by rw [abs_mul, Nat.abs_cast]; gcongr
    refine ⟨Λ * (p.c * O : ℕ) / 2 ^ sh, ?_, fun i => ⟨?_, ?_⟩⟩ <;> rw [div_mul_eq_mul_div]
    --> ⊢ |Λ * ↑(p.c * O) * 2 ^ L / 2 ^ sh - ↑((p.c * O * c) >>> sh)| ≤ ↑((O * (p.c * rs + w.cS * rz)) >>> sh + 2)
    · refine (round_ball (r := O * (p.c * rs + w.cS * rz)) sh 0 (shift_nat _ _) (le_trans (by apply le_of_eq; congr 1; push_cast; ring) ((sc (p.c * O) hc).trans ?_))).trans_eq (by simp)
      --> ⊢ ↑(p.c * O) * ↑rs ≤ ↑(0 + 1) * ↑(O * (p.c * rs + w.cS * rz))
      push_cast; rw [← sub_nonneg]; ring_nf; /-> ⊢ 0 ≤ ↑O * ↑w.cS * ↑rz -/ positivity
    --> i : ℕ
    --> ⊢ |Λ * ↑(p.c * O) * s.z z0 (n + K) i / 2 ^ sh - vec (rows n O tp 0 sh z P ZL.nil).toList i| ≤ ↑(w.ω.getD i 0 + 1) * ↑((tp * w.cP * (O * rz)) >>> sh + 2)
    · rw [mul_assoc, gz]
      --> ⊢ |Λ * (↑tp * act (build (entry n) O p.shP) (s.z z0 n) i) / 2 ^ sh - …| ≤ …
      rcases rows_eq n O tp 0 sh z hP le.1 .nil i with r | ⟨hi, r⟩
      --> r : |↑tp * (↑0 * vec ZL.nil.toList i + act (build (entry n) O p.shP) (vec z.toList) i) / 2 ^ sh - vec (rows n O tp 0 sh z P ZL.nil).toList i| ≤ 1
      · exact round_ball sh _ r (le_trans (by apply le_of_eq; congr 1; push_cast; ring) ((sc tp (e i).1).trans_eq (by push_cast; /-> ⊢ ↑tp * (↑w.cP * (↑(w.ω.getD i 0) + 1) * (↑O * ↑rz)) = (↑(w.ω.getD i 0) + 1) * (↑tp * ↑w.cP * (↑O * ↑rz)) -/ ring)))
      --> hi : p.shP.length ≤ i;  r : vec (rows n O tp 0 sh z P ZL.nil).toList i = 0
      · erw [r]; simp [act, build_eq, hi, SL.dot]; /-> ⊢ 0 ≤ (↑(w.ω[i]?.getD 0) + 1) * (↑((tp * w.cP * (O * rz)) >>> sh) + 2) -/ positivity
    --> i : ℕ
    --> ⊢ |Λ * ↑(p.c * O) * (s.sum z0 (n + K) i - s.sum z0 n0 i) / 2 ^ sh - vec (rows n O 1 (p.c * O) sh z S σ).toList i| ≤ ↑…
    · rcases rows_eq n O 1 (p.c * O) sh z hS le.2 σ i with r | ⟨hi, r⟩
      --> r : |↑1 * (↑(p.c * O) * vec σ.toList i + act (build (entry n) O p.shS) (vec z.toList) i) / 2 ^ sh - vec (rows n O 1 (p.c * O) sh z S σ).toList i| ≤ 1
      · refine (round_ball (r := O * (p.c * rs + w.cS * rz)) sh 0 r (le_trans (le_of_eq ?_)
          ((abs_add_le _ _).trans ((add_le_add (sc (p.c * O) (h i).2) (e i).2).trans_eq (by push_cast; ring))))).trans_eq (by simp)
        --> ⊢ |… - ↑1 * (↑(p.c * O) * vec σ.toList i + act (build (entry n) O p.shS) (vec z.toList) i)| = |↑(p.c * O) * (Λ * (s.sum z0 n i - s.sum z0 n0 i) - vec σ.toList i) + (Λ * act (build (entry n) O p.shS) (s.z z0 n) i - act (build (entry n) O p.shS) (vec z.toList) i)|
        rw [← gs]; congr 1; push_cast; /-> ⊢ Λ * (↑p.c * ↑O) * … - 1 * (↑p.c * ↑O * vec σ.toList i + …) = ↑p.c * ↑O * … + (Λ * (↑p.c * ↑O * (s.sum z0 (n + K) i - s.sum z0 n i)) - …) -/ ring
      --> hi : p.shS.length ≤ i;  r : vec (rows n O 1 (p.c * O) sh z S σ).toList i = 0
      · have : ∀ n, s.sum z0 n i = 0 := fun n => Finset.sum_eq_zero fun m _ => by
          --> h1 : K ∣ n✝;  h2 : n✝ + K + l.length * K ≤ p.top;  hn : n✝ ≤ p.top
          --> h : ∀ (i : ℕ), |Λ * s.z z0 n✝ i - vec z.toList i| ≤ ↑(w.ω.getD i 0 + 1) * ↑rz ∧ |Λ * (s.sum z0 n✝ i - s.sum z0 n0 i) - vec σ.toList i| ≤ ↑rs
          --> len : (build (entry n✝) O p.shS).length = s.Ce.length
          --> gs : ∀ (i : ℕ), ↑(p.c * O) * (s.sum z0 (n✝ + K) i - s.sum z0 n✝ i) = act (build (entry n✝) O p.shS) (s.z z0 n✝) i
          --> gz : ∀ (i : ℕ), ↑(p.c * O) * s.z z0 (n✝ + K) i = ↑tp * act (build (entry n✝) O p.shP) (s.z z0 n✝) i
          --> ck : fastRun P S (toWide p.D) K p.c tp w.cP w.cS fin l (n✝ + K) (rows n✝ O tp 0 sh z P ZL.nil) (rows n✝ O 1 (p.c * O) sh z S σ) ((p.c * O * c) >>> sh) ((tp * w.cP * (O * rz)) >>> sh + 2) … = true
          --> e : ∀ (i : ℕ), |Λ * act (build (entry n✝) O p.shP) (s.z z0 n✝) i - act (build (entry n✝) O p.shP) (vec z.toList) i| ≤ … ∧ |Λ * act (build (entry n✝) O p.shS) (s.z z0 n✝) i - act (build (entry n✝) O p.shS) (vec z.toList) i| ≤ ↑w.cS * (↑O * ↑rz)
          --> le : (∀ x ∈ p.shP, ∀ x_2 ∈ x, entry n✝ x_2.w x_2.e x_2.C ≤ 2 * x_2.c * O) ∧ ∀ x ∈ p.shS, ∀ x_2 ∈ x, entry n✝ x_2.w x_2.e x_2.C ≤ 2 * x_2.c * O
          --> r : vec (rows n✝ O 1 (p.c * O) sh z S σ).toList i = 0;  m : ℕ;  x✝ : m ∈ Finset.range n
          --> ⊢ act (s.C m) (s.z z0 m) i = 0
          rw [act, List.getD_eq_default]; rfl
          --> ⊢ (s.C m).length ≤ i
          rw [build_eq, List.length_map] at len
          --> len : p.shS.length = s.Ce.length
          have := ok.2.1; unfold Sys.C; split_ifs <;> omega
        erw [r]; simp [this]; /-> ⊢ 0 ≤ ↑((O * (p.c * rs + w.cS * rz)) >>> sh) + 2 -/ positivity

def fastCheck (s : Sys) (p : Pack) (w : Norms) (P S : List RowF) (K L : ℕ) (l : List ℕ) (n n' : ℕ) (a b : St) : Bool :=
  decide (s.ok ∧ K ∣ n ∧ n' = n + l.length * K ∧ n' ≤ p.top) &&
  fastRun P S (toWide p.D) K p.c (Nat.pow s.tn (2 ^ p.depth)) w.cP w.cS
    (fun z σ c rz rs => finish L a b ⟨z.toList, σ.toList, c, (w.ω.sum + 1) * rz, rs⟩) l n (toZL a.z) .nil (1 <<< L) a.r 0

theorem fast_ok (s : Sys) (z0 : ℕ → ℝ) (p : Pack) (w : Norms) (P S : List RowF) (K L : ℕ) (l : List ℕ) (n n' : ℕ) (a b : St)
    (hl : LeafOK s (p.leaf s) 0 K p.top) (hw : normCheck p w = true) (hP : Code P p.shP) (hS : Code S p.shS) (h : At s z0 n a) (c : fastCheck s p w P S K L l n n' a b = true) : At s z0 n' b := by
  rw [fastCheck, Bool.and_eq_true, decide_eq_true_eq] at c
  --> c : (s.ok ∧ K ∣ n ∧ n' = n + l.length * K ∧ n' ≤ p.top) ∧ fastRun P S (toWide p.D) K p.c (s.tn.pow (2 ^ p.depth)) w.cP w.cS (fun z σ c rz rs => finish L a b { z := z.toList, s := σ.toList, c := ↑c, rz := (w.ω.sum + 1) * rz, rs := rs }) l n (toZL a.z) ZL.nil (1 <<< L) a.r 0 = true
  obtain ⟨⟨ok, h1, rfl, h2⟩, c⟩ := c
  --> c : fastRun P S (toWide p.D) K p.c (s.tn.pow (2 ^ p.depth)) w.cP w.cS (fun z σ c rz rs => finish L a b { z := z.toList, s := σ.toList, c := ↑c, rz := (w.ω.sum + 1) * rz, rs := rs }) l n (toZL a.z) ZL.nil (1 <<< L) a.r 0 = true
  --> ok : s.ok;  h1 : K ∣ n;  h2 : n + l.length * K ≤ p.top  ⊢ At s z0 (n + l.length * K) b
  have e : ∀ l, (toZL l).toList = l := fun l => by
    --> c : fastRun P S (toWide p.D) K p.c (s.tn.pow (2 ^ p.depth)) w.cP w.cS … l✝ n (toZL a.z) ZL.nil (1 <<< L) a.r 0 = true
    --> h2 : n + l✝.length * K ≤ p.top;  l : List ℤ  ⊢ (toZL l).toList = l
    induction l with
    --> l : List ℕ
    --> c : fastRun P S (toWide p.D) K p.c (s.tn.pow (2 ^ p.depth)) w.cP w.cS … l n (toZL a.z) ZL.nil (1 <<< L) a.r 0 = true
    --> h2 : n + l.length * K ≤ p.top  ⊢ (toZL []).toList = []
    | nil => rfl
    --> x : ℤ;  ih : (toZL l).toList = l  ⊢ (toZL (x :: l)).toList = x :: l
    | cons x l ih => rw [toZL]; /-> ⊢ (if x = 0 then (toZL l).zero else if 0 < x then ZL.pos x.natAbs (toZL l) else ZL.neg x.natAbs (toZL l)).toList = x :: l -/ split_ifs <;> rw [ZL.toList, ih] <;> congr 1 <;> omega
  obtain ⟨z, σ, c, rz, rs, ⟨Λ, hc, H⟩, ck⟩ := fastRun_ok (z0 := z0) (L := L) (n0 := n) hP hS ok hl hw l n (toZL a.z) .nil (1 <<< L) a.r 0 h1 h2
    ⟨1, by simp [Nat.one_shiftLeft], fun i => ⟨by rw [one_mul, e]; exact (h i).1.trans (le_mul_of_one_le_left (Nat.cast_nonneg _) (by simp)), by simp [vec, ZL.toList]⟩⟩ c
  --> z σ : ZL;  c rz rs : ℕ
  --> ck : finish L a b { z := z.toList, s := σ.toList, c := ↑c, rz := (w.ω.sum + 1) * rz, rs := rs } = true
  --> Λ : ℝ;  hc : |Λ * 2 ^ L - ↑c| ≤ ↑rs
  --> H : ∀ (i : ℕ), |Λ * s.z z0 (n + l.length * K) i - vec z.toList i| ≤ ↑(w.ω.getD i 0 + 1) * ↑rz ∧ |Λ * (s.sum z0 (n + l.length * K) i - s.sum z0 n i) - vec σ.toList i| ≤ ↑rs
  refine finish_ok (L := L) (b := b) (y := ⟨z.toList, σ.toList, c, (w.ω.sum + 1) * rz, rs⟩) h ⟨Λ, hc, fun i => ⟨(H i).1.trans ?_, (H i).2⟩⟩ ck
  --> i : ℕ
  --> ⊢ ↑(w.ω.getD i 0 + 1) * ↑rz ≤ ↑{ z := z.toList, s := σ.toList, c := ↑c, rz := (w.ω.sum + 1) * rz, rs := rs }.rz
  rw [← Nat.cast_mul, Nat.cast_le]; refine Nat.mul_le_mul_right _ (Nat.succ_le_succ ?_)
  --> ⊢ w.ω.getD i 0 ≤ w.ω.sum
  by_cases hi : i < w.ω.length <;> simp [hi, List.le_sum_of_mem]

end
end Hy
end

section

/-! ## What the assertion in numerics.py means -/
namespace Hy
open Finset

lemma conv_val (t : ℝ) {La Lb L : ℕ} (h : La + Lb ≤ L + 1) (f : ℕ → ℕ → ℝ) :
    ∑ m ∈ range L, t ^ m * ∑ a ∈ range La, (if a ≤ m ∧ m - a < Lb then f a (m - a) else 0) = ∑ a ∈ range La, ∑ b ∈ range Lb, t ^ a * t ^ b * f a b := by
  simp only [mul_sum]; rw [sum_comm]
  --> ⊢ (∑ y ∈ range La, ∑ x ∈ range L, t ^ x * if y ≤ x ∧ x - y < Lb then f y (x - y) else 0) = …
  refine sum_congr rfl fun a ha => ?_
  --> a : ℕ;  ha : a ∈ range La
  --> ⊢ (∑ x ∈ range L, t ^ x * if a ≤ x ∧ x - a < Lb then f a (x - a) else 0) = ∑ b ∈ range Lb, t ^ a * t ^ b * f a b
  rw [mem_range] at ha
  --> ha : a < La
  simp only [mul_ite, mul_zero]
  --> ⊢ (∑ x ∈ range L, if a ≤ x ∧ x - a < Lb then t ^ x * f a (x - a) else 0) = ∑ b ∈ range Lb, t ^ a * t ^ b * f a b
  rw [← sum_filter, show (range L).filter (fun m => a ≤ m ∧ m - a < Lb) = Ico a (a + Lb) by ext; simp; omega, sum_Ico_eq_sum_range]
  --> ⊢ ∑ k ∈ range (a + Lb - a), t ^ (a + k) * f a (a + k - a) = ∑ b ∈ range Lb, t ^ a * t ^ b * f a b
  simp [pow_add]

lemma conv_mat (t : ℝ) {La Lb L : ℕ} (h : La + Lb ≤ L + 1) (R : ℕ) (f g : ℕ → ℕ → ℝ) :
    ∑ m ∈ range L, t ^ m * ∑ a ∈ range La, (if a ≤ m ∧ m - a < Lb then ∑ l ∈ range R, f l a * g l (m - a) else 0) =
    ∑ l ∈ range R, (∑ a ∈ range La, t ^ a * f l a) * ∑ b ∈ range Lb, t ^ b * g l b := by
  rw [conv_val t h fun a b => ∑ l ∈ range R, f l a * g l b]
  --> ⊢ ∑ a ∈ range La, ∑ b ∈ range Lb, t ^ a * t ^ b * ∑ l ∈ range R, f l a * g l b = …
  simp only [sum_mul_sum]; rw [sum_comm (s := range R)]
  --> ⊢ … = ∑ y ∈ range La, ∑ x ∈ range R, ∑ j ∈ range Lb, t ^ y * f x y * (t ^ j * g x j)
  refine sum_congr rfl fun a _ => ?_
  --> a : ℕ;  x✝ : a ∈ range La  ⊢ … = ∑ x ∈ range R, ∑ j ∈ range Lb, t ^ a * f x a * (t ^ j * g x j)
  rw [sum_comm]; /-> ⊢ … = ∑ y ∈ range Lb, ∑ x ∈ range R, t ^ a * f x a * (t ^ y * g x y) -/ simp only [mul_sum, mul_mul_mul_comm (t ^ a) (t ^ _)]

/-- The matrices with limbs `T p`, in base `t`, carry `w (pos p)` to a multiple of `w (pos (p + 1))`. -/
def Lev (R : ℕ) (w : ℕ → ℕ → ℝ) (T : ℕ → ℕ → ℕ → ℕ → ℝ) (L : ℕ) (t : ℝ) (pos : ℕ → ℕ) (count : ℕ) : Prop :=
  ∀ p < count, ∃ c : ℝ, ∀ i < R, ∑ j ∈ range R, (∑ m ∈ range L, t ^ m * T p i j m) * w (pos p) j = c * w (pos (p + 1)) i

lemma Lev.conv {R w T L t pos count} (h : Lev R w T L t pos count) (T' : ℕ → ℕ → ℕ → ℕ → ℝ) (L' c' : ℕ)
    (e : ∀ p i j m, T' p i j m = if i < R ∧ j < R then
      ∑ a ∈ range L, (if a ≤ m ∧ m - a < L then ∑ l ∈ range R, T (2 * p + 1) i l a * T (2 * p) l j (m - a) else 0) else 0 := by intros; rfl)
    (hL : L + L ≤ L' + 1 ∧ 2 * c' ≤ count := by omega) : Lev R w T' L' t (fun p => pos (2 * p)) c' := fun p hp => by
  --> ⊢ ∃ c, ∀ i < R, ∑ j ∈ range R, (∑ m ∈ range L', t ^ m * T' p i j m) * w ((fun p => pos (2 * p)) p) j = c * w ((fun p => pos (2 * p)) (p + 1)) i
  obtain ⟨c1, h1⟩ := h (2 * p) (by omega)
  --> c1 : ℝ
  --> h1 : ∀ i < R, ∑ j ∈ range R, (∑ m ∈ range L, t ^ m * T (2 * p) i j m) * w (pos (2 * p)) j = c1 * w (pos (2 * p + 1)) i
  obtain ⟨c2, h2⟩ := h (2 * p + 1) (by omega)
  --> c2 : ℝ
  --> h2 : ∀ i < R, ∑ j ∈ range R, (∑ m ∈ range L, t ^ m * T (2 * p + 1) i j m) * w (pos (2 * p + 1)) j = c2 * w (pos (2 * p + 1 + 1)) i
  refine ⟨c1 * c2, fun i hi => ?_⟩
  --> i : ℕ;  hi : i < R  ⊢ … = c1 * c2 * …
  rw [sum_congr rfl fun j hj => by simp only [e, hi, mem_range.1 hj, and_self, if_true]; rw [conv_mat t hL.1 R (T (2 * p + 1) i) (T (2 * p) · j), sum_mul], sum_comm, mul_assoc]
  --> ⊢ ∑ y ∈ range R, ∑ x ∈ range R, ((∑ a ∈ range L, t ^ a * T (2 * p + 1) i y a) * ∑ b ∈ range L, t ^ b * T (2 * p) y x b) * w (pos (2 * p)) x = c1 * (c2 * …)
  erw [← h2 i hi, mul_sum]
  --> ⊢ … = ∑ i_1 ∈ range R, c1 * ((∑ m ∈ range L, t ^ m * T (2 * p + 1) i i_1 m) * w (pos (2 * p + 1)) i_1)
  refine sum_congr rfl fun l hl => ?_
  --> l : ℕ;  hl : l ∈ range R
  --> ⊢ ∑ x ∈ range R, ((∑ a ∈ range L, t ^ a * T (2 * p + 1) i l a) * ∑ b ∈ range L, t ^ b * T (2 * p) l x b) * w (pos (2 * p)) x = c1 * ((∑ m ∈ range L, t ^ m * T (2 * p + 1) i l m) * w (pos (2 * p + 1)) l)
  simp only [mul_assoc (∑ _ ∈ _, _)]; rw [← mul_sum, h1 l (mem_range.1 hl)]; /-> ⊢ … * (c1 * w (pos (2 * p + 1)) l) = c1 * ((∑ a ∈ range L, t ^ a * T (2 * p + 1) i l a) * w (pos (2 * p + 1)) l) -/ ring

lemma sevens (f : ℕ → ℝ) (n : ℕ) : ∑ x ∈ range ((n + 6) / 7), ∑ y ∈ range (min 7 (n - 7 * x)), f (7 * x + y) = ∑ i ∈ range n, f i := …  -- left out, as it's proved elsewhere

lemma B_pos : 0 < Numerics.B := pow_pos two_pos _
lemma B_Bi : Numerics.B * Numerics.Bi = 1 := mul_one_div_cancel B_pos.ne'

lemma Lev.carry {R w T L pos count} (h : Lev R w T L Numerics.B pos count) (lo T' : ℕ → ℕ → ℕ → ℕ → ℝ) (L' : ℕ)
    (e : ∀ p i j m, T' p i j m = (if m < L then lo p i j m else 0) + (if m = 0 then 0 else (T p i j (m - 1) - lo p i j (m - 1)) * Numerics.Bi) := by intros; rfl)
    (hL : L' = L + 1 := by rfl) : Lev R w T' L' Numerics.B pos count := by
  have : ∀ p i j, ∑ m ∈ range L', Numerics.B ^ m * T' p i j m = ∑ m ∈ range L, Numerics.B ^ m * T p i j m := fun p i j => by
    --> p i j : ℕ  ⊢ ∑ m ∈ range L', Numerics.B ^ m * T' p i j m = ∑ m ∈ range L, Numerics.B ^ m * T p i j m
    simp only [hL, e, mul_add, sum_add_distrib]
    --> ⊢ ((∑ x ∈ range (L + 1), Numerics.B ^ x * if x < L then lo p i j x else 0) + ∑ x ∈ range (L + 1), Numerics.B ^ x * if x = 0 then 0 else (T p i j (x - 1) - lo p i j (x - 1)) * Numerics.Bi) = …
    rw [sum_range_succ, sum_range_succ']; simp only [lt_irrefl, if_false, if_true, mul_zero, add_zero, ← sum_add_distrib]
    --> ⊢ ∑ x ∈ range L, ((Numerics.B ^ x * if x < L then lo p i j x else 0) + Numerics.B ^ (x + 1) * if x + 1 = 0 then 0 else (T p i j (x + 1 - 1) - lo p i j (x + 1 - 1)) * Numerics.Bi) = …
    refine sum_congr rfl fun m hm => ?_
    --> m : ℕ;  hm : m ∈ range L
    --> ⊢ ((Numerics.B ^ m * if m < L then lo p i j m else 0) + Numerics.B ^ (m + 1) * if m + 1 = 0 then 0 else (T p i j (m + 1 - 1) - lo p i j (m + 1 - 1)) * Numerics.Bi) = Numerics.B ^ m * T p i j m
    simp only [mem_range.1 hm, if_true, Nat.add_one_ne_zero, if_false, Nat.add_sub_cancel]
    --> ⊢ Numerics.B ^ m * lo p i j m + Numerics.B ^ (m + 1) * ((T p i j m - lo p i j m) * Numerics.Bi) = Numerics.B ^ m * T p i j m
    linear_combination Numerics.B ^ m * (T p i j m - lo p i j m) * B_Bi
  simpa only [Lev, this] using h

section
open Numerics
noncomputable def nv (r : ℕ) : ℝ := ∑ j ∈ range n, B ^ j * num r j
noncomputable def sv (k b i : ℕ) : ℝ := ∑ j ∈ range n, B ^ j * state k b i (2 * j + 1)

lemma sv_succ {k b i : ℕ} (hb : b < blocks k) (hi : i < size k) :
    sv k (b + 1) i = Bi ^ shift k b * ∑ l ∈ range (size k), (∑ m ∈ range 16, B ^ m * block4 k b i l m) * sv k b l := by
  obtain ⟨N, hN⟩ : ∃ N, n = N + 2 := Nat.exists_eq_add_of_le' (by decide)
  unfold sv
  --> ⊢ ∑ j ∈ range n, B ^ j * state k (b + 1) i (2 * j + 1) = Bi ^ shift k b * ∑ l ∈ range (size k), … * ∑ j ∈ range n, B ^ j * state k b l (2 * j + 1)
  rw [← conv_mat B (L := shift k b + 1 + N + 16) (by omega) _ (block4 k b i) fun l j => state k b l (2 * j + 1)]
  --> ⊢ … = Bi ^ shift k b * ∑ m ∈ range (shift k b + 1 + N + 16), B ^ m * ∑ a ∈ range 16, if a ≤ m ∧ m - a < n then ∑ l ∈ range (size k), block4 k b i l a * state k b l (2 * (m - a) + 1) else 0
  generalize hr : (fun m => ∑ a ∈ range 16, if a ≤ m ∧ m - a < n then ∑ l ∈ range (size k), block4 k b i l a * state k b l (2 * (m - a) + 1) else 0) = raw
  --> raw : ℕ → ℝ
  --> hr : (fun m => ∑ a ∈ range 16, if a ≤ m ∧ m - a < n then ∑ l ∈ range (size k), block4 k b i l a * state k b l (2 * (m - a) + 1) else 0) = raw
  simp only [congrFun hr]
  --> ⊢ … = Bi ^ shift k b * ∑ x ∈ range (shift k b + 1 + N + 16), B ^ x * raw x
  have g : ¬(blocks k < b + 1 ∨ size k ≤ i) := by omega
  have T : ∀ j, state k (b + 1) i (2 * j) = (∑ u ∈ range (span k b (2 * j)), B ^ u * raw (Numerics.begin k b (2 * j) + u)) * (if 2 * j = 0 then Bi ^ shift k b else 1) +
      if 2 * j = 0 then 0 else (state k (b + 1) i (2 * j - 2) - state k (b + 1) i (2 * j - 1)) * Bi := fun j => by
    --> j : ℕ
    --> ⊢ state k (b + 1) i (2 * j) = ((∑ u ∈ range (span k b (2 * j)), B ^ u * raw (begin k b (2 * j) + u)) * if 2 * j = 0 then Bi ^ shift k b else 1) + if 2 * j = 0 then 0 else (state k (b + 1) i (2 * j - 2) - state k (b + 1) i (2 * j - 1)) * Bi
    conv_lhs => rw [state, if_neg (by omega), if_neg g, if_neg (by omega), Nat.add_sub_cancel]
    refine congrArg₂ _ (congrArg₂ _ (Eq.trans (sum_congr rfl fun _ _ => sum_congr rfl fun _ _ => ?_) (sevens _ _)) rfl) rfl
    --> x✝² : x✝³ ∈ range ((span k b (2 * j) + 6) / 7);  x✝ : x✝¹ ∈ range (min 7 (span k b (2 * j) - 7 * x✝³))
    --> ⊢ (long)
    rw [← hr]
    refine congrArg₂ _ rfl (Eq.trans (sum_congr rfl fun _ _ => sum_congr rfl fun _ _ => ?_) (sevens _ 16))
    --> x✝⁶ : x✝⁷ ∈ range ((span k b (2 * j) + 6) / 7)
    --> x✝⁴ : x✝⁵ ∈ range (min 7 (span k b (2 * j) - 7 * x✝⁷));  x✝² : x✝³ ∈ range ((16 + 6) / 7)
    --> x✝ : x✝¹ ∈ range (min 7 (16 - 7 * x✝³))  ⊢ (long)
    beta_reduce; rw [← sevens _ (size k)]
  have step : ∀ j s, span k b (2 * (j + 1)) = s → ∑ m ∈ range j, B ^ m * state k (b + 1) i (2 * m + 1) + B ^ j * state k (b + 1) i (2 * j) =
      Bi ^ shift k b * ∑ m ∈ range (shift k b + 1 + j), B ^ m * raw m →
      ∑ m ∈ range (j + 1), B ^ m * state k (b + 1) i (2 * m + 1) + B ^ (j + 1) * state k (b + 1) i (2 * (j + 1)) =
      Bi ^ shift k b * ∑ m ∈ range (shift k b + 1 + j + s), B ^ m * raw m := fun j s hs ih => by
    --> j s : ℕ;  hs : span k b (2 * (j + 1)) = s
    --> ih : ∑ m ∈ range j, B ^ m * state k (b + 1) i (2 * m + 1) + B ^ j * state k (b + 1) i (2 * j) = Bi ^ shift k b * ∑ m ∈ range (shift k b + 1 + j), B ^ m * raw m
    --> ⊢ ∑ m ∈ range (j + 1), B ^ m * state k (b + 1) i (2 * m + 1) + B ^ (j + 1) * state k (b + 1) i (2 * (j + 1)) = Bi ^ shift k b * ∑ m ∈ range (shift k b + 1 + j + s), B ^ m * raw m
    rw [T (j + 1), hs, sum_range_add _ _ s, mul_add (Bi ^ _), ← ih, sum_range_succ, if_neg (by omega), if_neg (by omega),
      show Numerics.begin k b (2 * (j + 1)) = shift k b + 1 + j by rw [Numerics.begin, if_neg (by omega)]; /-> ⊢ shift k b + 2 * (j + 1) / 2 = shift k b + 1 + j -/ omega,
      show 2 * (j + 1) - 2 = 2 * j by omega, show 2 * (j + 1) - 1 = 2 * j + 1 by omega]
    --> ⊢ ∑ x ∈ range j, B ^ x * state k (b + 1) i (2 * x + 1) + B ^ j * state k (b + 1) i (2 * j + 1) + B ^ (j + 1) * ((∑ u ∈ range s, B ^ u * raw (shift k b + 1 + j + u)) * 1 + (state k (b + 1) i (2 * j) - state k (b + 1) i (2 * j + 1)) * Bi) = ∑ m ∈ range j, … + B ^ j * state k (b + 1) i (2 * j) + Bi ^ shift k b * ∑ x ∈ range s, B ^ (shift k b + 1 + j + x) * raw (shift k b + 1 + j + x)
    simp only [pow_add B (shift k b + 1 + j), mul_assoc (B ^ (shift k b + 1 + j)), ← mul_sum]
    --> ⊢ … = ∑ x ∈ range j, B ^ x * state k (b + 1) i (2 * x + 1) + B ^ j * state k (b + 1) i (2 * j) + Bi ^ shift k b * (B ^ (shift k b + 1 + j) * ∑ i ∈ range s, B ^ i * raw (shift k b + 1 + j + i))
    have e : B ^ shift k b * Bi ^ shift k b = 1 := by rw [← mul_pow, B_Bi, one_pow]
    linear_combination B ^ j * (state k (b + 1) i (2 * j) - state k (b + 1) i (2 * j + 1)) * B_Bi - B ^ (j + 1) * (∑ u ∈ range s, B ^ u * raw (shift k b + 1 + j + u)) * e
  have inv : ∀ j ≤ N, ∑ m ∈ range j, B ^ m * state k (b + 1) i (2 * m + 1) + B ^ j * state k (b + 1) i (2 * j) =
      Bi ^ shift k b * ∑ m ∈ range (shift k b + 1 + j), B ^ m * raw m := fun j hj => by
    --> j : ℕ;  hj : j ≤ N
    --> ⊢ ∑ m ∈ range j, B ^ m * state k (b + 1) i (2 * m + 1) + B ^ j * state k (b + 1) i (2 * j) = Bi ^ shift k b * ∑ m ∈ range (shift k b + 1 + j), B ^ m * raw m
    induction j with
    --> hj : 0 ≤ N
    --> ⊢ ∑ m ∈ range 0, … + B ^ 0 * state k (b + 1) i (2 * 0) = Bi ^ shift k b * ∑ m ∈ range (shift k b + 1 + 0), B ^ m * raw m
    | zero => rw [T 0]; /-> ⊢ … + B ^ 0 * (((∑ u ∈ range (span k b (2 * 0)), B ^ u * raw (begin k b (2 * 0) + u)) * if 2 * 0 = 0 then Bi ^ shift k b else 1) + if 2 * 0 = 0 then 0 else (state k (b + 1) i (2 * 0 - 2) - state k (b + 1) i (2 * 0 - 1)) * Bi) = … -/ simp [span, Numerics.begin, mul_comm]
    --> ih : j ≤ N → ∑ m ∈ range j, B ^ m * state k (b + 1) i (2 * m + 1) + B ^ j * state k (b + 1) i (2 * j) = Bi ^ shift k b * ∑ m ∈ range (shift k b + 1 + j), B ^ m * raw m
    --> hj : j + 1 ≤ N
    --> ⊢ ∑ m ∈ range (j + 1), … + B ^ (j + 1) * state k (b + 1) i (2 * (j + 1)) = Bi ^ shift k b * ∑ m ∈ range (shift k b + 1 + (j + 1)), B ^ m * raw m
    | succ j ih => exact step j 1 (by rw [span, if_neg (by omega), if_neg (by omega)]) (ih (by omega))
  rw [← step N 16 (by rw [span, if_neg (by omega), if_pos (by omega)]) (inv N le_rfl), hN, sum_range_succ]
  --> ⊢ ∑ x ∈ range (N + 1), B ^ x * state k (b + 1) i (2 * x + 1) + B ^ (N + 1) * state k (b + 1) i (2 * (N + 1) + 1) = ∑ m ∈ range (N + 1), B ^ m * state k (b + 1) i (2 * m + 1) + B ^ (N + 1) * state k (b + 1) i (2 * (N + 1))
  congr 2
  --> ⊢ state k (b + 1) i (2 * (N + 1) + 1) = state k (b + 1) i (2 * (N + 1))
  conv_lhs => rw [state, if_neg (by omega), if_neg g, if_pos (by omega), if_pos (by omega), Nat.add_sub_cancel]

theorem num_ok (F : Facts) {k : ℕ} (hk : k < ns) (hK : terms k ≤ 256) {w : ℕ → ℕ → ℝ}
    (hw : ∀ m : ℕ, ∃ c : ℝ, ∀ i < size k, ∑ j ∈ range (size k), (coef ((2 * k * R + i) * R + j) + m * coef (((2 * k + 1) * R + i) * R + j)) * w m j = c * w (m + 1) i)
    (h0 : ∀ i < size k, nv (first (k * R + i)) = B ^ 4 * w 0 i) (h1 : nv 1 = B ^ 4 * w (16 * blocks k * terms k) (size k - 1)) {i : ℕ} (hi : i < size k) :
    |B ^ 4 * w (16 * blocks k * terms k) i - nv (last (k * R + i))| ≤ 2 ^ slack * B ^ 4 := by
  have leaf : Lev (size k) w (block0 k) 1 B (· * terms k) (16 * blocks k) := fun q hq => by
    --> q : ℕ;  hq : q < 16 * blocks k
    --> ⊢ ∃ c, ∀ i < size k, ∑ j ∈ range (size k), (∑ m ∈ range 1, B ^ m * block0 k q i j m) * w ((fun x => x * terms k) q) j = c * w ((fun x => x * terms k) (q + 1)) i
    have p0 : Lev (size k) w (poly0 k) 2 (q * terms k : ℕ) (fun p => q * terms k + min p (terms k)) 256 := fun p _ => by
      --> p : ℕ;  x✝ : p < 256
      --> ⊢ ∃ c, ∀ i < size k, ∑ j ∈ range (size k), (∑ m ∈ range 2, ↑(q * terms k) ^ m * poly0 k p i j m) * w ((fun p => q * terms k + min p (terms k)) p) j = c * w ((fun p => q * terms k + min p (terms k)) (p + 1)) i
      by_cases hp : p < terms k
      --> hp : p < terms k
      · obtain ⟨c, h⟩ := hw (q * terms k + p)
        --> c : ℝ
        --> h : ∀ i < size k, ∑ j ∈ range (size k), (coef ((2 * k * R + i) * R + j) + ↑(q * terms k + p) * coef (((2 * k + 1) * R + i) * R + j)) * w (q * terms k + p) j = c * w (q * terms k + p + 1) i
        refine ⟨c, fun i hi => ?_⟩
        --> hi✝ : i✝ < size k
        simp only [min_eq_left hp.le, min_eq_left (Nat.add_one_le_iff.2 hp), ← add_assoc, ← h i hi]
        --> ⊢ ∑ x ∈ range (size k), (∑ m ∈ range 2, ↑(q * terms k) ^ m * poly0 k p i x m) * w (q * terms k + p) x = ∑ j ∈ range (size k), (coef ((2 * k * R + i) * R + j) + ↑(q * terms k + p) * coef (((2 * k + 1) * R + i) * R + j)) * w (q * terms k + p) j
        exact sum_congr rfl fun j _ => by congr 1; simp [poly0, hp, sum_range_succ]; /-> j : ℕ;  x✝ : j ∈ range (size k)  ⊢ coef ((2 * k * R + i) * R + j) + ↑p * … + ↑q * ↑(terms k) * coef (((2 * k + 1) * R + i) * R + j) = coef ((2 * k * R + i) * R + j) + (↑q * ↑(terms k) + ↑p) * coef (((2 * k + 1) * R + i) * R + j) -/ ring
      --> hp : ¬p < terms k
      · exact ⟨1, fun i hi => by simp [poly0, hp, sum_range_succ, hi, not_lt.1 hp, show terms k ≤ p + 1 by omega]⟩
    obtain ⟨c, h⟩ := ((((((((p0.conv (poly1 k) 3 128).conv (poly2 k) 5 64).conv (poly3 k) 9 32).conv (poly4 k) 17 16).conv (poly5 k) 33 8).conv
      (poly6 k) 65 4).conv (poly7 k) 129 2).conv (poly8 k) 257 1) 0 one_pos
    --> c : ℝ
    --> h : ∀ i < size k, ∑ j ∈ range (size k), (∑ m ∈ range 257, ↑(q * terms k) ^ m * poly8 k 0 i j m) * w ((fun p => q * terms k + min (2 * (2 * (2 * (2 * (2 * (2 * (2 * (2 * p)))))))) (terms k)) 0) j = c * w ((fun p => q * terms k + min (2 * (2 * (2 * (2 * (2 * (2 * (2 * (2 * p)))))))) (terms k)) (0 + 1)) i
    have H : ∀ i j x, ∀ c ≤ 257, Numerics.horner k i j x c = ∑ m ∈ range c, x ^ m * poly8 k 0 i j (257 - c + m) := fun i j x c hc => by
      --> hi : i✝ < size k;  h : ∀ i < size k, … = c✝ * …;  j : ℕ;  x : ℝ;  c : ℕ;  hc : c ≤ 257
      --> ⊢ Numerics.horner k i j x c = ∑ m ∈ range c, x ^ m * poly8 k 0 i j (257 - c + m)
      induction c with
      --> c : ℝ;  h : ∀ i < size k, … = c * …;  hc : 0 ≤ 257
      --> ⊢ Numerics.horner k i j x 0 = ∑ m ∈ range 0, x ^ m * poly8 k 0 i j (257 - 0 + m)
      | zero => rw [Numerics.horner]; /-> ⊢ (if 0 = 0 then 0 else poly8 k 0 i j (257 - 0) + x * Numerics.horner k i j x (0 - 1)) = … -/ simp
      | succ c ih =>
        --> ih : c ≤ 257 → Numerics.horner k i j x c = ∑ m ∈ range c, x ^ m * poly8 k 0 i j (257 - c + m)
        --> hc : c + 1 ≤ 257
        --> ⊢ Numerics.horner k i j x (c + 1) = ∑ m ∈ range (c + 1), x ^ m * poly8 k 0 i j (257 - (c + 1) + m)
        rw [Numerics.horner, if_neg (by omega), Nat.add_sub_cancel, ih (by omega), sum_range_succ', add_comm, mul_sum, pow_zero, one_mul]
        --> ⊢ ∑ i_1 ∈ range c, x * (x ^ i_1 * poly8 k 0 i j (257 - c + i_1)) + poly8 k 0 i j (257 - (c + 1)) = ∑ k_1 ∈ range c, x ^ (k_1 + 1) * poly8 k 0 i j (257 - (c + 1) + (k_1 + 1)) + poly8 k 0 i j (257 - (c + 1) + 0)
        congr 1; /-> ⊢ ∑ i_1 ∈ range c, x * (x ^ i_1 * poly8 k 0 i j (257 - c + i_1)) = ∑ k_1 ∈ range c, x ^ (k_1 + 1) * poly8 k 0 i j (257 - (c + 1) + (k_1 + 1)) -/ exact sum_congr rfl fun m _ => by rw [show 257 - (c + 1) + (m + 1) = 257 - c + m by omega]; /-> m : ℕ;  x✝ : m ∈ range c  ⊢ x * (x ^ m * poly8 k 0 i j (257 - c + m)) = x ^ (m + 1) * poly8 k 0 i j (257 - c + m) -/ ring
    simp only [mul_zero, zero_add, Nat.reduceMul, min_eq_right hK, Nat.zero_min, add_zero] at h
    --> h : ∀ i < size k, ∑ x ∈ range (size k), (∑ m ∈ range 257, ↑(q * terms k) ^ m * poly8 k 0 i x m) * w (q * terms k) x = c * w (q * terms k + terms k) i
    refine ⟨c / content k, fun i hi => ?_⟩
    --> hi✝ : i✝ < size k  ⊢ … = c / content k * …
    simp only [add_one_mul]; rw [div_mul_eq_mul_div, ← h i hi, sum_div]
    --> ⊢ ∑ x ∈ range (size k), (∑ m ∈ range 1, B ^ m * block0 k q i x m) * w (q * terms k) x = ∑ i_1 ∈ range (size k), (∑ m ∈ range 257, ↑(q * terms k) ^ m * poly8 k 0 i i_1 m) * w (q * terms k) i_1 / content k
    refine sum_congr rfl fun j hj => ?_
    --> j : ℕ;  hj : j ∈ range (size k)
    --> ⊢ (∑ m ∈ range 1, B ^ m * block0 k q i j m) * w (q * terms k) j = (∑ m ∈ range 257, ↑(q * terms k) ^ m * poly8 k 0 i j m) * w (q * terms k) j / content k
    rw [sum_range_one, block0, if_pos ⟨hq, hi, mem_range.1 hj⟩, H _ _ _ _ le_rfl]; simp only [Nat.sub_self, zero_add]; /-> ⊢ B ^ 0 * ((∑ x ∈ range 257, ↑(q * terms k) ^ x * poly8 k 0 i j x) / content k) * w (q * terms k) j = (∑ x ∈ range 257, ↑(q * terms k) ^ x * poly8 k 0 i j x) * w (q * terms k) j / content k -/ ring
  have top := ((((((((leaf.conv (raw1 k) 1 (8 * blocks k)).carry (rest1 k) (block1 k) 2).conv (raw2 k) 3 (4 * blocks k)).carry (rest2 k) (block2 k) 4).conv
    (raw3 k) 7 (2 * blocks k)).carry (rest3 k) (block3 k) 8).conv (raw4 k) 15 (blocks k)).carry (rest4 k) (block4 k) 16)
  --> top : Lev (size k) w (block4 k) 16 B (fun p => 2 * (2 * (2 * (2 * p))) * terms k) (blocks k)
  have run : ∀ b ≤ blocks k, ∃ Λ : ℝ, ∀ i < size k, sv k b i = Λ * w (16 * b * terms k) i := fun b hb => by
    --> b : ℕ;  hb : b ≤ blocks k  ⊢ ∃ Λ, ∀ i < size k, sv k b i = Λ * w (16 * b * terms k) i
    induction b with
    | zero =>
      --> hb : 0 ≤ blocks k  ⊢ ∃ Λ, ∀ i < size k, sv k 0 i = Λ * w (16 * 0 * terms k) i
      refine ⟨B ^ 4, fun i hi => ?_⟩
      --> hi✝ : i✝ < size k  ⊢ sv k 0 i = B ^ 4 * w (16 * 0 * terms k) i
      rw [mul_zero, zero_mul, ← h0 i hi]; /-> ⊢ sv k 0 i = nv (first (k * R + i)) -/ exact sum_congr rfl fun j _ => by rw [state, if_pos rfl, show (2 * j + 1) / 2 = j by omega]
    | succ b ih =>
      --> ih : b ≤ blocks k → ∃ Λ, ∀ i < size k, sv k b i = Λ * w (16 * b * terms k) i;  hb : b + 1 ≤ blocks k
      --> ⊢ ∃ Λ, ∀ i < size k, sv k (b + 1) i = Λ * w (16 * (b + 1) * terms k) i
      obtain ⟨Λ, ih⟩ := ih (by omega)
      --> Λ : ℝ;  ih : ∀ i < size k, sv k b i = Λ * w (16 * b * terms k) i
      obtain ⟨c, h⟩ := top b hb
      --> c : ℝ
      --> h : ∀ i < size k, ∑ j ∈ range (size k), (∑ m ∈ range 16, B ^ m * block4 k b i j m) * w ((fun p => 2 * (2 * (2 * (2 * p))) * terms k) b) j = c * w ((fun p => 2 * (2 * (2 * (2 * p))) * terms k) (b + 1)) i
      simp only [← mul_assoc (2 : ℕ), Nat.reduceMul] at h
      --> h : ∀ i < size k, ∑ x ∈ range (size k), (∑ m ∈ range 16, B ^ m * block4 k b i x m) * w (16 * b * terms k) x = c * w (16 * (b + 1) * terms k) i
      refine ⟨Bi ^ shift k b * Λ * c, fun i hi => ?_⟩
      --> hi✝ : i✝ < size k  ⊢ sv k (b + 1) i = Bi ^ shift k b * Λ * c * w (16 * (b + 1) * terms k) i
      rw [sv_succ hb hi, mul_assoc _ c, ← h i hi, mul_assoc, mul_sum _ _ Λ]
      --> ⊢ Bi ^ shift k b * ∑ l ∈ range (size k), (∑ m ∈ range 16, B ^ m * block4 k b i l m) * sv k b l = Bi ^ shift k b * ∑ i_1 ∈ range (size k), Λ * ((∑ m ∈ range 16, B ^ m * block4 k b i i_1 m) * w (16 * b * terms k) i_1)
      congr 1 <;> exact sum_congr rfl fun l hl => by rw [ih l (mem_range.1 hl)]; /-> l : ℕ;  hl : l ∈ range (size k)  ⊢ … * (Λ * w (16 * b * terms k) l) = Λ * ((∑ m ∈ range 16, B ^ m * block4 k b i l m) * w (16 * b * terms k) l) -/ ring
  obtain ⟨Λ, h⟩ := run _ le_rfl
  --> Λ : ℝ;  h : ∀ i < size k, sv k (blocks k) i = Λ * w (16 * blocks k * terms k) i
  obtain ⟨f0, f1⟩ := F.1 k hk
  --> f0 : 0 < Numerics.factor k;  f1 : ∀ i < size k, |error k i| ≤ 2 ^ slack * pw 4 * Numerics.factor k
  have e : error k i = sv k (blocks k) i * nv 1 - sv k (blocks k) (size k - 1) * nv (last (k * R + i)) := by
    rw [error, if_pos hi, sum_range_reflect]; simp only [column, pw]
    --> ⊢ (∑ j ∈ range (2 * n), B ^ j * ∑ a ∈ range n, if a ≤ j ∧ j - a < n then final k i a * num 1 (j - a) - final k (size k - 1) a * num (last (k * R + i)) (j - a) else 0) = …
    rw [conv_val B (by omega) fun a b => final k i a * num 1 b - final k (size k - 1) a * num (last (k * R + i)) b]
    --> ⊢ ∑ a ∈ range n, ∑ b ∈ range n, B ^ a * B ^ b * (final k i a * num 1 b - final k (size k - 1) a * num (last (k * R + i)) b) = …
    simp only [sv, nv, sum_mul_sum, ← sum_sub_distrib, final]
    --> ⊢ ∑ a ∈ range n, ∑ b ∈ range n, B ^ a * B ^ b * (state k (blocks k) i (2 * a + 1) * num 1 b - state k (blocks k) (size k - 1) (2 * a + 1) * num (last (k * R + i)) b) = ∑ x ∈ range n, ∑ x_1 ∈ range n, (B ^ x * state k (blocks k) i (2 * x + 1) * (B ^ x_1 * num 1 x_1) - B ^ x * state k (blocks k) (size k - 1) (2 * x + 1) * (B ^ x_1 * num (last (k * R + i)) x_1))
    exact sum_congr rfl fun _ _ => sum_congr rfl fun _ _ => by ring
  refine le_of_mul_le_mul_right (le_trans (le_of_eq ?_) (f1 i hi)) f0
  --> ⊢ |B ^ 4 * w (16 * blocks k * terms k) i - nv (last (k * R + i))| * Numerics.factor k = |error k i|
  rw [← abs_of_pos f0, ← abs_mul, e, show Numerics.factor k = sv k (blocks k) (size k - 1) from rfl, h i hi, h _ (by omega), h1]; congr 1; /-> ⊢ (… - nv (last (k * R + i))) * (Λ * w (16 * blocks k * terms k) (size k - 1)) = Λ * w (16 * blocks k * terms k) i * (B ^ 4 * w (16 * blocks k * terms k) (size k - 1)) - Λ * w (16 * blocks k * terms k) (size k - 1) * nv (last (k * R + i)) -/ ring
end

/-- The form in which numerics.py writes a list of integers. -/
inductive Lits | zero | one | num (n : ℕ) | neg (t : Lits) | node (k : ℕ) (a b : Lits)
deriving Inhabited, Lean.ToExpr
def Lits.int (i : ℕ) : Lits → ℤ | zero => 0 | one => 1 | num n => n | neg t => -t.int i | node k a b => bif Nat.blt i k then a.int i else b.int i
noncomputable def Lits.real (i : ℕ) : Lits → ℝ := Lits.rec 0 1 (fun n => n) (fun _ x => -x) fun k _ _ a b => if i < k then a else b
lemma Lits.cast (i) (t : Lits) : t.real i = t.int i := by
  induction t <;> simp_all [real, int, Bool.cond_eq_ite]

open Lean in
partial def readTree (e : Expr) : CoreM Lits :=
  match_expr e with
  | ite _ c _ a b => return .node c.appArg!.nat?.get! (← readTree a) (← readTree b)
  | Neg.neg _ _ a => return .neg (← readTree a)
  | OfNat.ofNat _ n _ => return match n.rawNatLit?.get! with | 0 => .zero | 1 => .one | n => .num n
  | _ => do readTree (← getConstInfo e.getAppFn.constName!).value!.bindingBody!

open Lean in
run_meta for (source, name) in [(``Numerics.lit, `Hy.litTree), (``Numerics.coef, `Hy.coefTree)] do
  addDecl (.defnDecl { name, levelParams := [], type := mkConst ``Lits, value := toExpr (← readTree (mkApp (mkConst source) (.bvar 0))), hints := .abbrev, safety := .safe })
  let x := mkApp (mkConst source) (.bvar 0)
  let type := Expr.forallE `i (mkConst ``Nat) (mkApp3 (mkConst ``Eq [1]) (mkConst ``Real) x (mkApp2 (mkConst ``Lits.real) (.bvar 0) (mkConst name))) .default
  addDecl (.thmDecl { name := name.appendAfter "_eq", levelParams := [], type, value := .lam `i (mkConst ``Nat) (mkApp2 (mkConst ``Eq.refl [1]) (mkConst ``Real) x) .default })

def limbs (T : Lits) : ℕ → ℕ → ℤ | 0, _ => 0 | c + 1, i => T.int i + limbs T c (i + 1) * (1 <<< 8128 : ℕ)
def register (T : Lits) (n r : ℕ) : ℤ := limbs T n (r * n)
lemma B_cast : ((1 <<< 8128 : ℕ) : ℝ) = Numerics.B := by
  unfold Numerics.B; generalize 8128 = W; /-> W : ℕ  ⊢ ↑(1 <<< W) = 2 ^ W -/ simp [Nat.one_shiftLeft]

noncomputable def isReg (r : ℕ) (v : ℤ) : Bool := decide (r < Numerics.shown ∧ register litTree Numerics.n r = v * ((1 <<< 8128) ^ 4 : ℕ))
lemma isReg_ok {r v} (h : isReg r v = true) : nv r = Numerics.B ^ 4 * v := by
  obtain ⟨h1, h2⟩ := of_decide_eq_true h
  --> h1 : r < Numerics.shown;  h2 : register litTree Numerics.n r = v * ↑((1 <<< 8128) ^ 4)
  have : ∀ c i, (limbs litTree c i : ℝ) = ∑ j ∈ range c, Numerics.B ^ j * Numerics.lit (i + j) := fun c => by
    --> c : ℕ  ⊢ ∀ (i : ℕ), ↑(limbs litTree c i) = ∑ j ∈ range c, Numerics.B ^ j * Numerics.lit (i + j)
    induction c with
    --> ⊢ ∀ (i : ℕ), ↑(limbs litTree 0 i) = ∑ j ∈ range 0, Numerics.B ^ j * Numerics.lit (i + j)
    | zero => simp [limbs]
    | succ c ih =>
      --> ih : ∀ (i : ℕ), ↑(limbs litTree c i) = ∑ j ∈ range c, Numerics.B ^ j * Numerics.lit (i + j)
      --> ⊢ ∀ (i : ℕ), ↑(limbs litTree (c + 1) i) = ∑ j ∈ range (c + 1), Numerics.B ^ j * Numerics.lit (i + j)
      intro i
      --> i : ℕ
      rw [limbs, Int.cast_add, Int.cast_mul, Int.cast_natCast, B_cast, ih, sum_range_succ', ← Lits.cast, ← litTree_eq, sum_mul, add_comm, pow_zero, one_mul]
      --> ⊢ ∑ i_1 ∈ range c, Numerics.B ^ i_1 * Numerics.lit (i + 1 + i_1) * Numerics.B + Numerics.lit i = ∑ k ∈ range c, Numerics.B ^ (k + 1) * Numerics.lit (i + (k + 1)) + Numerics.lit (i + 0)
      congr 1; /-> ⊢ ∑ i_1 ∈ range c, Numerics.B ^ i_1 * Numerics.lit (i + 1 + i_1) * Numerics.B = ∑ k ∈ range c, Numerics.B ^ (k + 1) * Numerics.lit (i + (k + 1)) -/ exact sum_congr rfl fun j _ => by rw [add_right_comm i, add_assoc i]; /-> j : ℕ;  x✝ : j ∈ range c  ⊢ Numerics.B ^ j * Numerics.lit (i + (j + 1)) * Numerics.B = Numerics.B ^ (j + 1) * Numerics.lit (i + (j + 1)) -/ ring
  replace h2 := congrArg (Int.cast (R := ℝ)) h2
  --> h2 : ↑(register litTree Numerics.n r) = ↑(v * ↑((1 <<< 8128) ^ 4))
  rw [register, this, Int.cast_mul, Int.cast_natCast, Nat.cast_pow, B_cast, mul_comm (v : ℝ)] at h2
  --> h2 : ∑ j ∈ range Numerics.n, Numerics.B ^ j * Numerics.lit (r * Numerics.n + j) = Numerics.B ^ 4 * ↑v
  simpa only [nv, Numerics.num, if_pos h1] using h2

def ent (A : List SL) (i j : ℕ) : ℤ := (A.getD i .nil).toList.getD j 0
lemma act_ent {A : List SL} {r : ℕ} (h : ∀ a ∈ A, a.toList.length ≤ r) (z : ℕ → ℝ) (i) : act A z i = ∑ j ∈ range r, ent A i j * z j := by
  have : (A.getD i .nil).toList.length ≤ r := by by_cases hi : i < A.length <;> simp [hi, h, SL.toList]
  unfold act ent; generalize A.getD i .nil = a at this; clear h
  --> a : SL;  this : a.toList.length ≤ r  ⊢ a.dot z = ∑ j ∈ range r, ↑(a.toList.getD j 0) * z j
  induction a generalizing r z with
  --> this : SL.nil.toList.length ≤ r  ⊢ SL.nil.dot z = ∑ j ∈ range r, ↑(SL.nil.toList.getD j 0) * z j
  | nil => simp [SL.dot, SL.toList]
  | pos m t ih | neg m t ih =>
    obtain _ | r := r <;> simp [SL.toList] at this
    simp [SL.dot, SL.toList, sum_range_succ', ih _ this, add_comm]

/-- The recurrence, the sums with signs `σ`, and a constant, as one matrix. -/
def big (s : Sys) (σ : ℕ → ℤ) (A : List SL) (i j : ℕ) : ℤ :=
  if i < s.U.length then (if j < s.U.length then s.tn * ent A i j else 0)
  else s.d * s.td * σ (i - s.U.length) * if j < s.U.length then ent s.Ce (i - s.U.length) j else if i = j then 1 else 0

open Numerics in
noncomputable def numCheck (t : Step) (s : Sys) (z0 : List ℤ) (N : ℕ) (st : St) (k : ℕ) (g : ℤ) : Bool :=
  let r := s.U.length; let q := s.Ce.length; let σ : ℕ → ℤ := fun i => bif (t.out.getD i (0, false)).2 then -1 else 1
  decide (s.ok ∧ k < ns ∧ terms k ≤ 256 ∧ N = 16 * blocks k * terms k ∧ 0 < N ∧ size k = r + (q + 1) ∧ g ≠ 0 ∧ 2 ^ slack ≤ st.r) &&
  decide (st.z = [] ∧ st.s.length = q ∧ t.out.length = q ∧ z0.length ≤ r ∧ first (k * R + (r + q)) = 1 ∧ ∀ a ∈ s.U ++ s.V ++ s.Ce ++ s.Co, a.toList.length ≤ r) &&
  decide (∀ i ∈ List.range (size k), ∀ j ∈ List.range (size k), ent s.Co i j = σ i * ent s.Ce i j ∧
    g * coefTree.int ((2 * k * R + i) * R + j) = big s σ s.U i j ∧ g * coefTree.int (((2 * k + 1) * R + i) * R + j) = big s σ s.V i j) &&
  (List.range r).all (fun i => (t.two && z0.getD i 0 != 0 || isReg (first (k * R + i)) (z0.getD i 0)) && isReg (last (k * R + i)) 0) &&
  (List.range q).all fun i => isReg (first (k * R + (r + i))) 0 && isReg (last (k * R + (r + i))) (st.s.getD i 0)

open Numerics in
theorem num_at (F : Facts) {t s z0 N st k g} (c : numCheck t s z0 N st k g = true) :
    ∃ v0, At s v0 N st ∧ ∀ i, t.two = false ∨ z0.getD i 0 = 0 → v0 i = vec z0 i := by
  simp only [numCheck, Bool.and_eq_true, decide_eq_true_eq, List.all_eq_true, List.mem_range, List.forall_mem_append] at c
  obtain ⟨⟨⟨⟨⟨ok, hk, hK, eN, N0, eR, g0, hr⟩, ez, ls, lo, lz, f1, ⟨⟨lU, lV⟩, lE⟩, lO⟩, hA⟩, hz⟩, hs⟩ := c
  --> hs : ∀ x < s.Ce.length, isReg (first (k * R + (s.U.length + x))) 0 = true ∧ isReg (last (k * R + (s.U.length + x))) (st.s.getD x 0) = true
  --> hz : ∀ x < s.U.length, (t.two && z0.getD x 0 != 0 || isReg (first (k * R + x)) (z0.getD x 0)) = true ∧ isReg (last (k * R + x)) 0 = true
  --> hA : ∀ i < size k, ∀ j < size k, ent s.Co i j = (bif (t.out.getD i (0, false)).2 then -1 else 1) * ent s.Ce i j ∧ g * Lits.int ((2 * k * R + i) * R + j) coefTree = big s (fun i => bif (t.out.getD i (0, false)).2 then -1 else 1) s.U i j ∧ g * Lits.int (((2 * k + 1) * R + i) * R + j) coefTree = big s (fun i => bif (t.out.getD i (0, false)).2 then -1 else 1) s.V i j
  --> ok : s.ok;  hk : k < ns;  hK : terms k ≤ 256;  eN : N = 16 * blocks k * terms k;  N0 : 0 < N
  --> eR : size k = s.U.length + (s.Ce.length + 1);  g0 : g ≠ 0;  hr : 2 ^ slack ≤ st.r;  ez : st.z = []
  --> ls : st.s.length = s.Ce.length;  lo : t.out.length = s.Ce.length;  lz : z0.length ≤ s.U.length
  --> f1 : first (k * R + (s.U.length + s.Ce.length)) = 1;  lO : ∀ x ∈ s.Co, x.toList.length ≤ s.U.length
  --> lE : ∀ x ∈ s.Ce, x.toList.length ≤ s.U.length;  lU : ∀ x ∈ s.U, x.toList.length ≤ s.U.length
  --> lV : ∀ x ∈ s.V, x.toList.length ≤ s.U.length
  generalize hσ : (fun i => (bif (t.out.getD i (0, false)).2 then -1 else 1 : ℤ)) = σ at hA
  --> σ : ℕ → ℤ;  hσ : (fun i => bif (t.out.getD i (0, false)).2 then -1 else 1) = σ
  --> hA : ∀ i < size k, ∀ j < size k, … ∧ … = big s σ s.U i j ∧ … = big s σ s.V i j
  simp only [congrFun hσ] at hA
  --> hA : ∀ i < size k, ∀ j < size k, ent s.Co i j = σ i * ent s.Ce i j ∧ …
  have σ1 : ∀ i, σ i = 1 ∨ σ i = -1 := fun i => by rw [← hσ]; beta_reduce; /-> i : ℕ  ⊢ (bif (t.out.getD i (0, false)).2 then -1 else 1) = 1 ∨ (bif (t.out.getD i (0, false)).2 then -1 else 1) = -1 -/ cases (t.out.getD i (0, false)).2 <;> simp
  have σq : σ s.Ce.length = 1 := by simp [← hσ, ← lo]
  have B0 := pow_pos B_pos 4
  --> B0 : 0 < B ^ 4
  let v0 : ℕ → ℝ := fun i => if i < s.U.length then nv (first (k * R + i)) / B ^ 4 else 0
  have sq : ∀ m i, s.Ce.length ≤ i → s.sum v0 m i = 0 := fun m i hi => sum_eq_zero fun m _ => by
    --> i : ℕ;  hi : s.Ce.length ≤ i;  m : ℕ;  x✝ : m ∈ range m✝  ⊢ act (s.C m) (s.z v0 m) i = 0
    rw [act, List.getD_eq_default]; /-> ⊢ SL.nil.dot (s.z v0 m) = 0 -/ rfl
    --> ⊢ (s.C m).length ≤ i
    have := ok.2.1; unfold Sys.C; split_ifs <;> omega
  obtain ⟨w, w1, w2⟩ : ∃ w : ℕ → ℕ → ℝ, (∀ m, ∀ i < s.U.length, w m i = s.z v0 m i) ∧
      ∀ m i, w m (s.U.length + i) = σ i ^ m * (s.sum v0 m i + if i = s.Ce.length then nv 1 / B ^ 4 else 0) :=
    ⟨fun m i => if i < s.U.length then s.z v0 m i else σ (i - s.U.length) ^ m * (s.sum v0 m (i - s.U.length) + if i - s.U.length = s.Ce.length then nv 1 / B ^ 4 else 0),
      fun _ _ h => if_pos h, by simp⟩
  have key := fun i hi => num_ok F hk hK (w := w) (i := i) (fun m => ⟨s.d * s.td * (m + 1) / g, fun i hi => by
    --> hi✝ : i✝ < size k;  m i : ℕ;  hi : i < size k
    --> ⊢ ∑ j ∈ range (size k), (coef ((2 * k * R + i) * R + j) + ↑m * coef (((2 * k + 1) * R + i) * R + j)) * w m j = ↑s.d * ↑s.td * (↑m + 1) / ↑g * w (m + 1) i
    rw [div_mul_eq_mul_div, eq_div_iff (Int.cast_ne_zero.2 g0), sum_mul, sum_congr rfl (g := fun j => (big s σ s.U i j + m * big s σ s.V i j) * w m j) fun j hj => by
      --> j : ℕ;  hj : j ∈ range (size k)  ⊢ … * ↑g = (↑(big s σ s.U i j) + ↑m * ↑(big s σ s.V i j)) * w m j
      obtain ⟨-, a, b⟩ := hA i hi j (mem_range.1 hj)
      --> a : g * Lits.int ((2 * k * R + i) * R + j) coefTree = big s σ s.U i j
      --> b : g * Lits.int (((2 * k + 1) * R + i) * R + j) coefTree = big s σ s.V i j
      simp only [← a, ← b, coefTree_eq, Lits.cast]; push_cast; ring, eR, sum_range_add]
    --> ⊢ ∑ x ∈ range s.U.length, (↑(big s σ s.U i x) + ↑m * ↑(big s σ s.V i x)) * w m x + ∑ x ∈ range (s.Ce.length + 1), (↑(big s σ s.U i (s.U.length + x)) + ↑m * ↑(big s σ s.V i (s.U.length + x))) * w m (s.U.length + x) = ↑s.d * ↑s.td * (↑m + 1) * w (m + 1) i
    rcases lt_or_ge i s.U.length with h | h
    --> h : i < s.U.length
    · obtain ⟨-, -, _, _⟩ := ok
      --> left✝ : 0 < s.d;  right✝ : 0 < s.td
      rw [w1 _ i h, Sys.z, mul_div_cancel₀ _ (by positivity), act_ent lU, act_ent lV, mul_sum, ← sum_add_distrib, mul_sum, sum_eq_zero (s := range (_ + 1)) (by simp [big, h]), add_zero]
      --> ⊢ … = ∑ i_1 ∈ range s.U.length, ↑s.tn * (↑(ent s.U i i_1) * s.z v0 m i_1 + ↑m * (↑(ent s.V i i_1) * s.z v0 m i_1))
      exact sum_congr rfl fun j hj => by simp [big, h, mem_range.1 hj, w1]; /-> j : ℕ;  hj : j ∈ range s.U.length  ⊢ (↑s.tn * ↑(ent s.U i j) + ↑m * (↑s.tn * ↑(ent s.V i j))) * s.z v0 m j = ↑s.tn * (↑(ent s.U i j) * s.z v0 m j + ↑m * (↑(ent s.V i j) * s.z v0 m j)) -/ ring
    --> h : s.U.length ≤ i
    obtain ⟨i, rfl⟩ := Nat.exists_eq_add_of_le h
    --> hi : s.U.length + i < size k;  h : s.U.length ≤ s.U.length + i
    --> ⊢ ∑ x ∈ range s.U.length, (↑(big s σ s.U (s.U.length + i) x) + ↑m * ↑(big s σ s.V (s.U.length + i) x)) * w m x + ∑ x ∈ range (s.Ce.length + 1), (↑(big s σ s.U (s.U.length + i) (s.U.length + x)) + ↑m * ↑(big s σ s.V (s.U.length + i) (s.U.length + x))) * w m (s.U.length + x) = ↑s.d * ↑s.td * (↑m + 1) * w (m + 1) (s.U.length + i)
    have e : σ i ^ m * act (s.C m) (s.z v0 m) i = act s.Ce (s.z v0 m) i := by
      have : act s.Co (s.z v0 m) i = σ i * act s.Ce (s.z v0 m) i := by
        rw [act_ent lO, act_ent lE, mul_sum]
        --> ⊢ ∑ j ∈ range s.U.length, ↑(ent s.Co i j) * s.z v0 m j = ∑ i_1 ∈ range s.U.length, ↑(σ i) * (↑(ent s.Ce i i_1) * s.z v0 m i_1)
        exact sum_congr rfl fun j hj => by rw [(hA i (by omega) j (by rw [mem_range] at hj; omega)).1]; push_cast; /-> j : ℕ;  hj : j ∈ range s.U.length  ⊢ ↑(σ i) * ↑(ent s.Ce i j) * s.z v0 m j = ↑(σ i) * (↑(ent s.Ce i j) * s.z v0 m j) -/ ring
      unfold Sys.C; split_ifs with par <;> rcases σ1 i with h | h
      --> par : m % 2 = 0;  h : σ i = 1  ⊢ ↑(σ i) ^ m * act s.Ce (s.z v0 m) i = act s.Ce (s.z v0 m) i
      all_goals simp [this, h, neg_one_pow_eq_ite, Nat.even_iff, par]
    rw [sum_congr rfl (g := fun j => s.d * s.td * (m + 1) * σ i * (ent s.Ce i j * s.z v0 m j)) fun j hj => by simp [big, mem_range.1 hj, w1]; /-> j : ℕ;  hj : j ∈ range s.U.length  ⊢ (↑s.d * ↑s.td * ↑(σ i) * ↑(ent s.Ce i j) + ↑m * (↑s.d * ↑s.td * ↑(σ i) * ↑(ent s.Ce i j))) * s.z v0 m j = ↑s.d * ↑s.td * (↑m + 1) * ↑(σ i) * (↑(ent s.Ce i j) * s.z v0 m j) -/ ring,
      ← mul_sum, ← act_ent lE, ← e, sum_eq_single_of_mem i (mem_range.2 (by omega)) fun j _ hj => by simp [big, hj.symm], w2, w2, Sys.sum, Sys.sum, sum_range_succ]
    generalize (if i = s.Ce.length then nv 1 / B ^ 4 else 0) = C
    --> C : ℝ
    --> ⊢ ↑s.d * ↑s.td * (↑m + 1) * ↑(σ i) * (↑(σ i) ^ m * act (s.C m) (s.z v0 m) i) + (↑(big s σ s.U (s.U.length + i) (s.U.length + i)) + ↑m * ↑(big s σ s.V (s.U.length + i) (s.U.length + i))) * (↑(σ i) ^ m * (∑ m ∈ range m, act (s.C m) (s.z v0 m) i + C)) = ↑s.d * ↑s.td * (↑m + 1) * (↑(σ i) ^ (m + 1) * (∑ x ∈ range m, act (s.C x) (s.z v0 x) i + act (s.C m) (s.z v0 m) i + C))
    simp [big]; /-> ⊢ … + (↑s.d * ↑s.td * ↑(σ i) + ↑m * (↑s.d * ↑s.td * ↑(σ i))) * … = ↑s.d * ↑s.td * (↑m + 1) * (↑(σ i) ^ (m + 1) * (∑ m ∈ range m, act (s.C m) (s.z v0 m) i + act (s.C m) (s.z v0 m) i + C)) -/ ring⟩)
    (fun i hi => by
      --> hi✝ : i✝ < size k;  i : ℕ;  hi : i < size k  ⊢ nv (first (k * R + i)) = B ^ 4 * w 0 i
      rcases lt_or_ge i s.U.length with h | h
      --> h : i < s.U.length
      · simp only [w1 _ i h, Sys.z, v0, if_pos h, mul_div_cancel₀ _ B0.ne']
      --> h : s.U.length ≤ i
      obtain ⟨i, rfl⟩ := Nat.exists_eq_add_of_le h
      --> hi : s.U.length + i < size k;  h : s.U.length ≤ s.U.length + i
      --> ⊢ nv (first (k * R + (s.U.length + i))) = B ^ 4 * w 0 (s.U.length + i)
      rw [w2, pow_zero, one_mul, Sys.sum, sum_range_zero, zero_add]; split_ifs with e
      --> e : i = s.Ce.length  ⊢ nv (first (k * R + (s.U.length + i))) = B ^ 4 * (nv 1 / B ^ 4)
      · rw [e, f1, mul_div_cancel₀ _ B0.ne']
      --> e : ¬i = s.Ce.length  ⊢ nv (first (k * R + (s.U.length + i))) = B ^ 4 * 0
      · rw [isReg_ok (hs i (by omega)).1, Int.cast_zero])
    (by rw [show size k - 1 = s.U.length + s.Ce.length by omega, w2, σq, sq _ _ le_rfl]; simp [mul_div_cancel₀ _ B0.ne']) hi
  --> key : ∀ i < size k, |B ^ 4 * w (16 * blocks k * terms k) i - nv (last (k * R + i))| ≤ 2 ^ slack * B ^ 4
  have fin : ∀ i < size k, ∀ v : ℤ, isReg (last (k * R + i)) v = true → |w N i - v| ≤ st.r := fun i hi v hv => by
    --> i : ℕ;  hi : i < size k;  v : ℤ;  hv : isReg (last (k * R + i)) v = true  ⊢ |w N i - ↑v| ≤ ↑st.r
    have := key i hi
    --> this : |B ^ 4 * w (16 * blocks k * terms k) i - nv (last (k * R + i))| ≤ 2 ^ slack * B ^ 4
    rw [isReg_ok hv, ← eN, ← mul_sub, abs_mul, abs_of_pos B0, mul_comm] at this
    --> this : |w N i - ↑v| * B ^ 4 ≤ 2 ^ slack * B ^ 4
    exact (le_of_mul_le_mul_right this B0).trans (by exact_mod_cast hr)
  refine ⟨v0, fun i => ⟨?_, ?_⟩, fun i hi => ?_⟩
  --> i : ℕ  ⊢ |s.z v0 N i - vec st.z i| ≤ ↑st.r
  · rcases lt_or_ge i s.U.length with h | h
    --> h : i < s.U.length
    · simpa [ez, vec, w1 _ i h] using fin i (by omega) 0 (hz i h).2
    --> h : s.U.length ≤ i
    · obtain ⟨M, rfl⟩ := Nat.exists_eq_add_one_of_ne_zero N0.ne'
      --> M : ℕ;  eN : M + 1 = 16 * blocks k * terms k;  N0 : 0 < M + 1
      --> fin : ∀ i < size k, ∀ (v : ℤ), isReg (last (k * R + i)) v = true → |w (M + 1) i - ↑v| ≤ ↑st.r
      --> ⊢ |s.z v0 (M + 1) i - vec st.z i| ≤ ↑st.r
      simp [ez, vec, Sys.z, act, h, ← ok.1, SL.dot]
  --> i : ℕ  ⊢ |s.sum v0 N i - vec st.s i| ≤ ↑st.r
  · rcases lt_or_ge i s.Ce.length with h | h
    --> h : i < s.Ce.length
    · have := fin _ (by omega) _ (hs i h).2
      --> this : |w N (s.U.length + i) - ↑(st.s.getD i 0)| ≤ ↑st.r
      have ev : Even N := ⟨8 * blocks k * terms k, by rw [eN]; /-> ⊢ 16 * blocks k * terms k = 8 * blocks k * terms k + 8 * blocks k * terms k -/ ring⟩
      rcases σ1 i with e | e <;> simpa [w2, h.ne, e, ev.neg_one_pow, vec] using this
    --> h : s.Ce.length ≤ i
    · simp [sq _ i h, vec, ls, h]
  --> i : ℕ;  hi : t.two = false ∨ z0.getD i 0 = 0
  · rcases lt_or_ge i s.U.length with h | h
    --> h : i < s.U.length
    · have := (Bool.or_eq_true_iff.1 (hz i h).1).resolve_left (by rcases hi with e | e <;> rw [e] <;> simp)
      --> this : isReg (first (k * R + i)) (z0.getD i 0) = true
      simp only [v0, if_pos h, isReg_ok this, mul_div_cancel_left₀ _ B0.ne', vec]
    --> h : s.U.length ≤ i
    · simp [v0, not_lt.2 h, vec, lz.trans h]

def Holds (p : Prob) (A B : Nd) : Prop := Facts → Trans p A B
theorem holds_kernel (p t s z0 N st tol A B) (h : At s (vec z0) N st) (c : stepCheck p t s z0 N st tol A B = true) : Holds p A B :=
  fun _ => step_ok p t s z0 N st tol A B h (fun _ _ => rfl) c
theorem holds_numerics (p t s z0 N st tol A B k g) (h : numCheck t s z0 N st k g = true) (c : stepCheck p t s z0 N st tol A B = true) : Holds p A B :=
  fun F => (num_at F h).elim fun _ h => step_ok p t s z0 N st tol A B h.1 h.2 c
theorem holds_comp (p A B C) (h1 : Holds p A B) (h2 : Holds p B C) (h : Nat.ble p.m B.y.length = true) : Holds p A C :=
  fun F => trans_comp p A B C (h1 F) (h2 F) h

/-- A checked chain of Taylor steps. -/
structure Run where
  (p : Prob) (A B : Nd) (holds : Holds p A B)
lemma Run.ok [Fact Facts] (R : Run) : Trans R.p R.A R.B := R.holds Fact.out

end Hy
end

section

/-! ## The differential equation in the energy, with `x = s²` -/
namespace Hy
open Real Set

def parProb (a g σ τ : ℤ) : Prob := ⟨6, 0,
  [psc σ [36*a^(14:ℕ) - 1298*a^(12:ℕ)*g^(2:ℕ) + 11808*a^(10:ℕ)*g^(4:ℕ) - 1948*a^(8:ℕ)*g^(6:ℕ) + 108*a^(6:ℕ)*g^(8:ℕ) - 2*a^(4:ℕ)*g^(10:ℕ), -84*a^(12:ℕ) - 8916*a^(10:ℕ)*g^(2:ℕ) + 22240*a^(8:ℕ)*g^(4:ℕ) - 1136*a^(6:ℕ)*g^(6:ℕ) - 76*a^(4:ℕ)*g^(8:ℕ) + 4*a^(2:ℕ)*g^(10:ℕ), 4*a^(10:ℕ) - 13326*a^(8:ℕ)*g^(2:ℕ) + 12800*a^(6:ℕ)*g^(4:ℕ) - 1640*a^(4:ℕ)*g^(6:ℕ) + 84*a^(2:ℕ)*g^(8:ℕ) - 2*g^(10:ℕ), 108*a^(8:ℕ) - 7192*a^(6:ℕ)*g^(2:ℕ) + 3840*a^(4:ℕ)*g^(4:ℕ) - 368*a^(2:ℕ)*g^(6:ℕ) + 12*g^(8:ℕ), -52*a^(6:ℕ) - 1806*a^(4:ℕ)*g^(2:ℕ) + 480*a^(2:ℕ)*g^(4:ℕ) - 28*g^(6:ℕ), -28*a^(4:ℕ) - 212*a^(2:ℕ)*g^(2:ℕ) + 32*g^(4:ℕ), 12*a^(2:ℕ) - 18*g^(2:ℕ), 4], psc σ [36*a^(16:ℕ) - 1298*a^(14:ℕ)*g^(2:ℕ) + 11808*a^(12:ℕ)*g^(4:ℕ) - 1948*a^(10:ℕ)*g^(6:ℕ) + 108*a^(8:ℕ)*g^(8:ℕ) - 2*a^(6:ℕ)*g^(10:ℕ), -48*a^(14:ℕ) - 10214*a^(12:ℕ)*g^(2:ℕ) + 34048*a^(10:ℕ)*g^(4:ℕ) - 3084*a^(8:ℕ)*g^(6:ℕ) + 32*a^(6:ℕ)*g^(8:ℕ) + 2*a^(4:ℕ)*g^(10:ℕ), -80*a^(12:ℕ) - 22242*a^(10:ℕ)*g^(2:ℕ) + 35040*a^(8:ℕ)*g^(4:ℕ) - 2776*a^(6:ℕ)*g^(6:ℕ) + 8*a^(4:ℕ)*g^(8:ℕ) + 2*a^(2:ℕ)*g^(10:ℕ), 112*a^(10:ℕ) - 20518*a^(8:ℕ)*g^(2:ℕ) + 16640*a^(6:ℕ)*g^(4:ℕ) - 2008*a^(4:ℕ)*g^(6:ℕ) + 96*a^(2:ℕ)*g^(8:ℕ) - 2*g^(10:ℕ), 56*a^(8:ℕ) - 8998*a^(6:ℕ)*g^(2:ℕ) + 4320*a^(4:ℕ)*g^(4:ℕ) - 396*a^(2:ℕ)*g^(6:ℕ) + 12*g^(8:ℕ), -80*a^(6:ℕ) - 2018*a^(4:ℕ)*g^(2:ℕ) + 512*a^(2:ℕ)*g^(4:ℕ) - 28*g^(6:ℕ), -16*a^(4:ℕ) - 230*a^(2:ℕ)*g^(2:ℕ) + 32*g^(4:ℕ), 16*a^(2:ℕ) - 18*g^(2:ℕ), 4], [0, 2*a^(2:ℕ), 2], psc τ [2*a^(4:ℕ) - a^(2:ℕ)*g^(2:ℕ), 4*a^(2:ℕ) - g^(2:ℕ), 2], [1], [1]],
  [[psc σ [36*a^(12:ℕ) + 1588*a^(10:ℕ)*g^(2:ℕ) - 1172*a^(8:ℕ)*g^(4:ℕ) + 60*a^(6:ℕ)*g^(6:ℕ), -48*a^(10:ℕ) + 3216*a^(8:ℕ)*g^(2:ℕ) - 1884*a^(6:ℕ)*g^(4:ℕ) + 56*a^(4:ℕ)*g^(6:ℕ) + 4*a^(2:ℕ)*g^(8:ℕ), -44*a^(8:ℕ) + 2312*a^(6:ℕ)*g^(2:ℕ) - 1252*a^(4:ℕ)*g^(4:ℕ) + 124*a^(2:ℕ)*g^(6:ℕ) - 4*g^(8:ℕ), 64*a^(6:ℕ) + 896*a^(4:ℕ)*g^(2:ℕ) - 276*a^(2:ℕ)*g^(4:ℕ) + 16*g^(6:ℕ), 12*a^(4:ℕ) + 164*a^(2:ℕ)*g^(2:ℕ) - 24*g^(4:ℕ), -16*a^(2:ℕ) + 16*g^(2:ℕ), -4], psc σ [-102*a^(8:ℕ) - 466*a^(6:ℕ)*g^(2:ℕ) - 10*a^(4:ℕ)*g^(4:ℕ) + 2*a^(2:ℕ)*g^(6:ℕ), -16*a^(6:ℕ) - 450*a^(4:ℕ)*g^(2:ℕ) + 68*a^(2:ℕ)*g^(4:ℕ) - 2*g^(6:ℕ), 84*a^(4:ℕ) - 102*a^(2:ℕ)*g^(2:ℕ) + 6*g^(4:ℕ), 32*a^(2:ℕ) - 6*g^(2:ℕ), 2], psc σ [-144*a^(10:ℕ)*g + 2600*a^(8:ℕ)*g^(3:ℕ) - 288*a^(6:ℕ)*g^(5:ℕ) + 8*a^(4:ℕ)*g^(7:ℕ), -1488*a^(8:ℕ)*g + 2904*a^(6:ℕ)*g^(3:ℕ) - 304*a^(4:ℕ)*g^(5:ℕ) + 8*a^(2:ℕ)*g^(7:ℕ), -1776*a^(6:ℕ)*g + 792*a^(4:ℕ)*g^(3:ℕ) - 48*a^(2:ℕ)*g^(5:ℕ), -624*a^(4:ℕ)*g + 104*a^(2:ℕ)*g^(3:ℕ), -64*a^(2:ℕ)*g], psc σ [-24*a^(11:ℕ)*g - 536*a^(9:ℕ)*g^(3:ℕ) - 1568*a^(7:ℕ)*g^(5:ℕ) - 56*a^(5:ℕ)*g^(7:ℕ) + 8*a^(3:ℕ)*g^(9:ℕ), 40*a^(9:ℕ)*g - 112*a^(7:ℕ)*g^(3:ℕ) - 2000*a^(5:ℕ)*g^(5:ℕ) + 288*a^(3:ℕ)*g^(7:ℕ) - 8*a*g^(9:ℕ), 16*a^(7:ℕ)*g + 544*a^(5:ℕ)*g^(3:ℕ) - 512*a^(3:ℕ)*g^(5:ℕ) + 24*a*g^(7:ℕ), -48*a^(5:ℕ)*g + 112*a^(3:ℕ)*g^(3:ℕ) - 16*a*g^(5:ℕ), 8*a^(3:ℕ)*g - 8*a*g^(3:ℕ), 8*a*g], psc σ [102*a^(10:ℕ) - 632*a^(9:ℕ)*g + 415*a^(8:ℕ)*g^(2:ℕ) - 968*a^(7:ℕ)*g^(3:ℕ) - 223*a^(6:ℕ)*g^(4:ℕ) + 200*a^(5:ℕ)*g^(5:ℕ) - 7*a^(4:ℕ)*g^(6:ℕ) - 8*a^(3:ℕ)*g^(7:ℕ) + a^(2:ℕ)*g^(8:ℕ), 118*a^(8:ℕ) - 888*a^(7:ℕ)*g + 908*a^(6:ℕ)*g^(2:ℕ) - 912*a^(5:ℕ)*g^(3:ℕ) - 283*a^(4:ℕ)*g^(4:ℕ) + 56*a^(3:ℕ)*g^(5:ℕ) + 34*a^(2:ℕ)*g^(6:ℕ) - g^(8:ℕ), -68*a^(6:ℕ) - 424*a^(5:ℕ)*g + 594*a^(4:ℕ)*g^(2:ℕ) - 40*a^(3:ℕ)*g^(3:ℕ) - 125*a^(2:ℕ)*g^(4:ℕ) + 5*g^(6:ℕ), -116*a^(4:ℕ) - 104*a^(3:ℕ)*g + 124*a^(2:ℕ)*g^(2:ℕ) - 9*g^(4:ℕ), -34*a^(2:ℕ) + 7*g^(2:ℕ), -2], []],
    [psc σ [1728*a^(16:ℕ)*g^(2:ℕ) + 6306*a^(14:ℕ)*g^(4:ℕ) - 10216*a^(12:ℕ)*g^(6:ℕ) + 1772*a^(10:ℕ)*g^(8:ℕ) - 104*a^(8:ℕ)*g^(10:ℕ) + 2*a^(6:ℕ)*g^(12:ℕ), 5184*a^(14:ℕ)*g^(2:ℕ) + 27662*a^(12:ℕ)*g^(4:ℕ) - 28168*a^(10:ℕ)*g^(6:ℕ) + 2788*a^(8:ℕ)*g^(8:ℕ) - 40*a^(6:ℕ)*g^(10:ℕ) - 2*a^(4:ℕ)*g^(12:ℕ), 4032*a^(12:ℕ)*g^(2:ℕ) + 45450*a^(10:ℕ)*g^(4:ℕ) - 27624*a^(8:ℕ)*g^(6:ℕ) + 2320*a^(6:ℕ)*g^(8:ℕ) - 16*a^(4:ℕ)*g^(10:ℕ) - 2*a^(2:ℕ)*g^(12:ℕ), -2240*a^(10:ℕ)*g^(2:ℕ) + 35302*a^(8:ℕ)*g^(4:ℕ) - 12480*a^(6:ℕ)*g^(6:ℕ) + 1552*a^(4:ℕ)*g^(8:ℕ) - 88*a^(2:ℕ)*g^(10:ℕ) + 2*g^(12:ℕ), -5056*a^(8:ℕ)*g^(2:ℕ) + 13574*a^(6:ℕ)*g^( … (3827 more characters)
    [[], [], [-a^(2:ℕ), -1], [], [], [-2*a]],
    [[], [], [], psc τ [-a^(2:ℕ), -1], [], psc τ [1]],
    [[], [], [], [], [], []],
    [[], [], [], [], [], []]], 0, 0, 0⟩

noncomputable section
def disc (a g s : ℝ) : ℝ := 1*(s^(2:ℕ) - 2*s*a + a^(2:ℕ) - 4*a*g - g^(2:ℕ))*(s^(2:ℕ) - 2*s*a + a^(2:ℕ) + 4*a*g - g^(2:ℕ))*(s^(2:ℕ) + 2*s*a + a^(2:ℕ) - 4*a*g - g^(2:ℕ))*(s^(2:ℕ) + 2*s*a + a^(2:ℕ) + 4*a*g - g^(2:ℕ))
def yN (a g s : ℝ) : ℝ := 1*(2*s^(6:ℕ) + 14*s^(4:ℕ)*a^(2:ℕ) - s^(4:ℕ)*g^(2:ℕ) + 30*s^(2:ℕ)*a^(4:ℕ) + 2*s^(2:ℕ)*a^(2:ℕ)*g^(2:ℕ) + 18*a^(6:ℕ) - a^(4:ℕ)*g^(2:ℕ))
def wN (a g s : ℝ) : ℝ := -4*(s - a)*(3*s^(4:ℕ) + 8*s^(3:ℕ)*a - 4*s^(3:ℕ)*g + 6*s^(2:ℕ)*a^(2:ℕ) - 12*s^(2:ℕ)*a*g + s^(2:ℕ)*g^(2:ℕ) + 16*s*a^(3:ℕ) - 12*s*a^(2:ℕ)*g + 2*s*a*g^(2:ℕ) - a^(4:ℕ) - 4*a^(3:ℕ)*g + a^(2:ℕ)*g^(2:ℕ))*(g)^(2:ℕ)*(a)^(2:ℕ)
def r0N (a g s : ℝ) : ℝ := 2*(s)*(2*s^(6:ℕ)*a^(2:ℕ) + s^(6:ℕ)*g^(2:ℕ) - 6*s^(4:ℕ)*a^(4:ℕ) + 11*s^(4:ℕ)*a^(2:ℕ)*g^(2:ℕ) - 3*s^(4:ℕ)*g^(4:ℕ) + 6*s^(2:ℕ)*a^(6:ℕ) + 127*s^(2:ℕ)*a^(4:ℕ)*g^(2:ℕ) - 48*s^(2:ℕ)*a^(2:ℕ)*g^(4:ℕ) + 3*s^(2:ℕ)*g^(6:ℕ) - 2*a^(8:ℕ) - 11*a^(6:ℕ)*g^(2:ℕ) - 309*a^(4:ℕ)*g^(4:ℕ) + 35*a^(2:ℕ)*g^(6:ℕ) - g^(8:ℕ))
def s0N (a g s : ℝ) : ℝ := -8*(g)*(3*s^(4:ℕ) - 2*s^(2:ℕ)*a^(2:ℕ) - 2*s^(2:ℕ)*g^(2:ℕ) - a^(4:ℕ) + 18*a^(2:ℕ)*g^(2:ℕ) - g^(4:ℕ))*(a)^(2:ℕ)
def s1N (a g s : ℝ) : ℝ := -8*(g)*(a)*(s)*(s^(4:ℕ) + 2*s^(2:ℕ)*a^(2:ℕ) - 2*s^(2:ℕ)*g^(2:ℕ) - 3*a^(4:ℕ) - 14*a^(2:ℕ)*g^(2:ℕ) + g^(4:ℕ))
def rtN (a g s : ℝ) : ℝ := 2*(a)*(s^(6:ℕ) - 3*s^(4:ℕ)*a^(2:ℕ) - s^(4:ℕ)*g^(2:ℕ) + 3*s^(2:ℕ)*a^(4:ℕ) + 46*s^(2:ℕ)*a^(2:ℕ)*g^(2:ℕ) - s^(2:ℕ)*g^(4:ℕ) - a^(6:ℕ) + 19*a^(4:ℕ)*g^(2:ℕ) - 19*a^(2:ℕ)*g^(4:ℕ) + g^(6:ℕ))
def k3N (a g s : ℝ) : ℝ := -1*(g)*(s^(11:ℕ) - s^(10:ℕ)*a - s^(10:ℕ)*g + 7*s^(9:ℕ)*a^(2:ℕ) - 2*s^(9:ℕ)*a*g - 4*s^(9:ℕ)*g^(2:ℕ) - 15*s^(8:ℕ)*a^(3:ℕ) + 43*s^(8:ℕ)*a^(2:ℕ)*g + 4*s^(8:ℕ)*a*g^(2:ℕ) + 4*s^(8:ℕ)*g^(3:ℕ) - 22*s^(7:ℕ)*a^(4:ℕ) - 152*s^(7:ℕ)*a^(3:ℕ)*g - 96*s^(7:ℕ)*a^(2:ℕ)*g^(2:ℕ) + 8*s^(7:ℕ)*a*g^(3:ℕ) + 6*s^(7:ℕ)*g^(4:ℕ) + 54*s^(6:ℕ)*a^(5:ℕ) + 398*s^(6:ℕ)*a^(4:ℕ)*g + 112*s^(6:ℕ)*a^(3:ℕ)*g^(2:ℕ) - 56*s^(6:ℕ)*a^(2:ℕ)*g^(3:ℕ) - 6*s^(6:ℕ)*a*g^(4:ℕ) - 6*s^(6:ℕ)*g^(5:ℕ) + 14*s^(5:ℕ)*a^(6:ℕ) - 844*s^(5:ℕ)*a^(5:ℕ)*g - 760*s^(5:ℕ)*a^(4:ℕ)*g^(2:ℕ) + 328*s^(5:ℕ)*a^(3:ℕ)*g^(3:ℕ) + 174*s^(5:ℕ)*a^(2:ℕ)*g^(4:ℕ) - 12*s^(5:ℕ)*a*g^(5:ℕ) - 4*s^(5:ℕ)*g^(6:ℕ) - 62*s^(4:ℕ)*a^(7:ℕ) + 1150*s^(4:ℕ)*a^(6:ℕ)*g + 168*s^(4:ℕ)*a^(5:ℕ)*g^(2:ℕ) - 480*s^(4:ℕ)*a^(4:ℕ)*g^(3:ℕ) - 126*s^(4:ℕ)*a^(3:ℕ)*g^(4:ℕ) - 18*s^(4:ℕ)*a^(2:ℕ)*g^(5:ℕ) + 4*s^(4:ℕ)*a*g^(6:ℕ) + 4*s^(4:ℕ)*g^(7:ℕ) + 5*s^(3:ℕ)*a^(8:ℕ) - 920*s^(3:ℕ)*a^(7:ℕ)*g - 1184*s^(3:ℕ)*a^(6:ℕ)*g^(2:ℕ) + 2520*s^(3:ℕ)*a^(5:ℕ)*g^(3:ℕ) + 1074*s^(3:ℕ)*a^(4:ℕ)*g^(4:ℕ) - 264*s^(3:ℕ)*a^(3:ℕ)*g^(5:ℕ) - 88*s^(3:ℕ)*a^(2:ℕ)*g^(6:ℕ) + 8*s^(3:ℕ)*a*g^(7:ℕ) + s^(3:ℕ)*g^(8:ℕ) + 27*s^(2:ℕ)*a^(9:ℕ) + 435*s^(2:ℕ)*a^(8:ℕ)*g + 1552*s^(2:ℕ)*a^(7:ℕ)*g^(2:ℕ) - 2280*s^(2:ℕ)*a^(6:ℕ)*g^(3:ℕ) - 466*s^(2:ℕ)*a^(5:ℕ)*g^(4:ℕ) - 106*s^(2:ℕ)*a^(4:ℕ)*g^(5:ℕ) + 40*s^(2:ℕ)*a^(3:ℕ)*g^(6:ℕ) + 32*s^(2:ℕ)*a^(2:ℕ)*g^(7:ℕ) - s^(2:ℕ)*a*g^(8:ℕ) - s^(2:ℕ)*g^(9:ℕ) - 5*s*a^(10:ℕ) - 130*s*a^(9:ℕ)*g - 4*s*a^(8:ℕ)*g^(2:ℕ) + 2392*s*a^(7:ℕ)*g^(3:ℕ) + 1690*s*a^(6:ℕ)*g^(4:ℕ) - 1068*s*a^(5:ℕ)*g^(5:ℕ) - 148*s*a^(4:ℕ)*g^(6:ℕ) + 88*s*a^(3:ℕ)*g^(7:ℕ) + 3*s*a^(2:ℕ)*g^(8:ℕ) - 2*s*a*g^(9:ℕ) - 3*a^(11:ℕ) + 23*a^(10:ℕ)*g + 212*a^(9:ℕ)*g^(2:ℕ) - 388*a^(8:ℕ)*g^(3:ℕ) - 2858*a^(7:ℕ)*g^(4:ℕ) - 446*a^(6:ℕ)*g^(5:ℕ) + 356*a^(5:ℕ)*g^(6:ℕ) + 44*a^(4:ℕ)*g^(7:ℕ) - 11*a^(3:ℕ)*g^(8:ℕ) - a^(2:ℕ)*g^(9:ℕ))
def dQN (a g s : ℝ) : ℝ := -1*(g)*(5*s^(4:ℕ) + 12*s^(3:ℕ)*a - 8*s^(3:ℕ)*g - 18*s^(2:ℕ)*a^(2:ℕ) - 12*s^(2:ℕ)*a*g + 3*s^(2:ℕ)*g^(2:ℕ) + 12*s*a^(3:ℕ) + 2*s*a*g^(2:ℕ) - 11*a^(4:ℕ) + 4*a^(3:ℕ)*g - a^(2:ℕ)*g^(2:ℕ))
def dLN (a g s : ℝ) : ℝ := 1*(g)*(6*s^(5:ℕ) - 20*s^(4:ℕ)*a - 5*s^(4:ℕ)*g + 36*s^(3:ℕ)*a^(2:ℕ) + 4*s^(3:ℕ)*a*g - 4*s^(3:ℕ)*g^(2:ℕ) - 48*s^(2:ℕ)*a^(3:ℕ) - 30*s^(2:ℕ)*a^(2:ℕ)*g + 6*s^(2:ℕ)*a*g^(2:ℕ) + 3*s^(2:ℕ)*g^(3:ℕ) + 38*s*a^(4:ℕ) + 4*s*a^(3:ℕ)*g + 16*s*a^(2:ℕ)*g^(2:ℕ) + 2*s*a*g^(3:ℕ) - 12*a^(5:ℕ) - 5*a^(4:ℕ)*g + 6*a^(3:ℕ)*g^(2:ℕ) - a^(2:ℕ)*g^(3:ℕ))
def dWN (a g s : ℝ) : ℝ := -4*(15*s^(4:ℕ) + 20*s^(3:ℕ)*a - 16*s^(3:ℕ)*g - 6*s^(2:ℕ)*a^(2:ℕ) - 24*s^(2:ℕ)*a*g + 3*s^(2:ℕ)*g^(2:ℕ) + 20*s*a^(3:ℕ) + 2*s*a*g^(2:ℕ) - 17*a^(4:ℕ) + 8*a^(3:ℕ)*g - a^(2:ℕ)*g^(2:ℕ))*(g)^(2:ℕ)*(a)^(2:ℕ)
def ww (a g s : ℝ) : ℝ := wN a g s / L0 (a - s) (a + s) g - a * s * (2 - g ^ 2 / kk (a - s) (a + s))

def Yv (a g s : ℝ) : ℕ → ℝ
  | 0 => av (phn (a - s) (a + s) g) / kk (a - s) (a + s)
  | 1 => kk (a - s) (a + s) * (1 + AA (mm (a - s) (a + s)) (nn (a - s) (a + s) g) (gg (a - s) (a + s) g) + (mm (a - s) (a + s) * nn (a - s) (a + s) g) ^ 2) *
      (av (th (phn (a - s) (a + s) g)) + av (phn (a - s) (a + s) g)) - g ^ 2 * av (phn (a - s) (a + s) g)
      - 4 * a * g * (mm (a - s) (a + s) * Θ (mm (a - s) (a + s)) + nn (a - s) (a + s) g * Θ (nn (a - s) (a + s) g)) + π * ww a g s
  | 2 => ((a ^ 2 - s ^ 2) / kk (a - s) (a + s) * Θ (mm (a - s) (a + s)) + 3 / 2 * π) / s
  | 3 => Θ (nn (a - s) (a + s) g) / kk (a - s) (a + s)
  | 4 => π
  | _ => 1

def UU (a g : ℝ) : Set ℝ := Ioo (max 0 (a - 2 * g / 3)) (a - g / 3)
lemma UU.reg {a g s : ℝ} (h : s ∈ UU a g) : 0 < s ∧ Reg (a - s) (a + s) g := by
  obtain ⟨h1, h2⟩ := max_lt_iff.1 h.1; have := h.2
  --> h1 : 0 < s;  h2 : a - 2 * g / 3 < s;  this : s < a - g / 3
  exact ⟨h1, by linarith, by linarith, by linarith, by linarith⟩

/-- This is proved below for the given `a` and `g`, which is much quicker than for all of them at once. -/
def ParSol (a g : ℤ) : Prop := ∀ σ τ, ∀ s ∈ UU a g, (∀ i < 6, 0 < (parProb a g σ τ).d i (s ^ 2)) → ∀ i < 6,
  HasDerivAt (Yv a g · i) (2 * s * (parProb a g σ τ).rhs (fun j _ => Yv a g s j) i (s ^ 2)) s

lemma par_atoms (a g s : ℝ) : HasDerivAt (fun s => kk (a - s) (a + s)) (2 * s) s ∧ HasDerivAt (fun s => m0 (a - s) (a + s)) (2 * a) s ∧
    HasDerivAt (fun s => gam (a - s) (a + s) g) 0 s ∧ HasDerivAt (fun s => e1 (a - s) (a + s) g) (g + 2 * (a - s)) s ∧
    HasDerivAt (fun s => Q0 (a - s) (a + s) g) (dQN a g s) s ∧ HasDerivAt (fun s => L0 (a - s) (a + s) g) (dLN a g s) s ∧
    HasDerivAt (fun s => wN a g s) (dWN a g s) s := by
  unfold kk m0 gam e1 Q0 L0 wN dQN dLN dWN
  refine ⟨?_, ?_, ?_, ?_, ?_, ?_, ?_⟩ <;> diff <;> ring

lemma par_dens (a g σ τ : ℤ) (s : ℝ) : (parProb a g σ τ).d 0 (s ^ 2) = σ * (2 * disc a g s * yN a g s) ∧
    (parProb a g σ τ).d 1 (s ^ 2) = σ * (2 * disc a g s * yN a g s * kk (a - s) (a + s)) ∧ (parProb a g σ τ).d 2 (s ^ 2) = 2 * s ^ 2 * kk (a - s) (a + s) ∧
    (parProb a g σ τ).d 3 (s ^ 2) = τ * (2 * kk (a - s) (a + s) - g ^ 2) * kk (a - s) (a + s) := by
  refine ⟨?_, ?_, ?_, ?_⟩ <;> simp only [Prob.d, parProb, List.getD_cons_zero, List.getD_cons_succ, pev_sc, pev, kk, disc, yN] <;> push_cast <;> ring

end
end Hy
end

section

/-! ## Checking a polynomial identity by one evaluation at a large integer -/
namespace Hy

inductive PE | x | v (i : ℕ) | zero | one | num (n : ℕ) | add (a b : PE) | sub (a b : PE) | mul (a b : PE) | neg (a : PE) | pow (a : PE) (n : ℕ)
namespace PE
def ev {R : Type} [CommRing R] (s : R) (w : ℕ → R) : PE → R
  | x => s | v i => w i | zero => 0 | one => 1 | num n => n | add a b => a.ev s w + b.ev s w | sub a b => a.ev s w - b.ev s w
  | mul a b => a.ev s w * b.ev s w | neg a => -a.ev s w | pow a n => a.ev s w ^ n
def size : PE → ℕ
  | num n => n | add a b | sub a b => a.size + b.size | mul a b => a.size * b.size | neg a => a.size | pow a n => a.size ^ n | _ => 1
def deg : PE → ℕ
  | v _ => 1 | add a b | sub a b => max a.deg b.deg | mul a b => a.deg + b.deg | neg a => a.deg | pow a _ => 2 * a.deg | _ => 0

lemma pabs_add (p q) : pabs 1 (padd p q) ≤ pabs 1 p + pabs 1 q := by
  induction p generalizing q with
  --> ⊢ pabs 1 (padd [] q) ≤ pabs 1 [] + pabs 1 q
  | nil => simp [padd]
  --> a : ℤ;  p : List ℤ;  ih : ∀ (q : Poly), pabs 1 (padd p q) ≤ pabs 1 p + pabs 1 q
  --> ⊢ pabs 1 (padd (a :: p) q) ≤ pabs 1 (a :: p) + pabs 1 q
  | cons a p ih => cases q with
    --> ⊢ pabs 1 (padd (a :: p) []) ≤ pabs 1 (a :: p) + pabs 1 []
    | nil => simp [padd]
    --> b : ℤ;  q : List ℤ  ⊢ pabs 1 (padd (a :: p) (b :: q)) ≤ pabs 1 (a :: p) + pabs 1 (b :: q)
    | cons b q => have := ih q; simp only [padd, pabs]; /-> this : pabs 1 (padd p q) ≤ pabs 1 p + pabs 1 q  ⊢ (a + b).natAbs + 1 * pabs 1 (padd p q) ≤ a.natAbs + 1 * pabs 1 p + (b.natAbs + 1 * pabs 1 q) -/ omega
lemma pabs_sc (c p) : pabs 1 (psc c p) = c.natAbs * pabs 1 p := by
  induction p <;> simp_all [psc, pabs, Int.natAbs_mul, mul_add]
lemma pabs_mul (p q) : pabs 1 (pmul p q) ≤ pabs 1 p * pabs 1 q := by
  induction p with
  --> ⊢ pabs 1 (pmul [] q) ≤ pabs 1 [] * pabs 1 q
  | nil => simp [pmul, pabs]
  --> a : ℤ;  p : List ℤ;  ih : pabs 1 (pmul p q) ≤ pabs 1 p * pabs 1 q
  --> ⊢ pabs 1 (pmul (a :: p) q) ≤ pabs 1 (a :: p) * pabs 1 q
  | cons a p ih => cases q with
    --> ih : pabs 1 (pmul p []) ≤ pabs 1 p * pabs 1 []
    --> ⊢ pabs 1 (pmul (a :: p) []) ≤ pabs 1 (a :: p) * pabs 1 []
    | nil => simp [pmul, pabs]
    --> b : ℤ;  q : List ℤ;  ih : pabs 1 (pmul p (b :: q)) ≤ pabs 1 p * pabs 1 (b :: q)
    --> ⊢ pabs 1 (pmul (a :: p) (b :: q)) ≤ pabs 1 (a :: p) * pabs 1 (b :: q)
    | cons b q => exact (pabs_add _ _).trans (by rw [pabs_sc]; /-> ⊢ a.natAbs * pabs 1 (b :: q) + pabs 1 (0 :: pmul p (b :: q)) ≤ pabs 1 (a :: p) * pabs 1 (b :: q) -/ simpa [pabs, add_mul] using ih)

lemma poly (w : ℕ → ℤ) (hw : ∀ i, (w i).natAbs ≤ 1) (e : PE) : ∃ p, pabs 1 p ≤ e.size ∧ ∀ s, e.ev s (fun i => (w i : ℝ)) = pev p s := by
  induction e with
  --> ⊢ ∃ p, pabs 1 p ≤ x.size ∧ ∀ (s : ℝ), ev s (fun i => ↑(w i)) x = pev p s
  | x => exact ⟨[0, 1], le_rfl, by simp [ev, pev]⟩
  --> i : ℕ  ⊢ ∃ p, pabs 1 p ≤ (v i).size ∧ ∀ (s : ℝ), ev s (fun i => ↑(w i)) (v i) = pev p s
  | v i => exact ⟨[w i], hw i, by simp [ev, pev]⟩
  --> ⊢ ∃ p, pabs 1 p ≤ zero.size ∧ ∀ (s : ℝ), ev s (fun i => ↑(w i)) zero = pev p s
  | zero => exact ⟨[], by simp [pabs], by simp [ev, pev]⟩
  --> ⊢ ∃ p, pabs 1 p ≤ one.size ∧ ∀ (s : ℝ), ev s (fun i => ↑(w i)) one = pev p s
  | one => exact ⟨[1], le_rfl, by simp [ev, pev]⟩
  --> n : ℕ  ⊢ ∃ p, pabs 1 p ≤ (num n).size ∧ ∀ (s : ℝ), ev s (fun i => ↑(w i)) (num n) = pev p s
  | num n => exact ⟨[n], le_rfl, by simp [ev, pev]⟩
  --> a b : PE;  ha : ∃ p, pabs 1 p ≤ a.size ∧ ∀ (s : ℝ), ev s (fun i => ↑(w i)) a = pev p s
  --> hb : ∃ p, pabs 1 p ≤ b.size ∧ ∀ (s : ℝ), ev s (fun i => ↑(w i)) b = pev p s
  --> ⊢ ∃ p, pabs 1 p ≤ (a.add b).size ∧ ∀ (s : ℝ), ev s (fun i => ↑(w i)) (a.add b) = pev p s
  | add a b ha hb => obtain ⟨p, h, e⟩ := ha; obtain ⟨q, k, f⟩ := hb; /-> p : Poly;  h : pabs 1 p ≤ a.size;  e : ∀ (s : ℝ), ev s (fun i => ↑(w i)) a = pev p s;  q : Poly;  k : pabs 1 q ≤ b.size;  f : ∀ (s : ℝ), ev s (fun i => ↑(w i)) b = pev q s -/ exact ⟨_, (pabs_add p q).trans (add_le_add h k), by simp [ev, e, f]⟩
  | sub a b ha hb =>
    --> a b : PE;  ha : ∃ p, pabs 1 p ≤ a.size ∧ ∀ (s : ℝ), ev s (fun i => ↑(w i)) a = pev p s
    --> hb : ∃ p, pabs 1 p ≤ b.size ∧ ∀ (s : ℝ), ev s (fun i => ↑(w i)) b = pev p s
    --> ⊢ ∃ p, pabs 1 p ≤ (a.sub b).size ∧ ∀ (s : ℝ), ev s (fun i => ↑(w i)) (a.sub b) = pev p s
    obtain ⟨p, h, e⟩ := ha; obtain ⟨q, k, f⟩ := hb
    --> p : Poly;  h : pabs 1 p ≤ a.size;  e : ∀ (s : ℝ), ev s (fun i => ↑(w i)) a = pev p s;  q : Poly
    --> k : pabs 1 q ≤ b.size;  f : ∀ (s : ℝ), ev s (fun i => ↑(w i)) b = pev q s
    exact ⟨_, (pabs_add p (psc (-1) q)).trans (add_le_add h (by simpa [pabs_sc])), by simp [ev, e, f, sub_eq_add_neg]⟩
  --> a b : PE;  ha : ∃ p, pabs 1 p ≤ a.size ∧ ∀ (s : ℝ), ev s (fun i => ↑(w i)) a = pev p s
  --> hb : ∃ p, pabs 1 p ≤ b.size ∧ ∀ (s : ℝ), ev s (fun i => ↑(w i)) b = pev p s
  --> ⊢ ∃ p, pabs 1 p ≤ (a.mul b).size ∧ ∀ (s : ℝ), ev s (fun i => ↑(w i)) (a.mul b) = pev p s
  | mul a b ha hb => obtain ⟨p, h, e⟩ := ha; obtain ⟨q, k, f⟩ := hb; exact ⟨_, (pabs_mul p q).trans (Nat.mul_le_mul h k), by simp [ev, e, f]⟩
  --> a : PE;  ha : ∃ p, pabs 1 p ≤ a.size ∧ ∀ (s : ℝ), ev s (fun i => ↑(w i)) a = pev p s
  --> ⊢ ∃ p, pabs 1 p ≤ a.neg.size ∧ ∀ (s : ℝ), ev s (fun i => ↑(w i)) a.neg = pev p s
  | neg a ha => obtain ⟨p, h, e⟩ := ha; /-> p : Poly;  h : pabs 1 p ≤ a.size;  e : ∀ (s : ℝ), ev s (fun i => ↑(w i)) a = pev p s -/ exact ⟨psc (-1) p, by simpa [pabs_sc, size], by simp [ev, e]⟩
  | pow a n ha =>
    --> a : PE;  n : ℕ;  ha : ∃ p, pabs 1 p ≤ a.size ∧ ∀ (s : ℝ), ev s (fun i => ↑(w i)) a = pev p s
    --> ⊢ ∃ p, pabs 1 p ≤ (a.pow n).size ∧ ∀ (s : ℝ), ev s (fun i => ↑(w i)) (a.pow n) = pev p s
    obtain ⟨p, h, e⟩ := ha
    --> p : Poly;  h : pabs 1 p ≤ a.size;  e : ∀ (s : ℝ), ev s (fun i => ↑(w i)) a = pev p s
    induction n with
    --> ⊢ ∃ p, pabs 1 p ≤ (a.pow 0).size ∧ ∀ (s : ℝ), ev s (fun i => ↑(w i)) (a.pow 0) = pev p s
    | zero => exact ⟨[1], le_rfl, by simp [ev, pev]⟩
    --> ih : ∃ p, pabs 1 p ≤ (a.pow n).size ∧ ∀ (s : ℝ), ev s (fun i => ↑(w i)) (a.pow n) = pev p s
    --> ⊢ ∃ p, pabs 1 p ≤ (a.pow (n + 1)).size ∧ ∀ (s : ℝ), ev s (fun i => ↑(w i)) (a.pow (n + 1)) = pev p s
    | succ n ih => obtain ⟨q, k, f⟩ := ih; /-> q : Poly;  k : pabs 1 q ≤ (a.pow n).size;  f : ∀ (s : ℝ), ev s (fun i => ↑(w i)) (a.pow n) = pev q s -/ exact ⟨_, (pabs_mul q p).trans (Nat.mul_le_mul k h), by simp [ev, ← e, ← f, pow_succ]⟩

lemma ev_cast (s : ℤ) (w : ℕ → ℤ) (e : PE) : ((e.ev s w : ℤ) : ℝ) = e.ev (s : ℝ) fun i => (w i : ℝ) := by induction e <;> simp_all [ev]

lemma root (B : ℕ) (p : Poly) (h : pabs 1 p < B) : ∃ z : ℤ, pev p B = z ∧ (z = 0 → ∀ s, pev p s = 0) := by
  induction p with
  --> h : pabs 1 [] < B  ⊢ ∃ z, pev [] ↑B = ↑z ∧ (z = 0 → ∀ (s : ℝ), pev [] s = 0)
  | nil => exact ⟨0, by simp [pev]⟩
  | cons a p ih =>
    --> a : ℤ;  p : List ℤ;  ih : pabs 1 p < B → ∃ z, pev p ↑B = ↑z ∧ (z = 0 → ∀ (s : ℝ), pev p s = 0)
    --> h : pabs 1 (a :: p) < B  ⊢ ∃ z, pev (a :: p) ↑B = ↑z ∧ (z = 0 → ∀ (s : ℝ), pev (a :: p) s = 0)
    rw [pabs] at h
    --> h : a.natAbs + 1 * pabs 1 p < B
    obtain ⟨z, e, k⟩ := ih (by omega)
    --> z : ℤ;  e : pev p ↑B = ↑z;  k : z = 0 → ∀ (s : ℝ), pev p s = 0
    refine ⟨a + B * z, by simp [pev, e], fun h0 s => ?_⟩
    --> h0 : a + ↑B * z = 0;  s : ℝ  ⊢ pev (a :: p) s = 0
    obtain rfl : a = 0 := Int.eq_zero_of_dvd_of_natAbs_lt_natAbs (d := B) ⟨-z, by linarith⟩ (by omega)
    --> ⊢ pev (0 :: p) s = 0
    simp [pev, k (by simpa [show B ≠ 0 by omega] using h0)]

lemma affine (s : ℝ) (e : PE) (h : e.deg ≤ 1) : ∃ (c : ℝ) (L : (ℕ → ℝ) →ₗ[ℝ] ℝ), (e.deg = 0 → L = 0) ∧ ∀ w, e.ev s w = c + L w := by
  induction e with
  | x | zero | one | num => exact ⟨_, 0, fun _ => rfl, fun _ => (add_zero _).symm⟩
  --> i : ℕ;  h : (v i).deg ≤ 1  ⊢ ∃ c L, ((v i).deg = 0 → L = 0) ∧ ∀ (w : ℕ → ℝ), ev s w (v i) = c + L w
  | v i => exact ⟨0, LinearMap.proj i, by simp [deg], by simp [ev]⟩
  | add a b ha hb =>
    --> a b : PE;  ha : a.deg ≤ 1 → ∃ c L, (a.deg = 0 → L = 0) ∧ ∀ (w : ℕ → ℝ), ev s w a = c + L w
    --> hb : b.deg ≤ 1 → ∃ c L, (b.deg = 0 → L = 0) ∧ ∀ (w : ℕ → ℝ), ev s w b = c + L w
    --> h : (a.add b).deg ≤ 1
    --> ⊢ ∃ c L, ((a.add b).deg = 0 → L = 0) ∧ ∀ (w : ℕ → ℝ), ev s w (a.add b) = c + L w
    obtain ⟨c, L, h1, e⟩ := ha (le_of_max_le_left h); obtain ⟨d, M, h2, f⟩ := hb (le_of_max_le_right h)
    --> c : ℝ;  L : (ℕ → ℝ) →ₗ[ℝ] ℝ;  h1 : a.deg = 0 → L = 0;  e : ∀ (w : ℕ → ℝ), ev s w a = c + L w;  d : ℝ
    --> M : (ℕ → ℝ) →ₗ[ℝ] ℝ;  h2 : b.deg = 0 → M = 0;  f : ∀ (w : ℕ → ℝ), ev s w b = d + M w
    exact ⟨c + d, L + M, by simp +contextual [deg, h1, h2], fun w => by simp [ev, e, f]; /-> w : ℕ → ℝ  ⊢ c + L w + (d + M w) = c + d + (L w + M w) -/ ring⟩
  | sub a b ha hb =>
    --> a b : PE;  ha : a.deg ≤ 1 → ∃ c L, (a.deg = 0 → L = 0) ∧ ∀ (w : ℕ → ℝ), ev s w a = c + L w
    --> hb : b.deg ≤ 1 → ∃ c L, (b.deg = 0 → L = 0) ∧ ∀ (w : ℕ → ℝ), ev s w b = c + L w
    --> h : (a.sub b).deg ≤ 1
    --> ⊢ ∃ c L, ((a.sub b).deg = 0 → L = 0) ∧ ∀ (w : ℕ → ℝ), ev s w (a.sub b) = c + L w
    obtain ⟨c, L, h1, e⟩ := ha (le_of_max_le_left h); obtain ⟨d, M, h2, f⟩ := hb (le_of_max_le_right h)
    --> c : ℝ;  L : (ℕ → ℝ) →ₗ[ℝ] ℝ;  h1 : a.deg = 0 → L = 0;  e : ∀ (w : ℕ → ℝ), ev s w a = c + L w;  d : ℝ
    --> M : (ℕ → ℝ) →ₗ[ℝ] ℝ;  h2 : b.deg = 0 → M = 0;  f : ∀ (w : ℕ → ℝ), ev s w b = d + M w
    exact ⟨c - d, L - M, by simp +contextual [deg, h1, h2], fun w => by simp [ev, e, f]; /-> w : ℕ → ℝ  ⊢ c + L w - (d + M w) = c - d + (L w - M w) -/ ring⟩
  | mul a b ha hb =>
    --> a b : PE;  ha : a.deg ≤ 1 → ∃ c L, (a.deg = 0 → L = 0) ∧ ∀ (w : ℕ → ℝ), ev s w a = c + L w
    --> hb : b.deg ≤ 1 → ∃ c L, (b.deg = 0 → L = 0) ∧ ∀ (w : ℕ → ℝ), ev s w b = c + L w
    --> h : (a.mul b).deg ≤ 1
    --> ⊢ ∃ c L, ((a.mul b).deg = 0 → L = 0) ∧ ∀ (w : ℕ → ℝ), ev s w (a.mul b) = c + L w
    rw [deg] at h
    --> h : a.deg + b.deg ≤ 1
    obtain ⟨c, L, h1, e⟩ := ha (by omega); obtain ⟨d, M, h2, f⟩ := hb (by omega)
    --> c : ℝ;  L : (ℕ → ℝ) →ₗ[ℝ] ℝ;  h1 : a.deg = 0 → L = 0;  e : ∀ (w : ℕ → ℝ), ev s w a = c + L w;  d : ℝ
    --> M : (ℕ → ℝ) →ₗ[ℝ] ℝ;  h2 : b.deg = 0 → M = 0;  f : ∀ (w : ℕ → ℝ), ev s w b = d + M w
    refine ⟨c * d, d • L + c • M, by simp +contextual [deg, h1, h2], fun w => ?_⟩
    --> w : ℕ → ℝ  ⊢ ev s w (a.mul b) = c * d + (d • L + c • M) w
    rcases (by omega : a.deg = 0 ∨ b.deg = 0).imp h1 h2 with rfl | rfl <;> simp [ev, e, f] <;> ring
  --> a : PE;  ha : a.deg ≤ 1 → ∃ c L, (a.deg = 0 → L = 0) ∧ ∀ (w : ℕ → ℝ), ev s w a = c + L w
  --> h : a.neg.deg ≤ 1  ⊢ ∃ c L, (a.neg.deg = 0 → L = 0) ∧ ∀ (w : ℕ → ℝ), ev s w a.neg = c + L w
  | neg a ha => obtain ⟨c, L, h1, e⟩ := ha h; /-> c : ℝ;  L : (ℕ → ℝ) →ₗ[ℝ] ℝ;  h1 : a.deg = 0 → L = 0;  e : ∀ (w : ℕ → ℝ), ev s w a = c + L w -/ exact ⟨-c, -L, by simpa [deg], fun w => by simp [ev, e]; /-> w : ℕ → ℝ  ⊢ -L w + -c = -c + -L w -/ ring⟩
  | pow a n ha =>
    --> a : PE;  n : ℕ;  ha : a.deg ≤ 1 → ∃ c L, (a.deg = 0 → L = 0) ∧ ∀ (w : ℕ → ℝ), ev s w a = c + L w
    --> h : (a.pow n).deg ≤ 1
    --> ⊢ ∃ c L, ((a.pow n).deg = 0 → L = 0) ∧ ∀ (w : ℕ → ℝ), ev s w (a.pow n) = c + L w
    rw [deg] at h
    --> h : 2 * a.deg ≤ 1
    obtain ⟨c, L, h1, e⟩ := ha (by omega); exact ⟨c ^ n, 0, fun _ => rfl, by simp [ev, e, h1 (by omega)]⟩

def check (e : PE) (n : ℕ) : Bool :=
  Nat.ble e.deg 1 && (List.range (n + 1)).all fun j => e.ev ((e.size + 1 : ℕ) : ℤ) (fun i => if i = j ∧ j < n then 1 else 0) == 0

theorem sound (a b : PE) (s : ℝ) (l : List ℝ) (n : ℕ) (hn : l.length = n) (h : (sub a b).check n = true) : a.ev s (l.getD · 0) = b.ev s (l.getD · 0) := by
  refine sub_eq_zero.1 (show (sub a b).ev s (l.getD · 0) = 0 from ?_); generalize sub a b = e at h
  --> e : PE;  h : e.check n = true  ⊢ ev s (fun x => l.getD x 0) e = 0
  simp only [check, Bool.and_eq_true, Nat.ble_eq, List.all_eq_true, List.mem_range, beq_iff_eq] at h
  --> h : e.deg ≤ 1 ∧ ∀ x < n + 1, ev (↑(e.size + 1)) (fun i => if i = x ∧ x < n then 1 else 0) e = 0
  obtain ⟨c, L, -, eL⟩ := affine s e h.1
  --> c : ℝ;  L : (ℕ → ℝ) →ₗ[ℝ] ℝ;  eL : ∀ (w : ℕ → ℝ), ev s w e = c + L w
  have z : ∀ j < n + 1, c + L (fun i => if i = j ∧ j < n then 1 else 0) = 0 := fun j hj => by
    --> j : ℕ;  hj : j < n + 1  ⊢ (c + L fun i => if i = j ∧ j < n then 1 else 0) = 0
    obtain ⟨p, h1, h2⟩ := poly (fun i => if i = j ∧ j < n then 1 else 0) (fun i => by split_ifs <;> simp) e
    --> p : Poly;  h1 : pabs 1 p ≤ e.size
    --> h2 : ∀ (s : ℝ), ev s (fun i => ↑(if i = j ∧ j < n then 1 else 0)) e = pev p s
    obtain ⟨z, h3, h4⟩ := root (e.size + 1) p (by omega)
    --> z : ℤ;  h3 : pev p ↑(e.size + 1) = ↑z;  h4 : z = 0 → ∀ (s : ℝ), pev p s = 0
    rw [← h2, ← Int.cast_natCast, ← ev_cast, h.2 j hj, Int.cast_inj] at h3
    --> h3 : 0 = z
    simpa [← h2, eL] using h4 h3.symm s
  obtain rfl : c = 0 := by simpa [← Pi.zero_def] using z n (by omega)
  rw [eL, show (l.getD · 0) = ∑ j ∈ Finset.range n, l.getD j 0 • fun i => if i = j ∧ j < n then (1 : ℝ) else 0 by
    ext i; by_cases hi : i < n <;> simp [ite_and, hi, hn], map_sum, zero_add]
  --> ⊢ ∑ x ∈ Finset.range n, L (l.getD x 0 • fun i => if i = x ∧ x < n then 1 else 0) = 0
  exact Finset.sum_eq_zero fun j hj => by rw [map_smul, ← zero_add (L _), z j (by simp at hj; omega), smul_zero]

open Lean in
partial def reify (xs : Array Expr) (e : Expr) : MetaM Expr := do
  if let some i := xs.idxOf? e then return if i = 0 then mkConst ``x else mkApp (mkConst ``v) (mkRawNatLit (i - 1))
  let two := fun n a b => return mkApp2 (mkConst n) (← reify xs a) (← reify xs b)
  match_expr e with
  | HAdd.hAdd _ _ _ _ a b => two ``add a b
  | HSub.hSub _ _ _ _ a b => two ``sub a b
  | HMul.hMul _ _ _ _ a b => two ``mul a b
  | Neg.neg _ _ a => return mkApp (mkConst ``neg) (← reify xs a)
  | HPow.hPow _ _ _ _ a n => return mkApp2 (mkConst ``pow) (← reify xs a) n
  | OfNat.ofNat _ n _ => return if n == mkRawNatLit 0 then mkConst ``zero else if n == mkRawNatLit 1 then mkConst ``one else mkApp (mkConst ``num) n
  | _ => throwError "not a polynomial: {e}"

open Lean Meta Elab Tactic in
/-- Proves an identity that is polynomial in the first term and affine in the others. -/
elab "kronecker" "[" ts:term,* "]" : tactic => withMainContext do
  let xs ← ts.getElems.mapM (elabTerm · none)
  let some (_, a, b) := (← getMainTarget).consumeMData.eq? | failure
  let n := mkRawNatLit (xs.size - 1)
  (← getMainGoal).assign (mkAppN (mkConst ``sound) #[← reify xs a, ← reify xs b, xs[0]!, ← mkListLit (mkConst ``Real) xs.toList.tail, n, ← mkEqRefl n, ← mkEqRefl (mkConst ``true)])

end PE
end Hy
end

section
def Hy.aZ : ℕ := 2 -- INSTANCE
def Hy.gZ : ℕ := 2 -- INSTANCE

namespace Hy
open Real Set
set_option maxHeartbeats 4000000 in
set_option maxRecDepth 10000 in
theorem par_sol : ParSol aZ gZ := by
  intro σ τ s hs hd
  --> σ τ : ℤ;  s : ℝ;  hs : s ∈ UU ↑↑aZ ↑↑gZ;  hd : ∀ i < 6, 0 < (parProb (↑aZ) (↑gZ) σ τ).d i (s ^ 2)
  --> ⊢ ∀ i < 6, HasDerivAt (fun x => Yv (↑↑aZ) (↑↑gZ) x i) (2 * s * (parProb (↑aZ) (↑gZ) σ τ).rhs (fun j x => Yv (↑↑aZ) (↑↑gZ) s j) i (s ^ 2)) s
  obtain ⟨D0, D1, D2, D3⟩ := par_dens aZ gZ σ τ s
  --> D0 : (parProb (↑aZ) (↑gZ) σ τ).d 0 (s ^ 2) = ↑σ * (2 * disc (↑↑aZ) (↑↑gZ) s * yN (↑↑aZ) (↑↑gZ) s)
  --> D1 : (parProb (↑aZ) (↑gZ) σ τ).d 1 (s ^ 2) = ↑σ * (2 * disc (↑↑aZ) (↑↑gZ) s * yN (↑↑aZ) (↑↑gZ) s * kk (↑↑aZ - s) (↑↑aZ + s))
  --> D2 : (parProb (↑aZ) (↑gZ) σ τ).d 2 (s ^ 2) = 2 * s ^ 2 * kk (↑↑aZ - s) (↑↑aZ + s)
  --> D3 : (parProb (↑aZ) (↑gZ) σ τ).d 3 (s ^ 2) = ↑τ * (2 * kk (↑↑aZ - s) (↑↑aZ + s) - ↑↑gZ ^ 2) * kk (↑↑aZ - s) (↑↑aZ + s)
  have n0 := (hd 0 (by norm_num)).ne'; have n3 := (hd 3 (by norm_num)).ne'
  --> n0 : (parProb (↑aZ) (↑gZ) σ τ).d 0 (s ^ 2) ≠ 0;  n3 : (parProb (↑aZ) (↑gZ) σ τ).d 3 (s ^ 2) ≠ 0
  simp only [D0, D3, mul_ne_zero_iff] at n0 n3
  --> n0 : ↑σ ≠ 0 ∧ (2 ≠ 0 ∧ disc (↑↑aZ) (↑↑gZ) s ≠ 0) ∧ yN (↑↑aZ) (↑↑gZ) s ≠ 0
  --> n3 : (↑τ ≠ 0 ∧ 2 * kk (↑↑aZ - s) (↑↑aZ + s) - ↑↑gZ ^ 2 ≠ 0) ∧ kk (↑↑aZ - s) (↑↑aZ + s) ≠ 0
  obtain ⟨nσ, ⟨-, nd⟩, ny⟩ := n0; obtain ⟨⟨nτ, nk⟩, -⟩ := n3
  --> nσ : ↑σ ≠ 0;  ny : yN (↑↑aZ) (↑↑gZ) s ≠ 0;  nd : disc (↑↑aZ) (↑↑gZ) s ≠ 0;  nτ : ↑τ ≠ 0
  --> nk : 2 * kk (↑↑aZ - s) (↑↑aZ + s) - ↑↑gZ ^ 2 ≠ 0
  simp only [Nat.forall_lt_succ_right, Nat.not_lt_zero, false_imp_iff, implies_true, true_and, Prob.rhs, D0, D1, D2, D3]
  clear hd D0 D1 D2 D3
  have ha : ((aZ : ℤ) : ℝ) = (aZ : ℕ) := Int.cast_natCast _
  have hg : ((gZ : ℤ) : ℝ) = (gZ : ℕ) := Int.cast_natCast _
  generalize (aZ : ℤ) = a at *; generalize (gZ : ℤ) = g at *
  --> a : ℤ;  ha : ↑a = ↑aZ;  g : ℤ;  hg : ↑g = ↑gZ;  hs : s ∈ UU ↑a ↑g;  ny : yN (↑a) (↑g) s ≠ 0
  --> nd : disc (↑a) (↑g) s ≠ 0;  nk : 2 * kk (↑a - s) (↑a + s) - ↑g ^ 2 ≠ 0  ⊢ (long)
  rw [aZ] at ha; rw [gZ] at hg; push_cast at ha hg
  --> ha : ↑a = 2;  hg : ↑g = 2  ⊢ (long)
  obtain ⟨s0, h⟩ := UU.reg hs
  --> s0 : 0 < s;  h : Reg (↑a - s) (↑a + s) ↑g  ⊢ (long)
  have k0 := h.k0; have g0 := h.g0; have b0 := h.b0; have p0 := h.p0
  --> k0 : 0 < kk (↑a - s) (↑a + s);  g0 : 0 < ↑g;  b0 : 0 < ↑a - s;  p0 : 0 < ↑a + s  ⊢ (long)
  have a0 : (0 : ℝ) < a := by linarith
  have γ0 : 0 < gam (a - s) (a + s) g := by unfold gam; /-> ⊢ 0 < 2 * (↑a + s + (↑a - s)) * ↑g -/ positivity
  obtain ⟨e0, l0, l1, -⟩ := h.pos
  --> e0 : 0 < e1 (↑a - s) (↑a + s) ↑g;  l0 : 0 < L0 (↑a - s) (↑a + s) ↑g;  l1 : 0 < L1 (↑a - s) (↑a + s) ↑g
  --> ⊢ (long)
  obtain ⟨α0, z0, eα, ez⟩ := h.alpha
  --> α0 : 0 < alu (↑a - s) (↑a + s) ↑g;  z0 : 0 < zz (↑a - s) (↑a + s) ↑g
  --> eα : 2 * cc (↑a - s) (↑a + s) ↑g - AA (mm (↑a - s) (↑a + s)) (nn (↑a - s) (↑a + s) ↑g) (gg (↑a - s) (↑a + s) ↑g) = alu (↑a - s) (↑a + s) ↑g / kk (↑a - s) (↑a + s) ^ 2
  --> ez : cc (↑a - s) (↑a + s) ↑g ^ 2 - (mm (↑a - s) (↑a + s) * nn (↑a - s) (↑a + s) ↑g) ^ 2 = alu (↑a - s) (↑a + s) ↑g / kk (↑a - s) (↑a + s) ^ 2 * (zz (↑a - s) (↑a + s) ↑g ^ 2 - 1)
  --> ⊢ (long)
  obtain ⟨d1, d2, d3, d4, d5, d6, d7⟩ := par_atoms a g s
  --> d1 : HasDerivAt (fun s => kk (↑a - s) (↑a + s)) (2 * s) s
  --> d2 : HasDerivAt (fun s => m0 (↑a - s) (↑a + s)) (2 * ↑a) s
  --> d3 : HasDerivAt (fun s => gam (↑a - s) (↑a + s) ↑g) 0 s
  --> d4 : HasDerivAt (fun s => e1 (↑a - s) (↑a + s) ↑g) (↑g + 2 * (↑a - s)) s
  --> d5 : HasDerivAt (fun s => Q0 (↑a - s) (↑a + s) ↑g) (dQN (↑a) (↑g) s) s
  --> d6 : HasDerivAt (fun s => L0 (↑a - s) (↑a + s) ↑g) (dLN (↑a) (↑g) s) s
  --> d7 : HasDerivAt (fun s => wN (↑a) (↑g) s) (dWN (↑a) (↑g) s) s  ⊢ (long)
  have dM : HasDerivAt (fun s => mm (a - s) (a + s)) (2 * a * (a - s) * (a + s) / kk (a - s) (a + s) ^ 2) s := by
    unfold mm; diff; congr 1; unfold kk m0; /-> ⊢ 2 * ↑a * (((↑a + s) ^ 2 + (↑a - s) ^ 2) / 2) - ((↑a + s) ^ 2 - (↑a - s) ^ 2) / 2 * (2 * s) = 2 * ↑a * (↑a - s) * (↑a + s) -/ ring
  have dN : HasDerivAt (fun s => nn (a - s) (a + s) g) (-2 * s * g ^ 2 / kk (a - s) (a + s) ^ 2) s := by unfold nn; diff; /-> ⊢ (-(2 * s) * kk (↑a - s) (↑a + s) - (↑g ^ 2 - kk (↑a - s) (↑a + s)) * (2 * s)) / kk (↑a - s) (↑a + s) ^ 2 = -2 * s * ↑g ^ 2 / kk (↑a - s) (↑a + s) ^ 2 -/ ring
  have dΓ : HasDerivAt (fun s => gg (a - s) (a + s) g) (-8 * s * a * g / kk (a - s) (a + s) ^ 2) s := by unfold gg; diff; unfold gam; /-> ⊢ -(2 * (↑a + s + (↑a - s)) * ↑g * (2 * s)) / kk (↑a - s) (↑a + s) ^ 2 = -8 * s * ↑a * ↑g / kk (↑a - s) (↑a + s) ^ 2 -/ ring
  have dT0 := (theta_deriv h.nm.m2).comp s dM
  --> dT0 : HasDerivAt (Θ ∘ fun s => mm (↑a - s) (↑a + s)) (-Ξ (mm (↑a - s) (↑a + s)) * (2 * ↑a * (↑a - s) * (↑a + s) / kk (↑a - s) (↑a + s) ^ 2)) s
  --> ⊢ (long)
  have dT1 := (theta_deriv h.nm.n1).comp s dN
  --> dT1 : HasDerivAt (Θ ∘ fun s => nn (↑a - s) (↑a + s) ↑g) (-Ξ (nn (↑a - s) (↑a + s) ↑g) * (-2 * s * ↑g ^ 2 / kk (↑a - s) (↑a + s) ^ 2)) s
  --> ⊢ (long)
  simp only [Function.comp_def] at dT0 dT1
  --> dT0 : HasDerivAt (fun x => Θ (mm (↑a - x) (↑a + x))) … s
  --> dT1 : HasDerivAt (fun x => Θ (nn (↑a - x) (↑a + x) ↑g)) … s  ⊢ (long)
  have x0 : Ξ (mm (a - s) (a + s)) = (1 - mm (a - s) (a + s) * Θ (mm (a - s) (a + s))) * (kk (a - s) (a + s) / ((a - s) * (a + s))) ^ 2 := by
    rw [← theta_rel h.nm.m2]; generalize Ξ _ = X; unfold mm; field_simp; unfold kk m0; /-> X : ℝ  ⊢ X * (↑a - s) ^ 2 * (↑a + s) ^ 2 = X * ((((↑a + s) ^ 2 + (↑a - s) ^ 2) / 2) ^ 2 - (((↑a + s) ^ 2 - (↑a - s) ^ 2) / 2) ^ 2) -/ ring
  obtain ⟨T, eT⟩ : ∃ T, 2 * kk (a - s) (a + s) - g ^ 2 = T := ⟨_, rfl⟩
  rw [eT] at nk ⊢
  --> nk : T ≠ 0  ⊢ (long)
  have x1 : Ξ (nn (a - s) (a + s) g) = (1 - nn (a - s) (a + s) g * Θ (nn (a - s) (a + s) g)) * (kk (a - s) (a + s) ^ 2 / (g ^ 2 * T)) := by
    rw [← theta_rel h.nm.n1]; generalize Ξ _ = X; unfold nn; field_simp; rw [← eT]; /-> X : ℝ  ⊢ X * ↑g ^ 2 * (2 * kk (↑a - s) (↑a + s) - ↑g ^ 2) = X * (kk (↑a - s) (↑a + s) ^ 2 - (↑g ^ 2 - kk (↑a - s) (↑a + s)) ^ 2) -/ ring
  have eY : 1 + AA (mm (a - s) (a + s)) (nn (a - s) (a + s) g) (gg (a - s) (a + s) g) + (mm (a - s) (a + s) * nn (a - s) (a + s) g) ^ 2 =
      g ^ 2 * yN a g s / kk (a - s) (a + s) ^ 4 := by
    unfold AA mm nn gg; field_simp; unfold kk m0 gam yN; ring
  have v1 : kk (a - s) (a + s) = kk (a - s) (a + s) := rfl
  conv_lhs at v1 => simp only [kk, kk, m0, gam, ha, hg]; try ring_nf
  --> v1 : 4 + s ^ 2 = kk (↑a - s) (↑a + s)  ⊢ (long)
  have v2 : m0 (a - s) (a + s) = m0 (a - s) (a + s) := rfl
  conv_lhs at v2 => simp only [m0, kk, m0, gam, ha, hg]; try ring_nf
  --> v2 : s * 4 = m0 (↑a - s) (↑a + s)  ⊢ (long)
  have v3 : gam (a - s) (a + s) g = gam (a - s) (a + s) g := rfl
  conv_lhs at v3 => simp only [gam, kk, m0, gam, ha, hg]; try ring_nf
  --> v3 : 16 = gam (↑a - s) (↑a + s) ↑g  ⊢ (long)
  have v4 : nu (a - s) (a + s) g = nu (a - s) (a + s) g := rfl
  conv_lhs at v4 => simp only [nu, kk, m0, gam, ha, hg]; try ring_nf
  --> v4 : 16 + s * 4 - s ^ 2 = nu (↑a - s) (↑a + s) ↑g  ⊢ (long)
  have v5 : e1 (a - s) (a + s) g = e1 (a - s) (a + s) g := rfl
  conv_lhs at v5 => simp only [e1, kk, m0, gam, ha, hg]; try ring_nf
  --> v5 : s * 6 - s ^ 2 = e1 (↑a - s) (↑a + s) ↑g  ⊢ (long)
  have v6 : Q0 (a - s) (a + s) g = Q0 (a - s) (a + s) g := rfl
  conv_lhs at v6 => simp only [Q0, kk, m0, gam, ha, hg]; try ring_nf
  --> v6 : -512 + s * 256 - s ^ 2 * 112 + s ^ 3 * 72 - s ^ 4 * 4 - s ^ 5 * 2 = Q0 (↑a - s) (↑a + s) ↑g
  --> ⊢ (long)
  have v7 : L0 (a - s) (a + s) g = L0 (a - s) (a + s) g := rfl
  conv_lhs at v7 => simp only [L0, kk, m0, gam, ha, hg]; try ring_nf
  --> v7 : 2048 - s * 768 + s ^ 2 * 960 - s ^ 3 * 368 + s ^ 4 * 72 - s ^ 5 * 20 + s ^ 6 * 2 = L0 (↑a - s) (↑a + s) ↑g
  --> ⊢ (long)
  have v8 : L1 (a - s) (a + s) g = L1 (a - s) (a + s) g := rfl
  conv_lhs at v8 => simp only [L1, kk, m0, gam, ha, hg]; try ring_nf
  --> v8 : s * 192 - s ^ 2 * 80 - s ^ 3 * 4 + s ^ 4 * 8 - s ^ 5 = L1 (↑a - s) (↑a + s) ↑g  ⊢ (long)
  have v9 : rtN a g s = rtN a g s := rfl
  conv_lhs at v9 => simp only [rtN, kk, m0, gam, ha, hg]; try ring_nf
  --> v9 : s ^ 2 * 3072 - s ^ 4 * 64 + s ^ 6 * 4 = rtN (↑a) (↑g) s  ⊢ (long)
  have v10 : r0N a g s = r0N a g s := rfl
  conv_lhs at v10 => simp only [r0N, kk, m0, gam, ha, hg]; try ring_nf
  --> v10 : -(s * 147456) + s ^ 3 * 11264 + s ^ 5 * 64 + s ^ 7 * 24 = r0N (↑a) (↑g) s  ⊢ (long)
  have v11 : s0N a g s = s0N a g s := rfl
  conv_lhs at v11 => simp only [s0N, kk, m0, gam, ha, hg]; try ring_nf
  --> v11 : -16384 + s ^ 2 * 1024 - s ^ 4 * 192 = s0N (↑a) (↑g) s  ⊢ (long)
  have v12 : s1N a g s = s1N a g s := rfl
  conv_lhs at v12 => simp only [s1N, kk, m0, gam, ha, hg]; try ring_nf
  --> v12 : s * 8192 - s ^ 5 * 32 = s1N (↑a) (↑g) s  ⊢ (long)
  have v13 : k3N a g s = k3N a g s := rfl
  conv_lhs at v13 => simp only [k3N, kk, m0, gam, ha, hg]; try ring_nf
  --> v13 : 12582912 - s * 5767168 + s ^ 2 * 786432 - s ^ 3 * 589824 - s ^ 4 * 163840 + s ^ 5 * 141312 - s ^ 6 * 31744 + s ^ 7 * 8192 - s ^ 8 * 576 - s ^ 9 * 8 + s ^ 10 * 8 - s ^ 11 * 2 = k3N (↑a) (↑g) s
  --> ⊢ (long)
  have v14 : dLN a g s = dLN a g s := rfl
  conv_lhs at v14 => simp only [dLN, kk, m0, gam, ha, hg]; try ring_nf
  --> v14 : -768 + s * 1920 - s ^ 2 * 1104 + s ^ 3 * 288 - s ^ 4 * 100 + s ^ 5 * 12 = dLN (↑a) (↑g) s
  --> ⊢ (long)
  have v15 : dWN a g s = dWN a g s := rfl
  conv_lhs at v15 => simp only [dWN, kk, m0, gam, ha, hg]; try ring_nf
  --> v15 : 10240 - s * 11264 + s ^ 2 * 6912 - s ^ 3 * 512 - s ^ 4 * 960 = dWN (↑a) (↑g) s  ⊢ (long)
  have v16 : wN a g s = wN a g s := rfl
  conv_lhs at v16 => simp only [wN, kk, m0, gam, ha, hg]; try ring_nf
  --> v16 : -8192 + s * 10240 - s ^ 2 * 5632 + s ^ 3 * 2304 - s ^ 4 * 128 - s ^ 5 * 192 = wN (↑a) (↑g) s
  --> ⊢ (long)
  have v17 : yN a g s = yN a g s := rfl
  conv_lhs at v17 => simp only [yN, kk, m0, gam, ha, hg]; try ring_nf
  --> v17 : 1088 + s ^ 2 * 512 + s ^ 4 * 52 + s ^ 6 * 2 = yN (↑a) (↑g) s  ⊢ (long)
  have v18 : disc a g s = disc a g s := rfl
  conv_lhs at v18 => simp only [disc, kk, m0, gam, ha, hg]; try ring_nf
  --> v18 : 65536 - s ^ 2 * 8192 - s ^ 4 * 256 - s ^ 6 * 32 + s ^ 8 = disc (↑a) (↑g) s  ⊢ (long)
  obtain ⟨dF, dG⟩ := flow (sm_phi (U := UU a g) isOpen_Ioo (b := fun s => a - s) (p := fun s => a + s) (g := fun _ => g) (by fun_prop) (by fun_prop) (by fun_prop)
    fun s hs => (UU.reg hs).2) hs (M := fun s => mm (a - s) (a + s)) (N := fun s => nn (a - s) (a + s) g) (Γ := fun s => gg (a - s) (a + s) g)
    (C := fun s => cc (a - s) (a + s) g) (f := fun s => phn (a - s) (a + s) g) (r0 := r0N a g s / (kk (a - s) (a + s) * disc a g s))
    (σ0 := s0N a g s / disc a g s) (σ1 := s1N a g s / disc a g s) (rt := rtN a g s / disc a g s)
    (κ := kk (a - s) (a + s) * k3N a g s / (disc a g s * L0 (a - s) (a + s) g)) rfl (fun s hs u hu => (UU.reg hs).2.phi_eq hu) rfl rfl rfl rfl h.nm (by positivity) z0 eα ez
    (by simp only [mm, nn, gg]; field_simp; simp only [rtN, s0N, s1N, kk, m0, gam]; ring)
    (dM.congr_deriv (by simp only [mm, nn, gg]; field_simp; simp only [← v1, ← v2, ← v3, ← v4, ← v5, ← v6, ← v7, ← v8, ← v9, ← v10, ← v11, ← v12, ← v13, ← v14, ← v15, ← v16, ← v17, ← v18]; (try simp only [ha, hg, dQN]); /-> ⊢ 2 * 2 * (2 - s) * (2 + s) * (65536 - s ^ 2 * 8192 - s ^ 4 * 256 - s ^ 6 * 32 + s ^ 8) = (4 + s ^ 2) * (s ^ 2 * 3072 - s ^ 4 * 64 + s ^ 6 * 4) * (2 ^ 2 - (4 + s ^ 2)) + (-(s * 147456) + s ^ 3 * 11264 + s ^ 5 * 64 + s ^ 7 * 24) * (s * 4) - (4 + s ^ 2) * 16 * (-16384 + s ^ 2 * 1024 - s ^ 4 * 192) -/ kronecker [s]))
    (dN.congr_deriv (by simp only [mm, nn, gg]; field_simp; simp only [← v1, ← v2, ← v3, ← v4, ← v5, ← v6, ← v7, ← v8, ← v9, ← v10, ← v11, ← v12, ← v13, ← v14, ← v15, ← v16, ← v17, ← v18]; (try simp only [ha, hg, dQN]); /-> ⊢ -(2 * s * 2 ^ 2 * (65536 - s ^ 2 * 8192 - s ^ 4 * 256 - s ^ 6 * 32 + s ^ 8)) = (4 + s ^ 2) * (s ^ 2 * 3072 - s ^ 4 * 64 + s ^ 6 * 4) * (s * 4) + (-(s * 147456) + s ^ 3 * 11264 + s ^ 5 * 64 + s ^ 7 * 24) * (2 ^ 2 - (4 + s ^ 2)) - (4 + s ^ 2) * 16 * (s * 8192 - s ^ 5 * 32) -/ kronecker [s]))
    (dΓ.congr_deriv (by simp only [mm, nn, gg]; field_simp; simp only [← v1, ← v2, ← v3, ← v4, ← v5, ← v6, ← v7, ← v8, ← v9, ← v10, ← v11, ← v12, ← v13, ← v14, ← v15, ← v16, ← v17, ← v18]; (try simp only [ha, hg, dQN]); /-> ⊢ -(8 * s * 2 * 2 * (65536 - s ^ 2 * 8192 - s ^ 4 * 256 - s ^ 6 * 32 + s ^ 8)) = (-(s * 147456) + s ^ 3 * 11264 + s ^ 5 * 64 + s ^ 7 * 24) * 16 - (4 + s ^ 2) * (s * 4) * (-16384 + s ^ 2 * 1024 - s ^ 4 * 192) - (4 + s ^ 2) * (2 ^ 2 - (4 + s ^ 2)) * (s * 8192 - s ^ 5 * 32) -/ kronecker [s]))
    (by simp only [cc, nu]; diff; simp only [mm, nn, alu, zz]; field_simp; simp only [← v1, ← v2, ← v3, ← v4, ← v5, ← v6, ← v7, ← v8, ← v9, ← v10, ← v11, ← v12, ← v13, ← v14, ← v15, ← v16, ← v17, ← v18]; (try simp only [ha, hg, dQN]); kronecker [s])
  rw [eY] at dG
  clear eα ez eY
  refine ⟨⟨⟨⟨⟨?_, ?_⟩, ?_⟩, ?_⟩, ?_⟩, ?_⟩ <;> simp only [parProb, List.getD_cons_zero, List.getD_cons_succ, fev, pev_sc, Yv, AA, ww, Nat.reduceAdd, pev.eq_1, zero_mul, zero_add, add_zero, zero_div, mul_zero] <;> diff
  all_goals
    clear dF dG dT0 dT1 dM dN dΓ d1 d2 d3 d4 d5 d6 d7
    try simp only [x0, x1]
    clear x0 x1
    generalize Θ (mm (a - s) (a + s)) = T0; generalize Θ (nn (a - s) (a + s) g) = T1
    generalize av (th (phn (a - s) (a + s) g)) = G; generalize av (phn (a - s) (a + s) g) = F
    try simp only [ww, cc, zz, AA, mm, nn, gg]
    generalize hp : (fun p => pev p (s ^ 2)) = ev
    simp only [show ∀ p, pev p (s ^ 2) = ev p from congrFun hp]
    field_simp
    simp only [← hp, ← eT, pev, ← v1, ← v2, ← v3, ← v4, ← v5, ← v6, ← v7, ← v8, ← v9, ← v10, ← v11, ← v12, ← v13, ← v14, ← v15, ← v16, ← v17, ← v18]
    push_cast
    try simp only [ha, hg]
    kronecker [s, F, G, T0, T1, π]

end Hy
end

section

/-! ## From checked Taylor runs to bounds on the energy -/
namespace Hy
open Real Set MeasureTheory Filter Topology

abbrev Bl := ℤ × ℕ
def Mem (P : ℕ) (x : ℝ) (b : Bl) : Prop := |2 ^ P * x - b.1| ≤ b.2
def bone (P : ℕ) : Bl := ((1 <<< P : ℕ), 0)
def bsc (q : ℚ) (b : Bl) : Bl := (q.num * b.1 / q.den, q.num.natAbs * b.2 / q.den + 2)
def badd (a : Bl) (q : ℚ) (b : Bl) : Bl := (a.1 + (bsc q b).1, a.2 + (bsc q b).2)
variable {P : ℕ} {x y : ℝ} {a b : Bl}

lemma mem_one : Mem P 1 (bone P) := by simp [Mem, bone, Nat.one_shiftLeft]
lemma Mem.eq (h : Mem P x b) (e : x = y) : Mem P y b := e ▸ h
lemma Mem.sc (h : Mem P x b) (q : ℚ) : Mem P (q * x) (bsc q b) := by
  have d0 := q.den_pos
  --> d0 : 0 < q.den
  have a1 := Int.ediv_mul_le (q.num * b.1) (b := q.den) (by positivity)
  --> a1 : q.num * b.1 / ↑q.den * ↑q.den ≤ q.num * b.1
  have a2 := Int.lt_ediv_add_one_mul_self (q.num * b.1) (b := q.den) (by positivity)
  --> a2 : q.num * b.1 < (q.num * b.1 / ↑q.den + 1) * ↑q.den
  have a3 := Nat.lt_mul_div_succ (q.num.natAbs * b.2) d0
  --> a3 : q.num.natAbs * b.2 < q.den * (q.num.natAbs * b.2 / q.den + 1)
  have a4 := mul_le_mul_of_nonneg_left h (abs_nonneg (q.num : ℝ))
  --> a4 : |↑q.num| * |2 ^ P * x - ↑b.1| ≤ |↑q.num| * ↑b.2
  rw [← abs_mul, abs_le] at a4
  --> a4 : -(|↑q.num| * ↑b.2) ≤ ↑q.num * (2 ^ P * x - ↑b.1) ∧ ↑q.num * (2 ^ P * x - ↑b.1) ≤ |↑q.num| * ↑b.2
  simp only [Mem, bsc]
  --> ⊢ |2 ^ P * (↑q * x) - ↑(q.num * b.1 / ↑q.den)| ≤ ↑(q.num.natAbs * b.2 / q.den + 2)
  generalize q.num * b.1 / q.den = m at *; generalize q.num.natAbs * b.2 / q.den = r at *
  --> m : ℤ;  a1 : m * ↑q.den ≤ q.num * b.1;  a2 : q.num * b.1 < (m + 1) * ↑q.den;  r : ℕ
  --> a3 : q.num.natAbs * b.2 < q.den * (r + 1)  ⊢ |2 ^ P * (↑q * x) - ↑m| ≤ ↑(r + 2)
  zify at a3; rify at a1 a2 a3
  --> a1 : ↑m * ↑q.den ≤ ↑q.num * ↑b.1;  a2 : ↑q.num * ↑b.1 < (↑m + 1) * ↑q.den
  --> a3 : |↑q.num| * ↑b.2 < ↑q.den * (↑r + 1)
  rw [Rat.cast_def, abs_le]; push_cast; /-> ⊢ -(↑r + 2) ≤ 2 ^ P * (↑q.num / ↑q.den * x) - ↑m ∧ 2 ^ P * (↑q.num / ↑q.den * x) - ↑m ≤ ↑r + 2 -/ constructor <;> field_simp <;> linarith
lemma Mem.add (h : Mem P x a) (q : ℚ) (h' : Mem P y b) : Mem P (x + q * y) (badd a q b) := by
  have := h'.sc q
  --> this : Mem P (↑q * y) (bsc q b)
  simp only [Mem, badd, abs_le] at *; push_cast; /-> h : -↑a.2 ≤ 2 ^ P * x - ↑a.1 ∧ 2 ^ P * x - ↑a.1 ≤ ↑a.2;  h' : -↑b.2 ≤ 2 ^ P * y - ↑b.1 ∧ 2 ^ P * y - ↑b.1 ≤ ↑b.2;  this : -↑(bsc q b).2 ≤ 2 ^ P * (↑q * y) - ↑(bsc q b).1 ∧ 2 ^ P * (↑q * y) - ↑(bsc q b).1 ≤ ↑(bsc q b).2  ⊢ -(↑a.2 + ↑(bsc q b).2) ≤ 2 ^ P * (x + ↑q * y) - (↑a.1 + ↑(bsc q b).1) ∧ 2 ^ P * (x + ↑q * y) - (↑a.1 + ↑(bsc q b).1) ≤ ↑a.2 + ↑(bsc q b).2 -/ constructor <;> linarith
lemma Mem.pos (h : Mem P x b) (c : b.2 < b.1) : 0 < x := by
  rify at c; /-> c : ↑b.2 < ↑b.1 -/ exact pos_of_mul_pos_right (a := 2 ^ P) (by linarith [(abs_le.1 h).1]) (by positivity)
lemma Mem.neg (h : Mem P x b) (c : b.1 + b.2 < 0) : x < 0 := by
  rify at c; /-> c : ↑b.1 + ↑b.2 < 0 -/ exact neg_of_mul_neg_right (a := 2 ^ P) (by linarith [(abs_le.1 h).2]) (by positivity)

def Nd.has (A : Nd) (i : ℕ) (b : Bl) : Prop := (b.1 - A.y.getD i 0).natAbs + b.2 ≤ A.r
instance (A : Nd) (i b) : Decidable (A.has i b) := by unfold Nd.has; /-> ⊢ Decidable ((b.1 - A.y.getD i 0).natAbs + b.2 ≤ A.r) -/ infer_instance
lemma Mem.has {A : Nd} {i} (h : Mem P x b) (c : A.has i b) : |2 ^ P * x - vec A.y i| ≤ A.r := by
  unfold Nd.has at c; zify at c; rify at c
  --> c : |↑b.1 - ↑(A.y.getD i 0)| + ↑b.2 ≤ ↑A.r
  unfold Mem vec at *; /-> h : |2 ^ P * x - ↑b.1| ≤ ↑b.2  ⊢ |2 ^ P * x - ↑(A.y.getD i 0)| ≤ ↑A.r -/ linarith [abs_sub_le (2 ^ P * x) b.1 (A.y.getD i 0)]

lemma rhs_mul (p : Prob) (Y : ℕ → ℝ → ℝ) (c : ℝ) (i x) : p.rhs (fun i x => c * Y i x) i x = c * p.rhs Y i x := by
  unfold Prob.rhs; rw [← mul_div_assoc]; congr 1
  --> ⊢ (fev (p.M.getD i []) x fun x_1 => (fun i x => c * Y i x) x_1 x) = c * fev (p.M.getD i []) x fun x_1 => Y x_1 x
  induction p.M.getD i [] generalizing Y with
  --> ⊢ (fev [] x fun x_1 => (fun i x => c * Y i x) x_1 x) = c * fev [] x fun x_1 => Y x_1 x
  | nil => simp [fev]
  --> a : Poly;  f : List Poly
  --> ih : ∀ (Y : ℕ → ℝ → ℝ), (fev f x fun x_1 => (fun i x => c * Y i x) x_1 x) = c * fev f x fun x_1 => Y x_1 x
  --> ⊢ (fev (a :: f) x fun x_1 => (fun i x => c * Y i x) x_1 x) = c * fev (a :: f) x fun x_1 => Y x_1 x
  | cons a f ih => simp only [fev]; rw [ih fun i => Y (i + 1)]; /-> ⊢ (pev a x * (c * Y 0 x) + c * fev f x fun x_1 => Y (x_1 + 1) x) = c * (pev a x * Y 0 x + fev f x fun i => Y (i + 1) x) -/ ring
lemma Prob.Sol.mul {p : Prob} {S Y} (h : p.Sol S Y) (c : ℝ) : p.Sol S fun i x => c * Y i x :=
  fun x hx hd i hi => rhs_mul p Y c i x ▸ (h x hx hd i hi).const_mul c

def Run.is (R : Run) (p : Prob) (l : List Bl) : Prop := R.p = p ∧ R.A.xn = 0 ∧ ∀ i ∈ List.range p.m, R.A.has i (l.getD i 0)
instance (R : Run) (p l) : Decidable (R.is p l) := by unfold Run.is; /-> ⊢ Decidable (R.p = p ∧ R.A.xn = 0 ∧ ∀ i ∈ List.range p.m, R.A.has i (l.getD i 0)) -/ infer_instance
def Run.hi (R : Run) : ℚ := R.B.xn / R.B.xd
def Run.right (R : Run) (i : ℕ) : Bl := (R.B.p.getD i 0, R.B.r)
def Run.left (R : Run) (i : ℕ) : Bl := (-R.A.p.getD i 0, R.B.r)

lemma Run.quad [Fact Facts] {R : Run} {p l} (c : R.is p l) (W : p.Wt) (h1 : R.hi ≤ 1) {Y} (hY : p.Sol (Icc 0 1) Y) (h0 : ∀ i < p.m, Mem P (Y i 0) (l.getD i 0))
    (i) (hi : i < p.q) : (0 : ℝ) ≤ R.hi ∧
    |2 ^ P * (∫ x in (0 : ℝ)..R.hi, p.rhs Y (p.m + i) x * p.w x) - (√(p.h R.hi) * vec R.B.p i - √(p.h 0) * vec R.A.p i)| ≤ R.B.r := by
  obtain ⟨rfl, a0, c⟩ := c
  --> W : R.p.Wt;  hY : R.p.Sol (Icc 0 1) Y;  h0 : ∀ i < R.p.m, Mem P (Y i 0) (l.getD i 0);  hi : i < R.p.q
  --> a0 : R.A.xn = 0;  c : ∀ i ∈ List.range R.p.m, R.A.has i (l.getD i 0)
  --> ⊢ 0 ≤ ↑R.hi ∧ |(2 ^ P * ∫ (x : ℝ) in 0..↑R.hi, R.p.rhs Y (R.p.m + i) x * R.p.w x) - (√(R.p.h ↑R.hi) * vec R.B.p i - √(R.p.h 0) * vec R.A.p i)| ≤ ↑R.B.r
  have := R.ok
  --> this : Trans R.p R.A R.B
  rw [Trans, show R.A.x = 0 by simp [Nd.x, a0], show R.B.x = R.hi by simp [Nd.x, Run.hi]] at this
  rify at h1
  --> h1 : ↑R.hi ≤ 1
  have k := ((this.2 _ (Prob.Sol.mul (fun x hx => hY x ⟨hx.1, hx.2.trans h1⟩) (2 ^ P)) fun i hi => (h0 i hi).has (c i (List.mem_range.2 hi))).2 W le_rfl h1 i hi).2
  --> k : |(∫ (x : ℝ) in 0..↑R.hi, R.p.rhs (fun i x => 2 ^ P * Y i x) (R.p.m + i) x * R.p.w x) - (√(R.p.h ↑R.hi) * vec R.B.p i - √(R.p.h 0) * vec R.A.p i)| ≤ ↑R.B.r - ↑R.A.r
  simp only [rhs_mul, mul_assoc (2 ^ P : ℝ), intervalIntegral.integral_const_mul] at k
  --> k : |(2 ^ P * ∫ (x : ℝ) in 0..↑R.hi, R.p.rhs Y (R.p.m + i) x * R.p.w x) - …| ≤ ↑R.B.r - ↑R.A.r
  exact ⟨this.1, k.trans (by simp)⟩

lemma sqrt_val : ∫ x in (0 : ℝ)..1, (2 * √x)⁻¹ = 1 := by
  rw [intervalIntegral.integral_eq_sub_of_hasDerivAt_of_le zero_le_one continuous_sqrt.continuousOn
    (fun x hx => by simpa only [one_div] using hasDerivAt_sqrt hx.1.ne') (sqrt_int zero_le_one)]; /-> ⊢ √1 - √0 = 1 -/ simp
lemma wt_x {p : Prob} (e : p.h = fun x => x) : p.Wt := by
  constructor <;> try unfold Prob.w
  --> ⊢ IntervalIntegrable (fun x => (2 * √(p.h x))⁻¹) volume 0 1
  all_goals rw [e]
  --> ⊢ IntervalIntegrable (fun x => (2 * √((fun x => x) x))⁻¹) volume 0 1
  exacts [sqrt_int zero_le_one, sqrt_val.le, fun x hx => hx.2, ⟨0, fun _ _ h => h⟩]
lemma wt_1x {p : Prob} (e : p.h = fun x => 1 - x) : p.Wt := by
  constructor <;> try unfold Prob.w
  --> ⊢ IntervalIntegrable (fun x => (2 * √(p.h x))⁻¹) volume 0 1
  all_goals rw [e]
  --> ⊢ IntervalIntegrable (fun x => (2 * √((fun x => 1 - x) x))⁻¹) volume 0 1
  · simpa only [sub_zero, sub_self] using ((sqrt_int zero_le_one).comp_sub_left 1).symm
  --> ⊢ ∫ (x : ℝ) in 0..1, (2 * √((fun x => 1 - x) x))⁻¹ ≤ 1
  · rw [intervalIntegral.integral_comp_sub_left (fun x => (2 * √x)⁻¹), sub_self, sub_zero, sqrt_val]
  --> ⊢ ∀ x ∈ Icc 0 1, (fun x => 1 - x) x ≤ 1
  · exact fun x hx => sub_le_self _ hx.1
  --> ⊢ ∃ r, ∀ (x : ℝ), 0 ≤ x → (fun x => 1 - x) x = 0 → x = r
  · exact ⟨1, fun _ _ h => (sub_eq_zero.1 h).symm⟩

lemma cut {f : ℝ → ℝ} {y b : ℝ} (y0 : 0 < y) (hb : y⁻¹ ≤ b) : (IntervalIntegrable (fun x => f x * (2 * √(1 - y ^ 2 * x ^ 2))⁻¹) volume 0 y⁻¹ →
    IntervalIntegrable (fun x => f x * (2 * √(1 - y ^ 2 * x ^ 2))⁻¹) volume 0 b) ∧
    ∫ x in 0..b, f x * (2 * √(1 - y ^ 2 * x ^ 2))⁻¹ = ∫ x in 0..y⁻¹, f x * (2 * √(1 - y ^ 2 * x ^ 2))⁻¹ := by
  have b0 := (inv_pos.2 y0).le
  --> b0 : 0 ≤ y⁻¹
  have z : ∀ x ∈ Ioc 0 b \ Ioc 0 y⁻¹, f x * (2 * √(1 - y ^ 2 * x ^ 2))⁻¹ = 0 := fun x hx => by
    --> x : ℝ;  hx : x ∈ Ioc 0 b \ Ioc 0 y⁻¹  ⊢ f x * (2 * √(1 - y ^ 2 * x ^ 2))⁻¹ = 0
    have : 1 < y * x := (inv_lt_iff_one_lt_mul₀' y0).1 (not_le.1 fun h => hx.2 ⟨hx.1.1, h⟩)
    rw [sqrt_eq_zero_of_nonpos (by nlinarith)]; /-> ⊢ f x * (2 * 0)⁻¹ = 0 -/ simp
  rw [intervalIntegrable_iff_integrableOn_Ioc_of_le b0, intervalIntegrable_iff_integrableOn_Ioc_of_le (b0.trans hb), intervalIntegral.integral_of_le b0, intervalIntegral.integral_of_le (b0.trans hb)]
  --> ⊢ (IntegrableOn … (Ioc 0 y⁻¹) volume → IntegrableOn … (Ioc 0 b) volume) ∧ ∫ (x : ℝ) in Ioc 0 b, f x * (2 * √(1 - y ^ 2 * x ^ 2))⁻¹ ∂volume = ∫ (x : ℝ) in Ioc 0 y⁻¹, f x * (2 * √(1 - y ^ 2 * x ^ 2))⁻¹ ∂volume
  exact ⟨fun h => h.of_forall_sdiff_eq_zero measurableSet_Ioc z, setIntegral_eq_of_subset_of_forall_sdiff_eq_zero measurableSet_Ioc (Ioc_subset_Ioc_right hb) z⟩

lemma wt_arc {p : Prob} {y : ℝ} (y1 : 1 ≤ y) (e : p.h = fun x => 1 - y ^ 2 * x ^ 2) : p.Wt := by
  have y0 := one_pos.trans_le y1
  --> y0 : 0 < y
  have c := cut (f := fun _ => 1) y0 (inv_le_one_of_one_le₀ y1)
  --> c : (IntervalIntegrable (fun x => 1 * (2 * √(1 - y ^ 2 * x ^ 2))⁻¹) volume 0 y⁻¹ → IntervalIntegrable (fun x => 1 * (2 * √(1 - y ^ 2 * x ^ 2))⁻¹) volume 0 1) ∧ ∫ (x : ℝ) in 0..1, 1 * (2 * √(1 - y ^ 2 * x ^ 2))⁻¹ = ∫ (x : ℝ) in 0..y⁻¹, 1 * (2 * √(1 - y ^ 2 * x ^ 2))⁻¹
  simp only [one_mul] at c
  --> c : (IntervalIntegrable (fun x => (2 * √(1 - y ^ 2 * x ^ 2))⁻¹) volume 0 y⁻¹ → IntervalIntegrable (fun x => (2 * √(1 - y ^ 2 * x ^ 2))⁻¹) volume 0 1) ∧ ∫ (x : ℝ) in 0..1, (2 * √(1 - y ^ 2 * x ^ 2))⁻¹ = ∫ (x : ℝ) in 0..y⁻¹, (2 * √(1 - y ^ 2 * x ^ 2))⁻¹
  constructor <;> try unfold Prob.w
  --> ⊢ IntervalIntegrable (fun x => (2 * √(p.h x))⁻¹) volume 0 1
  all_goals rw [e]
  --> ⊢ IntervalIntegrable (fun x => (2 * √((fun x => 1 - y ^ 2 * x ^ 2) x))⁻¹) volume 0 1
  · exact c.1 (arc_int y0).1
  --> ⊢ ∫ (x : ℝ) in 0..1, (2 * √((fun x => 1 - y ^ 2 * x ^ 2) x))⁻¹ ≤ 1
  · rw [c.2, (arc_int y0).2, div_le_one (by positivity)]; /-> ⊢ π ≤ 4 * y -/ linarith [pi_le_four]
  --> ⊢ ∀ x ∈ Icc 0 1, (fun x => 1 - y ^ 2 * x ^ 2) x ≤ 1
  · exact fun x _ => sub_le_self _ (by positivity)
  --> ⊢ ∃ r, ∀ (x : ℝ), 0 ≤ x → (fun x => 1 - y ^ 2 * x ^ 2) x = 0 → x = r
  · exact ⟨y⁻¹, fun x x0 h => eq_inv_of_mul_eq_one_right ((sq_eq_sq₀ (by positivity) zero_le_one).1 (by linear_combination -h))⟩

def thProb (r : ℚ) : Prob := ⟨1, 1, [[r.den, r.num], [1]], [[[-r.num]], [[1]]], 0, 1, 0⟩
def Run.isT (R : Run) (P : ℕ) (r : ℚ) : Prop := R.is (thProb r) [bone P] ∧ R.hi = 1
instance (R : Run) (P r) : Decidable (R.isT P r) := by unfold Run.isT; /-> ⊢ Decidable (R.is (thProb r) [bone P] ∧ R.hi = 1) -/ infer_instance

lemma Run.isT.mem [Fact Facts] {R : Run} {r : ℚ} (c : R.isT P r) : Mem P (TT r) (R.right 0) := by
  have := (R.quad (P := P) c.1 (wt_x (by ext; simp [Prob.h, thProb])) c.2.le (Y := fun _ x => 1 / (1 + r * x)) (fun x _ hd i hi => by
    --> x : ℝ;  x✝ : x ∈ Icc 0 1;  hd : ∀ i < (thProb r).m + (thProb r).q, 0 < (thProb r).d i x;  i : ℕ
    --> hi : i < (thProb r).m
    --> ⊢ HasDerivAt ((fun x x_1 => 1 / (1 + ↑r * x_1)) i) ((thProb r).rhs (fun x x_1 => 1 / (1 + ↑r * x_1)) i x) x
    obtain rfl : i = 0 := Nat.lt_one_iff.1 hi
    --> ⊢ HasDerivAt ((fun x x_1 => 1 / (1 + ↑r * x_1)) 0) ((thProb r).rhs (fun x x_1 => 1 / (1 + ↑r * x_1)) 0 x) x
    have d0 := r.den_pos
    --> d0 : 0 < r.den
    have e : (thProb r).d 0 x = r.den * (1 + r * x) := by simp [Prob.d, thProb, pev, Rat.cast_def]; /-> ⊢ ↑r.den + x * ↑r.num = ↑r.den * (1 + ↑r.num / ↑r.den * x) -/ field_simp
    have := pos_of_mul_pos_right (e ▸ hd 0 (by simp [thProb])) (Nat.cast_nonneg _)
    --> this : 0 < 1 + ↑r * x
    rw [Prob.rhs, e]; diff; generalize 1 + r * x = t at this; simp [thProb, fev, pev, Rat.cast_def]; /-> t : ℝ;  this : 0 < t  ⊢ -(↑r.num / ↑r.den) / t ^ 2 = -(↑r.num * t⁻¹) / (↑r.den * t) -/ field_simp)
    (fun i hi => by obtain rfl : i = 0 := Nat.lt_one_iff.1 hi; simpa using mem_one) 0 one_pos).2
  --> this : |(2 ^ P * ∫ (x : ℝ) in 0..↑R.hi, (thProb r).rhs (fun x x_1 => 1 / (1 + ↑r * x_1)) ((thProb r).m + 0) x * (thProb r).w x) - (√((thProb r).h ↑R.hi) * vec R.B.p 0 - √((thProb r).h 0) * vec R.A.p 0)| ≤ ↑R.B.r
  simpa [c.2, Mem, Run.right, TT, thProb, Prob.rhs, Prob.d, Prob.w, Prob.h, fev, pev, vec] using this

def sqProb (q1 q2 : ℤ) (M : Poly) (h0 h1 h2 : ℤ) : Prob := ⟨1, 2, [[2, 2 * q1, 2 * q2], [1], [1]], [[[-q1, -2 * q2]], [[1]], [M]], h0, h1, h2⟩

lemma Run.sq [Fact Facts] {R : Run} {q1 q2 M h0 h1 h2} {c : ℝ} (h : R.is (sqProb q1 q2 M h0 h1 h2) [b]) (W : (sqProb q1 q2 M h0 h1 h2).Wt) (le : R.hi ≤ 1) (m : Mem P c b)
    (i) (hi : i < 2) : (0 : ℝ) ≤ R.hi ∧ |2 ^ P * (c * ∫ x in (0 : ℝ)..R.hi, (if i = 0 then 1 else pev M x) / √(1 + q1 * x + q2 * x ^ 2) * (sqProb q1 q2 M h0 h1 h2).w x) -
      (√((sqProb q1 q2 M h0 h1 h2).h R.hi) * vec R.B.p i - √((sqProb q1 q2 M h0 h1 h2).h 0) * vec R.A.p i)| ≤ R.B.r := by
  have := R.quad (P := P) h W le (Y := fun _ x => c / √(1 + q1 * x + q2 * x ^ 2)) (fun x _ hd i hi => by
    --> hi✝ : i✝ < 2;  x : ℝ;  x✝ : x ∈ Icc 0 1
    --> hd : ∀ i < (sqProb q1 q2 M h0 h1 h2).m + (sqProb q1 q2 M h0 h1 h2).q, 0 < (sqProb q1 q2 M h0 h1 h2).d i x
    --> hi : i < (sqProb q1 q2 M h0 h1 h2).m
    --> ⊢ HasDerivAt ((fun x x_1 => c / √(1 + ↑q1 * x_1 + ↑q2 * x_1 ^ 2)) i) ((sqProb q1 q2 M h0 h1 h2).rhs (fun x x_1 => c / √(1 + ↑q1 * x_1 + ↑q2 * x_1 ^ 2)) i x) x
    obtain rfl : i = 0 := Nat.lt_one_iff.1 hi
    --> ⊢ HasDerivAt (… 0) ((sqProb q1 q2 M h0 h1 h2).rhs … 0 x) x
    have e : (sqProb q1 q2 M h0 h1 h2).d 0 x = 2 * (1 + q1 * x + q2 * x ^ 2) := by simp [Prob.d, sqProb, pev]; /-> ⊢ 2 + x * (2 * ↑q1 + x * (2 * ↑q2)) = 2 * (1 + ↑q1 * x + ↑q2 * x ^ 2) -/ ring
    have := pos_of_mul_pos_right (e ▸ hd 0 (by simp [sqProb])) zero_le_two
    --> this : 0 < 1 + ↑q1 * x + ↑q2 * x ^ 2
    rw [Prob.rhs, e]; diff; rw [sq_sqrt this.le]; simp [sqProb, fev, pev]; generalize 1 + q1 * x + q2 * x ^ 2 = t at this; field_simp; /-> t : ℝ;  this : 0 < t  ⊢ -(c * (↑q1 + ↑q2 * 2 * x)) = c * (-↑q1 + -(↑q2 * 2 * x)) -/ ring)
    (fun i hi => by obtain rfl : i = 0 := Nat.lt_one_iff.1 hi; simpa using m) i hi
  --> this : 0 ≤ ↑R.hi ∧ |(2 ^ P * ∫ (x : ℝ) in 0..↑R.hi, (sqProb q1 q2 M h0 h1 h2).rhs (fun x x_1 => c / √(1 + ↑q1 * x_1 + ↑q2 * x_1 ^ 2)) ((sqProb q1 q2 M h0 h1 h2).m + i) x * (sqProb q1 q2 M h0 h1 h2).w x) - (√((sqProb q1 q2 M h0 h1 h2).h ↑R.hi) * vec R.B.p i - √((sqProb q1 q2 M h0 h1 h2).h 0) * vec R.A.p i)| ≤ ↑R.B.r
  rw [← intervalIntegral.integral_const_mul c]
  --> ⊢ 0 ≤ ↑R.hi ∧ |(2 ^ P * ∫ (x : ℝ) in 0..↑R.hi, c * (… * (sqProb q1 q2 M h0 h1 h2).w x)) - …| ≤ ↑R.B.r
  refine ⟨this.1, le_trans (le_of_eq ?_) this.2⟩
  --> ⊢ … = |(2 ^ P * ∫ (x : ℝ) in 0..↑R.hi, (sqProb q1 q2 M h0 h1 h2).rhs (fun x x_1 => c / √(1 + ↑q1 * x_1 + ↑q2 * x_1 ^ 2)) ((sqProb q1 q2 M h0 h1 h2).m + i) x * (sqProb q1 q2 M h0 h1 h2).w x) - (√((sqProb q1 q2 M h0 h1 h2).h ↑R.hi) * vec R.B.p i - √((sqProb q1 q2 M h0 h1 h2).h 0) * vec R.A.p i)|
  congr 4; ext x; rw [← mul_assoc]; congr 1
  --> x : ℝ  ⊢ c * ((if i = 0 then 1 else pev M x) / √(1 + ↑q1 * x + ↑q2 * x ^ 2)) = …
  interval_cases i <;> simp [sqProb, Prob.rhs, Prob.d, fev, pev] <;> ring

/-- Integers proportional to `1`, `m`, `n` and `γ`. -/
structure Pt where
  (k μ ν Γ : ℤ)
def Pt.A (t : Pt) : ℤ := t.Γ * t.Γ - t.μ * t.μ - t.ν * t.ν
def Pt.N (t : Pt) : ℤ := t.μ * t.ν
def Pt.Y (t : Pt) : ℤ := t.k ^ 4 + t.A * t.k ^ 2 + t.N ^ 2
def Pt.B (t : Pt) : ℤ := 2 * t.k ^ 2 + t.A
def Pt.q (t : Pt) : ℤ := t.A ^ 2 - 4 * t.N ^ 2
def Pt.r3 (t : Pt) : Prob := sqProb (2 * t.B) t.q [t.B, t.q] 0 1 0
def Pt.r4 (t : Pt) : Prob := sqProb (-2 * t.N) (t.N ^ 2 - t.k ^ 4) [0, t.N, t.k ^ 4 - t.N ^ 2] 1 0 (-t.Y)
def Pt.D (t : Pt) : Poly := [32 * t.k ^ 4, -64 * t.k ^ 4, 48 * t.k ^ 4 + 8 * t.A * t.k ^ 2, -16 * t.k ^ 4 - 8 * t.A * t.k ^ 2, 2 * t.Y]
def Pt.M (t : Pt) : Form := [[0, -8 * t.Γ * t.k ^ 2 * t.μ], [16 * t.Γ * t.k ^ 3, -8 * t.Γ * t.k ^ 3],
  [32 * t.k ^ 4, -48 * t.k ^ 4 - 8 * t.A * t.k ^ 2, 24 * t.k ^ 4 + 12 * t.A * t.k ^ 2, -4 * t.Y]]
def Pt.f0 (t : Pt) : Prob := ⟨3, 2, [[2 * t.k, t.μ - t.k], [2 * t.k, t.ν - t.k], t.D, [2], psc 4 t.D],
  [[[t.k - t.μ]], [[], [t.k - t.ν]], t.M, funit [2, -1] 2, fadd (funit (pmul [4, -6, 2] t.D) 2) (fsc [0, 4, -4, 1] t.M)], 1, -1, 0⟩

structure Pt.Is (t : Pt) (m n γ : ℝ) : Prop where
  nm : Nm m n γ
  k0 : (0 : ℝ) < t.k
  μ : (t.μ : ℝ) = m * t.k
  ν : (t.ν : ℝ) = n * t.k
  Γ : (t.Γ : ℝ) = γ * t.k

variable {t : Pt} {m n γ : ℝ} {R : Run}

lemma Pt.Is.casts (h : t.Is m n γ) : (t.A : ℝ) = AA m n γ * t.k ^ 2 ∧ (t.N : ℝ) = m * n * t.k ^ 2 ∧ (t.Y : ℝ) = (1 + AA m n γ + (m * n) ^ 2) * t.k ^ 4 ∧
    (t.B : ℝ) = (2 + AA m n γ) * t.k ^ 2 ∧ (t.q : ℝ) = (AA m n γ ^ 2 - 4 * (m * n) ^ 2) * t.k ^ 4 := by
  simp only [Pt.A, Pt.N, Pt.Y, Pt.B, Pt.q, AA]; push_cast; rw [h.μ, h.ν, h.Γ]; refine ⟨?_, ?_, ?_, ?_, ?_⟩ <;> ring

lemma Pt.Is.f0 [Fact Facts] (h : t.Is m n γ) (c : R.is t.f0 [bone P, bone P, b]) (c1 : R.hi = 1) (hb : Mem P (ph0 m n γ 0) b) :
    Mem P (av (ph0 m n γ)) (R.left 0) ∧ Mem P (av fun u => u * ph0' m n γ u + ph0 m n γ u) (R.left 1) := by
  have k0 := h.k0
  --> k0 : 0 < ↑t.k
  let Y : ℕ → ℝ → ℝ := fun i x => if i = 0 then 2 / (2 - x + m * x) else if i = 1 then 2 / (2 - x + n * x) else 4 * ph0 m n γ (x / (2 - x)) / (2 - x) ^ 2
  have rg : ∀ x ∈ Icc (0 : ℝ) 1, 0 < 2 - x ∧ x / (2 - x) ∈ Icc (0 : ℝ) 1 := fun x hx =>
    have : 0 < 2 - x := by linarith [hx.2]
    ⟨this, div_nonneg hx.1 this.le, (div_le_one this).2 (by linarith [hx.2])⟩
  have key : ∀ x ∈ Icc (0 : ℝ) 1, 0 < pev t.D x ∧ fev t.M x (Y · x) = pev t.D x * (8 * (ph0' m n γ (x / (2 - x)) + (2 - x) * ph0 m n γ (x / (2 - x))) / (2 - x) ^ 4) := fun x hx => by
    --> x : ℝ;  hx : x ∈ Icc 0 1
    --> ⊢ 0 < pev t.D x ∧ (fev t.M x fun x_1 => Y x_1 x) = pev t.D x * (8 * (ph0' m n γ (x / (2 - x)) + (2 - x) * ph0 m n γ (x / (2 - x))) / (2 - x) ^ 4)
    obtain ⟨x2, hu⟩ := rg x hx
    --> x2 : 0 < 2 - x;  hu : x / (2 - x) ∈ Icc 0 1
    have Y0 := h.nm.Y0 hu; have l1 := lin_pos h.nm.m2 hu; have l2 := lin_pos h.nm.n1 hu
    --> Y0 : 0 < Yh (AA m n γ) (m * n) (x / (2 - x));  l1 : 0 < 1 + m * (x / (2 - x))
    --> l2 : 0 < 1 + n * (x / (2 - x))
    have eD : pev t.D x = 2 * t.k ^ 4 * (2 - x) ^ 4 * Yh (AA m n γ) (m * n) (x / (2 - x)) := by
      simp only [Pt.D, pev, Yh]; push_cast; simp only [h.casts]; field_simp; /-> ⊢ 32 * ↑t.k ^ 4 + x * (-(↑t.k ^ 4 * 64) + x * (↑t.k ^ 4 * (48 + 8 * AA m n γ) + x * (↑t.k ^ 4 * (-16 - 8 * AA m n γ) + x * (↑t.k ^ 4 * 2 * (1 + AA m n γ + m ^ 2 * n ^ 2) + x * 0)))) = ↑t.k ^ 4 * 2 * ((2 - x) ^ 2 * ((2 - x) ^ 2 + x ^ 2 * AA m n γ) + x ^ 4 * m ^ 2 * n ^ 2) -/ ring
    refine ⟨by rw [eD]; positivity, ?_⟩
    --> ⊢ (fev t.M x fun x_1 => Y x_1 x) = pev t.D x * (8 * (ph0' m n γ (x / (2 - x)) + (2 - x) * ph0 m n γ (x / (2 - x))) / (2 - x) ^ 4)
    have e : ∀ m : ℝ, 2 - x + m * x = (2 - x) * (1 + m * (x / (2 - x))) := fun m => by field_simp
    simp only [eD, Pt.M, fev, pev, Y, ph0', e, Nat.reduceAdd, if_true, Nat.reduceEqDiff, if_false]; push_cast; simp only [h.casts, h.μ, h.Γ]
    generalize hY : Yh (AA m n γ) (m * n) (x / (2 - x)) = YY at Y0; generalize ph0 m n γ (x / (2 - x)) = F; generalize 1 + n * (x / (2 - x)) = L at l2
    --> YY : ℝ;  hY : Yh (AA m n γ) (m * n) (x / (2 - x)) = YY;  Y0 : 0 < YY;  F L : ℝ;  l2 : 0 < L  ⊢ (long)
    have l3 := (e m).trans_gt (mul_pos x2 l1)
    --> l3 : 0 < 2 - x + m * x  ⊢ (long)
    rw [show 1 + m * (x / (2 - x)) = (2 - x + m * x) / (2 - x) by field_simp]
    generalize hL : 2 - x + m * x = L' at l3
    --> L' : ℝ;  hL : 2 - x + m * x = L';  l3 : 0 < L'  ⊢ (long)
    field_simp; rw [← hL, ← hY, Yh]; field_simp; ring
  have q := fun i hi => (R.quad (P := P) c (wt_1x (by ext; simp [Prob.h, Pt.f0, sub_eq_add_neg])) c1.le (Y := Y) (fun x hx _ i hi => by
    --> hi✝ : i✝ < t.f0.q;  x : ℝ;  hx : x ∈ Icc 0 1;  x✝ : ∀ i < t.f0.m + t.f0.q, 0 < t.f0.d i x;  i : ℕ
    --> hi : i < t.f0.m  ⊢ HasDerivAt (Y i) (t.f0.rhs Y i x) x
    obtain ⟨x2, hu⟩ := rg x hx
    --> x2 : 0 < 2 - x;  hu : x / (2 - x) ∈ Icc 0 1
    have l : ∀ m : ℝ, -1 < m → HasDerivAt (fun x => 2 / (2 - x + m * x)) ((t.k - m * t.k) * (2 / (2 - x + m * x)) / (2 * t.k + x * (m * t.k - t.k))) x := fun m hm => by
      --> h : t.Is m✝ n γ;  hb : Mem P (ph0 m✝ n γ 0) b
      --> key : ∀ x ∈ Icc 0 1, 0 < pev t.D x ∧ (fev t.M x fun x_1 => Y x_1 x) = pev t.D x * (8 * (ph0' m✝ n γ (x / (2 - x)) + (2 - x) * ph0 m✝ n γ (x / (2 - x))) / (2 - x) ^ 4)
      --> hm : -1 < m
      --> ⊢ HasDerivAt (fun x => 2 / (2 - x + m * x)) ((↑t.k - m * ↑t.k) * (2 / (2 - x + m * x)) / (2 * ↑t.k + x * (m * ↑t.k - ↑t.k))) x
      have : 0 < 2 - x + m * x := (mul_pos x2 (lin_pos hm hu)).trans_eq (by field_simp)
      diff; rw [show 2 * t.k + x * (m * t.k - t.k) = t.k * (2 - x + m * x) by ring]; generalize 2 - x + m * x = L at this; field_simp; /-> L : ℝ;  this : 0 < L  ⊢ -(-1 + m) = 1 - m -/ ring
    change i < 3 at hi
    interval_cases i
    --> hi : 0 < 3  ⊢ HasDerivAt (Y 0) (t.f0.rhs Y 0 x) x
    · simpa [Y, Prob.rhs, Prob.d, Pt.f0, fev, pev, h.μ] using l m h.nm.m2
    --> hi : 1 < 3  ⊢ HasDerivAt (Y 1) (t.f0.rhs Y 1 x) x
    · simpa [Y, Prob.rhs, Prob.d, Pt.f0, fev, pev, h.ν] using l n h.nm.n1
    --> hi : 2 < 3  ⊢ HasDerivAt (Y 2) (t.f0.rhs Y 2 x) x
    · change HasDerivAt (fun x => 4 * ph0 m n γ (x / (2 - x)) / (2 - x) ^ 2) (fev t.M x (Y · x) / pev t.D x) x
      have d : HasDerivAt (fun x => ph0 m n γ (x / (2 - x))) (ph0' m n γ (x / (2 - x)) * (2 / (2 - x) ^ 2)) x :=
        (h.nm.ph0_deriv hu).comp x (h := fun x => x / (2 - x)) (by diff; /-> ⊢ (2 - x - x * -1) / (2 - x) ^ 2 = 2 / (2 - x) ^ 2 -/ ring)
      rw [(key x hx).2, mul_div_cancel_left₀ _ (key x hx).1.ne']; diff; field_simp; /-> ⊢ 4 * 2 * (ph0' m n γ (x / (2 - x)) - -((2 - x) * ph0 m n γ (x / (2 - x)))) = 8 * (ph0' m n γ (x / (2 - x)) + (2 - x) * ph0 m n γ (x / (2 - x))) -/ ring)
    (fun i hi => by
      --> hi✝ : i✝ < t.f0.q;  i : ℕ;  hi : i < t.f0.m  ⊢ Mem P (Y i 0) ([bone P, bone P, b].getD i 0)
      change i < 3 at hi
      interval_cases i
      --> hi : 0 < 3  ⊢ Mem P (Y 0 0) ([bone P, bone P, b].getD 0 0)
      exacts [mem_one.eq (by simp [Y]), mem_one.eq (by simp [Y]), hb.eq (by simp [Y]; ring)]) i hi).2
  --> q : ∀ i < t.f0.q, |(2 ^ P * ∫ (x : ℝ) in 0..↑R.hi, t.f0.rhs Y (t.f0.m + i) x * t.f0.w x) - (√(t.f0.h ↑R.hi) * vec R.B.p i - √(t.f0.h 0) * vec R.A.p i)| ≤ ↑R.B.r
  have fin : ∀ (f : ℝ → ℝ) (i), i < 2 → (∀ x ∈ Icc (0 : ℝ) 1, t.f0.rhs Y (3 + i) x = f (x / (2 - x)) * (2 / (2 - x))) → Mem P (av f) (R.left i) := fun f i hi e => by
    --> f : ℝ → ℝ;  i : ℕ;  hi : i < 2
    --> e : ∀ x ∈ Icc 0 1, t.f0.rhs Y (3 + i) x = f (x / (2 - x)) * (2 / (2 - x))  ⊢ Mem P (av f) (R.left i)
    have e1 := intervalIntegral.integral_comp_sub_left (a := 0) (b := 1) (fun x => f ((1 - x) / (1 + x)) * (2 / (1 + x)) * (2 * √x)⁻¹) 1
    --> e1 : ∫ (x : ℝ) in 0..1, f ((1 - (1 - x)) / (1 + (1 - x))) * (2 / (1 + (1 - x))) * (2 * √(1 - x))⁻¹ = ∫ (x : ℝ) in 1 - 1..1 - 0, f ((1 - x) / (1 + x)) * (2 / (1 + x)) * (2 * √x)⁻¹
    rw [sub_self, sub_zero, ← av_sub] at e1
    --> e1 : ∫ (x : ℝ) in 0..1, f ((1 - (1 - x)) / (1 + (1 - x))) * (2 / (1 + (1 - x))) * (2 * √(1 - x))⁻¹ = av f
    refine le_trans (le_of_eq ?_) (q i hi)
    --> ⊢ |2 ^ P * av f - ↑(R.left i).1| = |(2 ^ P * ∫ (x : ℝ) in 0..↑R.hi, t.f0.rhs Y (t.f0.m + i) x * t.f0.w x) - (√(t.f0.h ↑R.hi) * vec R.B.p i - √(t.f0.h 0) * vec R.A.p i)|
    rw [← e1, c1, Rat.cast_one]; congr 2
    --> ⊢ 2 ^ P * ∫ (x : ℝ) in 0..1, f ((1 - (1 - x)) / (1 + (1 - x))) * (2 / (1 + (1 - x))) * (2 * √(1 - x))⁻¹ = 2 ^ P * ∫ (x : ℝ) in 0..1, …
    · congr 1; refine intervalIntegral.integral_congr fun x hx => ?_
      --> x : ℝ;  hx : x ∈ uIcc 0 1
      --> ⊢ f ((1 - (1 - x)) / (1 + (1 - x))) * (2 / (1 + (1 - x))) * (2 * √(1 - x))⁻¹ = t.f0.rhs Y (t.f0.m + i) x * t.f0.w x
      rw [show t.f0.m = 3 from rfl, e x (by simpa using hx)]; simp only [sub_sub_cancel, show 1 + (1 - x) = 2 - x by ring]
      --> ⊢ f (x / (2 - x)) * (2 / (2 - x)) * (2 * √(1 - x))⁻¹ = f (x / (2 - x)) * (2 / (2 - x)) * t.f0.w x
      simp [Prob.w, Prob.h, Pt.f0, sub_eq_add_neg]
    --> ⊢ ↑(R.left i).1 = √(t.f0.h 1) * vec R.B.p i - √(t.f0.h 0) * vec R.A.p i
    · simp [Prob.h, Pt.f0, Run.left, vec]
  refine ⟨fin _ 0 two_pos fun x hx => ?_, fin _ 1 one_lt_two fun x hx => ?_⟩ <;> have := (rg x hx).1 <;> have := (key x hx).1 <;>
    simp only [Prob.rhs, Prob.d, Pt.f0, List.getD_cons_succ, List.getD_cons_zero, fev_add, fev_sc, fev_unit, (key x hx).2, pev_sc, pev_mul] <;>
    simp [pev, Y] <;> field_simp <;> ring

lemma Pt.Is.r4 [Fact Facts] (h : t.Is m n γ) (c : R.is t.r4 [b]) (c1 : R.hi ≤ 1) (c2 : 1 ≤ t.Y * R.hi ^ 2) (hb : Mem P π b) : ∃ v w,
    Av (ph3 (AA m n γ) (m * n) (m * n)) (2 * t.k ^ 2 * v) ∧ Av (th (ph3 (AA m n γ) (m * n) (m * n))) (2 * t.k ^ 2 * (w - v)) ∧ Mem P v (R.left 0) ∧ Mem P w (R.left 1) := by
  have k0 := h.k0
  --> k0 : 0 < ↑t.k
  have Y0 : 0 < 1 + AA m n γ + (m * n) ^ 2 := by simpa [Yh] using h.nm.Y0 (u := 1) (by simp)
  obtain ⟨y, y0, ey⟩ : ∃ y, 0 < y ∧ y ^ 2 = 1 + AA m n γ + (m * n) ^ 2 := ⟨_, sqrt_pos.2 Y0, sq_sqrt Y0.le⟩
  have eY : (t.Y : ℝ) = (y * t.k ^ 2) ^ 2 := by simp only [h.casts, ← ey]; /-> ⊢ y ^ 2 * ↑t.k ^ 4 = (y * ↑t.k ^ 2) ^ 2 -/ ring
  have eh : t.r4.h = fun x => 1 - (y * t.k ^ 2) ^ 2 * x ^ 2 := by ext; /-> ⊢ t.r4.h x✝ = 1 - (y * ↑t.k ^ 2) ^ 2 * x✝ ^ 2 -/ simp [Prob.h, Pt.r4, sqProb, eY, sub_eq_add_neg]
  have Y1 : (1 : ℝ) ≤ t.Y := by exact_mod_cast (Int.cast_pos (R := ℝ)).1 (by rw [eY]; positivity : (0 : ℝ) < t.Y)
  have q := R.sq c (wt_arc (le_of_sq_le_sq (by rwa [one_pow, ← eY]) (by positivity)) eh) c1 hb
  obtain ⟨a1, a2⟩ := av_four y0 ey h.nm.N0 h.nm.d0
  --> a1 : Av (ph3 (AA m n γ) (m * n) (m * n)) (2 * π * ∫ (x : ℝ) in 0..y⁻¹, 1 / √(q4 (m * n) x) * (2 * √(1 - y ^ 2 * x ^ 2))⁻¹)
  --> a2 : Av (th (ph3 (AA m n γ) (m * n) (m * n))) ((2 * π * ∫ (x : ℝ) in 0..y⁻¹, (m * n * x + (1 - (m * n) ^ 2) * x ^ 2) / √(q4 (m * n) x) * (2 * √(1 - y ^ 2 * x ^ 2))⁻¹) - 2 * π * ∫ (x : ℝ) in 0..y⁻¹, 1 / √(q4 (m * n) x) * (2 * √(1 - y ^ 2 * x ^ 2))⁻¹)
  have fin : ∀ (f : ℝ → ℝ) (i), i < 2 → (∀ x, f (t.k ^ 2 * x) = if i = 0 then 1 else pev [0, t.N, t.k ^ 4 - t.N ^ 2] x) →
      Mem P (π * ((t.k ^ 2 : ℝ)⁻¹ * ∫ x in 0..y⁻¹, f x / √(q4 (m * n) x) * (2 * √(1 - y ^ 2 * x ^ 2))⁻¹)) (R.left i) := fun f i hi e => by
    --> f : ℝ → ℝ;  i : ℕ;  hi : i < 2
    --> e : ∀ (x : ℝ), f (↑t.k ^ 2 * x) = if i = 0 then 1 else pev [0, t.N, t.k ^ 4 - t.N ^ 2] x
    --> ⊢ Mem P (π * ((↑t.k ^ 2)⁻¹ * ∫ (x : ℝ) in 0..y⁻¹, f x / √(q4 (m * n) x) * (2 * √(1 - y ^ 2 * x ^ 2))⁻¹)) (R.left i)
    obtain ⟨h0, q⟩ := q i hi
    --> h0 : 0 ≤ ↑R.hi
    have e1 := intervalIntegral.integral_comp_mul_left (a := 0) (b := (y * t.k ^ 2)⁻¹) (fun x => f x / √(q4 (m * n) x) * (2 * √(1 - y ^ 2 * x ^ 2))⁻¹) (c := t.k ^ 2) (by positivity)
    --> e1 : ∫ (x : ℝ) in 0..(y * ↑t.k ^ 2)⁻¹, f (↑t.k ^ 2 * x) / √(q4 (m * n) (↑t.k ^ 2 * x)) * (2 * √(1 - y ^ 2 * (↑t.k ^ 2 * x) ^ 2))⁻¹ = (↑t.k ^ 2)⁻¹ • ∫ (x : ℝ) in ↑t.k ^ 2 * 0..↑t.k ^ 2 * (y * ↑t.k ^ 2)⁻¹, f x / √(q4 (m * n) x) * (2 * √(1 - y ^ 2 * x ^ 2))⁻¹
    rw [mul_zero, show t.k ^ 2 * (y * t.k ^ 2)⁻¹ = y⁻¹ by field_simp, smul_eq_mul] at e1
    --> e1 : … = (↑t.k ^ 2)⁻¹ * ∫ (x : ℝ) in 0..y⁻¹, …
    rify at c2
    --> c2 : 1 ≤ ↑t.Y * ↑R.hi ^ 2
    rw [← Pt.r4] at q; simp only [Prob.w, eh] at q
    --> q : |2 ^ P * (π * ∫ (x : ℝ) in 0..↑R.hi, (if i = 0 then 1 else pev [0, t.N, t.k ^ 4 - t.N ^ 2] x) / √(1 + ↑(-2 * t.N) * x + ↑(t.N ^ 2 - t.k ^ 4) * x ^ 2) * (2 * √(1 - (y * ↑t.k ^ 2) ^ 2 * x ^ 2))⁻¹) - (√(1 - (y * ↑t.k ^ 2) ^ 2 * ↑R.hi ^ 2) * vec R.B.p i - √(1 - (y * ↑t.k ^ 2) ^ 2 * 0 ^ 2) * vec R.A.p i)| ≤ ↑R.B.r
    rw [(cut (by positivity) ((inv_le_iff_one_le_mul₀' (by positivity)).2 (le_of_sq_le_sq (by rwa [one_pow, mul_pow, ← eY]) (by positivity)))).2,
      sqrt_eq_zero_of_nonpos (x := 1 - _ * (R.hi : ℝ) ^ 2) (by rw [← eY]; linarith)] at q
    --> q : |2 ^ P * (π * ∫ (x : ℝ) in 0..(y * ↑t.k ^ 2)⁻¹, …) - (0 * vec R.B.p i - …)| ≤ ↑R.B.r
    refine le_trans (le_of_eq ?_) q
    --> ⊢ |2 ^ P * … - ↑(R.left i).1| = |2 ^ P * (π * ∫ (x : ℝ) in 0..(y * ↑t.k ^ 2)⁻¹, (if i = 0 then 1 else pev [0, t.N, t.k ^ 4 - t.N ^ 2] x) / √(1 + ↑(-2 * t.N) * x + ↑(t.N ^ 2 - t.k ^ 4) * x ^ 2) * (2 * √(1 - (y * ↑t.k ^ 2) ^ 2 * x ^ 2))⁻¹) - (0 * vec R.B.p i - √(1 - (y * ↑t.k ^ 2) ^ 2 * 0 ^ 2) * vec R.A.p i)|
    rw [← e1]; congr 2
    --> ⊢ 2 ^ P * (π * ∫ (x : ℝ) in 0..(y * ↑t.k ^ 2)⁻¹, f (↑t.k ^ 2 * x) / √(q4 (m * n) (↑t.k ^ 2 * x)) * (2 * √(1 - y ^ 2 * (↑t.k ^ 2 * x) ^ 2))⁻¹) = …
    · congr 3; ext x; rw [e]; congr 3
      --> x : ℝ  ⊢ q4 (m * n) (↑t.k ^ 2 * x) = 1 + ↑(-2 * t.N) * x + ↑(t.N ^ 2 - t.k ^ 4) * x ^ 2
      · push_cast; simp only [h.casts, q4]; /-> ⊢ (1 - (1 + m * n) * (↑t.k ^ 2 * x)) * (1 + (1 - m * n) * (↑t.k ^ 2 * x)) = 1 + -2 * (m * n * ↑t.k ^ 2) * x + ((m * n * ↑t.k ^ 2) ^ 2 - ↑t.k ^ 4) * x ^ 2 -/ ring
      --> x : ℝ  ⊢ √(1 - y ^ 2 * (↑t.k ^ 2 * x) ^ 2) = √(1 - (y * ↑t.k ^ 2) ^ 2 * x ^ 2)
      · congr 1; /-> ⊢ 1 - y ^ 2 * (↑t.k ^ 2 * x) ^ 2 = 1 - (y * ↑t.k ^ 2) ^ 2 * x ^ 2 -/ ring
    --> ⊢ ↑(R.left i).1 = 0 * vec R.B.p i - √(1 - (y * ↑t.k ^ 2) ^ 2 * 0 ^ 2) * vec R.A.p i
    · simp [Run.left, vec]
  exact ⟨_, _, a1.congr (fun _ _ => rfl) (by rw [mul_left_comm π, ← mul_assoc _ _⁻¹, mul_inv_cancel_right₀ (by positivity), mul_assoc]),
    a2.congr (fun _ _ => rfl) (show _ = 2 * t.k ^ 2 * (π * ((t.k ^ 2 : ℝ)⁻¹ * ∫ x in 0..y⁻¹, (m * n * x + (1 - (m * n) ^ 2) * x ^ 2) / √(q4 (m * n) x) * (2 * √(1 - y ^ 2 * x ^ 2))⁻¹) - _) by
      generalize (∫ x in 0..y⁻¹, (1 : ℝ) / √(q4 (m * n) x) * (2 * √(1 - y ^ 2 * x ^ 2))⁻¹) = I
      --> I : ℝ  ⊢ … - 2 * π * I = 2 * ↑t.k ^ 2 * (… - π * ((↑t.k ^ 2)⁻¹ * I))
      generalize (∫ x in 0..y⁻¹, (m * n * x + (1 - (m * n) ^ 2) * x ^ 2) / √(q4 (m * n) x) * (2 * √(1 - y ^ 2 * x ^ 2))⁻¹) = J; /-> J : ℝ  ⊢ 2 * π * J - 2 * π * I = 2 * ↑t.k ^ 2 * (π * ((↑t.k ^ 2)⁻¹ * J) - π * ((↑t.k ^ 2)⁻¹ * I)) -/ field_simp),
    fin (fun _ => 1) 0 two_pos (by simp), fin (fun x => m * n * x + (1 - (m * n) ^ 2) * x ^ 2) 1 one_lt_two fun x => by simp [pev, h.casts]; /-> x : ℝ  ⊢ m * n * (↑t.k ^ 2 * x) + (1 - (m * n) ^ 2) * (↑t.k ^ 2 * x) ^ 2 = x * (m * n * ↑t.k ^ 2 + x * (↑t.k ^ 4 - (m * n * ↑t.k ^ 2) ^ 2)) -/ ring⟩

def sqrtOK (α : ℚ) (a b : Bl) : Prop := a.2 ≤ a.1 ∧ 0 ≤ b.1 ∧ (b.1 - b.2) * (b.1 - b.2) * α.den ≤ (a.1 - a.2) * (a.1 - a.2) * α.num ∧
  (a.1 + a.2) * (a.1 + a.2) * α.num ≤ (b.1 + b.2) * (b.1 + b.2) * α.den
instance (α a b) : Decidable (sqrtOK α a b) := by unfold sqrtOK; /-> ⊢ Decidable (↑a.2 ≤ a.1 ∧ 0 ≤ b.1 ∧ (b.1 - ↑b.2) * (b.1 - ↑b.2) * ↑α.den ≤ (a.1 - ↑a.2) * (a.1 - ↑a.2) * α.num ∧ (a.1 + ↑a.2) * (a.1 + ↑a.2) * α.num ≤ (b.1 + ↑b.2) * (b.1 + ↑b.2) * ↑α.den) -/ infer_instance

lemma Mem.sqrt {α : ℚ} (h : Mem P x a) (α0 : (0 : ℝ) ≤ α) (c : sqrtOK α a b) : Mem P (x * √α) b := by
  obtain ⟨c1, c2, c3, c4⟩ := c
  --> c1 : ↑a.2 ≤ a.1;  c2 : 0 ≤ b.1
  --> c3 : (b.1 - ↑b.2) * (b.1 - ↑b.2) * ↑α.den ≤ (a.1 - ↑a.2) * (a.1 - ↑a.2) * α.num
  --> c4 : (a.1 + ↑a.2) * (a.1 + ↑a.2) * α.num ≤ (b.1 + ↑b.2) * (b.1 + ↑b.2) * ↑α.den
  rify at c1 c2 c3 c4
  --> c1 : ↑a.2 ≤ ↑a.1;  c2 : 0 ≤ ↑b.1
  --> c3 : (↑b.1 - ↑b.2) * (↑b.1 - ↑b.2) * ↑α.den ≤ (↑a.1 - ↑a.2) * (↑a.1 - ↑a.2) * ↑α.num
  --> c4 : (↑a.1 + ↑a.2) * (↑a.1 + ↑a.2) * ↑α.num ≤ (↑b.1 + ↑b.2) * (↑b.1 + ↑b.2) * ↑α.den
  have d0 : (0 : ℝ) < α.den := Nat.cast_pos.2 α.den_pos
  rw [← le_div_iff₀ d0, mul_div_assoc, ← Rat.cast_def, ← sq_sqrt α0, ← sq, ← sq, ← mul_pow] at c3
  --> c3 : (↑b.1 - ↑b.2) ^ 2 ≤ ((↑a.1 - ↑a.2) * √↑α) ^ 2
  rw [← div_le_iff₀ d0, mul_div_assoc, ← Rat.cast_def, ← sq_sqrt α0, ← sq, ← sq, ← mul_pow] at c4
  --> c4 : ((↑a.1 + ↑a.2) * √↑α) ^ 2 ≤ (↑b.1 + ↑b.2) ^ 2
  have s := sqrt_nonneg α
  --> s : 0 ≤ √↑α
  replace c3 := le_of_sq_le_sq c3 (mul_nonneg (by linarith) s)
  --> c3 : ↑b.1 - ↑b.2 ≤ (↑a.1 - ↑a.2) * √↑α
  replace c4 := le_of_sq_le_sq c4 (by positivity)
  --> c4 : (↑a.1 + ↑a.2) * √↑α ≤ ↑b.1 + ↑b.2
  rw [Mem, abs_le] at *
  --> h : -↑a.2 ≤ 2 ^ P * x - ↑a.1 ∧ 2 ^ P * x - ↑a.1 ≤ ↑a.2
  --> ⊢ -↑b.2 ≤ 2 ^ P * (x * √↑α) - ↑b.1 ∧ 2 ^ P * (x * √↑α) - ↑b.1 ≤ ↑b.2
  constructor <;> linarith [mul_le_mul_of_nonneg_right h.1 s, mul_le_mul_of_nonneg_right h.2 s]

lemma Pt.Is.r3 [Fact Facts] (h : t.Is m n γ) {α z c : ℝ} (hR : R.is t.r3 [b]) (c1 : R.hi ≤ 1) (c2 : (R.hi : ℝ) = α⁻¹) (hb : Mem P (π * √α) b) (α0 : 0 < α) (z0 : 0 < z)
    (eα : 2 * c - AA m n γ = α / t.k ^ 2) (ez : c ^ 2 - (m * n) ^ 2 = α / t.k ^ 2 * (z ^ 2 - 1)) {K : ℕ} (hK : α ≤ K) : ∃ v w,
    Av (ph3 (AA m n γ) (m * n) c) (2 * t.k / α * v) ∧
    Av (th (ph3 (AA m n γ) (m * n) c)) (t.k ^ 3 / α / t.Y * w - t.k ^ 2 * (t.B + t.q / α) / (2 * z * t.Y) * π - 2 * t.k / α * v) ∧
    Mem P v (R.B.p.getD 0 0, K * R.B.r) ∧ Mem P w (R.B.p.getD 1 0, K * R.B.r) := by
  have k0 := h.k0
  --> k0 : 0 < ↑t.k
  have Y0 : 0 < 1 + AA m n γ + (m * n) ^ 2 := by simpa [Yh] using h.nm.Y0 (u := 1) (by simp)
  have ec : c = (AA m n γ + 1 / (t.k ^ 2 * α⁻¹)) / 2 := by rw [← div_eq_mul_inv, one_div_div, ← eα]; /-> ⊢ c = (AA m n γ + (2 * c - AA m n γ)) / 2 -/ ring
  have eq : q3 (AA m n γ) (m * n) (t.k ^ 2 * α⁻¹) = (2 * z) ^ 2 * (t.k ^ 2 * α⁻¹) := by
    rw [q3, show (m * n) ^ 2 = c ^ 2 - α / t.k ^ 2 * (z ^ 2 - 1) by linarith, ec]; field_simp; /-> ⊢ 2 ^ 2 * α * (α + 2 * (2 + AA m n γ) * ↑t.k ^ 2) + (2 ^ 2 * AA m n γ ^ 2 * ↑t.k ^ 4 - 4 * ((AA m n γ * ↑t.k ^ 2 + α) ^ 2 - 2 ^ 2 * ↑t.k ^ 2 * α * (z ^ 2 - 1))) = 2 ^ 4 * ↑t.k ^ 2 * α * z ^ 2 -/ ring
  obtain ⟨a1, a2⟩ := av_three (b := t.k ^ 2 * α⁻¹) (by positivity) (by linarith [h.nm.d0, h.nm.N0]) (fun u => h.nm.Y0) (by rw [eq]; /-> ⊢ 0 < (2 * z) ^ 2 * (↑t.k ^ 2 * α⁻¹) -/ positivity)
  --> a1 : Av (ph3 (AA m n γ) (m * n) ((AA m n γ + 1 / (↑t.k ^ 2 * α⁻¹)) / 2)) (2 * π * ∫ (x : ℝ) in 0..↑t.k ^ 2 * α⁻¹, 1 / √(q3 (AA m n γ) (m * n) x) * (2 * √x)⁻¹)
  rw [← ec] at a1 a2
  --> a1 : Av (ph3 (AA m n γ) (m * n) c) …
  rw [eq, sqrt_mul (sq_nonneg (2 * z)), sqrt_sq (by positivity : 0 ≤ 2 * z), div_mul_cancel_right₀ (by positivity)] at a2
  --> a2 : Av (th (ph3 (AA m n γ) (m * n) c)) (π * ((∫ (x : ℝ) in 0..↑t.k ^ 2 * α⁻¹, (2 + AA m n γ + (AA m n γ ^ 2 - 4 * (m * n) ^ 2) * x) / √(q3 (AA m n γ) (m * n) x) * (2 * √x)⁻¹) - (2 + AA m n γ + (AA m n γ ^ 2 - 4 * (m * n) ^ 2) * (↑t.k ^ 2 * α⁻¹)) * (2 * z)⁻¹) / (1 + AA m n γ + (m * n) ^ 2) - 2 * π * ∫ (x : ℝ) in 0..↑t.k ^ 2 * α⁻¹, 1 / √(q3 (AA m n γ) (m * n) x) * (2 * √x)⁻¹)
  have eh : t.r3.h = fun x => x := by ext; /-> ⊢ t.r3.h x✝ = x✝ -/ simp [Prob.h, Pt.r3, sqProb]
  have fin : ∀ (f : ℝ → ℝ) (i) (l : ℝ), i < 2 → (∀ x, l * f (t.k ^ 2 * x) = if i = 0 then 1 else pev [t.B, t.q] x) →
      Mem P (α * π * l / t.k * ∫ x in 0..t.k ^ 2 * α⁻¹, f x / √(q3 (AA m n γ) (m * n) x) * (2 * √x)⁻¹) (R.B.p.getD i 0, K * R.B.r) := fun f i l hi e => by
    --> f : ℝ → ℝ;  i : ℕ;  l : ℝ;  hi : i < 2
    --> e : ∀ (x : ℝ), l * f (↑t.k ^ 2 * x) = if i = 0 then 1 else pev [t.B, t.q] x
    --> ⊢ Mem P (α * π * l / ↑t.k * ∫ (x : ℝ) in 0..↑t.k ^ 2 * α⁻¹, f x / √(q3 (AA m n γ) (m * n) x) * (2 * √x)⁻¹) (R.B.p.getD i 0, K * R.B.r)
    have q := (R.sq hR (wt_x eh) c1 hb i hi).2
    --> q : |2 ^ P * (π * √α * ∫ (x : ℝ) in 0..↑R.hi, (if i = 0 then 1 else pev [t.B, t.q] x) / √(1 + ↑(2 * t.B) * x + ↑t.q * x ^ 2) * (sqProb (2 * t.B) t.q [t.B, t.q] 0 1 0).w x) - (√((sqProb (2 * t.B) t.q [t.B, t.q] 0 1 0).h ↑R.hi) * vec R.B.p i - √((sqProb (2 * t.B) t.q [t.B, t.q] 0 1 0).h 0) * vec R.A.p i)| ≤ ↑R.B.r
    have e1 := intervalIntegral.smul_integral_comp_mul_left (a := 0) (b := α⁻¹) (fun x => f x / √(q3 (AA m n γ) (m * n) x) * (2 * √x)⁻¹) (t.k ^ 2)
    --> e1 : ↑t.k ^ 2 • ∫ (x : ℝ) in 0..α⁻¹, f (↑t.k ^ 2 * x) / √(q3 (AA m n γ) (m * n) (↑t.k ^ 2 * x)) * (2 * √(↑t.k ^ 2 * x))⁻¹ = ∫ (x : ℝ) in ↑t.k ^ 2 * 0..↑t.k ^ 2 * α⁻¹, f x / √(q3 (AA m n γ) (m * n) x) * (2 * √x)⁻¹
    rw [mul_zero, smul_eq_mul] at e1
    --> e1 : ↑t.k ^ 2 * … = ∫ (x : ℝ) in 0..↑t.k ^ 2 * α⁻¹, …
    rw [← Pt.r3] at q; simp only [Prob.w, eh, c2] at q
    --> q : |2 ^ P * (π * √α * ∫ (x : ℝ) in 0..α⁻¹, … * (2 * √x)⁻¹) - (√α⁻¹ * vec R.B.p i - √0 * vec R.A.p i)| ≤ ↑R.B.r
    rw [intervalIntegral.integral_congr (g := fun x => l * t.k * (f (t.k ^ 2 * x) / √(q3 (AA m n γ) (m * n) (t.k ^ 2 * x)) * (2 * √(t.k ^ 2 * x))⁻¹)) fun x _ => by
      --> x : ℝ;  x✝ : x ∈ uIcc 0 α⁻¹
      --> ⊢ (if i = 0 then 1 else pev [t.B, t.q] x) / √(1 + ↑(2 * t.B) * x + ↑t.q * x ^ 2) * (2 * √x)⁻¹ = (fun x => l * ↑t.k * (f (↑t.k ^ 2 * x) / √(q3 (AA m n γ) (m * n) (↑t.k ^ 2 * x)) * (2 * √(↑t.k ^ 2 * x))⁻¹)) x
      beta_reduce
      --> ⊢ (if i = 0 then 1 else pev [t.B, t.q] x) / √(1 + ↑(2 * t.B) * x + ↑t.q * x ^ 2) * (2 * √x)⁻¹ = l * ↑t.k * (f (↑t.k ^ 2 * x) / √(q3 (AA m n γ) (m * n) (↑t.k ^ 2 * x)) * (2 * √(↑t.k ^ 2 * x))⁻¹)
      rw [← e, sqrt_mul (sq_nonneg _), sqrt_sq k0.le, show 1 + (2 * t.B : ℤ) * x + t.q * x ^ 2 = q3 (AA m n γ) (m * n) (t.k ^ 2 * x) by
        push_cast; simp only [h.casts, q3]; ring]; field_simp, intervalIntegral.integral_const_mul] at q
    --> q : |2 ^ P * (π * √α * (l * ↑t.k * ∫ (x : ℝ) in 0..α⁻¹, f (↑t.k ^ 2 * x) / √(q3 (AA m n γ) (m * n) (↑t.k ^ 2 * x)) * (2 * √(↑t.k ^ 2 * x))⁻¹)) - …| ≤ ↑R.B.r
    rw [← e1]; generalize intervalIntegral (E := ℝ) _ 0 α⁻¹ volume = I at q
    --> I : ℝ;  q : |2 ^ P * (π * √α * (l * ↑t.k * I)) - (√α⁻¹ * vec R.B.p i - √0 * vec R.A.p i)| ≤ ↑R.B.r
    --> ⊢ Mem P (α * π * l / ↑t.k * (↑t.k ^ 2 * I)) (R.B.p.getD i 0, K * R.B.r)
    have α1 : 1 ≤ α := (inv_le_one₀ α0).1 (c2 ▸ by exact_mod_cast c1)
    have s0 := sqrt_pos.2 α0; have s2 := sq_sqrt α0.le
    --> s0 : 0 < √α;  s2 : √α ^ 2 = α
    simp only [Mem, Nat.cast_mul]
    --> ⊢ |2 ^ P * (α * π * l / ↑t.k * (↑t.k ^ 2 * I)) - ↑(R.B.p.getD i 0)| ≤ ↑K * ↑R.B.r
    refine le_trans (le_of_eq ?_) (mul_le_mul (((abs_of_pos s0).trans_le (sqrt_le_iff.2 ⟨α0.le, by nlinarith⟩)).trans hK) q (abs_nonneg _) (Nat.cast_nonneg _))
    --> ⊢ … = |√α| * |2 ^ P * (π * √α * (l * ↑t.k * I)) - (√α⁻¹ * vec R.B.p i - √0 * vec R.A.p i)|
    rw [← abs_mul, sqrt_inv, sqrt_zero, vec]; congr 1; generalize √α = r at s0 s2; rw [← s2]; field_simp; /-> r : ℝ;  s0 : 0 < r;  s2 : r ^ 2 = α  ⊢ 2 ^ P * r ^ 2 * π * l * ↑t.k * I - ↑(R.B.p.getD i 0) = 2 ^ P * r ^ 2 * π * l * ↑t.k * I - (↑(R.B.p.getD i 0) - r * 0 * vec R.A.p i) -/ ring
  have m1 := fin (fun _ => 1) 0 1 two_pos (by simp)
  --> m1 : Mem P (α * π * 1 / ↑t.k * ∫ (x : ℝ) in 0..↑t.k ^ 2 * α⁻¹, 1 / √(q3 (AA m n γ) (m * n) x) * (2 * √x)⁻¹) (R.B.p.getD 0 0, K * R.B.r)
  have m2 := fin (fun x => 2 + AA m n γ + (AA m n γ ^ 2 - 4 * (m * n) ^ 2) * x) 1 (t.k ^ 2) one_lt_two fun x => by simp [pev, h.casts]; /-> x : ℝ  ⊢ ↑t.k ^ 2 * (2 + AA m n γ + (AA m n γ ^ 2 - 4 * (m * n) ^ 2) * (↑t.k ^ 2 * x)) = (2 + AA m n γ) * ↑t.k ^ 2 + x * ((AA m n γ ^ 2 - 4 * (m * n) ^ 2) * ↑t.k ^ 4) -/ ring
  --> m2 : Mem P (α * π * ↑t.k ^ 2 / ↑t.k * ∫ (x : ℝ) in 0..↑t.k ^ 2 * α⁻¹, (2 + AA m n γ + (AA m n γ ^ 2 - 4 * (m * n) ^ 2) * x) / √(q3 (AA m n γ) (m * n) x) * (2 * √x)⁻¹) (R.B.p.getD 1 0, K * R.B.r)
  refine ⟨_, _, a1.congr (fun _ _ => rfl) ?_, a2.congr (fun _ _ => rfl) ?_, m1, m2⟩
  --> ⊢ 2 * π * ∫ (x : ℝ) in 0..↑t.k ^ 2 * α⁻¹, 1 / √(q3 (AA m n γ) (m * n) x) * (2 * √x)⁻¹ = 2 * ↑t.k / α * (α * π * 1 / ↑t.k * ∫ (x : ℝ) in 0..↑t.k ^ 2 * α⁻¹, 1 / √(q3 (AA m n γ) (m * n) x) * (2 * √x)⁻¹)
  · generalize intervalIntegral (E := ℝ) _ 0 _ volume = I; /-> I : ℝ  ⊢ 2 * π * I = 2 * ↑t.k / α * (α * π * 1 / ↑t.k * I) -/ field_simp
  · generalize intervalIntegral (E := ℝ) _ 0 _ volume = I; generalize intervalIntegral (E := ℝ) _ 0 _ volume = J
    --> I J : ℝ
    --> ⊢ π * (I - (2 + AA m n γ + (AA m n γ ^ 2 - 4 * (m * n) ^ 2) * (↑t.k ^ 2 * α⁻¹)) * (2 * z)⁻¹) / (1 + AA m n γ + (m * n) ^ 2) - 2 * π * J = ↑t.k ^ 3 / α / ↑t.Y * (α * π * ↑t.k ^ 2 / ↑t.k * I) - … - 2 * ↑t.k / α * (α * π * 1 / ↑t.k * J)
    simp only [h.casts]; generalize 1 + AA m n γ + (m * n) ^ 2 = Y at Y0; /-> Y : ℝ;  Y0 : 0 < Y  ⊢ … / Y - 2 * π * J = ↑t.k ^ 3 / α / (Y * ↑t.k ^ 4) * (α * π * ↑t.k ^ 2 / ↑t.k * I) - ↑t.k ^ 2 * ((2 + AA m n γ) * ↑t.k ^ 2 + (AA m n γ ^ 2 - 4 * (m * n) ^ 2) * ↑t.k ^ 4 / α) / (2 * z * (Y * ↑t.k ^ 4)) * π - … -/ field_simp

/-- The runs that evaluate the quantization integral at a rational point. -/
structure Init where
  (P : ℕ) (a g s : ℤ) (α z w : ℚ) (pi t0 t1 lg r3 r4 f0 : Run)

def mkPt (a g s : ℤ) : Pt := ⟨a * a + s * s, 2 * a * s, g * g - (a * a + s * s), 4 * a * g⟩
def Pt.ratio (t : Pt) : ℚ := (t.μ + t.ν) / t.Γ
def Init.pt (I : Init) : Pt := mkPt I.a I.g I.s
def Init.bpi (I : Init) : Bl := bsc 4 (I.pi.right 0)
def Init.F (I : Init) : Bl :=
  badd (badd (bsc (2 * I.pt.k / I.α) (I.r3.B.p.getD 0 0, ⌈I.α⌉₊ * I.r3.B.r)) (-1) (I.f0.left 0)) (-I.pt.k ^ 2) (I.r4.left 0)
def Init.H (I : Init) : Bl :=
  badd (badd (badd (bsc (I.pt.k ^ 3 / I.α / I.pt.Y) (I.r3.B.p.getD 1 0, ⌈I.α⌉₊ * I.r3.B.r)) (-1) (I.f0.left 1)) (-I.pt.k ^ 2) (I.r4.left 1))
    (-(I.pt.k ^ 2 * (I.pt.B + I.pt.q / I.α) / (2 * I.z * I.pt.Y))) I.bpi
def Init.check (I : Init) : Bool := decide (I.pi.isT I.P 1 ∧ I.lg.isT I.P (-I.pt.ratio ^ 2) ∧ sqrtOK I.α I.bpi (I.r3.A.y.getD 0 0, I.r3.A.r)) &&
  decide (I.r3.is I.pt.r3 [(I.r3.A.y.getD 0 0, I.r3.A.r)] ∧ I.r3.hi ≤ 1 ∧ I.r3.hi = I.α⁻¹) &&
  decide (I.r4.is I.pt.r4 [I.bpi] ∧ I.r4.hi ≤ 1 ∧ 1 ≤ I.pt.Y * I.r4.hi ^ 2) &&
  decide (I.f0.is I.pt.f0 [bone I.P, bone I.P, bsc (-I.pt.ratio) (I.lg.right 0)] ∧ I.f0.hi = 1)

def Consts (a g s : ℤ) (α z w : ℚ) : Prop :=
  Reg (a - s) (a + s) g ∧ α = alu (a - s) (a + s) g ∧ z = zz (a - s) (a + s) g ∧ w = ww a g s

lemma Init.is (I : Init) (h : Reg (I.a - I.s) (I.a + I.s) I.g) : (I.pt.k : ℝ) = kk (I.a - I.s) (I.a + I.s) ∧
    I.pt.Is (mm (I.a - I.s) (I.a + I.s)) (nn (I.a - I.s) (I.a + I.s) I.g) (gg (I.a - I.s) (I.a + I.s) I.g) := by
  have e : (I.pt.k : ℝ) = kk (I.a - I.s) (I.a + I.s) := by simp only [Init.pt, mkPt, kk]; push_cast; /-> ⊢ ↑I.a * ↑I.a + ↑I.s * ↑I.s = ((↑I.a + ↑I.s) ^ 2 + (↑I.a - ↑I.s) ^ 2) / 2 -/ ring
  refine ⟨e, h.nm, e ▸ h.k0, ?_, ?_, ?_⟩ <;> simp only [e, mm, nn, gg, div_mul_cancel₀ _ h.k0.ne'] <;> simp only [Init.pt, mkPt, kk, m0, gam] <;> push_cast <;> ring

theorem Init.mem [Fact Facts] (I : Init) (h : Consts I.a I.g I.s I.α I.z I.w) (c : I.check = true) :
    Mem I.P (av (phn (I.a - I.s) (I.a + I.s) I.g)) I.F ∧ Mem I.P (av (th (phn (I.a - I.s) (I.a + I.s) I.g)) + av (phn (I.a - I.s) (I.a + I.s) I.g)) I.H := by
  obtain ⟨h, hα, hz, -⟩ := h
  --> h : Reg (↑I.a - ↑I.s) (↑I.a + ↑I.s) ↑I.g;  hα : ↑I.α = alu (↑I.a - ↑I.s) (↑I.a + ↑I.s) ↑I.g
  --> hz : ↑I.z = zz (↑I.a - ↑I.s) (↑I.a + ↑I.s) ↑I.g
  obtain ⟨ek, T⟩ := I.is h
  --> ek : ↑I.pt.k = kk (↑I.a - ↑I.s) (↑I.a + ↑I.s)
  --> T : I.pt.Is (mm (↑I.a - ↑I.s) (↑I.a + ↑I.s)) (nn (↑I.a - ↑I.s) (↑I.a + ↑I.s) ↑I.g) (gg (↑I.a - ↑I.s) (↑I.a + ↑I.s) ↑I.g)
  simp only [Init.check, Bool.and_eq_true, decide_eq_true_eq] at c
  --> c : (((I.pi.isT I.P 1 ∧ I.lg.isT I.P (-I.pt.ratio ^ 2) ∧ sqrtOK I.α I.bpi (I.r3.A.y.getD 0 0, I.r3.A.r)) ∧ I.r3.is I.pt.r3 [(I.r3.A.y.getD 0 0, I.r3.A.r)] ∧ I.r3.hi ≤ 1 ∧ I.r3.hi = I.α⁻¹) ∧ I.r4.is I.pt.r4 [I.bpi] ∧ I.r4.hi ≤ 1 ∧ 1 ≤ ↑I.pt.Y * I.r4.hi ^ 2) ∧ I.f0.is I.pt.f0 [bone I.P, bone I.P, bsc (-I.pt.ratio) (I.lg.right 0)] ∧ I.f0.hi = 1
  obtain ⟨⟨⟨⟨c1, c2, c3⟩, c4, c5, c6⟩, c7, c8, c9⟩, c10, c11⟩ := c
  --> c1 : I.pi.isT I.P 1;  c2 : I.lg.isT I.P (-I.pt.ratio ^ 2)
  --> c3 : sqrtOK I.α I.bpi (I.r3.A.y.getD 0 0, I.r3.A.r)
  --> c4 : I.r3.is I.pt.r3 [(I.r3.A.y.getD 0 0, I.r3.A.r)];  c5 : I.r3.hi ≤ 1;  c6 : I.r3.hi = I.α⁻¹
  --> c7 : I.r4.is I.pt.r4 [I.bpi];  c8 : I.r4.hi ≤ 1;  c9 : 1 ≤ ↑I.pt.Y * I.r4.hi ^ 2
  --> c10 : I.f0.is I.pt.f0 [bone I.P, bone I.P, bsc (-I.pt.ratio) (I.lg.right 0)];  c11 : I.f0.hi = 1
  have al := h.alpha
  rw [← hα, ← hz, ← ek] at al
  --> al : 0 < ↑I.α ∧ 0 < ↑I.z ∧ 2 * cc (↑I.a - ↑I.s) (↑I.a + ↑I.s) ↑I.g - AA (mm (↑I.a - ↑I.s) (↑I.a + ↑I.s)) (nn (↑I.a - ↑I.s) (↑I.a + ↑I.s) ↑I.g) (gg (↑I.a - ↑I.s) (↑I.a + ↑I.s) ↑I.g) = ↑I.α / ↑I.pt.k ^ 2 ∧ cc (↑I.a - ↑I.s) (↑I.a + ↑I.s) ↑I.g ^ 2 - (mm (↑I.a - ↑I.s) (↑I.a + ↑I.s) * nn (↑I.a - ↑I.s) (↑I.a + ↑I.s) ↑I.g) ^ 2 = ↑I.α / ↑I.pt.k ^ 2 * (↑I.z ^ 2 - 1)
  obtain ⟨α0, z0, eα, ez⟩ := al
  --> α0 : 0 < ↑I.α;  z0 : 0 < ↑I.z
  --> eα : 2 * cc (↑I.a - ↑I.s) (↑I.a + ↑I.s) ↑I.g - AA (mm (↑I.a - ↑I.s) (↑I.a + ↑I.s)) (nn (↑I.a - ↑I.s) (↑I.a + ↑I.s) ↑I.g) (gg (↑I.a - ↑I.s) (↑I.a + ↑I.s) ↑I.g) = ↑I.α / ↑I.pt.k ^ 2
  --> ez : cc (↑I.a - ↑I.s) (↑I.a + ↑I.s) ↑I.g ^ 2 - (mm (↑I.a - ↑I.s) (↑I.a + ↑I.s) * nn (↑I.a - ↑I.s) (↑I.a + ↑I.s) ↑I.g) ^ 2 = ↑I.α / ↑I.pt.k ^ 2 * (↑I.z ^ 2 - 1)
  unfold phn
  generalize mm _ _ = m at *; generalize nn _ _ _ = n at *; generalize gg _ _ _ = γ at *; generalize cc _ _ _ = c at *
  --> m n γ : ℝ;  T : I.pt.Is m n γ;  c : ℝ;  ez : c ^ 2 - (m * n) ^ 2 = ↑I.α / ↑I.pt.k ^ 2 * (↑I.z ^ 2 - 1)
  --> eα : 2 * c - AA m n γ = ↑I.α / ↑I.pt.k ^ 2
  --> ⊢ Mem I.P (av fun u => ph3 (AA m n γ) (m * n) c u - phm m n γ u) I.F ∧ Mem I.P (av (th fun u => ph3 (AA m n γ) (m * n) c u - phm m n γ u) + av fun u => ph3 (AA m n γ) (m * n) c u - phm m n γ u) I.H
  have k0 := T.k0
  --> k0 : 0 < ↑I.pt.k
  have mp : Mem I.P π I.bpi := (c1.mem.sc 4).eq (by simpa using pi_TT.symm)
  have et : (I.pt.ratio : ℝ) = (m + n) / γ := by rw [Pt.ratio]; push_cast; /-> ⊢ (↑I.pt.μ + ↑I.pt.ν) / ↑I.pt.Γ = (m + n) / γ -/ rw [T.μ, T.ν, T.Γ, ← add_mul, mul_div_mul_right _ _ k0.ne']
  obtain ⟨f1, f2⟩ := T.f0 c10 c11 ((c2.mem.sc _).eq (by push_cast; /-> ⊢ -↑I.pt.ratio * TT (-↑I.pt.ratio ^ 2) = ph0 m n γ 0 -/ rw [et, T.nm.ph0_zero]))
  --> f1 : Mem I.P (av (ph0 m n γ)) (I.f0.left 0)
  --> f2 : Mem I.P (av fun u => u * ph0' m n γ u + ph0 m n γ u) (I.f0.left 1)
  obtain ⟨v4, w4, a4, b4, m4, n4⟩ := T.r4 c7 c8 c9 mp
  --> v4 w4 : ℝ;  a4 : Av (ph3 (AA m n γ) (m * n) (m * n)) (2 * ↑I.pt.k ^ 2 * v4)
  --> b4 : Av (th (ph3 (AA m n γ) (m * n) (m * n))) (2 * ↑I.pt.k ^ 2 * (w4 - v4))
  --> m4 : Mem I.P v4 (I.r4.left 0);  n4 : Mem I.P w4 (I.r4.left 1)
  obtain ⟨v3, w3, a3, b3, m3, n3⟩ := T.r3 c4 c5 (by rw [c6, Rat.cast_inv]) (mp.sqrt α0.le c3) α0 z0 eα ez (K := ⌈I.α⌉₊) (by exact_mod_cast Nat.le_ceil I.α)
  --> v3 w3 : ℝ;  a3 : Av (ph3 (AA m n γ) (m * n) c) (2 * ↑I.pt.k / ↑I.α * v3)
  --> b3 : Av (th (ph3 (AA m n γ) (m * n) c)) (↑I.pt.k ^ 3 / ↑I.α / ↑I.pt.Y * w3 - ↑I.pt.k ^ 2 * (↑I.pt.B + ↑I.pt.q / ↑I.α) / (2 * ↑I.z * ↑I.pt.Y) * π - 2 * ↑I.pt.k / ↑I.α * v3)
  --> m3 : Mem I.P v3 (I.r3.B.p.getD 0 0, ⌈I.α⌉₊ * I.r3.B.r)
  --> n3 : Mem I.P w3 (I.r3.B.p.getD 1 0, ⌈I.α⌉₊ * I.r3.B.r)
  obtain ⟨am, bm⟩ := T.nm.av_m a4 b4
  --> am : Av (phm m n γ) (av (ph0 m n γ) + 1 / 2 * (2 * ↑I.pt.k ^ 2 * v4))
  --> bm : Av (th (phm m n γ)) ((av fun u => u * ph0' m n γ u + ph0 m n γ u) + -1 * av (ph0 m n γ) + 1 / 2 * (2 * ↑I.pt.k ^ 2 * (w4 - v4)))
  rw [((a3.add am (-1)).congr (g := fun u => ph3 (AA m n γ) (m * n) c u - phm m n γ u) (fun _ _ => by ring) rfl).2,
    ((b3.add bm (-1)).congr (g := th fun u => ph3 (AA m n γ) (m * n) c u - phm m n γ u) (fun u hu => ?_) rfl).2]
  · exact ⟨(((m3.sc _).add _ f1).add _ m4).eq (by push_cast; ring), ((((n3.sc _).add _ f2).add _ n4).add _ mp).eq (by push_cast; ring)⟩
  --> u : ℝ;  hu : u ∈ Ioo 0 1
  --> ⊢ th (ph3 (AA m n γ) (m * n) c) u + -1 * th (phm m n γ) u = th (fun u => …) u
  have D := (av_den (by positivity) z0 ez).1 u hu
  --> D : 0 < ↑I.α / ↑I.pt.k ^ 2 + (c ^ 2 - (m * n) ^ 2) * u ^ 2
  rw [← eα] at D
  --> D : 0 < 2 * c - AA m n γ + (c ^ 2 - (m * n) ^ 2) * u ^ 2
  rw [th, th, th, deriv_fun_sub (HasDerivAt.differentiableAt (src3 hu.1.ne' (T.nm.Y0 (Ioo_subset_Icc_self hu)) D.ne'))
    (HasDerivAt.differentiableAt (T.nm.src (Ioo_subset_Ioc_self hu)))]; /-> ⊢ u * deriv (ph3 (AA m n γ) (m * n) c) u + -1 * (u * deriv (phm m n γ) u) = u * (deriv (ph3 (AA m n γ) (m * n) c) u - deriv (phm m n γ) u) -/ ring

def Init.start (I : Init) : List Bl :=
  let t := I.pt; let T0 := bsc (2 * t.k / (t.k + t.μ)) (I.t0.right 0); let T1 := bsc (2 * t.k / (t.k + t.ν)) (I.t1.right 0)
  [bsc (1 / t.k) I.F, badd (badd (badd (badd (bsc (t.Y / t.k ^ 3) I.H) (-I.g ^ 2) I.F) (-4 * I.a * I.g * t.μ / t.k) T0) (-4 * I.a * I.g * t.ν / t.k) T1) I.w I.bpi,
    badd (bsc ((I.a ^ 2 - I.s ^ 2) / t.k / I.s) T0) (3 / 2 / I.s) I.bpi, bsc (1 / t.k) T1, I.bpi, bone I.P]

def Nd.energy (B : Nd) (a : ℤ) (l : ℚ) (m e : ℕ) : Prop :=
  0 < B.xd ∧ 0 < B.y.length ∧ (B.xn + a * a * B.xd) * (l.num * l.num) * Nat.pow 10 e = 2 * m * (l.den * l.den) * B.xd
instance (B : Nd) (a l m e) : Decidable (B.energy a l m e) := by unfold Nd.energy; /-> ⊢ Decidable (0 < B.xd ∧ 0 < B.y.length ∧ (B.xn + a * a * ↑B.xd) * (l.num * l.num) * ↑(Nat.pow 10 e) = 2 * ↑m * (↑l.den * ↑l.den) * ↑B.xd) -/ infer_instance
def Init.feeds (I : Init) (σ τ : ℤ) (R : Run) : Prop := R.p = parProb I.a I.g σ τ ∧ R.A.xn = I.s * I.s ∧ R.A.xd = 1 ∧
  9 * R.B.xn < (3 * I.a - I.g) ^ 2 * R.B.xd ∧ ∀ i ∈ List.range 6, R.A.has i (I.start.getD i 0)
instance (I : Init) (σ τ R) : Decidable (I.feeds σ τ R) := by unfold Init.feeds; /-> ⊢ Decidable (R.p = parProb I.a I.g σ τ ∧ R.A.xn = I.s * I.s ∧ R.A.xd = 1 ∧ 9 * R.B.xn < (3 * I.a - I.g) ^ 2 * ↑R.B.xd ∧ ∀ i ∈ List.range 6, R.A.has i (I.start.getD i 0)) -/ infer_instance

def finalCheck (I : Init) (lo hi : Run) (σ τ : ℤ) (l : ℚ) (m1 e1 m2 e2 : ℕ) : Bool := I.check &&
  decide (I.t0.isT I.P ((I.pt.k - I.pt.μ) / (I.pt.k + I.pt.μ)) ∧ I.t1.isT I.P ((I.pt.k - I.pt.ν) / (I.pt.k + I.pt.ν))) &&
  decide (0 < l ∧ 0 < I.s ∧ 3 * (I.a - I.s) < 2 * I.g ∧ I.feeds σ τ lo ∧ I.feeds σ τ hi) &&
  decide (lo.B.energy I.a l m2 e2 ∧ hi.B.energy I.a l m1 e1 ∧ lo.B.xn * hi.B.xd ≤ hi.B.xn * lo.B.xd ∧
    lo.B.y.getD 0 0 + lo.B.r < 0 ∧ hi.B.r < hi.B.y.getD 0 0)

/-- The quantization integral changes sign between the two energies, so the ground state lies between them. -/
theorem bracket [Fact Facts] (I : Init) (lo hi : Run) (σ τ : ℤ) (l : ℚ) {m1 e1 m2 e2 : ℕ} {Z c : ℝ} (hp : ParSol I.a I.g) (h : Consts I.a I.g I.s I.α I.z I.w)
    (hZ : Z = l * I.a ∧ c = l * I.g) (ck : finalCheck I lo hi σ τ l m1 e1 m2 e2 = true) :
    ClaimG Z c (-OfScientific.ofScientific m1 true e1) ∧ ¬ClaimG Z c (-OfScientific.ofScientific m2 true e2) := by
  simp only [finalCheck, Bool.and_eq_true, decide_eq_true_eq] at ck
  --> ck : ((I.check = true ∧ I.t0.isT I.P ((↑I.pt.k - ↑I.pt.μ) / (↑I.pt.k + ↑I.pt.μ)) ∧ I.t1.isT I.P ((↑I.pt.k - ↑I.pt.ν) / (↑I.pt.k + ↑I.pt.ν))) ∧ 0 < l ∧ 0 < I.s ∧ 3 * (I.a - I.s) < 2 * I.g ∧ I.feeds σ τ lo ∧ I.feeds σ τ hi) ∧ lo.B.energy I.a l m2 e2 ∧ hi.B.energy I.a l m1 e1 ∧ lo.B.xn * ↑hi.B.xd ≤ hi.B.xn * ↑lo.B.xd ∧ lo.B.y.getD 0 0 + ↑lo.B.r < 0 ∧ ↑hi.B.r < hi.B.y.getD 0 0
  obtain ⟨⟨⟨c0, c1, c2⟩, l0, s0, c3, f1, f2⟩, n2, n1, le, sg1, sg2⟩ := ck
  --> c0 : I.check = true;  c1 : I.t0.isT I.P ((↑I.pt.k - ↑I.pt.μ) / (↑I.pt.k + ↑I.pt.μ))
  --> c2 : I.t1.isT I.P ((↑I.pt.k - ↑I.pt.ν) / (↑I.pt.k + ↑I.pt.ν));  l0 : 0 < l;  s0 : 0 < I.s
  --> c3 : 3 * (I.a - I.s) < 2 * I.g;  f1 : I.feeds σ τ lo;  f2 : I.feeds σ τ hi
  --> n2 : lo.B.energy I.a l m2 e2;  n1 : hi.B.energy I.a l m1 e1
  --> le : lo.B.xn * ↑hi.B.xd ≤ hi.B.xn * ↑lo.B.xd;  sg1 : lo.B.y.getD 0 0 + ↑lo.B.r < 0
  --> sg2 : ↑hi.B.r < hi.B.y.getD 0 0
  rify at l0 s0 c3 le
  --> l0 : 0 < ↑l;  s0 : 0 < ↑I.s;  c3 : 3 * (↑I.a - ↑I.s) < 2 * ↑I.g
  --> le : ↑lo.B.xn * ↑hi.B.xd ≤ ↑hi.B.xn * ↑lo.B.xd
  obtain ⟨mF, mH⟩ := I.mem h c0
  --> mF : Mem I.P (av (phn (↑I.a - ↑I.s) (↑I.a + ↑I.s) ↑I.g)) I.F
  --> mH : Mem I.P (av (th (phn (↑I.a - ↑I.s) (↑I.a + ↑I.s) ↑I.g)) + av (phn (↑I.a - ↑I.s) (↑I.a + ↑I.s) ↑I.g)) I.H
  obtain ⟨ek, T⟩ := I.is h.1
  --> ek : ↑I.pt.k = kk (↑I.a - ↑I.s) (↑I.a + ↑I.s)
  --> T : I.pt.Is (mm (↑I.a - ↑I.s) (↑I.a + ↑I.s)) (nn (↑I.a - ↑I.s) (↑I.a + ↑I.s) ↑I.g) (gg (↑I.a - ↑I.s) (↑I.a + ↑I.s) ↑I.g)
  have k0 := T.k0
  --> k0 : 0 < ↑I.pt.k
  have mp : Mem I.P π I.bpi := by
    simp only [Init.check, Bool.and_eq_true, decide_eq_true_eq] at c0
    --> c0 : (((I.pi.isT I.P 1 ∧ I.lg.isT I.P (-I.pt.ratio ^ 2) ∧ sqrtOK I.α I.bpi (I.r3.A.y.getD 0 0, I.r3.A.r)) ∧ I.r3.is I.pt.r3 [(I.r3.A.y.getD 0 0, I.r3.A.r)] ∧ I.r3.hi ≤ 1 ∧ I.r3.hi = I.α⁻¹) ∧ I.r4.is I.pt.r4 [I.bpi] ∧ I.r4.hi ≤ 1 ∧ 1 ≤ ↑I.pt.Y * I.r4.hi ^ 2) ∧ I.f0.is I.pt.f0 [bone I.P, bone I.P, bsc (-I.pt.ratio) (I.lg.right 0)] ∧ I.f0.hi = 1
    exact (c0.1.1.1.1.mem.sc 4).eq (by simpa using pi_TT.symm)
  have mT : ∀ {m : ℝ} {μ : ℤ} {R : Run}, -1 < m → (μ : ℝ) = m * I.pt.k → R.isT I.P ((I.pt.k - μ) / (I.pt.k + μ)) →
      Mem I.P (Θ m) (bsc (2 * I.pt.k / (I.pt.k + μ)) (R.right 0)) := fun {m μ R} hm e c => (c.mem.sc _).eq (by
    --> hZ : Z = ↑l * ↑I.a ∧ c✝ = ↑l * ↑I.g;  m : ℝ;  μ : ℤ;  R : Run;  hm : -1 < m;  e : ↑μ = m * ↑I.pt.k
    --> c : R.isT I.P ((↑I.pt.k - ↑μ) / (↑I.pt.k + ↑μ))
    --> ⊢ ↑(2 * ↑I.pt.k / (↑I.pt.k + ↑μ)) * TT ↑((↑I.pt.k - ↑μ) / (↑I.pt.k + ↑μ)) = Θ m
    push_cast; rw [theta_TT hm, e]; congr 1
    --> ⊢ 2 * ↑I.pt.k / (↑I.pt.k + m * ↑I.pt.k) = 2 / (1 + m)
    · field_simp
    --> ⊢ TT ((↑I.pt.k - m * ↑I.pt.k) / (↑I.pt.k + m * ↑I.pt.k)) = TT ((1 - m) / (1 + m))
    · congr 1; /-> ⊢ (↑I.pt.k - m * ↑I.pt.k) / (↑I.pt.k + m * ↑I.pt.k) = (1 - m) / (1 + m) -/ field_simp)
  have m0 := mT T.nm.m2 T.μ c1; have m1' := mT T.nm.n1 T.ν c2
  --> m0 : Mem I.P (Θ (mm (↑I.a - ↑I.s) (↑I.a + ↑I.s))) (bsc (2 * ↑I.pt.k / (↑I.pt.k + ↑I.pt.μ)) (I.t0.right 0))
  --> m1' : Mem I.P (Θ (nn (↑I.a - ↑I.s) (↑I.a + ↑I.s) ↑I.g)) (bsc (2 * ↑I.pt.k / (↑I.pt.k + ↑I.pt.ν)) (I.t1.right 0))
  have st : ∀ i < 6, Mem I.P (Yv I.a I.g I.s i) (I.start.getD i 0) := fun i hi => by
    --> f2 : I.feeds σ τ hi✝;  n1 : hi✝.B.energy I.a l m1 e1;  sg2 : ↑hi✝.B.r < hi✝.B.y.getD 0 0
    --> le : ↑lo.B.xn * ↑hi✝.B.xd ≤ ↑hi✝.B.xn * ↑lo.B.xd;  i : ℕ;  hi : i < 6
    --> ⊢ Mem I.P (Yv (↑I.a) (↑I.g) (↑I.s) i) (I.start.getD i 0)
    interval_cases i
    --> hi : 0 < 6  ⊢ Mem I.P (Yv (↑I.a) (↑I.g) (↑I.s) 0) (I.start.getD 0 0)
    · exact (mF.sc _).eq (by simp only [Yv, ← ek]; push_cast; /-> ⊢ 1 / ↑I.pt.k * av (phn (↑I.a - ↑I.s) (↑I.a + ↑I.s) ↑I.g) = av (phn (↑I.a - ↑I.s) (↑I.a + ↑I.s) ↑I.g) / ↑I.pt.k -/ ring)
    --> hi : 1 < 6  ⊢ Mem I.P (Yv (↑I.a) (↑I.g) (↑I.s) 1) (I.start.getD 1 0)
    · exact (((((mH.sc _).add _ mF).add _ m0).add _ m1').add _ mp).eq (by simp only [Yv, ← ek]; push_cast; simp only [T.casts, T.μ, T.ν, h.2.2.2]; field_simp; ring)
    --> hi : 2 < 6  ⊢ Mem I.P (Yv (↑I.a) (↑I.g) (↑I.s) 2) (I.start.getD 2 0)
    · exact ((m0.sc _).add _ mp).eq (by simp only [Yv, ← ek]; push_cast; /-> ⊢ (↑I.a ^ 2 - ↑I.s ^ 2) / ↑I.pt.k / ↑I.s * Θ (mm (↑I.a - ↑I.s) (↑I.a + ↑I.s)) + 3 / 2 / ↑I.s * π = ((↑I.a ^ 2 - ↑I.s ^ 2) / ↑I.pt.k * Θ (mm (↑I.a - ↑I.s) (↑I.a + ↑I.s)) + 3 / 2 * π) / ↑I.s -/ ring)
    --> hi : 3 < 6  ⊢ Mem I.P (Yv (↑I.a) (↑I.g) (↑I.s) 3) (I.start.getD 3 0)
    · exact (m1'.sc _).eq (by simp only [Yv, ← ek]; push_cast; /-> ⊢ 1 / ↑I.pt.k * Θ (nn (↑I.a - ↑I.s) (↑I.a + ↑I.s) ↑I.g) = Θ (nn (↑I.a - ↑I.s) (↑I.a + ↑I.s) ↑I.g) / ↑I.pt.k -/ ring)
    --> hi : 4 < 6  ⊢ Mem I.P (Yv (↑I.a) (↑I.g) (↑I.s) 4) (I.start.getD 4 0)
    exacts [mp, mem_one]
  have inU : ∀ x : ℝ, I.s ^ 2 ≤ x → 9 * x < (3 * I.a - I.g) ^ 2 → √x ∈ UU I.a I.g := fun x h1 h2 =>
    ⟨(max_lt s0 (by linarith only [c3])).trans_le (le_sqrt_of_sq_le h1), (sqrt_lt' (by linarith only [h.1.hi, s0])).2 (by linarith only [h2])⟩
  have run : ∀ {R : Run} {m e}, I.feeds σ τ R → R.B.energy I.a l m e → √R.B.x ∈ UU I.a I.g ∧ Mem I.P (Yv I.a I.g √R.B.x 0) (R.B.y.getD 0 0, R.B.r) ∧
      OfScientific.ofScientific m true e = l ^ 2 * (I.a ^ 2 + √R.B.x ^ 2) / 2 := by
    rintro R m e ⟨p1, p2, p3, p4, p5⟩ ⟨q1, q2, q3⟩
    --> R : Run;  m e : ℕ;  p1 : R.p = parProb I.a I.g σ τ;  p2 : R.A.xn = I.s * I.s;  p3 : R.A.xd = 1
    --> p4 : 9 * R.B.xn < (3 * I.a - I.g) ^ 2 * ↑R.B.xd
    --> p5 : ∀ i ∈ List.range 6, R.A.has i (I.start.getD i 0);  q1 : 0 < R.B.xd;  q2 : 0 < R.B.y.length
    --> q3 : (R.B.xn + I.a * I.a * ↑R.B.xd) * (l.num * l.num) * ↑(Nat.pow 10 e) = 2 * ↑m * (↑l.den * ↑l.den) * ↑R.B.xd
    obtain ⟨le, ok⟩ := R.ok
    --> le : R.A.x ≤ R.B.x
    rw [show R.A.x = I.s ^ 2 by simp [Nd.x, p2, p3, sq]] at le ok
    --> le : ↑I.s ^ 2 ≤ R.B.x
    rw [p1] at ok
    have up : 9 * R.B.x < (3 * I.a - I.g) ^ 2 := by rw [Nd.x, ← mul_div_assoc, div_lt_iff₀ (by positivity)]; /-> ⊢ 9 * ↑R.B.xn < (3 * ↑I.a - ↑I.g) ^ 2 * ↑R.B.xd -/ exact_mod_cast p4
    refine ⟨inU _ le up, (ok _ (Prob.Sol.mul (Y := fun i x => Yv I.a I.g √x i) (fun x hx hd i hi => ?_) (2 ^ I.P))
      fun i hi => by rw [sqrt_sq s0.le]; exact (st i hi).has (p5 i (List.mem_range.2 hi))).1 0 q2, ?_⟩
    --> f2 : I.feeds σ τ hi✝;  n1 : hi✝.B.energy I.a l m1 e1;  sg2 : ↑hi✝.B.r < hi✝.B.y.getD 0 0
    --> le✝ : ↑lo.B.xn * ↑hi✝.B.xd ≤ ↑hi✝.B.xn * ↑lo.B.xd;  x : ℝ;  hx : x ∈ Icc (↑I.s ^ 2) R.B.x
    --> hd : ∀ i < (parProb I.a I.g σ τ).m + (parProb I.a I.g σ τ).q, 0 < (parProb I.a I.g σ τ).d i x;  i : ℕ
    --> hi : i < (parProb I.a I.g σ τ).m
    --> ⊢ HasDerivAt ((fun i x => Yv (↑I.a) (↑I.g) (√x) i) i) ((parProb I.a I.g σ τ).rhs (fun i x => Yv (↑I.a) (↑I.g) (√x) i) i x) x
    · have x0 : 0 < x := (pow_pos s0 2).trans_le hx.1
      have := hp σ τ _ (inU x hx.1 (by linarith only [up, hx.2]))
      --> this : (∀ i < 6, 0 < (parProb I.a I.g σ τ).d i (√x ^ 2)) → ∀ i < 6, HasDerivAt (fun x => Yv (↑I.a) (↑I.g) x i) (2 * √x * (parProb I.a I.g σ τ).rhs (fun j x_1 => Yv (↑I.a) (↑I.g) (√x) j) i (√x ^ 2)) √x
      rw [sq_sqrt x0.le] at this
      --> this : (∀ i < 6, 0 < (parProb I.a I.g σ τ).d i x) → ∀ i < 6, HasDerivAt (fun x => Yv (↑I.a) (↑I.g) x i) (2 * √x * (parProb I.a I.g σ τ).rhs … i x) √x
      exact ((this hd i hi).comp x (hasDerivAt_sqrt x0.ne')).congr_deriv (by rw [mul_one_div, mul_div_cancel_left₀ _ (by positivity)]; /-> ⊢ (parProb I.a I.g σ τ).rhs (fun j x_1 => Yv (↑I.a) (↑I.g) (√x) j) i x = (parProb I.a I.g σ τ).rhs … i x -/ rfl)
    --> ⊢ OfScientific.ofScientific m true e = ↑l ^ 2 * (↑I.a ^ 2 + √R.B.x ^ 2) / 2
    · rw [sq_sqrt ((sq_nonneg _).trans le), sci_eq, Nd.x, Rat.cast_def l]
      --> ⊢ ↑m / 10 ^ e = (↑l.num / ↑l.den) ^ 2 * (↑I.a ^ 2 + ↑R.B.xn / ↑R.B.xd) / 2
      rw [Nat.pow_eq] at q3; rify at q3; push_cast; field_simp; /-> q3 : (↑R.B.xn + ↑I.a * ↑I.a * ↑R.B.xd) * (↑l.num * ↑l.num) * 10 ^ e = 2 * ↑m * (↑l.den * ↑l.den) * ↑R.B.xd  ⊢ ↑m * ↑l.den ^ 2 * ↑R.B.xd * 2 = 10 ^ e * ↑l.num ^ 2 * (↑I.a ^ 2 * ↑R.B.xd + ↑R.B.xn) -/ linear_combination -q3
  obtain ⟨u1, v1, w1⟩ := run f1 n2
  --> u1 : √lo.B.x ∈ UU ↑I.a ↑I.g;  v1 : Mem I.P (Yv (↑I.a) (↑I.g) (√lo.B.x) 0) (lo.B.y.getD 0 0, lo.B.r)
  --> w1 : OfScientific.ofScientific m2 true e2 = ↑l ^ 2 * (↑I.a ^ 2 + √lo.B.x ^ 2) / 2
  obtain ⟨u2, v2, w2⟩ := run f2 n1
  --> u2 : √hi.B.x ∈ UU ↑I.a ↑I.g;  v2 : Mem I.P (Yv (↑I.a) (↑I.g) (√hi.B.x) 0) (hi.B.y.getD 0 0, hi.B.r)
  --> w2 : OfScientific.ofScientific m1 true e1 = ↑l ^ 2 * (↑I.a ^ 2 + √hi.B.x ^ 2) / 2
  have sub := Icc_subset_Ioo u1.1 u2.2
  --> sub : Icc √lo.B.x √hi.B.x ⊆ Ioo (max 0 (↑I.a - 2 * ↑I.g / 3)) (↑I.a - ↑I.g / 3)
  obtain ⟨s, hs, z⟩ := intermediate_value_Ioo (sqrt_le_sqrt ((div_le_div_iff₀ (Nat.cast_pos.2 n2.1) (Nat.cast_pos.2 n1.1)).2 le))
    ((phn_cont (U := UU I.a I.g) isOpen_Ioo (b := fun s => I.a - s) (p := fun s => I.a + s) (g := fun _ => I.g) (by fun_prop) (by fun_prop) (by fun_prop)
      fun s hs => (UU.reg hs).2).mono sub)
    (show (0 : ℝ) ∈ _ from ⟨((div_lt_iff₀ (UU.reg u1).2.k0).1 (v1.neg sg1)).trans_eq (zero_mul _), (div_pos_iff_of_pos_right (UU.reg u2).2.k0).1 (v2.pos sg2)⟩)
  --> s : ℝ;  hs : s ∈ Ioo √(↑lo.B.xn / ↑lo.B.xd) √(↑hi.B.xn / ↑hi.B.xd)
  --> z : (fun s => av (phn (↑I.a - s) (↑I.a + s) ↑I.g)) s = 0
  obtain ⟨s1, r⟩ := UU.reg (sub (Ioo_subset_Icc_self hs))
  --> s1 : 0 < s;  r : Reg (↑I.a - s) (↑I.a + s) ↑I.g
  have G := r.ground' (by linarith only [s1]) z l0
  --> G : Ground (↑l * ((↑I.a + s + (↑I.a - s)) / 2)) (↑l * ↑I.g) (-(↑l ^ 2 * kk (↑I.a - s) (↑I.a + s)) / 2)
  rw [show (I.a + s + (I.a - s)) / 2 = I.a by ring, ← hZ.1, ← hZ.2, show kk (I.a - s) (I.a + s) = I.a ^ 2 + s ^ 2 by unfold kk; ring] at G
  --> G : Ground Z c (-(↑l ^ 2 * (↑I.a ^ 2 + s ^ 2)) / 2)
  rw [G, G, w1, w2, not_le, neg_div, neg_le_neg_iff, neg_lt_neg_iff]
  --> ⊢ ↑l ^ 2 * (↑I.a ^ 2 + s ^ 2) / 2 ≤ ↑l ^ 2 * (↑I.a ^ 2 + √hi.B.x ^ 2) / 2 ∧ ↑l ^ 2 * (↑I.a ^ 2 + √lo.B.x ^ 2) / 2 < ↑l ^ 2 * (↑I.a ^ 2 + s ^ 2) / 2
  constructor <;> gcongr
  --> ⊢ s ≤ √hi.B.x
  exacts [hs.2.le, hs.1]

def thresholdCheck (I J : Init) : Bool := I.check && J.check && decide (I.s = 0 ∧ J.s = 0 ∧ I.a = J.a ∧ I.g ≤ J.g ∧ 3 * J.a < 2 * I.g ∧ J.g < 3 * J.a ∧
  I.F.1 + I.F.2 < 0 ∧ J.F.2 < J.F.1)

/-- Past the critical repulsion, the bottom of the spectrum is the bottom of the continuum. -/
theorem unbound [Fact Facts] (I J : Init) (l : ℚ) {Z c : ℝ} (hI : Consts I.a I.g I.s I.α I.z I.w) (hJ : Consts J.a J.g J.s J.α J.z J.w)
    (hZ : 0 < l ∧ Z = l * J.a ∧ l * J.g ≤ c) (ck : thresholdCheck I J = true) : Ground Z c (-Z ^ 2 / 2) := by
  simp only [thresholdCheck, Bool.and_eq_true, decide_eq_true_eq] at ck
  --> ck : (I.check = true ∧ J.check = true) ∧ I.s = 0 ∧ J.s = 0 ∧ I.a = J.a ∧ I.g ≤ J.g ∧ 3 * J.a < 2 * I.g ∧ J.g < 3 * J.a ∧ I.F.1 + ↑I.F.2 < 0 ∧ ↑J.F.2 < J.F.1
  obtain ⟨⟨c1, c2⟩, s1, s2, ea, le, r1, r2, n1, n2⟩ := ck
  --> c1 : I.check = true;  c2 : J.check = true;  s1 : I.s = 0;  s2 : J.s = 0;  ea : I.a = J.a
  --> le : I.g ≤ J.g;  r1 : 3 * J.a < 2 * I.g;  r2 : J.g < 3 * J.a;  n1 : I.F.1 + ↑I.F.2 < 0
  --> n2 : ↑J.F.2 < J.F.1
  obtain ⟨l0, rfl, hc⟩ := hZ
  --> l0 : 0 < l;  hc : ↑l * ↑J.g ≤ c  ⊢ Ground (↑l * ↑J.a) c (-(↑l * ↑J.a) ^ 2 / 2)
  have F1 := (I.mem hI c1).1.neg n1; have F2 := (J.mem hJ c2).1.pos n2
  --> F1 : av (phn (↑I.a - ↑I.s) (↑I.a + ↑I.s) ↑I.g) < 0
  --> F2 : 0 < av (phn (↑J.a - ↑J.s) (↑J.a + ↑J.s) ↑J.g)
  rw [s1, ea] at F1; rw [s2] at F2
  --> F1 : av (phn (↑J.a - ↑0) (↑J.a + ↑0) ↑I.g) < 0;  F2 : 0 < av (phn (↑J.a - ↑0) (↑J.a + ↑0) ↑J.g)
  rify at le r1 r2 l0
  --> le : ↑I.g ≤ ↑J.g;  r1 : 3 * ↑J.a < 2 * ↑I.g;  r2 : ↑J.g < 3 * ↑J.a;  l0 : 0 < ↑l
  clear hI hJ
  generalize (J.a : ℝ) = a at *; generalize (I.g : ℝ) = g1 at *; generalize (J.g : ℝ) = g2 at *
  --> a g1 : ℝ;  F1 : av (phn (a - ↑0) (a + ↑0) g1) < 0;  r1 : 3 * a < 2 * g1;  g2 : ℝ;  hc : ↑l * g2 ≤ c
  --> F2 : 0 < av (phn (a - ↑0) (a + ↑0) g2);  r2 : g2 < 3 * a;  le : g1 ≤ g2
  --> ⊢ Ground (↑l * a) c (-(↑l * a) ^ 2 / 2)
  have a0 : 0 < a := by linarith
  refine ground_threshold (by positivity) (le_trans (mul_nonneg l0.le (by linarith)) hc) fun E hE => ?_
  --> E : ℝ;  hE : E < -(↑l * a) ^ 2 / 2  ⊢ ClaimG (↑l * a) c E
  have o : IsOpen {t : ℝ | g2 < 3 * (a - t ^ 2)} := isOpen_lt continuous_const (by fun_prop)
  have nb := o.mem_nhds (x := 0) (by simpa)
  --> nb : {t | g2 < 3 * (a - t ^ 2)} ∈ 𝓝 0
  have reg : ∀ t g : ℝ, 3 * a < 2 * g → g < 3 * (a - t ^ 2) → Reg (a - t ^ 2) (a + t ^ 2) g := fun t g h1 h2 =>
    have := sq_nonneg t
    ⟨by linarith, by linarith, by linarith, h2.le⟩
  have ct := fun g (hg : g ∈ Icc g1 g2) => (phn_cont o (b := fun t => a - t ^ 2) (p := fun t => a + t ^ 2) (g := fun _ => g) (by fun_prop) (by fun_prop) (by fun_prop)
    fun t ht => reg t g (by linarith [hg.1]) (hg.2.trans_lt ht)).continuousAt nb
  --> ct : ∀ g ∈ Icc g1 g2, ContinuousAt (fun s => av (phn (a - s ^ 2) (a + s ^ 2) g)) 0
  obtain ⟨t, ⟨⟨⟨t1, t2⟩, t3⟩, t4⟩, t0⟩ := ((((((ct g1 (left_mem_Icc.2 le)).eventually (gt_mem_nhds (a := 0) (by simpa using F1))).and
    ((ct g2 (right_mem_Icc.2 le)).eventually (lt_mem_nhds (a := 0) (by simpa using F2)))).and nb).and
    ((by fun_prop : ContinuousAt (fun t : ℝ => -(l ^ 2 * (a ^ 2 + t ^ 4)) / 2) 0).eventually (lt_mem_nhds (a := E) (by linarith)))).filter_mono nhdsWithin_le_nhds |>.and
    (eventually_mem_nhdsWithin (s := Ioi 0))).exists
  --> t : ℝ;  t0 : t ∈ Ioi 0;  t4 : E < -(↑l ^ 2 * (a ^ 2 + t ^ 4)) / 2;  t3 : g2 < 3 * (a - t ^ 2)
  --> t1 : av (phn (a - t ^ 2) (a + t ^ 2) g1) < 0;  t2 : 0 < av (phn (a - t ^ 2) (a + t ^ 2) g2)
  have sub : Icc g1 g2 ⊆ Ioo (3 * a / 2) (3 * (a - t ^ 2)) := Icc_subset_Ioo (by linarith) t3
  have reg' := fun g (hg : g ∈ Ioo (3 * a / 2) (3 * (a - t ^ 2))) => reg t g (by linarith [hg.1]) hg.2
  --> reg' : ∀ g ∈ Ioo (3 * a / 2) (3 * (a - t ^ 2)), Reg (a - t ^ 2) (a + t ^ 2) g
  obtain ⟨g, hg, z⟩ := intermediate_value_Icc le ((phn_cont isOpen_Ioo (g := fun g => g) contDiff_const contDiff_const contDiff_id reg').mono sub) ⟨t1.le, t2.le⟩
  --> g : ℝ;  hg : g ∈ Icc g1 g2;  z : (fun s => av (phn (a - t ^ 2) (a + t ^ 2) s)) g = 0
  have G := (reg' g (sub hg)).ground' (by linarith [pow_pos (mem_Ioi.1 t0) 2]) z l0
  --> G : Ground (↑l * ((a + t ^ 2 + (a - t ^ 2)) / 2)) (↑l * g) (-(↑l ^ 2 * kk (a - t ^ 2) (a + t ^ 2)) / 2)
  rw [show (a + t ^ 2 + (a - t ^ 2)) / 2 = a by ring] at G
  --> G : Ground (↑l * a) (↑l * g) (-(↑l ^ 2 * kk (a - t ^ 2) (a + t ^ 2)) / 2)
  exact ((G E).2 (by unfold kk; linarith)).mono ((mul_le_mul_of_nonneg_left hg.2 l0.le).trans hc) le_rfl

end Hy
end

section

/-! ## Untrusted code that cuts a run into pieces and hands each piece to the kernel -/
namespace Hy.Gen
open Lean

/-- Long numbers are cut into short literals, which are much quicker to export and to parse. -/
partial def natE (n : ℕ) : Expr :=
  if n.log2 < 4096 then mkRawNatLit n else
    let k := (n.log2 / 4096 + 1) / 2 * 4096
    mkApp2 (mkConst ``Nat.add) (mkApp2 (mkConst ``Nat.shiftLeft) (natE (n >>> k)) (mkRawNatLit k)) (natE (n &&& (1 <<< k - 1)))

class Q (α : Type) where
  (e : α → Expr) (ty : Expr)
export Q (e)
def ap (n : Name) (a : Array Expr) : Expr := mkAppN (mkConst n) a
instance : Q ℕ := ⟨natE, mkConst ``Nat⟩
instance : Q ℤ := ⟨fun | .ofNat n => ap ``Int.ofNat #[natE n] | .negSucc n => ap ``Int.negSucc #[natE n], mkConst ``Int⟩
instance : Q Bool := ⟨toExpr, mkConst ``Bool⟩
instance {α} [Q α] : Q (List α) := ⟨List.foldr (fun a l => mkApp3 (mkConst ``List.cons [0]) (Q.ty α) (e a) l) (mkApp (mkConst ``List.nil [0]) (Q.ty α)),
  mkApp (mkConst ``List [0]) (Q.ty α)⟩
instance {α β} [Q α] [Q β] : Q (α × β) := ⟨fun x => mkApp4 (mkConst ``Prod.mk [0, 0]) (Q.ty α) (Q.ty β) (e x.1) (e x.2), mkApp2 (mkConst ``Prod [0, 0]) (Q.ty α) (Q.ty β)⟩
def slE : SL → Expr | .nil => mkConst ``SL.nil | .pos m t => ap ``SL.pos #[e m, slE t] | .neg m t => ap ``SL.neg #[e m, slE t]
instance : Q SL := ⟨slE, mkConst ``SL⟩
instance : Q Sys := ⟨fun s => ap ``Sys.mk #[e s.U, e s.V, e s.Ce, e s.Co, e s.d, e s.tn, e s.td], mkConst ``Sys⟩
instance : Q St := ⟨fun s => ap ``St.mk #[e s.z, e s.s, e s.r], mkConst ``St⟩
instance : Q Nd := ⟨fun s => ap ``Nd.mk #[e s.xn, e s.xd, e s.y, e s.p, e s.r], mkConst ``Nd⟩
instance : Q Prob := ⟨fun p => ap ``Prob.mk #[e p.m, e p.q, e p.D, e p.M, e p.h0, e p.h1, e p.h2], mkConst ``Prob⟩
instance : Q Step := ⟨fun t => ap ``Step.mk #[e t.c, e t.q, e t.two, e t.ph, e t.out, e t.kap, e t.C, e t.G, e t.lo, e t.hi, e t.den, e t.X, e t.w,
  e t.Ln, e t.Ld, e t.Ke, e t.k2], mkConst ``Step⟩

structure State where
  (data : Array ℤ) (pos count : ℕ) (c q : ℤ)
abbrev M := StateRefT State CoreM

partial def number (b : ByteArray) (i j : ℕ) : ℕ :=
  if j ≤ i + 9 then Nat.fold (j - i) (fun k _ n => let d := b[i + k]!.toNat; n * 88 + (if d > 92 then d - 36 else d - 35)) 0
  else let m := (i + j) / 2; number b i m * 88 ^ (j - m) + number b m j

/-- Numbers are in base 88, and end with a space if positive or `!` if negative. -/
def decode (s : String) : Array ℤ := Id.run do
  let b := s.toUTF8
  let mut out := #[]; let mut i := 0
  for j in [0:b.size] do
    if b[j]! < 35 then
      out := out.push (if b[j]! == 32 then (number b i j : ℤ) else -(number b i j : ℤ)); i := j + 1
  return out

def int : M ℤ := modifyGet fun s => (s.data[s.pos]!, { s with pos := s.pos + 1 })
def nat : M ℕ := return (← int).toNat
def bool : M Bool := return (← int) != 0
def list {α} (f : M α) : M (List α) := do (List.range (← nat)).mapM fun _ => f
/-- A homogeneous polynomial in the numerator and denominator of the centre. -/
def hom : M ℤ := do
  let l ← list int; let s ← get
  return (l.foldr (fun a (x, w) => (a * w + s.c * x, w * s.q)) ((0 : ℤ), (1 : ℤ))).1

def fresh : M Name := modifyGet fun s => (Name.str `Hy.Data s!"d{s.count}", { s with count := s.count + 1 })
def defn (name : Name) (type value : Expr) : M Expr := do
  addDecl (.defnDecl { name, levelParams := [], type, value, hints := .abbrev, safety := .safe }); return mkConst name
def val {α} [Q α] (a : α) : M Expr := do defn (← fresh) (Q.ty α) (e a)
def thm (type value : Expr) : M Expr := do
  let name ← fresh; addDecl (.thmDecl { name, levelParams := [], type, value }); return mkConst name
def byKernel : Expr := mkApp2 (mkConst ``Eq.refl [1]) (mkConst ``Bool) (mkConst ``true)

partial def unpack (W k n : ℕ) : List ℕ :=
  if k ≤ 1 then [n] else unpack W (k / 2) (n &&& (1 <<< (W * (k / 2)) - 1)) ++ unpack W (k - k / 2) (n >>> (W * (k / 2)))

instance : Q (Ent × Expr) := ⟨(·.2), mkConst ``Ent⟩

/-- Straight-line code for a row, in the bound variables `n O z p q`, and the proof that it is right. -/
def rowCode (z p q : Expr) : List (Ent × Expr) → List ℕ → Expr × Expr × Expr
  | [], _ => (p, q, ap ``rep_nil #[.bvar 4, .bvar 3, z, p, q])
  | (x, xE) :: r, ks =>
    let n := Expr.bvar 4; let O := Expr.bvar 3; let col := fun i => Expr.proj ``Col i (ap ``ucol #[z])
    let add := mkApp2 (mkConst ``Nat.add); let sub := mkApp2 (mkConst ``Nat.sub); let mul := mkApp2 (mkConst ``Nat.mul)
    if x.c == 0 then let (P, Q, h) := rowCode (col 2) p q r ks.tail; (P, Q, ap ``rep_skip #[n, O, e r, z, p, q, P, Q, h]) else
    let k := e (ks.headD 0); let d := e (ks.headD 0 - x.c); let sh := mul (e x.w) (e x.e); let C := xE.appArg!
    let a := ap ``Nat.shiftRight #[ap ``Nat.land #[ap ``hornerW #[n, ap ``toWide #[C]], sub (ap ``Nat.shiftLeft #[natE 1, add sh (e x.w)]) (natE 1)], sh]
    let (P, Q, h) := rowCode (col 2) (add p (mkApp2 (col 0) (mul (add a (mul d O)) (col 1)) (mul (sub (mul (add k (e x.c)) O) a) (col 1))))
      (add q (mul (mul k O) (col 1))) r ks.tail
    (P, Q, ap ``rep_cons #[n, O, e r, z, p, q, P, Q, e x.w, e x.e, e x.c, C, d, k, byKernel, h])

def mkCode (A : List (List (Ent × Expr))) (AE : Expr) : M (Expr × Expr) := do
  let ks := (List.range (A.foldl (max · ·.length) 0)).map fun j => A.foldl (fun m r => max m ((r.map (·.1.c)).getD j 0)) 0
  let lam := fun b => [``Nat, ``Nat, ``ZL, ``Nat, ``Nat].foldr (fun t b => Expr.lam `x (mkConst t) b .default) b
  let (F, _, h) := A.foldr (init := (mkApp (mkConst ``List.nil [0]) (mkConst ``RowF), [], mkConst ``Code.nil)) fun r (F, A, H) =>
    let (P, Q, h) := rowCode (.bvar 2) (.bvar 1) (.bvar 0) r ks
    let f := lam (mkApp4 (mkConst ``Prod.mk [0, 0]) (mkConst ``Nat) (mkConst ``Nat) P Q)
    (mkApp3 (mkConst ``List.cons [0]) (mkConst ``RowF) f F, r :: A, ap ``Code.cons #[f, e r, F, e A, lam h, H])
  let F ← defn (← fresh) (mkApp (mkConst ``List [0]) (mkConst ``RowF)) (ShareCommon.shareCommon' F)
  return (F, ← thm (ap ``Code #[F, AE]) (ShareCommon.shareCommon' h))

/-- Neighbouring columns share a packed polynomial. A group stays short, because one of the kernels shifts by long division. -/
def mkPack (s : Sys) (depth top : ℕ) : M (Pack × Expr × List (List (Ent × Expr)) × List (List (Ent × Expr))) := do
  let k := 2 ^ depth
  let β := (2 * s.bound (top + k)) ^ k
  let W := β.log2 + 2
  let T := tree (s.one (2 ^ W)) 1 depth 0
  let off := kron W (List.replicate (k + 1) (2 ^ (W - 1)))
  let ents := ((T.P ++ T.S).flatMap SL.toList).map fun x : ℤ => (unpack W (k + 1) (x + off).toNat).map fun d : ℕ => (d : ℤ) - (2 ^ (W - 1) : ℕ)
  let c := (s.d * s.td) ^ k
  let D := (unpack W (k + 1) T.den).map (· / c)
  let gf := ents.flatten.foldl (fun g x => Nat.gcd g x.natAbs) c
  let ents : Array Ent := (ents.mapIdx fun i l =>
    let l := l.map (· / (gf : ℤ))
    let c : ℕ := (l.zip D).foldl (fun c (x, d) => max c ((x.natAbs + d - 1) / d)) 0
    let C := List.zipWith (fun (x : ℤ) (d : ℕ) => (x + c * d).toNat) l D
    ⟨(horner top C).log2 + 1, i, c, C⟩).toArray
  -- The sums' entries are longer than the others if the step has a long numerator.
  let column := ((T.P ++ T.S).zipIdx.flatMap fun (r, i) => List.range' (if T.P.length ≤ i ∧ 8 < s.tn.log2 then T.P.length else 0) r.toList.length).toArray
  let size := 64 * Nat.sqrt (28000 * k)
  let width := fun l : List Ent => l.foldl (max · ·.w) 1
  let mut groups := #[]; let mut open' := []
  for j in [0:2 * T.P.length] do
    let new := ents.toList.filter fun x => column[x.e]! == j && x.c != 0
    if j == T.P.length || 2 * size < (2 * open'.length + new.length) * width open' then groups := groups.push open'; open' := []
    open' := open' ++ new
  let mut out : Std.HashMap ℕ (Ent × Expr) := .ofList (ents.toList.map fun x => (x.e, ⟨0, 0, 0, []⟩, ap ``Ent.mk #[natE 0, natE 0, natE 0, e ([] : List ℕ)]))
  for group in (groups.push open').toList.flatMap fun g => g.toChunks (g.length / max 1 (g.length * width g / size) + 1) do
    let w := width group
    let C := (List.range (k + 1)).map fun j => kron w (group.map (·.C.getD j 0)); let CE ← val C
    for (x, i) in group.zipIdx do out := out.insert x.e (⟨w, i, x.c, C⟩, ap ``Ent.mk #[e w, e i, e x.c, CE])
  let rows := ((T.P ++ T.S).foldl (fun (l, o) r => let n := r.toList.length; (l ++ [(List.range' o n).filterMap out.get?], o + n)) ([], 0)).1
  let (P, S) := rows.splitAt T.P.length
  let B := ents.foldl (fun B x => max B (2 ^ x.w + x.c * horner top D)) (c / gf * horner top D)
  let p : Pack := ⟨depth, (β + gf * B + top).log2 + 1, top, gf, c / gf, B, D, P.map (·.map (·.1)), S.map (·.map (·.1))⟩
  return (p, ← defn (← fresh) (mkConst ``Pack) (ap ``Pack.mk #[e p.depth, e p.W, e p.top, e p.gf, e p.c, e p.B, e p.D, e P, e S]), P, S)

def mkNorms (p : Pack) (s : Sys) : Norms :=
  let tp := s.tn ^ 2 ^ p.depth
  let ω := Nat.repeat (fun ω => p.shP.map fun r => wsum r ω * tp / p.c + 16) 24 []
  ⟨ω, (p.shP.zip ω).foldl (fun m (r, w) => max m (wsum r ω / (w + 1) + 1)) 0, p.shS.foldl (fun m r => max m (wsum r ω)) 0⟩

partial def chunk (leaf : ℕ → Blk) (K d count n : ℕ) (a : St) (pw : Option (Pack × Norms)) (guard : ℕ := 256) : ℕ × List ℕ × St := Id.run do
  let L := a.tail.log2 + guard
  let mut x : In := ⟨a.z, [], (1 <<< L : ℕ), a.r, 0⟩; let mut l := #[]
  for i in [0:count] do
    let b := tree leaf K d (n + i * (K * 2 ^ d))
    let sh := b.den.log2 + x.c.toNat.log2 - L - 1
    l := l.push sh
    -- The quick way rounds towards zero, and has its own error bounds.
    x := match pw with
      | none => app sh b x
      | some (p, w) =>
        let O := b.den / p.c; let z := toSL x.z; let cut := fun v : ℤ => v.sign * (v.natAbs >>> sh : ℕ)
        ⟨b.P.map fun r => cut (b.tp * dot2 r z 0 0), b.S.mapIdx fun i r => cut (b.den * x.s.getD i 0 + dot2 r z 0 0), cut (b.den * x.c),
          (b.tp * w.cP * O * x.rz) >>> sh + 2, (O * (p.c * x.rs + w.cS * x.rz)) >>> sh + 2⟩
  if let some (_, w) := pw then x := { x with rz := (w.ω.sum + 1) * x.rz }
  let q := fun v : ℤ => v * (1 <<< L : ℕ) / x.c
  let z := x.z.map q; let s := x.s.map q
  if L ≤ (pabs 1 (z ++ s) + x.rs).log2 then return chunk leaf K d count n a pw (4 * guard)
  return (L, l.toList, ⟨z, s.mapIdx fun i v => v + a.s.getD i 0, a.r + x.rz + 2 * x.rs + 1⟩)

structure Chain where
  (p : Prob) (A B : Nd) (pE AE BE proof : Expr) (first : Bool)

def inKernel (R : Chain) (t : Step) (s : Sys) (sE : Expr) : M (List ℤ × Expr × ℕ × St × Expr × (Array Expr → Expr)) := do
  let hints ← list (return (← int) * (1 <<< (← nat) : ℕ) / (← int))
  let z0 := (List.range (t.ph.foldl max 0 + 1)).map fun j => (if t.two then hints else R.B.y).getD (t.ph.idxOf j) 0
  let depth ← nat; let K := 2 ^ depth
  let plan ← list (return (← nat, ← nat))
  let top := (plan.map fun (d, n) => n * (K * 2 ^ d)).sum
  let lE ← val z0; let zE := ap ``vec #[lE]
  let mut fast := none
  let (leaf, leafE, ok) ← if depth == 0 then pure (s.one 0, ap ``Sys.one #[sE, natE 0], ap ``leaf_one #[sE, e top, byKernel]) else do
    let (p, pE, P, S) ← mkPack s depth top
    if 8 < ((plan.filter (·.1 == 0)).map (·.2)).sum then
      let w := mkNorms p s; let wE ← defn (← fresh) (mkConst ``Norms) (ap ``Norms.mk #[e w.ω, e w.cP, e w.cS])
      fast := some ((p, w), pE, wE, ← mkCode P (ap ``Pack.shP #[pE]), ← mkCode S (ap ``Pack.shS #[pE]), ← thm (mkApp3 (mkConst ``Eq [1]) (mkConst ``Bool) (ap ``normCheck #[pE, wE]) (e true)) byKernel)
    pure (p.leaf s, ap ``Pack.leaf #[pE, sE], ap ``leaf_pack #[pE, sE, byKernel])
  let ok ← thm (ap ``LeafOK #[sE, leafE, natE 0, e K, e top]) ok
  let mut st : St := ⟨z0, [], 0⟩; let mut stE := ap ``St.mk #[lE, e st.s, e st.r]; let mut n := 0
  let mut proof := ap ``at_zero #[sE, lE]
  for (d, count) in plan do
    let way := if d == 0 then fast else none
    let (L, l, b) := chunk leaf K d count n st (way.map (·.1))
    let n' := n + count * (K * 2 ^ d); let bE ← val b
    proof ← thm (ap ``At #[sE, zE, e n', bE]) <| match way with
      | none => ap ``chunk_ok #[sE, zE, leafE, e K, e top, e d, e L, e l, e n, e n', stE, bE, ok, proof, byKernel]
      | some (_, pE, wE, P, S, hw) => ap ``fast_ok #[sE, zE, pE, wE, P.1, S.1, e K, e L, e l, e n, e n', stE, bE, ok, hw, P.2, S.2, proof, byKernel]
    st := b; stE := bE; n := n'
  return (z0, lE, n, st, stE, fun a => ap ``holds_kernel (a ++ #[proof, byKernel]))

def fromNumerics (t : Step) : M (List ℤ × Expr × ℕ × St × Expr × (Array Expr → Expr)) := do
  let k ← nat; let g ← int; let N ← nat; let first ← list nat; let last ← list nat; let n ← nat; let r ← nat
  let T ← readTree (ap ``Numerics.lit #[.bvar 0])
  let reg := fun r => register T n r >>> (4 * 8128)
  let z0 := first.map fun r : ℕ => if t.two then Int.ofNat (min r 1) else reg r
  let st : St := ⟨[], last.map reg, r⟩
  return (z0, ← val z0, N, st, ← val st, fun a => ap ``holds_numerics (a ++ #[e k, e g, byKernel, byKernel]))

def step (R : Chain) : M Chain := do
  let c ← int; let q ← nat
  modify ({ · with c, q })
  let U ← list (toSL <$> list hom); let V ← list (toSL <$> list hom)
  let d ← hom; let tn ← nat; let td ← nat
  let t : Step := ⟨c, q, ← bool, ← list nat, ← list (return (← nat, ← bool)), ← list (Int.toNat <$> hom), ← list (list (list hom)), ← list (list (list hom)),
    ← int, ← int, ← nat, ← nat, ← list nat, ← nat, ← nat, ← nat, ← nat⟩
  let td := td * 10 ^ (← nat)
  let s : Sys := ⟨U, V, t.out.map (unitSL false ·.1), t.out.map fun o => unitSL o.2 o.1, d.toNat, tn, td⟩
  let sE ← val s
  let (z0, zE, n, st, stE, finish) ← if ← bool then fromNumerics t else inKernel R t s sE
  let p := R.p
  let vals := fun (o k : ℕ) left => (List.range k).filterMap fun i => t.val z0 st (o + i) left
  let A := if R.first then { R.B with p := vals p.m p.q true } else R.B
  let AE ← if R.first then val A else pure R.BE
  let tol := A.r + st.tail + pabs 1 (List.zipWith (· - ·) (vals 0 (p.m + p.q) true) (A.y ++ A.p)) +
    ((List.range (p.m + p.q)).map fun a => (fabs t.X (t.C.getD a []) + fabs t.X (t.G.getD a [])) * t.res s n st / t.kap.getD a 0 + 1).sum
  let x := mkRat (c * td + q * tn) (q * td)
  let B : Nd := ⟨x.num, x.den, vals 0 p.m false, vals p.m p.q false, A.r + t.factor p * tol⟩
  let BE ← val B
  let proof ← thm (ap ``Holds #[R.pE, AE, BE]) (finish #[R.pE, ← val t, sE, zE, e n, stE, e tol, AE, BE])
  logInfo s!"Taylor step: {n} terms; rounding 2^{st.r.log2}, tail 2^{st.tail.log2}, mismatch 2^{tol.log2}, final radius 2^{B.r.log2} units"
  if R.first then return { R with A, B, AE, BE, proof, first := false }
  return { R with B, BE, proof := ← thm (ap ``Holds #[R.pE, R.AE, BE]) (ap ``holds_comp #[R.pE, R.AE, AE, BE, R.proof, proof, byKernel]) }

def steps (R : Chain) : M Chain := do (List.range (← nat)).foldlM (fun R _ => step R) R
def run (p : Prob) (x : ℤ) (l : List (ℤ × ℕ)) : M Chain := do
  let A : Nd := ⟨x, 1, l.map (·.1), [], (l.map (·.2)).sum⟩
  steps ⟨p, A, A, ← val p, default, default, default, true⟩
def Chain.done (R : Chain) : Expr := ap ``Run.mk #[R.pE, R.AE, R.BE, R.proof]

end Hy.Gen
end

section

namespace Hy.Gen
open Lean

end Hy.Gen
end

set_option maxHeartbeats 0
run_meta unsafe Hy.Gen.boundState "… (901982 characters of data)"
theorem Hy.Data.fieldsI : I.a = 2 ∧ I.g = 2 ∧ I.s = 1 ∧ I.α = 10051/25 ∧ I.z = 1926/575 ∧ I.w = -15556/4815 := by decide +kernel
theorem Hy.Data.constsI : Consts I.a I.g I.s I.α I.z I.w := by
  simp only [fieldsI]
  --> ⊢ Consts 2 2 1 (10051 / 25) (1926 / 575) (-15556 / 4815)
  refine ⟨⟨?_, ?_, ?_, ?_⟩, ?_, ?_, ?_⟩ <;> norm_num [alu, zz, ww, wN, nu, gam, m0, kk, e1, L0, L1]

theorem main : Facts → Claim (-0.647210158578436813669129…(185000 characters)) ∧ ¬Claim (-0.647210158578436813669129…(185000 characters)) :=
  fun facts => have : Fact Facts := ⟨facts⟩
  Hy.bracket Hy.Data.I Hy.Data.lo Hy.Data.hi (1) (1) (1/2) (by simp only [Hy.Data.fieldsI]; exact Hy.par_sol) Hy.Data.constsI
    (Z := Z) (c := coupling) (by norm_num [Hy.Data.fieldsI, Z, coupling]) (by decide +kernel)
```
